# The lightest meson in 't Hooft's model: bounds proved in Lean

## Problem

I want a rigorous lower bound on the squared mass of the lightest meson in 't Hooft's model, which is quantum chromodynamics in one dimension of space with infinitely many colours. The meson is made of a quark of bare mass m₁ = 0.25 and an antiquark of bare mass m₂ = 0.75. Its squared mass is the lowest eigenvalue of 't Hooft's equation, M² φ(x) = (m₁²/x + m₂²/(1 − x)) φ(x) + ∫₀¹ (φ(x) − φ(y))/(x − y)² dy. Here x is the quark's share of the light-cone momentum, the integral is a principal value, and the unit of mass is the one in which its coefficient, which is set by the gauge coupling, is 1. Like the pion, this meson becomes massless when both quarks do. The known value, from my own numerical solution of the equation, is 2.724451123849.

## Result

The exact value is 2.724451123848634244793734787470342032511634064959536314735017580131725832864712… The proved lower and upper bounds agree to 6946 decimal places. The bounds differ by 1.8e-6947 of the upper one. The known value quoted above is only approximate.

## The claim in Lean 4

```lean
import Mathlib

open MeasureTheory

/-- The quark's bare mass. -/
noncomputable def quarkMass : ℝ := 0.25

/-- The antiquark's bare mass. -/
noncomputable def antiquarkMass : ℝ := 0.75

/-- The expectation of the squared mass, if the quark has the share `x` of the light-cone momentum
with amplitude `φ x`. The double integral comes from the string of flux between the quarks. -/
noncomputable def massSq (φ : ℝ → ℝ) : ℝ :=
  (∫ x in (0 : ℝ)..1, (quarkMass ^ 2 / x + antiquarkMass ^ 2 / (1 - x)) * φ x ^ 2) +
    (∫ x in (0 : ℝ)..1, ∫ y in (0 : ℝ)..1, (φ x - φ y) ^ 2 / (x - y) ^ 2) / 2

/-- Every state has a squared mass of at least `bound`. -/
def Claim (bound : ℝ) : Prop :=
  ∀ φ : ℝ → ℝ, ContDiff ℝ (⊤ : ℕ∞) φ → tsupport φ ⊆ Set.Ioo 0 1 →
    bound * ∫ x, φ x ^ 2 ≤ massSq φ
```

## Numerical facts

These assertions were checked in ball arithmetic. The proof assumes them, as the proposition `Facts` about exact real numbers, with their definitions in the namespace `Numerics`. A body of `...` stands for an array in the certificate.

```python
# Checks that an explicit Mellin integral nearly solves 't Hooft's equation, and evaluates its Rayleigh quotient.
# solver/wide.py writes this file from solver/wide.in, which is easier to read. See solver/README.md.
bits = 16384

def word(i: Nat) -> Nat: ...
def info(i: Nat, j: Nat) -> Nat: ...
def size(i: Nat) -> Nat: ...
def tune(i: Nat) -> Real: ...
def blocks(i: Nat) -> Nat: ...
def prec(i: Nat) -> Nat: ...
def drop(i: Nat) -> Nat: ...

nU = size(0)
nH = 8 * nU   # Nodes on a quarter of the circle.
nK = size(1)  # Real nodes.
nX = size(2)  # Blocks of 243 terms in each numerator.
nV = size(3)  # Blocks of 32 terms in the regular part.
nG = size(4)  # Blocks of 243 in the shift of the Gamma function's argument.
nS = size(5)  # Terms of Stirling's series.
nF = size(6)  # Blocks of 243 terms in the Taylor series of the shifted 1/Gamma.
nC = size(7)  # Cells in the bound on the second eigenvalue.
nR = 8 * size(8)  # Poles of Kummer's function that are removed.
nT = size(9)  # Depth of the product tree.
mW = size(10)  # Digits in a short part.
nW = size(11)  # Triples of terms in the series that confirm sines and cosines.
rad = tune(0)
rOut = tune(1)
rIn = tune(2)
rhoIn = tune(3)
thetaIn = tune(4)
far = tune(5)
width = tune(6)
centre = tune(7)
mu = tune(8)
unit = tune(9)
rMax = tune(10)
corner = tune(11)
disc = tune(12)
rhoOut = tune(13)
m1 = real(1) / 4
m2 = real(3) / 4
al1 = m1 ** 2 - 1
al2 = m2 ** 2 - 1

def pick(a: Real, b: Real, k: Nat) -> Real:
    return a if k == 0 else b

def cmul(a: Real, b: Real, c: Real, d: Real, k: Nat) -> Real:
    return a * c - b * d if k == 0 else a * d + b * c

def cinv(a: Real, b: Real, k: Nat) -> Real:
    return (a if k == 0 else -b) / (a * a + b * b)

def cabs(a: Real, b: Real) -> Real:
    return sqrt(a * a + b * b)

def sg(n: Nat) -> Real:
    return (-1) ** n

# Long division in base 2^62. The proof doesn't depend on what it returns.
radix = real(2) ** 62
iradix = 1 / radix

@table(2049)
def scales(n: Nat) -> Real:
    return radix ** n * iradix ** 1024

def place(x: Real, n: Nat, b: Nat) -> Nat:
    return n if b == 0 else place(x, n if x < scales(n + b) else n + b, b // 2)

def digit(x: Real, n: Nat, b: Nat) -> Nat:
    return n if b == 0 else digit(x, n if x < real(n + b) else n + b, b // 2)

def digits(m: Nat, y: Real, d: Real) -> Real:
    q = real(0 if m == 0 else digit(y, 0, 9223372036854775808))
    return 0 if m == 0 else 0 if y == 0 else q + iradix * digits(m - 1, (y - q * d) * radix, d)

def cut(y: Real, d: Real, m: Nat, g: Nat) -> Real:
    t = place(y, 0, 1024)
    return digits(min(m, t + g - 1023), y * scales(2048 - t), d) * scales(t)

def divide(x: Real, d: Real, m: Nat, g: Nat) -> Real:
    y = 1 / (cut(d, 1, 3, 1024) + scales(place(d, 0, 1024) - 2))
    r = cut(y, 1, 3 if y < 64 * scales(place(y, 0, 1024)) else 2, 1024)
    return cut(x * r, d * r, m, g)

def quot(x: Real, d: Real, m: Nat, n: Nat) -> Real:
    g = n * (m - 1) + 5
    return (0 if m == 0 or x == 0 or d <= 0 or abs(x) < d * scales(1024 - g)
            else (-1 if x < 0 else 1) * (cut(abs(x), d, m, g) if d == 1 else divide(abs(x), d, m, g)))

# The four parts of (r0 + r1 + r2 + r3)/(d0 + d1 + d2 + d3).
def tot(a: Real, b: Real, c: Real, d: Real) -> Real:
    return a + b + c + d

def limb0(r0: Real, d0: Real, m: Nat) -> Real:
    return quot(r0, d0, m, 1)

def limb1(r0: Real, r1: Real, d0: Real, d1: Real, z0: Real, m: Nat) -> Real:
    return quot(r0 - z0 * d0 + r1 - z0 * d1, d0, m, 2)

def limb2(r0: Real, r1: Real, r2: Real, d0: Real, d1: Real, d2: Real, z0: Real, z1: Real, m: Nat) -> Real:
    return quot(r0 - z0 * d0 + r1 - z0 * d1 - z1 * d0 + r2 - z0 * d2 - z1 * d1, d0, m, 3)

def limb3(r0: Real, r1: Real, r2: Real, r3: Real, d0: Real, d1: Real, d2: Real, d3: Real, z0: Real, z1: Real, z2: Real) -> Real:
    return (-(z0 + z1 + z2) if tot(d0, d1, d2, d3) == 0 else (r0 - z0 * d0 + r1 - z0 * d1 - z1 * d0 + r2 - z0 * d2 - z1 * d1 - z2 * d0
            + r3 - z0 * d3 - z1 * (d2 + d3) - z2 * (d1 + d2 + d3)) / tot(d0, d1, d2, d3))

def limbs(r0: Real, r1: Real, r2: Real, r3: Real, d0: Real, d1: Real, d2: Real, d3: Real, l: Nat) -> Real:
    z0 = limb0(r0, d0, mW)
    z1 = limb1(r0, r1, d0, d1, z0, mW) if 1 <= l else 0
    z2 = limb2(r0, r1, r2, d0, d1, d2, z0, z1, mW) if 2 <= l else 0
    return z0 if l == 0 else z1 if l == 1 else z2 if l == 2 else limb3(r0, r1, r2, r3, d0, d1, d2, d3, z0, z1, z2)

# The four parts of a product, real and complex.
def wlow(x0: Real, x1: Real, x2: Real, x3: Real, y0: Real, y1: Real, y2: Real, y3: Real) -> Real:
    u = y2 + y3
    v = y1 + u
    return x0 * y3 + x1 * u + x2 * v + x3 * (y0 + v)

def wmul(x0: Real, x1: Real, x2: Real, x3: Real, y0: Real, y1: Real, y2: Real, y3: Real, l: Nat) -> Real:
    return (x0 * y0 if l == 0 else x0 * y1 + x1 * y0 if l == 1 else x0 * y2 + x1 * y1 + x2 * y0 if l == 2 else wlow(x0, x1, x2, x3, y0, y1, y2, y3))

def zmul(a0: Real, a1: Real, a2: Real, a3: Real, b0: Real, b1: Real, b2: Real, b3: Real,
         c0: Real, c1: Real, c2: Real, c3: Real, d0: Real, d1: Real, d2: Real, d3: Real, k: Nat, l: Nat) -> Real:
    return (wmul(a0, a1, a2, a3, c0, c1, c2, c3, l) - wmul(b0, b1, b2, b3, d0, d1, d2, d3, l) if k == 0
            else wmul(a0, a1, a2, a3, d0, d1, d2, d3, l) + wmul(b0, b1, b2, b3, c0, c1, c2, c3, l))

def pack(a0: Real, a1: Real, a2: Real, a3: Real, b0: Real, b1: Real, b2: Real, b3: Real, k: Nat, l: Nat) -> Real:
    return (a0 if l == 0 else a1 if l == 1 else a2 if l == 2 else a3) if k == 0 else (b0 if l == 0 else b1 if l == 1 else b2 if l == 2 else b3)

# This is e when |e| <= t, which Lean proves wherever it is used. It tells the ball arithmetic so.
def clamp(m: Nat, e: Real, t: Real) -> Real:
    return e if m == 0 else clamp(m - 1, max(-t, min(t, e)), t)

# The certificate.
@table(6 + 3 * nK + 486 * nX + 64 * nV, 2, 4)
def num(i: Nat, k: Nat, l: Nat) -> Real:
    n = 4 * i + l
    return sg(info(n, 2)) * sum(word(info(n, 0) + j) * real(2) ** (64 * j) for j in range(info(n, 1))) / real(2) ** info(n, 3) if k == 0 else 0

def numX(e: Nat, j: Nat, k: Nat, l: Nat) -> Real:
    return num(6 + 3 * nK + e * 243 * nX + j, k, l)

def numV(e: Nat, j: Nat, k: Nat, l: Nat) -> Real:
    return num(6 + 3 * nK + 486 * nX + e * 32 * nV + j, k, l)

lam = tot(num(0, 0, 0), num(0, 0, 1), num(0, 0, 2), num(0, 0, 3))
most = tot(num(4, 0, 0), num(4, 0, 1), num(4, 0, 2), num(4, 0, 3))
slack = tot(num(5, 0, 0), num(5, 0, 1), num(5, 0, 2), num(5, 0, 3))

def pole(i: Nat) -> Real:
    return tot(num(6 + 3 * i, 0, 0), num(6 + 3 * i, 0, 1), num(6 + 3 * i, 0, 2), num(6 + 3 * i, 0, 3))

def coef(e: Nat, j: Nat) -> Real:
    return tot(numX(e, j, 0, 0), numX(e, j, 0, 1), numX(e, j, 0, 2), numX(e, j, 0, 3)) * unit ** j

def regular(e: Nat, j: Nat) -> Real:
    return tot(numV(e, j, 0, 0), numV(e, j, 0, 1), numV(e, j, 0, 2), numV(e, j, 0, 3))

@table(nK)
def spot(i: Nat) -> Real:
    return -arctan(1 / (pi * pole(i))) / pi

# Up to an operator of rank one, the squared mass is at least mu.
assert 0 < m1 and 0 < m2 and 0 < lam and lam < mu and 0 < width and 0 < nC
flux = arctan((1 - centre) / width) + arctan(centre / width)
assert all(mu <= m1 ** 2 / ((real(i) + 1) / nC) + m2 ** 2 / (1 - real(i) / nC)
           + flux * (width / (width ** 2 + (abs(real(i) / nC - centre) + 1 / real(nC)) ** 2)) for i in range(nC))

# The trial function's size on the circles |delta| = rIn and |delta| = rOut.
mid = real(243 * nG) + 1 / 2
assert 0 < rIn and rIn < 1 / 4 and rIn < rad and rad <= rMax and rOut < 1 / 2 and 0 < rOut and 0 < corner and corner < pi / 2 and rMax < rOut * cos(corner) and rad < rOut * sin(corner)
assert 0 < nU and 0 < nV and 0 < nS and 0 < unit and 20 <= nW and nG <= 40 and nK <= 2 ** nT and nR <= 2 ** nT and abs(al1 - al2) * ((1 + 1 / (2 * rIn)) / pi) + 1 <= nR

def lgam(c: Real, r: Real) -> Real:
    return pi * c / 2 + r + log(r)

def lkum(a: Real, c: Real, r: Real, t: Real) -> Real:
    return lgam(c, r) - (a + 2) * log(1 - t)

lift = nR * log(nR) - nR + 1 - log(factorial(nR))

def bound(k: Real, lo: Real, hi: Real, r: Real, t: Real) -> Real:
    b1 = 1 + hi * abs(al1)
    b2 = 1 + hi * abs(al2)
    bc = 2 + hi * abs(al1 - al2)
    both = (b1 + b2) * exp(lkum(b2 + 1, bc, r, t) + lift + bc ** 2 / nR + 2 * (log(nR) - log(r)))
    tilt = (al1 - al2) * (log(nR) - log(r))
    return both * (sum(abs(coef(0, j)) * hi ** j for j in range(243 * nX)) * exp(hi * abs(tilt)) / k
        + sum(abs(coef(1, j)) * hi ** j for j in range(243 * nX)) * (2 * abs(al1 - al2) + lam) * tune(14) ** 2
        * exp(lgam(b1, b1 + 1) + lgam(b2, b2 + 1) + hi * abs(al1 * log(b1 + 1) - al2 * log(b2 + 1) - (al1 - al2) * log(mid) + tilt)) / (lo * k ** 2))

def extent(r: Real) -> Real:
    return sum(abs(regular(0, j)) * r ** j for j in range(32 * nV)) + sum(abs(regular(1, j)) * r ** j for j in range(32 * nV))

sLo = pi * rIn - (pi * rIn) ** 3
pHi = (1 + (pi * rIn) ** 2) / (pi * sLo)
pLo = (1 - (pi * rIn) ** 2) / (pi * (pi * rIn + (pi * rIn) ** 3))
pOut = 5 / (pi * (2 * rOut))
assert 2 + pHi * abs(al1 - al2) + 1 <= min(rhoIn, real(nR)) and pHi * lam <= rhoIn * thetaIn and 0 < thetaIn and thetaIn < 1
assert 2 + pOut * abs(al1 - al2) + 1 <= min(rhoOut, real(nR)) and pOut * lam <= rhoOut * (1 / 2)
assert all(0 < abs(pole(i)) and abs(pole(i)) < pLo and rIn < abs(spot(i)) and abs(spot(i)) <= rMax for i in range(nK))
sizeIn = bound(sLo, pLo, pHi, rhoIn, thetaIn) / prod((pLo - abs(pole(i))) / abs(pole(i)) for i in range(nK)) + extent(rIn / rad)
sizeOut = (bound(2 * rOut, 2 * (1 / 2 - rOut) / (pi * 5), pOut, rhoOut, 1 / 2)
           / prod(max(abs(pole(i)) - pOut, 2 * (rOut - rMax) / (pi * 5 * 5)) / abs(pole(i)) for i in range(nK)) + extent(rOut / rad))
eps = show(real(4 * nH + nK) * most + show(sizeOut / ((rOut / rad) ** (2 * nH) - 1) + sizeIn / ((rad / rIn) ** (2 * nH) - 1)))
assert 1 <= sizeIn and 1 <= sizeOut

@table(nK)
def slope(i: Nat) -> Real:
    return prod(1 if j == i else 1 - pole(i) / pole(j) for j in range(nK))

assert all(0 < abs(slope(i)) for i in range(nK))

# This bounds |Re(x(0) exp(x(2)) + x(1))|, and so confirms the certificate's values of pi and of some sines and cosines.
def wave(g: Nat, m: Nat, n: Nat, x000: Real, x001: Real, x002: Real, x003: Real, x010: Real, x011: Real, x012: Real, x013: Real, x100: Real, x101: Real, x102: Real, x103: Real, x110: Real, x111: Real, x112: Real, x113: Real, x200: Real, x201: Real, x202: Real, x203: Real, x210: Real, x211: Real, x212: Real, x213: Real) -> Real:
    @table(3, 2, 4)
    def x(e: Nat, k: Nat, l: Nat) -> Real:
        return pack(x000, x001, x002, x003, x010, x011, x012, x013, k, l) if e == 0 else pack(x100, x101, x102, x103, x110, x111, x112, x113, k, l) if e == 1 else pack(x200, x201, x202, x203, x210, x211, x212, x213, k, l)
    def tR(k: Nat, l: Nat) -> Real:
        return zmul(x(0, 0, 0), x(0, 0, 1), x(0, 0, 2), x(0, 0, 3), x(0, 1, 0), x(0, 1, 1), x(0, 1, 2), x(0, 1, 3), x(2, 0, 0), x(2, 0, 1), x(2, 0, 2), x(2, 0, 3), x(2, 1, 0), x(2, 1, 1), x(2, 1, 2), x(2, 1, 3), k, l)
    @table(2)
    def tL0(k: Nat) -> Real:
        return limb0(tR(k, 0), real(real(n + 1)), g)
    @table(2)
    def tL1(k: Nat) -> Real:
        return limb1(tR(k, 0), tR(k, 1), real(real(n + 1)), real(0), tL0(k), g)
    @table(2)
    def tL2(k: Nat) -> Real:
        return limb2(tR(k, 0), tR(k, 1), tR(k, 2), real(real(n + 1)), real(0), real(0), tL0(k), tL1(k), g)
    @table(2)
    def tL3(k: Nat) -> Real:
        return limb3(tR(k, 0), tR(k, 1), tR(k, 2), tR(k, 3), real(real(n + 1)), real(0), real(0), real(0), tL0(k), tL1(k), tL2(k))
    @table(2, 4)
    def t(k: Nat, l: Nat) -> Real:
        return tL0(k) if l == 0 else tL1(k) if l == 1 else tL2(k) if l == 2 else tL3(k)
    def uR(k: Nat, l: Nat) -> Real:
        return zmul(t(0, 0), t(0, 1), t(0, 2), t(0, 3), t(1, 0), t(1, 1), t(1, 2), t(1, 3), x(2, 0, 0), x(2, 0, 1), x(2, 0, 2), x(2, 0, 3), x(2, 1, 0), x(2, 1, 1), x(2, 1, 2), x(2, 1, 3), k, l)
    @table(2)
    def uL0(k: Nat) -> Real:
        return limb0(uR(k, 0), real(real(n + 2)), g)
    @table(2)
    def uL1(k: Nat) -> Real:
        return limb1(uR(k, 0), uR(k, 1), real(real(n + 2)), real(0), uL0(k), g)
    @table(2)
    def uL2(k: Nat) -> Real:
        return limb2(uR(k, 0), uR(k, 1), uR(k, 2), real(real(n + 2)), real(0), real(0), uL0(k), uL1(k), g)
    @table(2)
    def uL3(k: Nat) -> Real:
        return limb3(uR(k, 0), uR(k, 1), uR(k, 2), uR(k, 3), real(real(n + 2)), real(0), real(0), real(0), uL0(k), uL1(k), uL2(k))
    @table(2, 4)
    def u(k: Nat, l: Nat) -> Real:
        return uL0(k) if l == 0 else uL1(k) if l == 1 else uL2(k) if l == 2 else uL3(k)
    def vR(k: Nat, l: Nat) -> Real:
        return zmul(u(0, 0), u(0, 1), u(0, 2), u(0, 3), u(1, 0), u(1, 1), u(1, 2), u(1, 3), x(2, 0, 0), x(2, 0, 1), x(2, 0, 2), x(2, 0, 3), x(2, 1, 0), x(2, 1, 1), x(2, 1, 2), x(2, 1, 3), k, l)
    @table(2)
    def vL0(k: Nat) -> Real:
        return limb0(vR(k, 0), real(real(n + 3)), g)
    @table(2)
    def vL1(k: Nat) -> Real:
        return limb1(vR(k, 0), vR(k, 1), real(real(n + 3)), real(0), vL0(k), g)
    @table(2)
    def vL2(k: Nat) -> Real:
        return limb2(vR(k, 0), vR(k, 1), vR(k, 2), real(real(n + 3)), real(0), real(0), vL0(k), vL1(k), g)
    @table(2)
    def vL3(k: Nat) -> Real:
        return limb3(vR(k, 0), vR(k, 1), vR(k, 2), vR(k, 3), real(real(n + 3)), real(0), real(0), real(0), vL0(k), vL1(k), vL2(k))
    @table(2, 4)
    def v(k: Nat, l: Nat) -> Real:
        return vL0(k) if l == 0 else vL1(k) if l == 1 else vL2(k) if l == 2 else vL3(k)
    def y(e: Nat, k: Nat, l: Nat) -> Real:
        return (v(k, l) if e == 0 else ((((x(1, k, l) + x(0, k, l)) + t(k, l)) + u(k, l)) if e == 1 else x(2, k, l)))
    return abs(tot(x(1, 0, 0), x(1, 0, 1), x(1, 0, 2), x(1, 0, 3))) + 2 * cabs(tot(x(0, 0, 0), x(0, 0, 1), x(0, 0, 2), x(0, 0, 3)), tot(x(0, 1, 0), x(0, 1, 1), x(0, 1, 2), x(0, 1, 3))) if m == 0 else wave(g, m - 1, n + 3, y(0, 0, 0), y(0, 0, 1), y(0, 0, 2), y(0, 0, 3), y(0, 1, 0), y(0, 1, 1), y(0, 1, 2), y(0, 1, 3), y(1, 0, 0), y(1, 0, 1), y(1, 0, 2), y(1, 0, 3), y(1, 1, 0), y(1, 1, 1), y(1, 1, 2), y(1, 1, 3), y(2, 0, 0), y(2, 0, 1), y(2, 0, 2), y(2, 0, 3), y(2, 1, 0), y(2, 1, 1), y(2, 1, 2), y(2, 1, 3))

def piTest(e: Nat, k: Nat, l: Nat) -> Real:
    return ((-(-real(0) if k == 0 else (real(1) if l == 0 else real(0)))) if e == 0 else (((real(0) if l == 0 else real(0)) if k == 0 else real(0)) if e == 1 else (-num(1, 1, l) if k == 0 else num(1, 0, l))))

assert abs(pi - tot(num(1, 0, 0), num(1, 0, 1), num(1, 0, 2), num(1, 0, 3))) <= 1

@table(2, 4)
def bigPi(k: Nat, l: Nat) -> Real:
    return (num(1, k, l) + ((real(clamp(600, pi - tot(num(1, 0, 0), num(1, 0, 1), num(1, 0, 2), num(1, 0, 3)), 2 * wave(mW, nW, 0, piTest(0, 0, 0), piTest(0, 0, 1), piTest(0, 0, 2), piTest(0, 0, 3), piTest(0, 1, 0), piTest(0, 1, 1), piTest(0, 1, 2), piTest(0, 1, 3), piTest(1, 0, 0), piTest(1, 0, 1), piTest(1, 0, 2), piTest(1, 0, 3), piTest(1, 1, 0), piTest(1, 1, 1), piTest(1, 1, 2), piTest(1, 1, 3), piTest(2, 0, 0), piTest(2, 0, 1), piTest(2, 0, 2), piTest(2, 0, 3), piTest(2, 1, 0), piTest(2, 1, 1), piTest(2, 1, 2), piTest(2, 1, 3)))) if k == 0 else real(0)) if l == 3 else real(0)))

def angleR(k: Nat, l: Nat) -> Real:
    return bigPi(k, l)
@table(2)
def angleL0(k: Nat) -> Real:
    return limb0(angleR(k, 0), real(real(4 * nH)), mW)
@table(2)
def angleL1(k: Nat) -> Real:
    return limb1(angleR(k, 0), angleR(k, 1), real(real(4 * nH)), real(0), angleL0(k), mW)
@table(2)
def angleL2(k: Nat) -> Real:
    return limb2(angleR(k, 0), angleR(k, 1), angleR(k, 2), real(real(4 * nH)), real(0), real(0), angleL0(k), angleL1(k), mW)
@table(2)
def angleL3(k: Nat) -> Real:
    return limb3(angleR(k, 0), angleR(k, 1), angleR(k, 2), angleR(k, 3), real(real(4 * nH)), real(0), real(0), real(0), angleL0(k), angleL1(k), angleL2(k))
def angle(k: Nat, l: Nat) -> Real:
    return angleL0(k) if l == 0 else angleL1(k) if l == 1 else angleL2(k) if l == 2 else angleL3(k)

def cosTest(e: Nat, k: Nat, l: Nat) -> Real:
    return (((real(1) if l == 0 else real(0)) if k == 0 else real(0)) if e == 0 else ((-num(2, k, l)) if e == 1 else (-angle(1, l) if k == 0 else angle(0, l))))

def sinTest(e: Nat, k: Nat, l: Nat) -> Real:
    return ((-(-real(0) if k == 0 else (real(1) if l == 0 else real(0)))) if e == 0 else ((-num(3, k, l)) if e == 1 else (-angle(1, l) if k == 0 else angle(0, l))))

@table(2, 2, 4)
def turn(e: Nat, k: Nat, l: Nat) -> Real:
    return ((num(2, k, l) + ((real(clamp(600, cos(pi / real(4 * nH)) - tot(num(2, 0, 0), num(2, 0, 1), num(2, 0, 2), num(2, 0, 3)), wave(mW, nW, 0, cosTest(0, 0, 0), cosTest(0, 0, 1), cosTest(0, 0, 2), cosTest(0, 0, 3), cosTest(0, 1, 0), cosTest(0, 1, 1), cosTest(0, 1, 2), cosTest(0, 1, 3), cosTest(1, 0, 0), cosTest(1, 0, 1), cosTest(1, 0, 2), cosTest(1, 0, 3), cosTest(1, 1, 0), cosTest(1, 1, 1), cosTest(1, 1, 2), cosTest(1, 1, 3), cosTest(2, 0, 0), cosTest(2, 0, 1), cosTest(2, 0, 2), cosTest(2, 0, 3), cosTest(2, 1, 0), cosTest(2, 1, 1), cosTest(2, 1, 2), cosTest(2, 1, 3)))) if k == 0 else real(0)) if l == 3 else real(0))) if e == 0 else (num(3, k, l) + ((real(clamp(600, sin(pi / real(4 * nH)) - tot(num(3, 0, 0), num(3, 0, 1), num(3, 0, 2), num(3, 0, 3)), wave(mW, nW, 0, sinTest(0, 0, 0), sinTest(0, 0, 1), sinTest(0, 0, 2), sinTest(0, 0, 3), sinTest(0, 1, 0), sinTest(0, 1, 1), sinTest(0, 1, 2), sinTest(0, 1, 3), sinTest(1, 0, 0), sinTest(1, 0, 1), sinTest(1, 0, 2), sinTest(1, 0, 3), sinTest(1, 1, 0), sinTest(1, 1, 1), sinTest(1, 1, 2), sinTest(1, 1, 3), sinTest(2, 0, 0), sinTest(2, 0, 1), sinTest(2, 0, 2), sinTest(2, 0, 3), sinTest(2, 1, 0), sinTest(2, 1, 1), sinTest(2, 1, 2), sinTest(2, 1, 3)))) if k == 0 else real(0)) if l == 3 else real(0))))

@table(nK, 2, 4)
def guess(i: Nat, k: Nat, l: Nat) -> Real:
    return (((real(spot(i)) if k == 0 else real(0)) if l == 3 else real(0)) if prec(nH + i) == 0 else num(7 + 3 * i, k, l))

@table(nK, 2, 4)
def guessSine(i: Nat, k: Nat, l: Nat) -> Real:
    return (((real(sin(pi * spot(i))) if k == 0 else real(0)) if l == 3 else real(0)) if prec(nH + i) == 0 else num(8 + 3 * i, k, l))

assert all((abs(spot(i) - tot(guess(i, 0, 0), guess(i, 0, 1), guess(i, 0, 2), guess(i, 0, 3))) <= 1 / 2 and abs(sin(pi * spot(i)) - tot(guessSine(i, 0, 0), guessSine(i, 0, 1), guessSine(i, 0, 2), guessSine(i, 0, 3))) <= 1 for i in range(nK)))

def spotTestR(i: Nat, e: Nat, k: Nat, l: Nat) -> Real:
    return ((((real(1) if l == 0 else real(0)) if k == 0 else real(0)) - (-zmul(bigPi(0, 0), bigPi(0, 1), bigPi(0, 2), bigPi(0, 3), bigPi(1, 0), bigPi(1, 1), bigPi(1, 2), bigPi(1, 3), num(6 + 3 * i, 0, 0), num(6 + 3 * i, 0, 1), num(6 + 3 * i, 0, 2), num(6 + 3 * i, 0, 3), num(6 + 3 * i, 1, 0), num(6 + 3 * i, 1, 1), num(6 + 3 * i, 1, 2), num(6 + 3 * i, 1, 3), 1, l) if k == 0 else zmul(bigPi(0, 0), bigPi(0, 1), bigPi(0, 2), bigPi(0, 3), bigPi(1, 0), bigPi(1, 1), bigPi(1, 2), bigPi(1, 3), num(6 + 3 * i, 0, 0), num(6 + 3 * i, 0, 1), num(6 + 3 * i, 0, 2), num(6 + 3 * i, 0, 3), num(6 + 3 * i, 1, 0), num(6 + 3 * i, 1, 1), num(6 + 3 * i, 1, 2), num(6 + 3 * i, 1, 3), 0, l))) if e == 0 else (((real(0) if l == 0 else real(0)) if k == 0 else real(0)) if e == 1 else (-zmul(bigPi(0, 0), bigPi(0, 1), bigPi(0, 2), bigPi(0, 3), bigPi(1, 0), bigPi(1, 1), bigPi(1, 2), bigPi(1, 3), guess(i, 0, 0), guess(i, 0, 1), guess(i, 0, 2), guess(i, 0, 3), guess(i, 1, 0), guess(i, 1, 1), guess(i, 1, 2), guess(i, 1, 3), 1, l) if k == 0 else zmul(bigPi(0, 0), bigPi(0, 1), bigPi(0, 2), bigPi(0, 3), bigPi(1, 0), bigPi(1, 1), bigPi(1, 2), bigPi(1, 3), guess(i, 0, 0), guess(i, 0, 1), guess(i, 0, 2), guess(i, 0, 3), guess(i, 1, 0), guess(i, 1, 1), guess(i, 1, 2), guess(i, 1, 3), 0, l))))
@table(nK, 3, 2)
def spotTestL0(i: Nat, e: Nat, k: Nat) -> Real:
    return limb0(spotTestR(i, e, k, 0), real(1), prec(nH + i))
@table(nK, 3, 2)
def spotTestL1(i: Nat, e: Nat, k: Nat) -> Real:
    return limb1(spotTestR(i, e, k, 0), spotTestR(i, e, k, 1), real(1), real(0), spotTestL0(i, e, k), prec(nH + i))
@table(nK, 3, 2)
def spotTestL2(i: Nat, e: Nat, k: Nat) -> Real:
    return limb2(spotTestR(i, e, k, 0), spotTestR(i, e, k, 1), spotTestR(i, e, k, 2), real(1), real(0), real(0), spotTestL0(i, e, k), spotTestL1(i, e, k), prec(nH + i))
@table(nK, 3, 2)
def spotTestL3(i: Nat, e: Nat, k: Nat) -> Real:
    return limb3(spotTestR(i, e, k, 0), spotTestR(i, e, k, 1), spotTestR(i, e, k, 2), spotTestR(i, e, k, 3), real(1), real(0), real(0), real(0), spotTestL0(i, e, k), spotTestL1(i, e, k), spotTestL2(i, e, k))
def spotTest(i: Nat, e: Nat, k: Nat, l: Nat) -> Real:
    return spotTestL0(i, e, k) if l == 0 else spotTestL1(i, e, k) if l == 1 else spotTestL2(i, e, k) if l == 2 else spotTestL3(i, e, k)

@table(nK, 2, 4)
def bigSpot(i: Nat, k: Nat, l: Nat) -> Real:
    return (guess(i, k, l) + ((real(clamp(600, spot(i) - tot(guess(i, 0, 0), guess(i, 0, 1), guess(i, 0, 2), guess(i, 0, 3)), 1 if prec(nH + i) == 0 else wave(prec(nH + i), nW, 0, spotTest(i, 0, 0, 0), spotTest(i, 0, 0, 1), spotTest(i, 0, 0, 2), spotTest(i, 0, 0, 3), spotTest(i, 0, 1, 0), spotTest(i, 0, 1, 1), spotTest(i, 0, 1, 2), spotTest(i, 0, 1, 3), spotTest(i, 1, 0, 0), spotTest(i, 1, 0, 1), spotTest(i, 1, 0, 2), spotTest(i, 1, 0, 3), spotTest(i, 1, 1, 0), spotTest(i, 1, 1, 1), spotTest(i, 1, 1, 2), spotTest(i, 1, 1, 3), spotTest(i, 2, 0, 0), spotTest(i, 2, 0, 1), spotTest(i, 2, 0, 2), spotTest(i, 2, 0, 3), spotTest(i, 2, 1, 0), spotTest(i, 2, 1, 1), spotTest(i, 2, 1, 2), spotTest(i, 2, 1, 3)))) if k == 0 else real(0)) if l == 3 else real(0)))

def sineTestR(i: Nat, e: Nat, k: Nat, l: Nat) -> Real:
    return ((-(-real(0) if k == 0 else (real(1) if l == 0 else real(0)))) if e == 0 else ((-guessSine(i, k, l)) if e == 1 else (-zmul(bigPi(0, 0), bigPi(0, 1), bigPi(0, 2), bigPi(0, 3), bigPi(1, 0), bigPi(1, 1), bigPi(1, 2), bigPi(1, 3), bigSpot(i, 0, 0), bigSpot(i, 0, 1), bigSpot(i, 0, 2), bigSpot(i, 0, 3), bigSpot(i, 1, 0), bigSpot(i, 1, 1), bigSpot(i, 1, 2), bigSpot(i, 1, 3), 1, l) if k == 0 else zmul(bigPi(0, 0), bigPi(0, 1), bigPi(0, 2), bigPi(0, 3), bigPi(1, 0), bigPi(1, 1), bigPi(1, 2), bigPi(1, 3), bigSpot(i, 0, 0), bigSpot(i, 0, 1), bigSpot(i, 0, 2), bigSpot(i, 0, 3), bigSpot(i, 1, 0), bigSpot(i, 1, 1), bigSpot(i, 1, 2), bigSpot(i, 1, 3), 0, l))))
@table(nK, 3, 2)
def sineTestL0(i: Nat, e: Nat, k: Nat) -> Real:
    return limb0(sineTestR(i, e, k, 0), real(1), prec(nH + i))
@table(nK, 3, 2)
def sineTestL1(i: Nat, e: Nat, k: Nat) -> Real:
    return limb1(sineTestR(i, e, k, 0), sineTestR(i, e, k, 1), real(1), real(0), sineTestL0(i, e, k), prec(nH + i))
@table(nK, 3, 2)
def sineTestL2(i: Nat, e: Nat, k: Nat) -> Real:
    return limb2(sineTestR(i, e, k, 0), sineTestR(i, e, k, 1), sineTestR(i, e, k, 2), real(1), real(0), real(0), sineTestL0(i, e, k), sineTestL1(i, e, k), prec(nH + i))
@table(nK, 3, 2)
def sineTestL3(i: Nat, e: Nat, k: Nat) -> Real:
    return limb3(sineTestR(i, e, k, 0), sineTestR(i, e, k, 1), sineTestR(i, e, k, 2), sineTestR(i, e, k, 3), real(1), real(0), real(0), real(0), sineTestL0(i, e, k), sineTestL1(i, e, k), sineTestL2(i, e, k))
def sineTest(i: Nat, e: Nat, k: Nat, l: Nat) -> Real:
    return sineTestL0(i, e, k) if l == 0 else sineTestL1(i, e, k) if l == 1 else sineTestL2(i, e, k) if l == 2 else sineTestL3(i, e, k)

@table(nK, 2, 4)
def bigSine(i: Nat, k: Nat, l: Nat) -> Real:
    return (guessSine(i, k, l) + ((real(clamp(600, sin(pi * spot(i)) - tot(guessSine(i, 0, 0), guessSine(i, 0, 1), guessSine(i, 0, 2), guessSine(i, 0, 3)), 1 if prec(nH + i) == 0 else wave(prec(nH + i), nW, 0, sineTest(i, 0, 0, 0), sineTest(i, 0, 0, 1), sineTest(i, 0, 0, 2), sineTest(i, 0, 0, 3), sineTest(i, 0, 1, 0), sineTest(i, 0, 1, 1), sineTest(i, 0, 1, 2), sineTest(i, 0, 1, 3), sineTest(i, 1, 0, 0), sineTest(i, 1, 0, 1), sineTest(i, 1, 0, 2), sineTest(i, 1, 0, 3), sineTest(i, 1, 1, 0), sineTest(i, 1, 1, 1), sineTest(i, 1, 1, 2), sineTest(i, 1, 1, 3), sineTest(i, 2, 0, 0), sineTest(i, 2, 0, 1), sineTest(i, 2, 0, 2), sineTest(i, 2, 0, 3), sineTest(i, 2, 1, 0), sineTest(i, 2, 1, 1), sineTest(i, 2, 1, 2), sineTest(i, 2, 1, 3)))) if k == 0 else real(0)) if l == 3 else real(0)))

# The roots of unity. In the first two tables, e is 0 for the cosine and 1 for the sine.
@table(129, 2, 2, 4)
def step(j: Nat, e: Nat, k: Nat, l: Nat) -> Real:
    return limbs(((real(1) if e == 0 else real(0)) if j == 0 else (wmul(turn(0, 0, 0), turn(0, 0, 1), turn(0, 0, 2), turn(0, 0, 3), step(j - 1, e, 0, 0), step(j - 1, e, 0, 1), step(j - 1, e, 0, 2), step(j - 1, e, 0, 3), 0) - ((sg(e)) * wmul(turn(1, 0, 0), turn(1, 0, 1), turn(1, 0, 2), turn(1, 0, 3), step(j - 1, 1 - e, 0, 0), step(j - 1, 1 - e, 0, 1), step(j - 1, 1 - e, 0, 2), step(j - 1, 1 - e, 0, 3), 0)))), ((real(0) if e == 0 else real(0)) if j == 0 else (wmul(turn(0, 0, 0), turn(0, 0, 1), turn(0, 0, 2), turn(0, 0, 3), step(j - 1, e, 0, 0), step(j - 1, e, 0, 1), step(j - 1, e, 0, 2), step(j - 1, e, 0, 3), 1) - ((sg(e)) * wmul(turn(1, 0, 0), turn(1, 0, 1), turn(1, 0, 2), turn(1, 0, 3), step(j - 1, 1 - e, 0, 0), step(j - 1, 1 - e, 0, 1), step(j - 1, 1 - e, 0, 2), step(j - 1, 1 - e, 0, 3), 1)))) if 1 <= l else 0, ((real(0) if e == 0 else real(0)) if j == 0 else (wmul(turn(0, 0, 0), turn(0, 0, 1), turn(0, 0, 2), turn(0, 0, 3), step(j - 1, e, 0, 0), step(j - 1, e, 0, 1), step(j - 1, e, 0, 2), step(j - 1, e, 0, 3), 2) - ((sg(e)) * wmul(turn(1, 0, 0), turn(1, 0, 1), turn(1, 0, 2), turn(1, 0, 3), step(j - 1, 1 - e, 0, 0), step(j - 1, 1 - e, 0, 1), step(j - 1, 1 - e, 0, 2), step(j - 1, 1 - e, 0, 3), 2)))) if 2 <= l else 0, ((real(0) if e == 0 else real(0)) if j == 0 else (wmul(turn(0, 0, 0), turn(0, 0, 1), turn(0, 0, 2), turn(0, 0, 3), step(j - 1, e, 0, 0), step(j - 1, e, 0, 1), step(j - 1, e, 0, 2), step(j - 1, e, 0, 3), 3) - ((sg(e)) * wmul(turn(1, 0, 0), turn(1, 0, 1), turn(1, 0, 2), turn(1, 0, 3), step(j - 1, 1 - e, 0, 0), step(j - 1, 1 - e, 0, 1), step(j - 1, 1 - e, 0, 2), step(j - 1, 1 - e, 0, 3), 3)))) if 3 <= l else 0, real(1), real(0), real(0), real(0), l) if k == 0 else 0

@table(nU // 2 + 1, 2, 2, 4)
def stride(j: Nat, e: Nat, k: Nat, l: Nat) -> Real:
    return limbs(((real(1) if e == 0 else real(0)) if j == 0 else (wmul(step(128, 0, 0, 0), step(128, 0, 0, 1), step(128, 0, 0, 2), step(128, 0, 0, 3), stride(j - 1, e, 0, 0), stride(j - 1, e, 0, 1), stride(j - 1, e, 0, 2), stride(j - 1, e, 0, 3), 0) - ((sg(e)) * wmul(step(128, 1, 0, 0), step(128, 1, 0, 1), step(128, 1, 0, 2), step(128, 1, 0, 3), stride(j - 1, 1 - e, 0, 0), stride(j - 1, 1 - e, 0, 1), stride(j - 1, 1 - e, 0, 2), stride(j - 1, 1 - e, 0, 3), 0)))), ((real(0) if e == 0 else real(0)) if j == 0 else (wmul(step(128, 0, 0, 0), step(128, 0, 0, 1), step(128, 0, 0, 2), step(128, 0, 0, 3), stride(j - 1, e, 0, 0), stride(j - 1, e, 0, 1), stride(j - 1, e, 0, 2), stride(j - 1, e, 0, 3), 1) - ((sg(e)) * wmul(step(128, 1, 0, 0), step(128, 1, 0, 1), step(128, 1, 0, 2), step(128, 1, 0, 3), stride(j - 1, 1 - e, 0, 0), stride(j - 1, 1 - e, 0, 1), stride(j - 1, 1 - e, 0, 2), stride(j - 1, 1 - e, 0, 3), 1)))) if 1 <= l else 0, ((real(0) if e == 0 else real(0)) if j == 0 else (wmul(step(128, 0, 0, 0), step(128, 0, 0, 1), step(128, 0, 0, 2), step(128, 0, 0, 3), stride(j - 1, e, 0, 0), stride(j - 1, e, 0, 1), stride(j - 1, e, 0, 2), stride(j - 1, e, 0, 3), 2) - ((sg(e)) * wmul(step(128, 1, 0, 0), step(128, 1, 0, 1), step(128, 1, 0, 2), step(128, 1, 0, 3), stride(j - 1, 1 - e, 0, 0), stride(j - 1, 1 - e, 0, 1), stride(j - 1, 1 - e, 0, 2), stride(j - 1, 1 - e, 0, 3), 2)))) if 2 <= l else 0, ((real(0) if e == 0 else real(0)) if j == 0 else (wmul(step(128, 0, 0, 0), step(128, 0, 0, 1), step(128, 0, 0, 2), step(128, 0, 0, 3), stride(j - 1, e, 0, 0), stride(j - 1, e, 0, 1), stride(j - 1, e, 0, 2), stride(j - 1, e, 0, 3), 3) - ((sg(e)) * wmul(step(128, 1, 0, 0), step(128, 1, 0, 1), step(128, 1, 0, 2), step(128, 1, 0, 3), stride(j - 1, 1 - e, 0, 0), stride(j - 1, 1 - e, 0, 1), stride(j - 1, 1 - e, 0, 2), stride(j - 1, 1 - e, 0, 3), 3)))) if 3 <= l else 0, real(1), real(0), real(0), real(0), l) if k == 0 else 0

def rootTR(j: Nat, k: Nat, l: Nat) -> Real:
    return zmul((step(j % 128, 0, 0, 0) + (-step(j % 128, 1, 1, 0) if 0 == 0 else step(j % 128, 1, 0, 0))), (step(j % 128, 0, 0, 1) + (-step(j % 128, 1, 1, 1) if 0 == 0 else step(j % 128, 1, 0, 1))), (step(j % 128, 0, 0, 2) + (-step(j % 128, 1, 1, 2) if 0 == 0 else step(j % 128, 1, 0, 2))), (step(j % 128, 0, 0, 3) + (-step(j % 128, 1, 1, 3) if 0 == 0 else step(j % 128, 1, 0, 3))), (step(j % 128, 0, 1, 0) + (-step(j % 128, 1, 1, 0) if 1 == 0 else step(j % 128, 1, 0, 0))), (step(j % 128, 0, 1, 1) + (-step(j % 128, 1, 1, 1) if 1 == 0 else step(j % 128, 1, 0, 1))), (step(j % 128, 0, 1, 2) + (-step(j % 128, 1, 1, 2) if 1 == 0 else step(j % 128, 1, 0, 2))), (step(j % 128, 0, 1, 3) + (-step(j % 128, 1, 1, 3) if 1 == 0 else step(j % 128, 1, 0, 3))), (stride(j // 128, 0, 0, 0) + (-stride(j // 128, 1, 1, 0) if 0 == 0 else stride(j // 128, 1, 0, 0))), (stride(j // 128, 0, 0, 1) + (-stride(j // 128, 1, 1, 1) if 0 == 0 else stride(j // 128, 1, 0, 1))), (stride(j // 128, 0, 0, 2) + (-stride(j // 128, 1, 1, 2) if 0 == 0 else stride(j // 128, 1, 0, 2))), (stride(j // 128, 0, 0, 3) + (-stride(j // 128, 1, 1, 3) if 0 == 0 else stride(j // 128, 1, 0, 3))), (stride(j // 128, 0, 1, 0) + (-stride(j // 128, 1, 1, 0) if 1 == 0 else stride(j // 128, 1, 0, 0))), (stride(j // 128, 0, 1, 1) + (-stride(j // 128, 1, 1, 1) if 1 == 0 else stride(j // 128, 1, 0, 1))), (stride(j // 128, 0, 1, 2) + (-stride(j // 128, 1, 1, 2) if 1 == 0 else stride(j // 128, 1, 0, 2))), (stride(j // 128, 0, 1, 3) + (-stride(j // 128, 1, 1, 3) if 1 == 0 else stride(j // 128, 1, 0, 3))), k, l)
@table(8 * nH, 2)
def rootTL0(j: Nat, k: Nat) -> Real:
    return limb0(rootTR(j, k, 0), real(1), mW)
@table(8 * nH, 2)
def rootTL1(j: Nat, k: Nat) -> Real:
    return limb1(rootTR(j, k, 0), rootTR(j, k, 1), real(1), real(0), rootTL0(j, k), mW)
@table(8 * nH, 2)
def rootTL2(j: Nat, k: Nat) -> Real:
    return limb2(rootTR(j, k, 0), rootTR(j, k, 1), rootTR(j, k, 2), real(1), real(0), real(0), rootTL0(j, k), rootTL1(j, k), mW)
@table(8 * nH, 2)
def rootTL3(j: Nat, k: Nat) -> Real:
    return limb3(rootTR(j, k, 0), rootTR(j, k, 1), rootTR(j, k, 2), rootTR(j, k, 3), real(1), real(0), real(0), real(0), rootTL0(j, k), rootTL1(j, k), rootTL2(j, k))
def rootT(j: Nat, k: Nat, l: Nat) -> Real:
    return rootTL0(j, k) if l == 0 else rootTL1(j, k) if l == 1 else rootTL2(j, k) if l == 2 else rootTL3(j, k)

@table(8 * nH, 2, 4)
def root(j: Nat, k: Nat, l: Nat) -> Real:
    return rootT(j, k, l)

# A Fourier transform in two stages gives the regular part (e = 0, 1) and exp(pi delta) (e = 2) at the nodes on the circle.
@table(32 * nV, 2, 4)
def expPi(j: Nat, k: Nat, l: Nat) -> Real:
    return limbs((real(1) if j == 0 else ((rad) * wmul(expPi(j - 1, 0, 0), expPi(j - 1, 0, 1), expPi(j - 1, 0, 2), expPi(j - 1, 0, 3), bigPi(0, 0), bigPi(0, 1), bigPi(0, 2), bigPi(0, 3), 0))), (real(0) if j == 0 else ((rad) * wmul(expPi(j - 1, 0, 0), expPi(j - 1, 0, 1), expPi(j - 1, 0, 2), expPi(j - 1, 0, 3), bigPi(0, 0), bigPi(0, 1), bigPi(0, 2), bigPi(0, 3), 1))) if 1 <= l else 0, (real(0) if j == 0 else ((rad) * wmul(expPi(j - 1, 0, 0), expPi(j - 1, 0, 1), expPi(j - 1, 0, 2), expPi(j - 1, 0, 3), bigPi(0, 0), bigPi(0, 1), bigPi(0, 2), bigPi(0, 3), 2))) if 2 <= l else 0, (real(0) if j == 0 else ((rad) * wmul(expPi(j - 1, 0, 0), expPi(j - 1, 0, 1), expPi(j - 1, 0, 2), expPi(j - 1, 0, 3), bigPi(0, 0), bigPi(0, 1), bigPi(0, 2), bigPi(0, 3), 3))) if 3 <= l else 0, real(real(max(j, 1))), real(0), real(0), real(0), l) if k == 0 else 0

@table(3, 32 * nV, 2, 4)
def modes(e: Nat, j: Nat, k: Nat, l: Nat) -> Real:
    return (numV(e, j, k, l) if e < 2 else expPi(j, k, l))

@table(3, nU, 32, 2, 4)
def folding(e: Nat, u: Nat, b: Nat, k: Nat, l: Nat) -> Real:
    return sum(wmul(modes(e, 32 * a + b, 0, 0), modes(e, 32 * a + b, 0, 1), modes(e, 32 * a + b, 0, 2), modes(e, 32 * a + b, 0, 3), root((2 * u + 1) * (32 * a) % (8 * nH), k, 0), root((2 * u + 1) * (32 * a) % (8 * nH), k, 1), root((2 * u + 1) * (32 * a) % (8 * nH), k, 2), root((2 * u + 1) * (32 * a) % (8 * nH), k, 3), l) for a in range(nV))

def foldedR(e: Nat, u: Nat, b: Nat, k: Nat, l: Nat) -> Real:
    return folding(e, u, b, k, l)
@table(3, nU, 32, 2)
def foldedL0(e: Nat, u: Nat, b: Nat, k: Nat) -> Real:
    return limb0(foldedR(e, u, b, k, 0), real(1), mW)
@table(3, nU, 32, 2)
def foldedL1(e: Nat, u: Nat, b: Nat, k: Nat) -> Real:
    return limb1(foldedR(e, u, b, k, 0), foldedR(e, u, b, k, 1), real(1), real(0), foldedL0(e, u, b, k), mW)
@table(3, nU, 32, 2)
def foldedL2(e: Nat, u: Nat, b: Nat, k: Nat) -> Real:
    return limb2(foldedR(e, u, b, k, 0), foldedR(e, u, b, k, 1), foldedR(e, u, b, k, 2), real(1), real(0), real(0), foldedL0(e, u, b, k), foldedL1(e, u, b, k), mW)
@table(3, nU, 32, 2)
def foldedL3(e: Nat, u: Nat, b: Nat, k: Nat) -> Real:
    return limb3(foldedR(e, u, b, k, 0), foldedR(e, u, b, k, 1), foldedR(e, u, b, k, 2), foldedR(e, u, b, k, 3), real(1), real(0), real(0), real(0), foldedL0(e, u, b, k), foldedL1(e, u, b, k), foldedL2(e, u, b, k))
def folded(e: Nat, u: Nat, b: Nat, k: Nat, l: Nat) -> Real:
    return foldedL0(e, u, b, k) if l == 0 else foldedL1(e, u, b, k) if l == 1 else foldedL2(e, u, b, k) if l == 2 else foldedL3(e, u, b, k)

@table(3, nH, 2, 2, 4)
def circling(e: Nat, i: Nat, s: Nat, k: Nat, l: Nat) -> Real:
    return sum(zmul(folded(e, i % nU, b, 0, 0), folded(e, i % nU, b, 0, 1), folded(e, i % nU, b, 0, 2), folded(e, i % nU, b, 0, 3), folded(e, i % nU, b, 1, 0), folded(e, i % nU, b, 1, 1), folded(e, i % nU, b, 1, 2), folded(e, i % nU, b, 1, 3), root((2 * (i + (2 * s + e // 2) * nH) + 1) * b % (8 * nH), 0, 0), root((2 * (i + (2 * s + e // 2) * nH) + 1) * b % (8 * nH), 0, 1), root((2 * (i + (2 * s + e // 2) * nH) + 1) * b % (8 * nH), 0, 2), root((2 * (i + (2 * s + e // 2) * nH) + 1) * b % (8 * nH), 0, 3), root((2 * (i + (2 * s + e // 2) * nH) + 1) * b % (8 * nH), 1, 0), root((2 * (i + (2 * s + e // 2) * nH) + 1) * b % (8 * nH), 1, 1), root((2 * (i + (2 * s + e // 2) * nH) + 1) * b % (8 * nH), 1, 2), root((2 * (i + (2 * s + e // 2) * nH) + 1) * b % (8 * nH), 1, 3), k, l) for b in range(32))

def circleR(e: Nat, i: Nat, s: Nat, k: Nat, l: Nat) -> Real:
    return circling(e, i, s, k, l)
@table(3, nH, 2, 2)
def circleL0(e: Nat, i: Nat, s: Nat, k: Nat) -> Real:
    return limb0(circleR(e, i, s, k, 0), real(1), mW)
@table(3, nH, 2, 2)
def circleL1(e: Nat, i: Nat, s: Nat, k: Nat) -> Real:
    return limb1(circleR(e, i, s, k, 0), circleR(e, i, s, k, 1), real(1), real(0), circleL0(e, i, s, k), mW)
@table(3, nH, 2, 2)
def circleL2(e: Nat, i: Nat, s: Nat, k: Nat) -> Real:
    return limb2(circleR(e, i, s, k, 0), circleR(e, i, s, k, 1), circleR(e, i, s, k, 2), real(1), real(0), real(0), circleL0(e, i, s, k), circleL1(e, i, s, k), mW)
@table(3, nH, 2, 2)
def circleL3(e: Nat, i: Nat, s: Nat, k: Nat) -> Real:
    return limb3(circleR(e, i, s, k, 0), circleR(e, i, s, k, 1), circleR(e, i, s, k, 2), circleR(e, i, s, k, 3), real(1), real(0), real(0), real(0), circleL0(e, i, s, k), circleL1(e, i, s, k), circleL2(e, i, s, k))
def circle(e: Nat, i: Nat, s: Nat, k: Nat, l: Nat) -> Real:
    return circleL0(e, i, s, k) if l == 0 else circleL1(e, i, s, k) if l == 1 else circleL2(e, i, s, k) if l == 2 else circleL3(e, i, s, k)

@table(nH + nK, 2, 4)
def delta(i: Nat, k: Nat, l: Nat) -> Real:
    return (((rad) * root(2 * i + 1, k, l)) if i < nH else bigSpot(i - nH, k, l))

cutoff = 2 * (pi * rad) ** (32 * nV) / factorial(32 * nV)

@table(nH, 2, 2, 4)
def phase(i: Nat, s: Nat, k: Nat, l: Nat) -> Real:
    return (circle(2, i, s, k, l) + ((real(clamp(600, exp(-(sg(s) * pi * tot(delta(i, 1, 0), delta(i, 1, 1), delta(i, 1, 2), delta(i, 1, 3)))) * cos(sg(s) * pi * tot(delta(i, 0, 0), delta(i, 0, 1), delta(i, 0, 2), delta(i, 0, 3))) - tot(circle(2, i, s, 0, 0), circle(2, i, s, 0, 1), circle(2, i, s, 0, 2), circle(2, i, s, 0, 3)), cutoff)) if k == 0 else real(clamp(600, exp(-(sg(s) * pi * tot(delta(i, 1, 0), delta(i, 1, 1), delta(i, 1, 2), delta(i, 1, 3)))) * sin(sg(s) * pi * tot(delta(i, 0, 0), delta(i, 0, 1), delta(i, 0, 2), delta(i, 0, 3))) - tot(circle(2, i, s, 1, 0), circle(2, i, s, 1, 1), circle(2, i, s, 1, 2), circle(2, i, s, 1, 3)), cutoff))) if l == 3 else real(0)))

# At s = 1/2 + delta, these are -cos(pi s) and p = tan(pi s)/pi.
@table(nH + nK, 2, 4)
def sine(i: Nat, k: Nat, l: Nat) -> Real:
    return (((1 / 2) * (-(phase(i, 1, 1, l) - phase(i, 0, 1, l)) if k == 0 else (phase(i, 1, 0, l) - phase(i, 0, 0, l)))) if i < nH else bigSine(i - nH, k, l))

def underR(i: Nat, k: Nat, l: Nat) -> Real:
    return wmul(bigPi(0, 0), bigPi(0, 1), bigPi(0, 2), bigPi(0, 3), sine(i, k, 0), sine(i, k, 1), sine(i, k, 2), sine(i, k, 3), l)
@table(nH, 2)
def underL0(i: Nat, k: Nat) -> Real:
    return limb0(underR(i, k, 0), real(1), mW)
@table(nH, 2)
def underL1(i: Nat, k: Nat) -> Real:
    return limb1(underR(i, k, 0), underR(i, k, 1), real(1), real(0), underL0(i, k), mW)
@table(nH, 2)
def underL2(i: Nat, k: Nat) -> Real:
    return limb2(underR(i, k, 0), underR(i, k, 1), underR(i, k, 2), real(1), real(0), real(0), underL0(i, k), underL1(i, k), mW)
@table(nH, 2)
def underL3(i: Nat, k: Nat) -> Real:
    return limb3(underR(i, k, 0), underR(i, k, 1), underR(i, k, 2), underR(i, k, 3), real(1), real(0), real(0), real(0), underL0(i, k), underL1(i, k), underL2(i, k))
def under(i: Nat, k: Nat, l: Nat) -> Real:
    return underL0(i, k) if l == 0 else underL1(i, k) if l == 1 else underL2(i, k) if l == 2 else underL3(i, k)

def squareR(i: Nat, k: Nat, l: Nat) -> Real:
    return zmul(under(i, 0, 0), under(i, 0, 1), under(i, 0, 2), under(i, 0, 3), under(i, 1, 0), under(i, 1, 1), under(i, 1, 2), under(i, 1, 3), (under(i, 0, 0) if 0 == 0 else -under(i, 1, 0)), (under(i, 0, 1) if 0 == 0 else -under(i, 1, 1)), (under(i, 0, 2) if 0 == 0 else -under(i, 1, 2)), (under(i, 0, 3) if 0 == 0 else -under(i, 1, 3)), (under(i, 0, 0) if 1 == 0 else -under(i, 1, 0)), (under(i, 0, 1) if 1 == 0 else -under(i, 1, 1)), (under(i, 0, 2) if 1 == 0 else -under(i, 1, 2)), (under(i, 0, 3) if 1 == 0 else -under(i, 1, 3)), k, l)
@table(nH, 2)
def squareL0(i: Nat, k: Nat) -> Real:
    return limb0(squareR(i, k, 0), real(1), mW)
@table(nH, 2)
def squareL1(i: Nat, k: Nat) -> Real:
    return limb1(squareR(i, k, 0), squareR(i, k, 1), real(1), real(0), squareL0(i, k), mW)
@table(nH, 2)
def squareL2(i: Nat, k: Nat) -> Real:
    return limb2(squareR(i, k, 0), squareR(i, k, 1), squareR(i, k, 2), real(1), real(0), real(0), squareL0(i, k), squareL1(i, k), mW)
@table(nH, 2)
def squareL3(i: Nat, k: Nat) -> Real:
    return limb3(squareR(i, k, 0), squareR(i, k, 1), squareR(i, k, 2), squareR(i, k, 3), real(1), real(0), real(0), real(0), squareL0(i, k), squareL1(i, k), squareL2(i, k))
def square(i: Nat, k: Nat, l: Nat) -> Real:
    return squareL0(i, k) if l == 0 else squareL1(i, k) if l == 1 else squareL2(i, k) if l == 2 else squareL3(i, k)

def tangentR(i: Nat, k: Nat, l: Nat) -> Real:
    return zmul(((-1 / 2) * (phase(i, 0, 0, 0) + phase(i, 1, 0, 0))), ((-1 / 2) * (phase(i, 0, 0, 1) + phase(i, 1, 0, 1))), ((-1 / 2) * (phase(i, 0, 0, 2) + phase(i, 1, 0, 2))), ((-1 / 2) * (phase(i, 0, 0, 3) + phase(i, 1, 0, 3))), ((-1 / 2) * (phase(i, 0, 1, 0) + phase(i, 1, 1, 0))), ((-1 / 2) * (phase(i, 0, 1, 1) + phase(i, 1, 1, 1))), ((-1 / 2) * (phase(i, 0, 1, 2) + phase(i, 1, 1, 2))), ((-1 / 2) * (phase(i, 0, 1, 3) + phase(i, 1, 1, 3))), (under(i, 0, 0) if 0 == 0 else -under(i, 1, 0)), (under(i, 0, 1) if 0 == 0 else -under(i, 1, 1)), (under(i, 0, 2) if 0 == 0 else -under(i, 1, 2)), (under(i, 0, 3) if 0 == 0 else -under(i, 1, 3)), (under(i, 0, 0) if 1 == 0 else -under(i, 1, 0)), (under(i, 0, 1) if 1 == 0 else -under(i, 1, 1)), (under(i, 0, 2) if 1 == 0 else -under(i, 1, 2)), (under(i, 0, 3) if 1 == 0 else -under(i, 1, 3)), k, l)
@table(nH, 2)
def tangentL0(i: Nat, k: Nat) -> Real:
    return limb0(tangentR(i, k, 0), square(i, 0, 0), mW)
@table(nH, 2)
def tangentL1(i: Nat, k: Nat) -> Real:
    return limb1(tangentR(i, k, 0), tangentR(i, k, 1), square(i, 0, 0), square(i, 0, 1), tangentL0(i, k), mW)
@table(nH, 2)
def tangentL2(i: Nat, k: Nat) -> Real:
    return limb2(tangentR(i, k, 0), tangentR(i, k, 1), tangentR(i, k, 2), square(i, 0, 0), square(i, 0, 1), square(i, 0, 2), tangentL0(i, k), tangentL1(i, k), mW)
@table(nH, 2)
def tangentL3(i: Nat, k: Nat) -> Real:
    return limb3(tangentR(i, k, 0), tangentR(i, k, 1), tangentR(i, k, 2), tangentR(i, k, 3), square(i, 0, 0), square(i, 0, 1), square(i, 0, 2), square(i, 0, 3), tangentL0(i, k), tangentL1(i, k), tangentL2(i, k))
def tangent(i: Nat, k: Nat, l: Nat) -> Real:
    return tangentL0(i, k) if l == 0 else tangentL1(i, k) if l == 1 else tangentL2(i, k) if l == 2 else tangentL3(i, k)

@table(nH + nK, 2, 4)
def node(i: Nat, k: Nat, l: Nat) -> Real:
    return (tangent(i, k, l) if i < nH else num(6 + 3 * (i - nH), k, l))

def alphaR(e: Nat, k: Nat, l: Nat) -> Real:
    return (((real(real(1) ** 2 - real(4) ** 2) if l == 0 else real(0)) if k == 0 else real(0)) if e == 0 else ((real(real(3) ** 2 - real(4) ** 2) if l == 0 else real(0)) if k == 0 else real(0)))
@table(2, 2)
def alphaL0(e: Nat, k: Nat) -> Real:
    return limb0(alphaR(e, k, 0), (real(real(4) ** 2) if e == 0 else real(real(4) ** 2)), mW)
@table(2, 2)
def alphaL1(e: Nat, k: Nat) -> Real:
    return limb1(alphaR(e, k, 0), alphaR(e, k, 1), (real(real(4) ** 2) if e == 0 else real(real(4) ** 2)), (real(0) if e == 0 else real(0)), alphaL0(e, k), mW)
@table(2, 2)
def alphaL2(e: Nat, k: Nat) -> Real:
    return limb2(alphaR(e, k, 0), alphaR(e, k, 1), alphaR(e, k, 2), (real(real(4) ** 2) if e == 0 else real(real(4) ** 2)), (real(0) if e == 0 else real(0)), (real(0) if e == 0 else real(0)), alphaL0(e, k), alphaL1(e, k), mW)
@table(2, 2)
def alphaL3(e: Nat, k: Nat) -> Real:
    return limb3(alphaR(e, k, 0), alphaR(e, k, 1), alphaR(e, k, 2), alphaR(e, k, 3), (real(real(4) ** 2) if e == 0 else real(real(4) ** 2)), (real(0) if e == 0 else real(0)), (real(0) if e == 0 else real(0)), (real(0) if e == 0 else real(0)), alphaL0(e, k), alphaL1(e, k), alphaL2(e, k))
def alpha(e: Nat, k: Nat, l: Nat) -> Real:
    return alphaL0(e, k) if l == 0 else alphaL1(e, k) if l == 1 else alphaL2(e, k) if l == 2 else alphaL3(e, k)

@table(2, 4)
def beta(k: Nat, l: Nat) -> Real:
    return (alpha(0, k, l) - alpha(1, k, l))

# These change sign with delta: y1 - 1/2, 1/2 - y2, b and z.
def oddR(i: Nat, e: Nat, k: Nat, l: Nat) -> Real:
    return ((delta(i, k, l) + zmul(alpha(0, 0, 0), alpha(0, 0, 1), alpha(0, 0, 2), alpha(0, 0, 3), alpha(0, 1, 0), alpha(0, 1, 1), alpha(0, 1, 2), alpha(0, 1, 3), node(i, 0, 0), node(i, 0, 1), node(i, 0, 2), node(i, 0, 3), node(i, 1, 0), node(i, 1, 1), node(i, 1, 2), node(i, 1, 3), k, l)) if e == 0 else (((-delta(i, k, l)) - zmul(alpha(1, 0, 0), alpha(1, 0, 1), alpha(1, 0, 2), alpha(1, 0, 3), alpha(1, 1, 0), alpha(1, 1, 1), alpha(1, 1, 2), alpha(1, 1, 3), node(i, 0, 0), node(i, 0, 1), node(i, 0, 2), node(i, 0, 3), node(i, 1, 0), node(i, 1, 1), node(i, 1, 2), node(i, 1, 3), k, l)) if e == 1 else (zmul(beta(0, 0), beta(0, 1), beta(0, 2), beta(0, 3), beta(1, 0), beta(1, 1), beta(1, 2), beta(1, 3), node(i, 0, 0), node(i, 0, 1), node(i, 0, 2), node(i, 0, 3), node(i, 1, 0), node(i, 1, 1), node(i, 1, 2), node(i, 1, 3), k, l) if e == 2 else zmul(num(0, 0, 0), num(0, 0, 1), num(0, 0, 2), num(0, 0, 3), num(0, 1, 0), num(0, 1, 1), num(0, 1, 2), num(0, 1, 3), node(i, 0, 0), node(i, 0, 1), node(i, 0, 2), node(i, 0, 3), node(i, 1, 0), node(i, 1, 1), node(i, 1, 2), node(i, 1, 3), k, l))))
@table(nH + nK, 4, 2)
def oddL0(i: Nat, e: Nat, k: Nat) -> Real:
    return limb0(oddR(i, e, k, 0), real(1), prec(i))
@table(nH + nK, 4, 2)
def oddL1(i: Nat, e: Nat, k: Nat) -> Real:
    return limb1(oddR(i, e, k, 0), oddR(i, e, k, 1), real(1), real(0), oddL0(i, e, k), prec(i))
@table(nH + nK, 4, 2)
def oddL2(i: Nat, e: Nat, k: Nat) -> Real:
    return limb2(oddR(i, e, k, 0), oddR(i, e, k, 1), oddR(i, e, k, 2), real(1), real(0), real(0), oddL0(i, e, k), oddL1(i, e, k), prec(i))
@table(nH + nK, 4, 2)
def oddL3(i: Nat, e: Nat, k: Nat) -> Real:
    return limb3(oddR(i, e, k, 0), oddR(i, e, k, 1), oddR(i, e, k, 2), oddR(i, e, k, 3), real(1), real(0), real(0), real(0), oddL0(i, e, k), oddL1(i, e, k), oddL2(i, e, k))
def odd(i: Nat, e: Nat, k: Nat, l: Nat) -> Real:
    return oddL0(i, e, k) if l == 0 else oddL1(i, e, k) if l == 1 else oddL2(i, e, k) if l == 2 else oddL3(i, e, k)

def par(i: Nat, s: Nat, e: Nat, k: Nat, l: Nat) -> Real:
    return (((real(1 / 2 if e < 2 else real(2) if e == 2 else 0) if l == 0 else real(0)) if k == 0 else real(0)) + ((sg(s)) * odd(i, e, k, l)))

# The Taylor series of Gamma(mid) mid^(8 x)/Gamma(mid + 8 x), from Stirling's series.
@table(2 * nS + 2, 2, 4)
def exp6(j: Nat, k: Nat, l: Nat) -> Real:
    return limbs((real(1) if j == 0 else ((6) * exp6(j - 1, 0, 0))), (real(0) if j == 0 else ((6) * exp6(j - 1, 0, 1))) if 1 <= l else 0, (real(0) if j == 0 else ((6) * exp6(j - 1, 0, 2))) if 2 <= l else 0, (real(0) if j == 0 else ((6) * exp6(j - 1, 0, 3))) if 3 <= l else 0, real(real(max(j, 1))), real(0), real(0), real(0), l) if k == 0 else 0

@table(243 * nF, 2, 4)
def exp48(j: Nat, k: Nat, l: Nat) -> Real:
    return limbs((real(1) if j == 0 else ((-48) * exp48(j - 1, 0, 0))), (real(0) if j == 0 else ((-48) * exp48(j - 1, 0, 1))) if 1 <= l else 0, (real(0) if j == 0 else ((-48) * exp48(j - 1, 0, 2))) if 2 <= l else 0, (real(0) if j == 0 else ((-48) * exp48(j - 1, 0, 3))) if 3 <= l else 0, real(real(max(j, 1))), real(0), real(0), real(0), l) if k == 0 else 0

@table(nS + 1, 2, 4)
def even(n: Nat, k: Nat, l: Nat) -> Real:
    return limbs((real(6) if n == 0 else (((3) * exp6(2 * n, 0, 0)) - sum(wmul(exp6(2 * (n - j) + 1, 0, 0), exp6(2 * (n - j) + 1, 0, 1), exp6(2 * (n - j) + 1, 0, 2), exp6(2 * (n - j) + 1, 0, 3), even(j, 0, 0), even(j, 0, 1), even(j, 0, 2), even(j, 0, 3), 0) for j in range(n)))), (real(0) if n == 0 else (((3) * exp6(2 * n, 0, 1)) - sum(wmul(exp6(2 * (n - j) + 1, 0, 0), exp6(2 * (n - j) + 1, 0, 1), exp6(2 * (n - j) + 1, 0, 2), exp6(2 * (n - j) + 1, 0, 3), even(j, 0, 0), even(j, 0, 1), even(j, 0, 2), even(j, 0, 3), 1) for j in range(n)))) if 1 <= l else 0, (real(0) if n == 0 else (((3) * exp6(2 * n, 0, 2)) - sum(wmul(exp6(2 * (n - j) + 1, 0, 0), exp6(2 * (n - j) + 1, 0, 1), exp6(2 * (n - j) + 1, 0, 2), exp6(2 * (n - j) + 1, 0, 3), even(j, 0, 0), even(j, 0, 1), even(j, 0, 2), even(j, 0, 3), 2) for j in range(n)))) if 2 <= l else 0, (real(0) if n == 0 else (((3) * exp6(2 * n, 0, 3)) - sum(wmul(exp6(2 * (n - j) + 1, 0, 0), exp6(2 * (n - j) + 1, 0, 1), exp6(2 * (n - j) + 1, 0, 2), exp6(2 * (n - j) + 1, 0, 3), even(j, 0, 0), even(j, 0, 1), even(j, 0, 2), even(j, 0, 3), 3) for j in range(n)))) if 3 <= l else 0, real(6), real(0), real(0), real(0), l) if k == 0 else 0

@table(2 * nS + 243 * nF, 2, 4)
def decay(j: Nat, k: Nat, l: Nat) -> Real:
    return limbs((real(6) if j == 0 else ((real(j)) * decay(j - 1, 0, 0))), (real(0) if j == 0 else ((real(j)) * decay(j - 1, 0, 1))) if 1 <= l else 0, (real(0) if j == 0 else ((real(j)) * decay(j - 1, 0, 2))) if 2 <= l else 0, (real(0) if j == 0 else ((real(j)) * decay(j - 1, 0, 3))) if 3 <= l else 0, real(6 * mid), real(0), real(0), real(0), l) if k == 0 else 0

@table(243 * nF, 2, 4)
def inner(j: Nat, k: Nat, l: Nat) -> Real:
    return (((((real(0) if l == 0 else real(0)) if k == 0 else real(0)) if j == 0 else decay(j - 1, k, l)) + ((3) * decay(j, k, l))) + sum(wmul(decay(2 * n + 1 + j, 0, 0), decay(2 * n + 1 + j, 0, 1), decay(2 * n + 1 + j, 0, 2), decay(2 * n + 1 + j, 0, 3), even(n + 1, k, 0), even(n + 1, k, 1), even(n + 1, k, 2), even(n + 1, k, 3), l) for n in range(nS)))

def rateTR(j: Nat, k: Nat, l: Nat) -> Real:
    return ((4) * wmul(exp48(j, 0, 0), exp48(j, 0, 1), exp48(j, 0, 2), exp48(j, 0, 3), inner(j, k, 0), inner(j, k, 1), inner(j, k, 2), inner(j, k, 3), l))
@table(243 * nF, 2)
def rateTL0(j: Nat, k: Nat) -> Real:
    return limb0(rateTR(j, k, 0), real(3), mW)
@table(243 * nF, 2)
def rateTL1(j: Nat, k: Nat) -> Real:
    return limb1(rateTR(j, k, 0), rateTR(j, k, 1), real(3), real(0), rateTL0(j, k), mW)
@table(243 * nF, 2)
def rateTL2(j: Nat, k: Nat) -> Real:
    return limb2(rateTR(j, k, 0), rateTR(j, k, 1), rateTR(j, k, 2), real(3), real(0), real(0), rateTL0(j, k), rateTL1(j, k), mW)
@table(243 * nF, 2)
def rateTL3(j: Nat, k: Nat) -> Real:
    return limb3(rateTR(j, k, 0), rateTR(j, k, 1), rateTR(j, k, 2), rateTR(j, k, 3), real(3), real(0), real(0), real(0), rateTL0(j, k), rateTL1(j, k), rateTL2(j, k))
def rateT(j: Nat, k: Nat, l: Nat) -> Real:
    return rateTL0(j, k) if l == 0 else rateTL1(j, k) if l == 1 else rateTL2(j, k) if l == 2 else rateTL3(j, k)

@table(243 * nF, 2, 4)
def rate(j: Nat, k: Nat, l: Nat) -> Real:
    return rateT(j, k, l)

@table(243 * nF, 2, 4)
def taylor(n: Nat, k: Nat, l: Nat) -> Real:
    return limbs((real(1) if n == 0 else sum(wmul(rate(n - 1 - j, 0, 0), rate(n - 1 - j, 0, 1), rate(n - 1 - j, 0, 2), rate(n - 1 - j, 0, 3), taylor(j, 0, 0), taylor(j, 0, 1), taylor(j, 0, 2), taylor(j, 0, 3), 0) for j in range(n))), (real(0) if n == 0 else sum(wmul(rate(n - 1 - j, 0, 0), rate(n - 1 - j, 0, 1), rate(n - 1 - j, 0, 2), rate(n - 1 - j, 0, 3), taylor(j, 0, 0), taylor(j, 0, 1), taylor(j, 0, 2), taylor(j, 0, 3), 1) for j in range(n))) if 1 <= l else 0, (real(0) if n == 0 else sum(wmul(rate(n - 1 - j, 0, 0), rate(n - 1 - j, 0, 1), rate(n - 1 - j, 0, 2), rate(n - 1 - j, 0, 3), taylor(j, 0, 0), taylor(j, 0, 1), taylor(j, 0, 2), taylor(j, 0, 3), 2) for j in range(n))) if 2 <= l else 0, (real(0) if n == 0 else sum(wmul(rate(n - 1 - j, 0, 0), rate(n - 1 - j, 0, 1), rate(n - 1 - j, 0, 2), rate(n - 1 - j, 0, 3), taylor(j, 0, 0), taylor(j, 0, 1), taylor(j, 0, 2), taylor(j, 0, 3), 3) for j in range(n))) if 3 <= l else 0, real(real(max(n, 1))), real(0), real(0), real(0), l) if k == 0 else 0

def bern(j: Nat) -> Real:
    return tot(even(j // 2, 0, 0), even(j // 2, 0, 1), even(j // 2, 0, 2), even(j // 2, 0, 3)) / real(6) ** j * factorial(j) if j % 2 == 0 else -1 / 2 if j == 1 else 0

eta = show(sum(abs(bern(j)) * choose(2 * nS + 1, j) for j in range(2 * nS + 1 + 1)) * far ** 2 / far ** (2 * nS + 1))
peak = exp(mid * (disc / mid) ** 2 * (2 + disc / mid) + 1 + 2 * sum(abs(bern(j + 2)) * (2 / mid) ** (j + 1) for j in range(2 * nS)))
assert eta <= 1 / 10 and 2 <= far and 0 < disc and disc <= mid / 2
assert all((far + cabs(tot(odd(i, e, 0, 0), odd(i, e, 0, 1), odd(i, e, 0, 2), odd(i, e, 0, 3)), tot(odd(i, e, 1, 0), odd(i, e, 1, 1), odd(i, e, 1, 2), odd(i, e, 1, 3))) <= mid and cabs(tot(odd(i, e, 0, 0), odd(i, e, 0, 1), odd(i, e, 0, 2), odd(i, e, 0, 3)), tot(odd(i, e, 1, 0), odd(i, e, 1, 1), odd(i, e, 1, 2), odd(i, e, 1, 3))) <= disc / 2 for i in range(nH + nK) for e in range(2)))

# The denominator prod(1 - p/pole) and (2 + b)(3 + b)...(nR + 1 + b)/nR!, as polynomials in unit p, by a product tree.
def linearR(e: Nat, j: Nat, d: Nat, k: Nat, l: Nat) -> Real:
    return (((((unit) * zmul(num(6 + 3 * j, 0, 0), num(6 + 3 * j, 0, 1), num(6 + 3 * j, 0, 2), num(6 + 3 * j, 0, 3), num(6 + 3 * j, 1, 0), num(6 + 3 * j, 1, 1), num(6 + 3 * j, 1, 2), num(6 + 3 * j, 1, 3), num(6 + 3 * j, 0, 0), num(6 + 3 * j, 0, 1), num(6 + 3 * j, 0, 2), num(6 + 3 * j, 0, 3), num(6 + 3 * j, 1, 0), num(6 + 3 * j, 1, 1), num(6 + 3 * j, 1, 2), num(6 + 3 * j, 1, 3), k, l)) if d == 0 else (-num(6 + 3 * j, k, l))) if j < nK else ((real(real(1 - d)) if l == 0 else real(0)) if k == 0 else real(0))) if e == 0 else ((((real(unit * real(j + 2)) if l == 0 else real(0)) if k == 0 else real(0)) if d == 0 else beta(k, l)) if j < nR else ((real(real(1 - d)) if l == 0 else real(0)) if k == 0 else real(0))))
@table(2, 2 ** nT, 2, 2)
def linearL0(e: Nat, j: Nat, d: Nat, k: Nat) -> Real:
    return limb0(linearR(e, j, d, k, 0), ((((unit) * zmul(num(6 + 3 * j, 0, 0), num(6 + 3 * j, 0, 1), num(6 + 3 * j, 0, 2), num(6 + 3 * j, 0, 3), num(6 + 3 * j, 1, 0), num(6 + 3 * j, 1, 1), num(6 + 3 * j, 1, 2), num(6 + 3 * j, 1, 3), num(6 + 3 * j, 0, 0), num(6 + 3 * j, 0, 1), num(6 + 3 * j, 0, 2), num(6 + 3 * j, 0, 3), num(6 + 3 * j, 1, 0), num(6 + 3 * j, 1, 1), num(6 + 3 * j, 1, 2), num(6 + 3 * j, 1, 3), 0, 0)) if j < nK else real(1)) if e == 0 else (real(unit * real(j + 1)) if j < nR else real(1))), mW)
@table(2, 2 ** nT, 2, 2)
def linearL1(e: Nat, j: Nat, d: Nat, k: Nat) -> Real:
    return limb1(linearR(e, j, d, k, 0), linearR(e, j, d, k, 1), ((((unit) * zmul(num(6 + 3 * j, 0, 0), num(6 + 3 * j, 0, 1), num(6 + 3 * j, 0, 2), num(6 + 3 * j, 0, 3), num(6 + 3 * j, 1, 0), num(6 + 3 * j, 1, 1), num(6 + 3 * j, 1, 2), num(6 + 3 * j, 1, 3), num(6 + 3 * j, 0, 0), num(6 + 3 * j, 0, 1), num(6 + 3 * j, 0, 2), num(6 + 3 * j, 0, 3), num(6 + 3 * j, 1, 0), num(6 + 3 * j, 1, 1), num(6 + 3 * j, 1, 2), num(6 + 3 * j, 1, 3), 0, 0)) if j < nK else real(1)) if e == 0 else (real(unit * real(j + 1)) if j < nR else real(1))), ((((unit) * zmul(num(6 + 3 * j, 0, 0), num(6 + 3 * j, 0, 1), num(6 + 3 * j, 0, 2), num(6 + 3 * j, 0, 3), num(6 + 3 * j, 1, 0), num(6 + 3 * j, 1, 1), num(6 + 3 * j, 1, 2), num(6 + 3 * j, 1, 3), num(6 + 3 * j, 0, 0), num(6 + 3 * j, 0, 1), num(6 + 3 * j, 0, 2), num(6 + 3 * j, 0, 3), num(6 + 3 * j, 1, 0), num(6 + 3 * j, 1, 1), num(6 + 3 * j, 1, 2), num(6 + 3 * j, 1, 3), 0, 1)) if j < nK else real(0)) if e == 0 else (real(0) if j < nR else real(0))), linearL0(e, j, d, k), mW)
# Left out here: 6 repetitive lines, which define linearL2, linearL3.

def linear(e: Nat, j: Nat, d: Nat, k: Nat, l: Nat) -> Real:
    return linearL0(e, j, d, k) if l == 0 else linearL1(e, j, d, k) if l == 1 else linearL2(e, j, d, k) if l == 2 else linearL3(e, j, d, k)

@table(nT + 1, 2, 2 * 2 ** nT, 2, 4)
def tree(t: Nat, e: Nat, n: Nat, k: Nat, l: Nat) -> Real:
    return limbs((linear(e, n // 2, n % 2, 0, 0) if t == 0 else sum((wmul(tree(t - 1, e, 2 * (n // (2 * 2 ** t)) * 2 ** t + d, 0, 0), tree(t - 1, e, 2 * (n // (2 * 2 ** t)) * 2 ** t + d, 0, 1), tree(t - 1, e, 2 * (n // (2 * 2 ** t)) * 2 ** t + d, 0, 2), tree(t - 1, e, 2 * (n // (2 * 2 ** t)) * 2 ** t + d, 0, 3), tree(t - 1, e, (2 * (n // (2 * 2 ** t)) + 1) * 2 ** t + (n % (2 * 2 ** t) - d), 0, 0), tree(t - 1, e, (2 * (n // (2 * 2 ** t)) + 1) * 2 ** t + (n % (2 * 2 ** t) - d), 0, 1), tree(t - 1, e, (2 * (n // (2 * 2 ** t)) + 1) * 2 ** t + (n % (2 * 2 ** t) - d), 0, 2), tree(t - 1, e, (2 * (n // … (2524 more characters)

# Six polynomials at each node: two of Gamma, two numerators, and the two above.
def length(f: Nat) -> Nat:
    return nF if f < 2 else nX if f < 4 else 2 ** nT // 243 + 1

assert all(length(f) <= 18 for f in range(6))

@table(6, 243 * 18, 2, 4)
def cf(f: Nat, j: Nat, k: Nat, l: Nat) -> Real:
    return ((taylor(j, k, l) if f < 2 else (numX(f - 2, j, k, l) if f < 4 else (tree(nT, f - 4, j, k, l) if j < 2 * 2 ** nT else ((real(0) if l == 0 else real(0)) if k == 0 else real(0))))) if j < 243 * length(f) else ((real(0) if l == 0 else real(0)) if k == 0 else real(0)))

# The coefficients of the product of 8 x + 1/2 + 243 a + l over l < m, scaled by a power of two.
@table(nG, 244, 244)
def pc(a: Nat, m: Nat, j: Nat) -> Real:
    return (1 / real(2) ** drop(a) if j == 0 else 0) if m == 0 else (real(243 * a + (m - 1)) + 1 / 2) * pc(a, m - 1, j) + (0 if j == 0 else 8 * pc(a, m - 1, j - 1))

assert prod(1 / real(2) ** drop(a) for a in range(nG)) * sqrt(2 * pi) * exp(
    (mid - 1 / 2) * log(mid) - mid + sum(bern(j + 2) / ((real(j) + 1) * (real(j) + 2)) * (1 / mid) ** (j + 1) for j in range(2 * nS))) <= tune(14)

# Kummer's series in blocks of b terms from the nth. Four polynomials in n, of degree at most 2 b, describe a block:
# the numerator (e = 0), the denominator (1), the sum (2) and the sum weighted by the place in the block (3). We store their first values.
def lagrange(d: Nat, n: Real, j: Nat) -> Real:
    return prod(1 if t == j else n - t for t in range(d + 1)) / prod(1 if t == j else real(j) - t for t in range(d + 1))

def rising(n: Nat, b: Nat) -> Real:
    return prod(real(n + 1 + t) for t in range(b))

@table(9, 25, 9)
def near(d: Nat, n: Nat, j: Nat) -> Real:
    return lagrange(d, n, j)

def degree(e: Nat, b: Nat) -> Nat:
    return b if e < 2 else 2 * b

def leadR(i: Nat, s: Nat, k: Nat, l: Nat) -> Real:
    return zmul(par(i, s, 1, 0, 0), par(i, s, 1, 0, 1), par(i, s, 1, 0, 2), par(i, s, 1, 0, 3), par(i, s, 1, 1, 0), par(i, s, 1, 1, 1), par(i, s, 1, 1, 2), par(i, s, 1, 1, 3), par(i, s, 3, 0, 0), par(i, s, 3, 0, 1), par(i, s, 3, 0, 2), par(i, s, 3, 0, 3), par(i, s, 3, 1, 0), par(i, s, 3, 1, 1), par(i, s, 3, 1, 2), par(i, s, 3, 1, 3), k, l)
@table(nH + nK, 2, 2)
def leadL0(i: Nat, s: Nat, k: Nat) -> Real:
    return limb0(leadR(i, s, k, 0), real(1), prec(i))
@table(nH + nK, 2, 2)
def leadL1(i: Nat, s: Nat, k: Nat) -> Real:
    return limb1(leadR(i, s, k, 0), leadR(i, s, k, 1), real(1), real(0), leadL0(i, s, k), prec(i))
@table(nH + nK, 2, 2)
def leadL2(i: Nat, s: Nat, k: Nat) -> Real:
    return limb2(leadR(i, s, k, 0), leadR(i, s, k, 1), leadR(i, s, k, 2), real(1), real(0), real(0), leadL0(i, s, k), leadL1(i, s, k), prec(i))
@table(nH + nK, 2, 2)
def leadL3(i: Nat, s: Nat, k: Nat) -> Real:
    return limb3(leadR(i, s, k, 0), leadR(i, s, k, 1), leadR(i, s, k, 2), leadR(i, s, k, 3), real(1), real(0), real(0), real(0), leadL0(i, s, k), leadL1(i, s, k), leadL2(i, s, k))
def lead(i: Nat, s: Nat, k: Nat, l: Nat) -> Real:
    return leadL0(i, s, k) if l == 0 else leadL1(i, s, k) if l == 1 else leadL2(i, s, k) if l == 2 else leadL3(i, s, k)

@table(nH + nK, 2, 4, 6, 2, 4)
def ext1(i: Nat, s: Nat, e: Nat, n: Nat, k: Nat, l: Nat) -> Real:
    return ((lead(i, s, k, l) + ((real(n)) * par(i, s, 3, k, l))) if e == 0 else ((1 if e == 1 else real(n + 1) if e == 2 else 0) * (par(i, s, 2, k, l) + ((real(real(n)) if l == 0 else real(0)) if k == 0 else real(0)))))

def blk2R(i: Nat, s: Nat, e: Nat, n: Nat, k: Nat, l: Nat) -> Real:
    return (((((real(0) if l == 0 else real(0)) if k == 0 else real(0)) if e == 0 else ((1 if e == 1 else rising(n + 1, 1)) * zmul(ext1(i, s, e, n, 0, 0), ext1(i, s, e, n, 0, 1), ext1(i, s, e, n, 0, 2), ext1(i, s, e, n, 0, 3), ext1(i, s, e, n, 1, 0), ext1(i, s, e, n, 1, 1), ext1(i, s, e, n, 1, 2), ext1(i, s, e, n, 1, 3), ext1(i, s, 1, n + 1, 0, 0), ext1(i, s, 1, n + 1, 0, 1), ext1(i, s, 1, n + 1, 0, 2), ext1(i, s, 1, n + 1, 0, 3), ext1(i, s, 1, n + 1, 1, 0), ext1(i, s, 1, n + 1, 1, 1), ext1(i, s, 1, n + 1, 1, 2), ext1(i, s, 1, n + 1, 1, 3), k, l))) + (((real(0) if l == 0 else real(0)) if k == 0 else real(0)) if e == 1 else zmul(ext1(i, s, 0, n, 0, 0), ext1(i, s, 0, n, 0, 1), ext1(i, s, 0, n, 0, 2), ext1(i, s, 0, n, 0, 3), ext1(i, s, 0, n, 1, 0), ext1(i, s, 0, n, 1, 1), ext1(i, s, 0, n, 1, 2), ext1(i, s, 0, n, 1, 3), (ext1(i, s, e, n + 1, 0, 0) if e < 3 else (ext1(i, s, 3, n + 1, 0, 0) + ((1) * ext1(i, s, 2, n + 1, 0, 0)))), (ext1(i, s, e, n + 1, 0, 1) if e < 3 else (ext1(i, s, 3, n + 1, 0, 1) + ((1) * ext1(i, s, 2, n + 1, 0, 1)))), (ext1(i, s, e, n + 1, 0, 2) if e < 3 else (ext1(i, s, 3, n + 1, 0, 2) + ((1) * ext1(i, s, 2, n + 1, 0, 2)))), (ext1(i, s, e, n + 1, 0, 3) if e < 3 else (ext1(i, s, 3, n + 1, 0, 3) + ((1) * ext1(i, s, 2, n + 1, 0, 3)))), (ext1(i, s, e, n + 1, 1, 0) if e < 3 else (ext1(i, s, 3, n + 1, 1, 0) + ((1) * ext1(i, s, 2, n + 1, 1, 0)))), (ext1(i, s, e, n + 1, 1, 1) if e < 3 else (ext1(i, s, 3, n + 1, 1, 1) + ((1) * ext1(i, s, 2, n + 1, 1, 1)))), (ext1(i, s, e, n + 1, 1, 2) if e < 3 else (ext1(i, s, 3, n + 1, 1, 2) + ((1) * ext1(i, s, 2, n + 1, 1, 2)))), (ext1(i, s, e, n + 1, 1, 3) if e < 3 else (ext1(i, s, 3, n + 1, 1, 3) + ((1) * ext1(i, s, 2, n + 1, 1, 3)))), k, l))) if n <= degree(e, 2) else ((real(0) if l == 0 else real(0)) if k == 0 else real(0)))
@table(nH + nK, 2, 4, 5, 2)
def blk2L0(i: Nat, s: Nat, e: Nat, n: Nat, k: Nat) -> Real:
    return limb0(blk2R(i, s, e, n, k, 0), real(1), prec(i))
@table(nH + nK, 2, 4, 5, 2)
def blk2L1(i: Nat, s: Nat, e: Nat, n: Nat, k: Nat) -> Real:
    return limb1(blk2R(i, s, e, n, k, 0), blk2R(i, s, e, n, k, 1), real(1), real(0), blk2L0(i, s, e, n, k), prec(i))
@table(nH + nK, 2, 4, 5, 2)
def blk2L2(i: Nat, s: Nat, e: Nat, n: Nat, k: Nat) -> Real:
    return limb2(blk2R(i, s, e, n, k, 0), blk2R(i, s, e, n, k, 1), blk2R(i, s, e, n, k, 2), real(1), real(0), real(0), blk2L0(i, s, e, n, k), blk2L1(i, s, e, n, k), prec(i))
@table(nH + nK, 2, 4, 5, 2)
def blk2L3(i: Nat, s: Nat, e: Nat, n: Nat, k: Nat) -> Real:
    return limb3(blk2R(i, s, e, n, k, 0), blk2R(i, s, e, n, k, 1), blk2R(i, s, e, n, k, 2), blk2R(i, s, e, n, k, 3), real(1), real(0), real(0), real(0), blk2L0(i, s, e, n, k), blk2L1(i, s, e, n, k), blk2L2(i, s, e, n, k))
def blk2(i: Nat, s: Nat, e: Nat, n: Nat, k: Nat, l: Nat) -> Real:
    return blk2L0(i, s, e, n, k) if l == 0 else blk2L1(i, s, e, n, k) if l == 1 else blk2L2(i, s, e, n, k) if l == 2 else blk2L3(i, s, e, n, k)

@table(nH + nK, 2, 4, 11, 2, 4)
def ext2(i: Nat, s: Nat, e: Nat, n: Nat, k: Nat, l: Nat) -> Real:
    return sum(((near(degree(e, 2), n, j)) * blk2(i, s, e, j, k, l)) for j in range(degree(e, 2) + 1))

# Left out here: 42 repetitive lines, which define blk4R, blk4L0, blk4L1, blk4L2, blk4L3, blk4, ext4, blk8R, blk8L0, blk8L1, blk8L2, blk8L3 and more.

# For the last level we multiply by the conjugate of the next block's denominator, so that every division is by a real number.
def joinedR(i: Nat, s: Nat, e: Nat, n: Nat, k: Nat, l: Nat) -> Real:
    return zmul(ext8(i, s, e, n, 0, 0), ext8(i, s, e, n, 0, 1), ext8(i, s, e, n, 0, 2), ext8(i, s, e, n, 0, 3), ext8(i, s, e, n, 1, 0), ext8(i, s, e, n, 1, 1), ext8(i, s, e, n, 1, 2), ext8(i, s, e, n, 1, 3), (ext8(i, s, 1, n, 0, 0) if 0 == 0 else -ext8(i, s, 1, n, 1, 0)), (ext8(i, s, 1, n, 0, 1) if 0 == 0 else -ext8(i, s, 1, n, 1, 1)), (ext8(i, s, 1, n, 0, 2) if 0 == 0 else -ext8(i, s, 1, n, 1, 2)), (ext8(i, s, 1, n, 0, 3) if 0 == 0 else -ext8(i, s, 1, n, 1, 3)), (ext8(i, s, 1, n, 0, 0) if 1 == 0 else -ext8(i, s, 1, n, 1, 0)), (ext8(i, s, 1, n, 0, 1) if 1 == 0 else -ext8(i, s, 1, n, 1, 1)), (ext8(i, s, 1, n, 0, 2) if 1 == 0 else -ext8(i, s, 1, n, 1, 2)), (ext8(i, s, 1, n, 0, 3) if 1 == 0 else -ext8(i, s, 1, n, 1, 3)), k, l)
@table(nH + nK, 2, 2, 17, 2)
def joinedL0(i: Nat, s: Nat, e: Nat, n: Nat, k: Nat) -> Real:
    return limb0(joinedR(i, s, e, n, k, 0), real(1), prec(i))
@table(nH + nK, 2, 2, 17, 2)
def joinedL1(i: Nat, s: Nat, e: Nat, n: Nat, k: Nat) -> Real:
    return limb1(joinedR(i, s, e, n, k, 0), joinedR(i, s, e, n, k, 1), real(1), real(0), joinedL0(i, s, e, n, k), prec(i))
@table(nH + nK, 2, 2, 17, 2)
def joinedL2(i: Nat, s: Nat, e: Nat, n: Nat, k: Nat) -> Real:
    return limb2(joinedR(i, s, e, n, k, 0), joinedR(i, s, e, n, k, 1), joinedR(i, s, e, n, k, 2), real(1), real(0), real(0), joinedL0(i, s, e, n, k), joinedL1(i, s, e, n, k), prec(i))
@table(nH + nK, 2, 2, 17, 2)
def joinedL3(i: Nat, s: Nat, e: Nat, n: Nat, k: Nat) -> Real:
    return limb3(joinedR(i, s, e, n, k, 0), joinedR(i, s, e, n, k, 1), joinedR(i, s, e, n, k, 2), joinedR(i, s, e, n, k, 3), real(1), real(0), real(0), real(0), joinedL0(i, s, e, n, k), joinedL1(i, s, e, n, k), joinedL2(i, s, e, n, k))
def joined(i: Nat, s: Nat, e: Nat, n: Nat, k: Nat, l: Nat) -> Real:
    return joinedL0(i, s, e, n, k) if l == 0 else joinedL1(i, s, e, n, k) if l == 1 else joinedL2(i, s, e, n, k) if l == 2 else joinedL3(i, s, e, n, k)

# Late terms are so small that they need no short parts.
@table(nH + nK, 2, 4, 17, 2)
def flat(i: Nat, s: Nat, e: Nat, n: Nat, k: Nat) -> Real:
    return pick(tot(joined(i, s, e, n, 0, 0), joined(i, s, e, n, 0, 1), joined(i, s, e, n, 0, 2), joined(i, s, e, n, 0, 3)), tot(joined(i, s, e, n, 1, 0), joined(i, s, e, n, 1, 1), joined(i, s, e, n, 1, 2), joined(i, s, e, n, 1, 3)), k) if e < 2 else pick(tot(blk8(i, s, e, n, 0, 0), blk8(i, s, e, n, 0, 1), blk8(i, s, e, n, 0, 2), blk8(i, s, e, n, 0, 3)), tot(blk8(i, s, e, n, 1, 0), blk8(i, s, e, n, 1, 1), blk8(i, s, e, n, 1, 2), blk8(i, s, e, n, 1, 3)), k)

@table(size(12) + 1, 2, 17)
def distant(a: Nat, e: Nat, j: Nat) -> Real:
    return lagrange(16, real(8 * a) - 8 * real(e), j)

def late(i: Nat, a: Nat, s: Nat, e: Nat, k: Nat) -> Real:
    return sum(distant(a, e if e < 2 else 0, j) * flat(i, s, e, j, k) for j in range(17))

# The error at one node, and its share of the Rayleigh quotient.
def ratio(a: Real, n: Nat) -> Real:
    return n / (n + a + 2)

def rest(a: Real, c: Real, c0: Real, z: Real, n: Nat) -> Real:
    return exp(lift + c0 * log(nR) + c0 ** 2 / nR) * (exp(lkum(a, c, n, ratio(a, n)) - c0 * log(n)) * (z / (n * ratio(a, n))) ** n)

def first(i: Nat) -> Nat:
    return 0 if i < nH else size(8)

assert all((first(i) <= blocks(i) and cabs(tot(par(i, s, 2, 0, 0), par(i, s, 2, 0, 1), par(i, s, 2, 0, 2), par(i, s, 2, 0, 3)), tot(par(i, s, 2, 1, 0), par(i, s, 2, 1, 1), par(i, s, 2, 1, 2), par(i, s, 2, 1, 3))) + 1 <= min(real(8 * blocks(i)), real(nR)) and (cabs(tot(par(i, s, 3, 0, 0), par(i, s, 3, 0, 1), par(i, s, 3, 0, 2), par(i, s, 3, 0, 3)), tot(par(i, s, 3, 1, 0), par(i, s, 3, 1, 1), par(i, s, 3, 1, 2), par(i, s, 3, 1, 3))) <= real(8 * blocks(i)) * ratio(cabs(tot(par(i, s, 1, 0, 0), par(i, s, 1, 0, 1), par(i, s, 1, 0, 2), par(i, s, 1, 0, 3)), tot(par(i, s, 1, 1, 0), par(i, s, 1, 1, 1), par(i, s, 1, 1, 2), par(i, s, 1, 1, 3))) + 1, 8 * blocks(i))) and (nH <= i or 0 < abs(tot(par(i, s, 2, 1, 0), par(i, s, 2, 1, 1), par(i, s, 2, 1, 2), par(i, s, 2, 1, 3)))) for i in range(nH + nK) for s in range(2)))

@table(nH + nK, 2)
def tail(i: Nat, s: Nat) -> Real:
    return (cabs(tot(par(i, s, 0, 0, 0), par(i, s, 0, 0, 1), par(i, s, 0, 0, 2), par(i, s, 0, 0, 3)), tot(par(i, s, 0, 1, 0), par(i, s, 0, 1, 1), par(i, s, 0, 1, 2), par(i, s, 0, 1, 3))) + cabs(tot(par(i, s, 1, 0, 0), par(i, s, 1, 0, 1), par(i, s, 1, 0, 2), par(i, s, 1, 0, 3)), tot(par(i, s, 1, 1, 0), par(i, s, 1, 1, 1), par(i, s, 1, 1, 2), par(i, s, 1, 1, 3)))) * rest(cabs(tot(par(i, s, 1, 0, 0), par(i, s, 1, 0, 1), par(i, s, 1, 0, 2), par(i, s, 1, 0, 3)), tot(par(i, s, 1, 1, 0), par(i, s, 1, 1, 1), par(i, s, 1, 1, 2), par(i, s, 1, 1, 3))) + 1, cabs(tot(par(i, s, 2, 0, 0), par(i, s, 2, 0, 1), par(i, s, 2, 0, 2), par(i, s, 2, 0, 3)), tot(par(i, s, 2, 1, 0), par(i, s, 2, 1, 1), par(i, s, 2, 1, 2), par(i, s, 2, 1, 3))), tot(par(i, s, 2, 0, 0), par(i, s, 2, 0, 1), par(i, s, 2, 0, 2), par(i, s, 2, 0, 3)), cabs(tot(par(i, s, 3, 0, 0), par(i, s, 3, 0, 1), par(i, s, 3, 0, 2), par(i, s, 3, 0, 3)), tot(par(i, s, 3, 1, 0), par(i, s, 3, 1, 1), par(i, s, 3, 1, 2), par(i, s, 3, 1, 3))), 8 * blocks(i))

def doubt(i: Nat, e: Nat, f: Real) -> Real:
    return 2 * eta * f + 4 * peak * (cabs(tot(odd(i, e, 0, 0), odd(i, e, 0, 1), odd(i, e, 0, 2), odd(i, e, 0, 3)), tot(odd(i, e, 1, 0), odd(i, e, 1, 1), odd(i, e, 1, 2), odd(i, e, 1, 3))) / disc) ** (243 * nF)

def horner(e: Nat, m: Nat, x: Real, y: Real) -> Real:
    return y if m == 0 else horner(e, m - 1, x, y * x + regular(e, m - 1))

@table(nH + nK, 2, 2, 2)
def dual(i: Nat, s: Nat, j: Nat, k: Nat) -> Real:
    return pick(tot(circle(j, i, 1 - s, 0, 0), circle(j, i, 1 - s, 0, 1), circle(j, i, 1 - s, 0, 2), circle(j, i, 1 - s, 0, 3)), tot(circle(j, i, 1 - s, 1, 0), circle(j, i, 1 - s, 1, 1), circle(j, i, 1 - s, 1, 2), circle(j, i, 1 - s, 1, 3)), k) if i < nH else horner(j, 32 * nV, -spot(i - nH) / rad, 0) if k + s == 0 else 0

def test(i: Nat, s: Nat, j: Nat, k: Nat) -> Real:
    return -sg(j) / lam * dual(i, s, j, k) + (al1 - al2) / lam ** 2 * (dual(i, s, 0, k) + dual(i, s, 1, k))

def weight(i: Nat, s: Nat, u: Real, v: Real, k: Nat) -> Real:
    return sg(s) / real(4 * nH) * cmul(tot(delta(i, 0, 0), delta(i, 0, 1), delta(i, 0, 2), delta(i, 0, 3)), tot(delta(i, 1, 0), delta(i, 1, 1), delta(i, 1, 2), delta(i, 1, 3)), cinv(u, v, 0), cinv(u, v, 1), k) if i < nH else pick(-1 / (slope(i - nH) * (1 + (rad / spot(i - nH)) ** (4 * nH))), 0, k)

def miss(i: Nat, s: Nat, c: Real, x: Real, p: Real, f: Real, g: Real, v: Real) -> Real:
    e = p * (f * doubt(i, 1, g) + doubt(i, 0, f) * (g + doubt(i, 1, g)))
    return c * tail(i, s) + x * (v * e + (2 * abs(al1 - al2) + lam) * tail(i, 1 - s) * (p * (f * g) + e))

# A failed test gives a value so large that the sum over all nodes exceeds 1.
def judge(i: Nat, s: Nat, u: Real, v: Real, a: Real, b: Real, c: Real, d: Real, e: Real) -> Real:
    share = cmul(cmul(u, v, a, b, 0), cmul(u, v, a, b, 1), test(i, s, 0, 0), test(i, s, 0, 1), 0) + cmul(cmul(u, v, c, d, 0), cmul(u, v, c, d, 1), test(i, s, 1, 0), test(i, s, 1, 1), 0)
    large = cabs(u, v) * (cabs(a, b) + cabs(c, d) + e) * (1 if i < nH else max(abs(spot(i - nH)) / rad, rad / abs(spot(i - nH))) ** (2 * nH))
    loose = cabs(u, v) * e * (cabs(test(i, s, 0, 0), test(i, s, 0, 1)) + cabs(test(i, s, 1, 0), test(i, s, 1, 1)))
    return share if large <= most and loose <= slack and -1 <= share else real(4 * nH + nK + 2)

def finish(i: Nat, x000: Real, x001: Real, x002: Real, x003: Real, x010: Real, x011: Real, x012: Real, x013: Real, x100: Real, x101: Real, x102: Real, x103: Real, x110: Real, x111: Real, x112: Real, x113: Real, x200: Real, x201: Real, x202: Real, x203: Real, x210: Real, x211: Real, x212: Real, x213: Real, x300: Real, x301: Real, x302: Real, x303: Real, x310: Real, x311: Real, x312: Real, x313: Real, x400: Real, x401: Real, x402: Real, x403: Real, x410: Real, x411: Real, x412: Real, x413: Real, x500: Real, x501: Real, x502: Real, x503: Real, x510: Real, x511: Real, x512: Real, x513: Real) -> Real:
    @table(6, 2, 4)
    def x(e: Nat, k: Nat, l: Nat) -> Real:
        return pack(x000, x001, x002, x003, x010, x011, x012, x013, k, l) if e == 0 else pack(x100, x101, x102, x103, x110, x111, x112, x113, k, l) if e == 1 else pack(x200, x201, x202, x203, x210, x211, x212, x213, k, l) if e == 2 else pack(x300, x301, x302, x303, x310, x311, x312, x313, k, l) if e == 3 else pack(x400, x401, x402, x403, x410, x411, x412, x413, k, l) if e == 4 else pack(x500, x501, x502, x503, x510, x511, x512, x513, k, l)
    @table(3, 2, 4)
    def base(e: Nat, k: Nat, l: Nat) -> Real:
        return (((1 / 8) * odd(i, e, k, l)) if e < 2 else ((unit) * node(i, k, l)))
    def A0(e: Nat, j: Nat, k: Nat, l: Nat) -> Real:
        return (((real(1) if l == 0 else real(0)) if k == 0 else real(0)) if j == 0 else base(e, k, l))
    @table(3, 3, 2, 4)
    def A0a(e: Nat, j: Nat, k: Nat, l: Nat) -> Real:
        return (A0(e, j, k, l) if j <= 1 else zmul(A0(e, 1, 0, 0), A0(e, 1, 0, 1), A0(e, 1, 0, 2), A0(e, 1, 0, 3), A0(e, 1, 1, 0), A0(e, 1, 1, 1), A0(e, 1, 1, 2), A0(e, 1, 1, 3), A0(e, j - 1, 0, 0), A0(e, j - 1, 0, 1), A0(e, j - 1, 0, 2), A0(e, j - 1, 0, 3), A0(e, j - 1, 1, 0), A0(e, j - 1, 1, 1), A0(e, j - 1, 1, 2), A0(e, j - 1, 1, 3), k, l))
    def A0bR(e: Nat, j: Nat, k: Nat, l: Nat) -> Real:
        return zmul(A0(e, 1, 0, 0), A0(e, 1, 0, 1), A0(e, 1, 0, 2), A0(e, 1, 0, 3), A0(e, 1, 1, 0), A0(e, 1, 1, 1), A0(e, 1, 1, 2), A0(e, 1, 1, 3), A0a(e, j + 1, 0, 0), A0a(e, j + 1, 0, 1), A0a(e, j + 1, 0, 2), A0a(e, j + 1, 0, 3), A0a(e, j + 1, 1, 0), A0a(e, j + 1, 1, 1), A0a(e, j + 1, 1, 2), A0a(e, j + 1, 1, 3), k, l)
    @table(3, 2, 2)
    def A0bL0(e: Nat, j: Nat, k: Nat) -> Real:
        return limb0(A0bR(e, j, k, 0), real(1), prec(i))
    @table(3, 2, 2)
    def A0bL1(e: Nat, j: Nat, k: Nat) -> Real:
        return limb1(A0bR(e, j, k, 0), A0bR(e, j, k, 1), real(1), real(0), A0bL0(e, j, k), prec(i))
    @table(3, 2, 2)
    def A0bL2(e: Nat, j: Nat, k: Nat) -> Real:
        return limb2(A0bR(e, j, k, 0), A0bR(e, j, k, 1), A0bR(e, j, k, 2), real(1), real(0), real(0), A0bL0(e, j, k), A0bL1(e, j, k), prec(i))
    @table(3, 2, 2)
    def A0bL3(e: Nat, j: Nat, k: Nat) -> Real:
        return limb3(A0bR(e, j, k, 0), A0bR(e, j, k, 1), A0bR(e, j, k, 2), A0bR(e, j, k, 3), real(1), real(0), real(0), real(0), A0bL0(e, j, k), A0bL1(e, j, k), A0bL2(e, j, k))
    @table(3, 2, 2, 4)
    def A0b(e: Nat, j: Nat, k: Nat, l: Nat) -> Real:
        return A0bL0(e, j, k) if l == 0 else A0bL1(e, j, k) if l == 1 else A0bL2(e, j, k) if l == 2 else A0bL3(e, j, k)
    @table(3, 4, 2, 4)
    def A1(e: Nat, j: Nat, k: Nat, l: Nat) -> Real:
        return (A0(e, j, k, l) if j <= 1 else A0b(e, j - 1 - 1, k, l))
    @table(3, 7, 2, 4)
    def A1a(e: Nat, j: Nat, k: Nat, l: Nat) -> Real:
        return (A1(e, j, k, l) if j <= 3 else zmul(A1(e, 3, 0, 0), A1(e, 3, 0, 1), A1(e, 3, 0, 2), A1(e, 3, 0, 3), A1(e, 3, 1, 0), A1(e, 3, 1, 1), A1(e, 3, 1, 2), A1(e, 3, 1, 3), A1(e, j - 3, 0, 0), A1(e, j - 3, 0, 1), A1(e, j - 3, 0, 2), A1(e, j - 3, 0, 3), A1(e, j - 3, 1, 0), A1(e, j - 3, 1, 1), A1(e, j - 3, 1, 2), A1(e, j - 3, 1, 3), k, l))
    def A1bR(e: Nat, j: Nat, k: Nat, l: Nat) -> Real:
        return zmul(A1(e, 3, 0, 0), A1(e, 3, 0, 1), A1(e, 3, 0, 2), A1(e, 3, 0, 3), A1(e, 3, 1, 0), A1(e, 3, 1, 1), A1(e, 3, 1, 2), A1(e, 3, 1, 3), A1a(e, j + 1, 0, 0), A1a(e, j + 1, 0, 1), A1a(e, j + 1, 0, 2), A1a(e, j + 1, 0, 3), A1a(e, j + 1, 1, 0), A1a(e, j + 1, 1, 1), A1a(e, j + 1, 1, 2), A1a(e, j + 1, 1, 3), k, l)
    @table(3, 6, 2)
    def A1bL0(e: Nat, j: Nat, k: Nat) -> Real:
        return limb0(A1bR(e, j, k, 0), real(1), prec(i))
    @table(3, 6, 2)
    def A1bL1(e: Nat, j: Nat, k: Nat) -> Real:
        return limb1(A1bR(e, j, k, 0), A1bR(e, j, k, 1), real(1), real(0), A1bL0(e, j, k), prec(i))
    @table(3, 6, 2)
    def A1bL2(e: Nat, j: Nat, k: Nat) -> Real:
        return limb2(A1bR(e, j, k, 0), A1bR(e, j, k, 1), A1bR(e, j, k, 2), real(1), real(0), real(0), A1bL0(e, j, k), A1bL1(e, j, k), prec(i))
    @table(3, 6, 2)
    def A1bL3(e: Nat, j: Nat, k: Nat) -> Real:
        return limb3(A1bR(e, j, k, 0), A1bR(e, j, k, 1), A1bR(e, j, k, 2), A1bR(e, j, k, 3), real(1), real(0), real(0), real(0), A1bL0(e, j, k), A1bL1(e, j, k), A1bL2(e, j, k))
    @table(3, 6, 2, 4)
    def A1b(e: Nat, j: Nat, k: Nat, l: Nat) -> Real:
        return A1bL0(e, j, k) if l == 0 else A1bL1(e, j, k) if l == 1 else A1bL2(e, j, k) if l == 2 else A1bL3(e, j, k)
    @table(3, 10, 2, 4)
    def A2(e: Nat, j: Nat, k: Nat, l: Nat) -> Real:
        return (A1(e, j, k, l) if j <= 3 else A1b(e, j - 3 - 1, k, l))
    @table(3, 19, 2, 4)
    def A2a(e: Nat, j: Nat, k: Nat, l: Nat) -> Real:
        return (A2(e, j, k, l) if j <= 9 else zmul(A2(e, 9, 0, 0), A2(e, 9, 0, 1), A2(e, 9, 0, 2), A2(e, 9, 0, 3), A2(e, 9, 1, 0), A2(e, 9, 1, 1), A2(e, 9, 1, 2), A2(e, 9, 1, 3), A2(e, j - 9, 0, 0), A2(e, j - 9, 0, 1), A2(e, j - 9, 0, 2), A2(e, j - 9, 0, 3), A2(e, j - 9, 1, 0), A2(e, j - 9, 1, 1), A2(e, j - 9, 1, 2), A2(e, j - 9, 1, 3), k, l))
    def A2bR(e: Nat, j: Nat, k: Nat, l: Nat) -> Real:
        return zmul(A2(e, 9, 0, 0), A2(e, 9, 0, 1), A2(e, 9, 0, 2), A2(e, 9, 0, 3), A2(e, 9, 1, 0), A2(e, 9, 1, 1), A2(e, 9, 1, 2), A2(e, 9, 1, 3), A2a(e, j + 1, 0, 0), A2a(e, j + 1, 0, 1), A2a(e, j + 1, 0, 2), A2a(e, j + 1, 0, 3), A2a(e, j + 1, 1, 0), A2a(e, j + 1, 1, 1), A2a(e, j + 1, 1, 2), A2a(e, j + 1, 1, 3), k, l)
    @table(3, 18, 2)
    def A2bL0(e: Nat, j: Nat, k: Nat) -> Real:
        return limb0(A2bR(e, j, k, 0), real(1), prec(i))
    @table(3, 18, 2)
    def A2bL1(e: Nat, j: Nat, k: Nat) -> Real:
        return limb1(A2bR(e, j, k, 0), A2bR(e, j, k, 1), real(1), real(0), A2bL0(e, j, k), prec(i))
    @table(3, 18, 2)
    def A2bL2(e: Nat, j: Nat, k: Nat) -> Real:
        return limb2(A2bR(e, j, k, 0), A2bR(e, j, k, 1), A2bR(e, j, k, 2), real(1), real(0), real(0), A2bL0(e, j, k), A2bL1(e, j, k), prec(i))
    @table(3, 18, 2)
    def A2bL3(e: Nat, j: Nat, k: Nat) -> Real:
        return limb3(A2bR(e, j, k, 0), A2bR(e, j, k, 1), A2bR(e, j, k, 2), A2bR(e, j, k, 3), real(1), real(0), real(0), real(0), A2bL0(e, j, k), A2bL1(e, j, k), A2bL2(e, j, k))
    @table(3, 18, 2, 4)
    def A2b(e: Nat, j: Nat, k: Nat, l: Nat) -> Real:
        return A2bL0(e, j, k) if l == 0 else A2bL1(e, j, k) if l == 1 else A2bL2(e, j, k) if l == 2 else A2bL3(e, j, k)
    @table(3, 28, 2, 4)
    def A3(e: Nat, j: Nat, k: Nat, l: Nat) -> Real:
        return (A2(e, j, k, l) if j <= 9 else A2b(e, j - 9 - 1, k, l))
    def B0(e: Nat, j: Nat, k: Nat, l: Nat) -> Real:
        return (((real(1) if l == 0 else real(0)) if k == 0 else real(0)) if j == 0 else A3(e, 27, k, l))
    @table(3, 3, 2, 4)
    def B0a(e: Nat, j: Nat, k: Nat, l: Nat) -> Real:
        return (B0(e, j, k, l) if j <= 1 else zmul(B0(e, 1, 0, 0), B0(e, 1, 0, 1), B0(e, 1, 0, 2), B0(e, 1, 0, 3), B0(e, 1, 1, 0), B0(e, 1, 1, 1), B0(e, 1, 1, 2), B0(e, 1, 1, 3), B0(e, j - 1, 0, 0), B0(e, j - 1, 0, 1), B0(e, j - 1, 0, 2), B0(e, j - 1, 0, 3), B0(e, j - 1, 1, 0), B0(e, j - 1, 1, 1), B0(e, j - 1, 1, 2), B0(e, j - 1, 1, 3), k, l))
    def B0bR(e: Nat, j: Nat, k: Nat, l: Nat) -> Real:
        return zmul(B0(e, 1, 0, 0), B0(e, 1, 0, 1), B0(e, 1, 0, 2), B0(e, 1, 0, 3), B0(e, 1, 1, 0), B0(e, 1, 1, 1), B0(e, 1, 1, 2), B0(e, 1, 1, 3), B0a(e, j + 1, 0, 0), B0a(e, j + 1, 0, 1), B0a(e, j + 1, 0, 2), B0a(e, j + 1, 0, 3), B0a(e, j + 1, 1, 0), B0a(e, j + 1, 1, 1), B0a(e, j + 1, 1, 2), B0a(e, j + 1, 1, 3), k, l)
    @table(3, 2, 2)
    def B0bL0(e: Nat, j: Nat, k: Nat) -> Real:
        return limb0(B0bR(e, j, k, 0), real(1), prec(i))
    @table(3, 2, 2)
    def B0bL1(e: Nat, j: Nat, k: Nat) -> Real:
        return limb1(B0bR(e, j, k, 0), B0bR(e, j, k, 1), real(1), real(0), B0bL0(e, j, k), prec(i))
    @table(3, 2, 2)
    def B0bL2(e: Nat, j: Nat, k: Nat) -> Real:
        return limb2(B0bR(e, j, k, 0), B0bR(e, j, k, 1), B0bR(e, j, k, 2), real(1), real(0), real(0), B0bL0(e, j, k), B0bL1(e, j, k), prec(i))
    @table(3, 2, 2)
    def B0bL3(e: Nat, j: Nat, k: Nat) -> Real:
        return limb3(B0bR(e, j, k, 0), B0bR(e, j, k, 1), B0bR(e, j, k, 2), B0bR(e, j, k, 3), real(1), real(0), real(0), real(0), B0bL0(e, j, k), B0bL1(e, j, k), B0bL2(e, j, k))
    @table(3, 2, 2, 4)
    def B0b(e: Nat, j: Nat, k: Nat, l: Nat) -> Real:
        return B0bL0(e, j, k) if l == 0 else B0bL1(e, j, k) if l == 1 else B0bL2(e, j, k) if l == 2 else B0bL3(e, j, k)
    @table(3, 4, 2, 4)
    def B1(e: Nat, j: Nat, k: Nat, l: Nat) -> Real:
        return (B0(e, j, k, l) if j <= 1 else B0b(e, j - 1 - 1, k, l))
    @table(3, 7, 2, 4)
    def B1a(e: Nat, j: Nat, k: Nat, l: Nat) -> Real:
        return (B1(e, j, k, l) if j <= 3 else zmul(B1(e, 3, 0, 0), B1(e, 3, 0, 1), B1(e, 3, 0, 2), B1(e, 3, 0, 3), B1(e, 3, 1, 0), B1(e, 3, 1, 1), B1(e, 3, 1, 2), B1(e, 3, 1, 3), B1(e, j - 3, 0, 0), B1(e, j - 3, 0, 1), B1(e, j - 3, 0, 2), B1(e, j - 3, 0, 3), B1(e, j - 3, 1, 0), B1(e, j - 3, 1, 1), B1(e, j - 3, 1, 2), B1(e, j - 3, 1, 3), k, l))
    def B1bR(e: Nat, j: Nat, k: Nat, l: Nat) -> Real:
        return zmul(B1(e, 3, 0, 0), B1(e, 3, 0, 1), B1(e, 3, 0, 2), B1(e, 3, 0, 3), B1(e, 3, 1, 0), B1(e, 3, 1, 1), B1(e, 3, 1, 2), B1(e, 3, 1, 3), B1a(e, j + 1, 0, 0), B1a(e, j + 1, 0, 1), B1a(e, j + 1, 0, 2), B1a(e, j + 1, 0, 3), B1a(e, j + 1, 1, 0), B1a(e, j + 1, 1, 1), B1a(e, j + 1, 1, 2), B1a(e, j + 1, 1, 3), k, l)
    @table(3, 6, 2)
    def B1bL0(e: Nat, j: Nat, k: Nat) -> Real:
        return limb0(B1bR(e, j, k, 0), real(1), prec(i))
    @table(3, 6, 2)
    def B1bL1(e: Nat, j: Nat, k: Nat) -> Real:
        return limb1(B1bR(e, j, k, 0), B1bR(e, j, k, 1), real(1), real(0), B1bL0(e, j, k), prec(i))
    @table(3, 6, 2)
    def B1bL2(e: Nat, j: Nat, k: Nat) -> Real:
        return limb2(B1bR(e, j, k, 0), B1bR(e, j, k, 1), B1bR(e, j, k, 2), real(1), real(0), real(0), B1bL0(e, j, k), B1bL1(e, j, k), prec(i))
    @table(3, 6, 2)
    def B1bL3(e: Nat, j: Nat, k: Nat) -> Real:
        return limb3(B1bR(e, j, k, 0), B1bR(e, j, k, 1), B1bR(e, j, k, 2), B1bR(e, j, k, 3), real(1), real(0), real(0), real(0), B1bL0(e, j, k), B1bL1(e, j, k), B1bL2(e, j, k))
    @table(3, 6, 2, 4)
    def B1b(e: Nat, j: Nat, k: Nat, l: Nat) -> Real:
        return B1bL0(e, j, k) if l == 0 else B1bL1(e, j, k) if l == 1 else B1bL2(e, j, k) if l == 2 else B1bL3(e, j, k)
    @table(3, 10, 2, 4)
    def B2(e: Nat, j: Nat, k: Nat, l: Nat) -> Real:
        return (B1(e, j, k, l) if j <= 3 else B1b(e, j - 3 - 1, k, l))
    def C0(e: Nat, j: Nat, k: Nat, l: Nat) -> Real:
        return (((real(1) if l == 0 else real(0)) if k == 0 else real(0)) if j == 0 else B2(e, 9, k, l))
    @table(3, 3, 2, 4)
    def C0a(e: Nat, j: Nat, k: Nat, l: Nat) -> Real:
        return (C0(e, j, k, l) if j <= 1 else zmul(C0(e, 1, 0, 0), C0(e, 1, 0, 1), C0(e, 1, 0, 2), C0(e, 1, 0, 3), C0(e, 1, 1, 0), C0(e, 1, 1, 1), C0(e, 1, 1, 2), C0(e, 1, 1, 3), C0(e, j - 1, 0, 0), C0(e, j - 1, 0, 1), C0(e, j - 1, 0, 2), C0(e, j - 1, 0, 3), C0(e, j - 1, 1, 0), C0(e, j - 1, 1, 1), C0(e, j - 1, 1, 2), C0(e, j - 1, 1, 3), k, l))
    def C0bR(e: Nat, j: Nat, k: Nat, l: Nat) -> Real:
        return zmul(C0(e, 1, 0, 0), C0(e, 1, 0, 1), C0(e, 1, 0, 2), C0(e, 1, 0, 3), C0(e, 1, 1, 0), C0(e, 1, 1, 1), C0(e, 1, 1, 2), C0(e, 1, 1, 3), C0a(e, j + 1, 0, 0), C0a(e, j + 1, 0, 1), C0a(e, j + 1, 0, 2), C0a(e, j + 1, 0, 3), C0a(e, j + 1, 1, 0), C0a(e, j + 1, 1, 1), C0a(e, j + 1, 1, 2), C0a(e, j + 1, 1, 3), k, l)
    @table(3, 2, 2)
    def C0bL0(e: Nat, j: Nat, k: Nat) -> Real:
        return limb0(C0bR(e, j, k, 0), real(1), prec(i))
    @table(3, 2, 2)
    def C0bL1(e: Nat, j: Nat, k: Nat) -> Real:
        return limb1(C0bR(e, j, k, 0), C0bR(e, j, k, 1), real(1), real(0), C0bL0(e, j, k), prec(i))
    @table(3, 2, 2)
    def C0bL2(e: Nat, j: Nat, k: Nat) -> Real:
        return limb2(C0bR(e, j, k, 0), C0bR(e, j, k, 1), C0bR(e, j, k, 2), real(1), real(0), real(0), C0bL0(e, j, k), C0bL1(e, j, k), prec(i))
    @table(3, 2, 2)
    def C0bL3(e: Nat, j: Nat, k: Nat) -> Real:
        return limb3(C0bR(e, j, k, 0), C0bR(e, j, k, 1), C0bR(e, j, k, 2), C0bR(e, j, k, 3), real(1), real(0), real(0), real(0), C0bL0(e, j, k), C0bL1(e, j, k), C0bL2(e, j, k))
    @table(3, 2, 2, 4)
    def C0b(e: Nat, j: Nat, k: Nat, l: Nat) -> Real:
        return C0bL0(e, j, k) if l == 0 else C0bL1(e, j, k) if l == 1 else C0bL2(e, j, k) if l == 2 else C0bL3(e, j, k)
    @table(3, 4, 2, 4)
    def C1(e: Nat, j: Nat, k: Nat, l: Nat) -> Real:
        return (C0(e, j, k, l) if j <= 1 else C0b(e, j - 1 - 1, k, l))
    @table(3, 7, 2, 4)
    def C1a(e: Nat, j: Nat, k: Nat, l: Nat) -> Real:
        return (C1(e, j, k, l) if j <= 3 else zmul(C1(e, 3, 0, 0), C1(e, 3, 0, 1), C1(e, 3, 0, 2), C1(e, 3, 0, 3), C1(e, 3, 1, 0), C1(e, 3, 1, 1), C1(e, 3, 1, 2), C1(e, 3, 1, 3), C1(e, j - 3, 0, 0), C1(e, j - 3, 0, 1), C1(e, j - 3, 0, 2), C1(e, j - 3, 0, 3), C1(e, j - 3, 1, 0), C1(e, j - 3, 1, 1), C1(e, j - 3, 1, 2), C1(e, j - 3, 1, 3), k, l))
    def C1bR(e: Nat, j: Nat, k: Nat, l: Nat) -> Real:
        return zmul(C1(e, 3, 0, 0), C1(e, 3, 0, 1), C1(e, 3, 0, 2), C1(e, 3, 0, 3), C1(e, 3, 1, 0), C1(e, 3, 1, 1), C1(e, 3, 1, 2), C1(e, 3, 1, 3), C1a(e, j + 1, 0, 0), C1a(e, j + 1, 0, 1), C1a(e, j + 1, 0, 2), C1a(e, j + 1, 0, 3), C1a(e, j + 1, 1, 0), C1a(e, j + 1, 1, 1), C1a(e, j + 1, 1, 2), C1a(e, j + 1, 1, 3), k, l)
    @table(3, 6, 2)
    def C1bL0(e: Nat, j: Nat, k: Nat) -> Real:
        return limb0(C1bR(e, j, k, 0), real(1), prec(i))
    @table(3, 6, 2)
    def C1bL1(e: Nat, j: Nat, k: Nat) -> Real:
        return limb1(C1bR(e, j, k, 0), C1bR(e, j, k, 1), real(1), real(0), C1bL0(e, j, k), prec(i))
    @table(3, 6, 2)
    def C1bL2(e: Nat, j: Nat, k: Nat) -> Real:
        return limb2(C1bR(e, j, k, 0), C1bR(e, j, k, 1), C1bR(e, j, k, 2), real(1), real(0), real(0), C1bL0(e, j, k), C1bL1(e, j, k), prec(i))
    @table(3, 6, 2)
    def C1bL3(e: Nat, j: Nat, k: Nat) -> Real:
        return limb3(C1bR(e, j, k, 0), C1bR(e, j, k, 1), C1bR(e, j, k, 2), C1bR(e, j, k, 3), real(1), real(0), real(0), real(0), C1bL0(e, j, k), C1bL1(e, j, k), C1bL2(e, j, k))
    @table(3, 6, 2, 4)
    def C1b(e: Nat, j: Nat, k: Nat, l: Nat) -> Real:
        return C1bL0(e, j, k) if l == 0 else C1bL1(e, j, k) if l == 1 else C1bL2(e, j, k) if l == 2 else C1bL3(e, j, k)
    @table(3, 10, 2, 4)
    def C2(e: Nat, j: Nat, k: Nat, l: Nat) -> Real:
        return (C1(e, j, k, l) if j <= 3 else C1b(e, j - 3 - 1, k, l))
    @table(3, 244, 2, 4)
    def pw(e: Nat, j: Nat, k: Nat, l: Nat) -> Real:
        return zmul(A3(e, j % 27, 0, 0), A3(e, j % 27, 0, 1), A3(e, j % 27, 0, 2), A3(e, j % 27, 0, 3), A3(e, j % 27, 1, 0), A3(e, j % 27, 1, 1), A3(e, j % 27, 1, 2), A3(e, j % 27, 1, 3), B2(e, j // 27, 0, 0), B2(e, j // 27, 0, 1), B2(e, j // 27, 0, 2), B2(e, j // 27, 0, 3), B2(e, j // 27, 1, 0), B2(e, j // 27, 1, 1), B2(e, j // 27, 1, 2), B2(e, j // 27, 1, 3), k, l)
    @table(3, 18, 2, 4)
    def giant(e: Nat, a: Nat, k: Nat, l: Nat) -> Real:
        return zmul(C2(e, a // 2, 0, 0), C2(e, a // 2, 0, 1), C2(e, a // 2, 0, 2), C2(e, a // 2, 0, 3), C2(e, a // 2, 1, 0), C2(e, a // 2, 1, 1), C2(e, a // 2, 1, 2), C2(e, a // 2, 1, 3), C2(e, a - a // 2, 0, 0), C2(e, a - a // 2, 0, 1), C2(e, a - a // 2, 0, 2), C2(e, a - a // 2, 0, 3), C2(e, a - a // 2, 1, 0), C2(e, a - a // 2, 1, 1), C2(e, a - a // 2, 1, 2), C2(e, a - a // 2, 1, 3), k, l)
    @table(6, 18, 2, 2, 4)
    def pieceR(f: Nat, a: Nat, h: Nat, k: Nat, l: Nat) -> Real:
        return (sum(wmul(cf(f, 243 * a + (2 * j + h), 0, 0), cf(f, 243 * a + (2 * j + h), 0, 1), cf(f, 243 * a + (2 * j + h), 0, 2), cf(f, 243 * a + (2 * j + h), 0, 3), pw(min(f, 2), 2 * j + h, k, 0), pw(min(f, 2), 2 * j + h, k, 1), pw(min(f, 2), 2 * j + h, k, 2), pw(min(f, 2), 2 * j + h, k, 3), l) for j in range(122 - h)) if a < length(f) else ((real(0) if l == 0 else real(0)) if k == 0 else real(0)))
    @table(6, 18, 2, 2)
    def pieceL0(f: Nat, a: Nat, h: Nat, k: Nat) -> Real:
        return limb0(pieceR(f, a, h, k, 0), real(1), prec(i))
    @table(6, 18, 2, 2)
    def pieceL1(f: Nat, a: Nat, h: Nat, k: Nat) -> Real:
        return limb1(pieceR(f, a, h, k, 0), pieceR(f, a, h, k, 1), real(1), real(0), pieceL0(f, a, h, k), prec(i))
    @table(6, 18, 2, 2)
    def pieceL2(f: Nat, a: Nat, h: Nat, k: Nat) -> Real:
        return limb2(pieceR(f, a, h, k, 0), pieceR(f, a, h, k, 1), pieceR(f, a, h, k, 2), real(1), real(0), real(0), pieceL0(f, a, h, k), pieceL1(f, a, h, k), prec(i))
    @table(6, 18, 2, 2)
    def pieceL3(f: Nat, a: Nat, h: Nat, k: Nat) -> Real:
        return limb3(pieceR(f, a, h, k, 0), pieceR(f, a, h, k, 1), pieceR(f, a, h, k, 2), pieceR(f, a, h, k, 3), real(1), real(0), real(0), real(0), pieceL0(f, a, h, k), pieceL1(f, a, h, k), pieceL2(f, a, h, k))
    @table(6, 18, 2, 2, 4)
    def piece(f: Nat, a: Nat, h: Nat, k: Nat, l: Nat) -> Real:
        return pieceL0(f, a, h, k) if l == 0 else pieceL1(f, a, h, k) if l == 1 else pieceL2(f, a, h, k) if l == 2 else pieceL3(f, a, h, k)
    @table(6, 18, 2, 2, 4)
    def term(f: Nat, a: Nat, h: Nat, k: Nat, l: Nat) -> Real:
        return zmul(piece(f, a, h, 0, 0), piece(f, a, h, 0, 1), piece(f, a, h, 0, 2), piece(f, a, h, 0, 3), piece(f, a, h, 1, 0), piece(f, a, h, 1, 1), piece(f, a, h, 1, 2), piece(f, a, h, 1, 3), giant(min(f, 2), a, 0, 0), giant(min(f, 2), a, 0, 1), giant(min(f, 2), a, 0, 2), giant(min(f, 2), a, 0, 3), giant(min(f, 2), a, 1, 0), giant(min(f, 2), a, 1, 1), giant(min(f, 2), a, 1, 2), giant(min(f, 2), a, 1, 3), k, l)
    @table(6, 2, 2, 4)
    def polyR(f: Nat, s: Nat, k: Nat, l: Nat) -> Real:
        return sum(((sg(s * a)) * (term(f, a, 0, k, l) + ((sg(s)) * term(f, a, 1, k, l)))) for a in range(length(f)))
    @table(6, 2, 2)
    def polyL0(f: Nat, s: Nat, k: Nat) -> Real:
        return limb0(polyR(f, s, k, 0), real(1), prec(i))
    @table(6, 2, 2)
    def polyL1(f: Nat, s: Nat, k: Nat) -> Real:
        return limb1(polyR(f, s, k, 0), polyR(f, s, k, 1), real(1), real(0), polyL0(f, s, k), prec(i))
    @table(6, 2, 2)
    def polyL2(f: Nat, s: Nat, k: Nat) -> Real:
        return limb2(polyR(f, s, k, 0), polyR(f, s, k, 1), polyR(f, s, k, 2), real(1), real(0), real(0), polyL0(f, s, k), polyL1(f, s, k), prec(i))
    @table(6, 2, 2)
    def polyL3(f: Nat, s: Nat, k: Nat) -> Real:
        return limb3(polyR(f, s, k, 0), polyR(f, s, k, 1), polyR(f, s, k, 2), polyR(f, s, k, 3), real(1), real(0), real(0), real(0), polyL0(f, s, k), polyL1(f, s, k), polyL2(f, s, k))
    @table(6, 2, 2, 4)
    def poly(f: Nat, s: Nat, k: Nat, l: Nat) -> Real:
        return polyL0(f, s, k) if l == 0 else polyL1(f, s, k) if l == 1 else polyL2(f, s, k) if l == 2 else polyL3(f, s, k)
    @table(nG, 2, 2, 2, 4)
    def half(a: Nat, e: Nat, h: Nat, k: Nat, l: Nat) -> Real:
        return sum(((pc(a, 243, 2 * j + h)) * pw(e, 2 * j + h, k, l)) for j in range(122))
    def t0R(s: Nat, a: Nat, k: Nat, l: Nat) -> Real:
        return ((half(a // 2, a % 2, 0, k, l) + ((sg(s)) * half(a // 2, a % 2, 1, k, l))) if a < 2 * nG else ((real(1) if l == 0 else real(0)) if k == 0 else real(0)))
    @table(2, 81, 2)
    def t0L0(s: Nat, a: Nat, k: Nat) -> Real:
        return limb0(t0R(s, a, k, 0), real(1), prec(i))
    @table(2, 81, 2)
    def t0L1(s: Nat, a: Nat, k: Nat) -> Real:
        return limb1(t0R(s, a, k, 0), t0R(s, a, k, 1), real(1), real(0), t0L0(s, a, k), prec(i))
    @table(2, 81, 2)
    def t0L2(s: Nat, a: Nat, k: Nat) -> Real:
        return limb2(t0R(s, a, k, 0), t0R(s, a, k, 1), t0R(s, a, k, 2), real(1), real(0), real(0), t0L0(s, a, k), t0L1(s, a, k), prec(i))
    @table(2, 81, 2)
    def t0L3(s: Nat, a: Nat, k: Nat) -> Real:
        return limb3(t0R(s, a, k, 0), t0R(s, a, k, 1), t0R(s, a, k, 2), t0R(s, a, k, 3), real(1), real(0), real(0), real(0), t0L0(s, a, k), t0L1(s, a, k), t0L2(s, a, k))
    @table(2, 81, 2, 4)
    def t0(s: Nat, a: Nat, k: Nat, l: Nat) -> Real:
        return t0L0(s, a, k) if l == 0 else t0L1(s, a, k) if l == 1 else t0L2(s, a, k) if l == 2 else t0L3(s, a, k)
    @table(2, 27, 2, 4)
    def u0(s: Nat, a: Nat, k: Nat, l: Nat) -> Real:
        return zmul(t0(s, 3 * a, 0, 0), t0(s, 3 * a, 0, 1), t0(s, 3 * a, 0, 2), t0(s, 3 * a, 0, 3), t0(s, 3 * a, 1, 0), t0(s, 3 * a, 1, 1), t0(s, 3 * a, 1, 2), t0(s, 3 * a, 1, 3), t0(s, 3 * a + 1, 0, 0), t0(s, 3 * a + 1, 0, 1), t0(s, 3 * a + 1, 0, 2), t0(s, 3 * a + 1, 0, 3), t0(s, 3 * a + 1, 1, 0), t0(s, 3 * a + 1, 1, 1), t0(s, 3 * a + 1, 1, 2), t0(s, 3 * a + 1, 1, 3), k, l)
    def t1R(s: Nat, a: Nat, k: Nat, l: Nat) -> Real:
        return zmul(u0(s, a, 0, 0), u0(s, a, 0, 1), u0(s, a, 0, 2), u0(s, a, 0, 3), u0(s, a, 1, 0), u0(s, a, 1, 1), u0(s, a, 1, 2), u0(s, a, 1, 3), t0(s, 3 * a + 2, 0, 0), t0(s, 3 * a + 2, 0, 1), t0(s, 3 * a + 2, 0, 2), t0(s, 3 * a + 2, 0, 3), t0(s, 3 * a + 2, 1, 0), t0(s, 3 * a + 2, 1, 1), t0(s, 3 * a + 2, 1, 2), t0(s, 3 * a + 2, 1, 3), k, l)
    @table(2, 27, 2)
    def t1L0(s: Nat, a: Nat, k: Nat) -> Real:
        return limb0(t1R(s, a, k, 0), real(1), prec(i))
    @table(2, 27, 2)
    def t1L1(s: Nat, a: Nat, k: Nat) -> Real:
        return limb1(t1R(s, a, k, 0), t1R(s, a, k, 1), real(1), real(0), t1L0(s, a, k), prec(i))
    @table(2, 27, 2)
    def t1L2(s: Nat, a: Nat, k: Nat) -> Real:
        return limb2(t1R(s, a, k, 0), t1R(s, a, k, 1), t1R(s, a, k, 2), real(1), real(0), real(0), t1L0(s, a, k), t1L1(s, a, k), prec(i))
    @table(2, 27, 2)
    def t1L3(s: Nat, a: Nat, k: Nat) -> Real:
        return limb3(t1R(s, a, k, 0), t1R(s, a, k, 1), t1R(s, a, k, 2), t1R(s, a, k, 3), real(1), real(0), real(0), real(0), t1L0(s, a, k), t1L1(s, a, k), t1L2(s, a, k))
    @table(2, 27, 2, 4)
    def t1(s: Nat, a: Nat, k: Nat, l: Nat) -> Real:
        return t1L0(s, a, k) if l == 0 else t1L1(s, a, k) if l == 1 else t1L2(s, a, k) if l == 2 else t1L3(s, a, k)
    @table(2, 9, 2, 4)
    def u1(s: Nat, a: Nat, k: Nat, l: Nat) -> Real:
        return zmul(t1(s, 3 * a, 0, 0), t1(s, 3 * a, 0, 1), t1(s, 3 * a, 0, 2), t1(s, 3 * a, 0, 3), t1(s, 3 * a, 1, 0), t1(s, 3 * a, 1, 1), t1(s, 3 * a, 1, 2), t1(s, 3 * a, 1, 3), t1(s, 3 * a + 1, 0, 0), t1(s, 3 * a + 1, 0, 1), t1(s, 3 * a + 1, 0, 2), t1(s, 3 * a + 1, 0, 3), t1(s, 3 * a + 1, 1, 0), t1(s, 3 * a + 1, 1, 1), t1(s, 3 * a + 1, 1, 2), t1(s, 3 * a + 1, 1, 3), k, l)
    def t2R(s: Nat, a: Nat, k: Nat, l: Nat) -> Real:
        return zmul(u1(s, a, 0, 0), u1(s, a, 0, 1), u1(s, a, 0, 2), u1(s, a, 0, 3), u1(s, a, 1, 0), u1(s, a, 1, 1), u1(s, a, 1, 2), u1(s, a, 1, 3), t1(s, 3 * a + 2, 0, 0), t1(s, 3 * a + 2, 0, 1), t1(s, 3 * a + 2, 0, 2), t1(s, 3 * a + 2, 0, 3), t1(s, 3 * a + 2, 1, 0), t1(s, 3 * a + 2, 1, 1), t1(s, 3 * a + 2, 1, 2), t1(s, 3 * a + 2, 1, 3), k, l)
    @table(2, 9, 2)
    def t2L0(s: Nat, a: Nat, k: Nat) -> Real:
        return limb0(t2R(s, a, k, 0), real(1), prec(i))
    @table(2, 9, 2)
    def t2L1(s: Nat, a: Nat, k: Nat) -> Real:
        return limb1(t2R(s, a, k, 0), t2R(s, a, k, 1), real(1), real(0), t2L0(s, a, k), prec(i))
    @table(2, 9, 2)
    def t2L2(s: Nat, a: Nat, k: Nat) -> Real:
        return limb2(t2R(s, a, k, 0), t2R(s, a, k, 1), t2R(s, a, k, 2), real(1), real(0), real(0), t2L0(s, a, k), t2L1(s, a, k), prec(i))
    @table(2, 9, 2)
    def t2L3(s: Nat, a: Nat, k: Nat) -> Real:
        return limb3(t2R(s, a, k, 0), t2R(s, a, k, 1), t2R(s, a, k, 2), t2R(s, a, k, 3), real(1), real(0), real(0), real(0), t2L0(s, a, k), t2L1(s, a, k), t2L2(s, a, k))
    @table(2, 9, 2, 4)
    def t2(s: Nat, a: Nat, k: Nat, l: Nat) -> Real:
        return t2L0(s, a, k) if l == 0 else t2L1(s, a, k) if l == 1 else t2L2(s, a, k) if l == 2 else t2L3(s, a, k)
    @table(2, 3, 2, 4)
    def u2(s: Nat, a: Nat, k: Nat, l: Nat) -> Real:
        return zmul(t2(s, 3 * a, 0, 0), t2(s, 3 * a, 0, 1), t2(s, 3 * a, 0, 2), t2(s, 3 * a, 0, 3), t2(s, 3 * a, 1, 0), t2(s, 3 * a, 1, 1), t2(s, 3 * a, 1, 2), t2(s, 3 * a, 1, 3), t2(s, 3 * a + 1, 0, 0), t2(s, 3 * a + 1, 0, 1), t2(s, 3 * a + 1, 0, 2), t2(s, 3 * a + 1, 0, 3), t2(s, 3 * a + 1, 1, 0), t2(s, 3 * a + 1, 1, 1), t2(s, 3 * a + 1, 1, 2), t2(s, 3 * a + 1, 1, 3), k, l)
    def t3R(s: Nat, a: Nat, k: Nat, l: Nat) -> Real:
        return zmul(u2(s, a, 0, 0), u2(s, a, 0, 1), u2(s, a, 0, 2), u2(s, a, 0, 3), u2(s, a, 1, 0), u2(s, a, 1, 1), u2(s, a, 1, 2), u2(s, a, 1, 3), t2(s, 3 * a + 2, 0, 0), t2(s, 3 * a + 2, 0, 1), t2(s, 3 * a + 2, 0, 2), t2(s, 3 * a + 2, 0, 3), t2(s, 3 * a + 2, 1, 0), t2(s, 3 * a + 2, 1, 1), t2(s, 3 * a + 2, 1, 2), t2(s, 3 * a + 2, 1, 3), k, l)
    @table(2, 3, 2)
    def t3L0(s: Nat, a: Nat, k: Nat) -> Real:
        return limb0(t3R(s, a, k, 0), real(1), prec(i))
    … (31 more lines like those above)
        return t4L0(s, a, k) if l == 0 else t4L1(s, a, k) if l == 1 else t4L2(s, a, k) if l == 2 else t4L3(s, a, k)
    def sumsR(e: Nat, k: Nat, l: Nat) -> Real:
        return x(e + 2, k, l)
    @table(4, 2)
    def sumsL0(e: Nat, k: Nat) -> Real:
        return limb0(sumsR(e, k, 0), real(1), prec(i))
    @table(4, 2)
    def sumsL1(e: Nat, k: Nat) -> Real:
        return limb1(sumsR(e, k, 0), sumsR(e, k, 1), real(1), real(0), sumsL0(e, k), prec(i))
    @table(4, 2)
    def sumsL2(e: Nat, k: Nat) -> Real:
        return limb2(sumsR(e, k, 0), sumsR(e, k, 1), sumsR(e, k, 2), real(1), real(0), real(0), sumsL0(e, k), sumsL1(e, k), prec(i))
    @table(4, 2)
    def sumsL3(e: Nat, k: Nat) -> Real:
        return limb3(sumsR(e, k, 0), sumsR(e, k, 1), sumsR(e, k, 2), sumsR(e, k, 3), real(1), real(0), real(0), real(0), sumsL0(e, k), sumsL1(e, k), sumsL2(e, k))
    @table(4, 2, 4)
    def sums(e: Nat, k: Nat, l: Nat) -> Real:
        return sumsL0(e, k) if l == 0 else sumsL1(e, k) if l == 1 else sumsL2(e, k) if l == 2 else sumsL3(e, k)
    @table(2, 2, 2, 4)
    def vec(s: Nat, j: Nat, k: Nat, l: Nat) -> Real:
        return (zmul(par(i, s, j, 0, 0), par(i, s, j, 0, 1), par(i, s, j, 0, 2), par(i, s, j, 0, 3), par(i, s, j, 1, 0), par(i, s, j, 1, 1), par(i, s, j, 1, 2), par(i, s, j, 1, 3), sums(s, 0, 0), sums(s, 0, 1), sums(s, 0, 2), sums(s, 0, 3), sums(s, 1, 0), sums(s, 1, 1), sums(s, 1, 2), sums(s, 1, 3), k, l) + ((real(j)) * sums(s + 2, k, l)))
    def solR(s: Nat, j: Nat, k: Nat, l: Nat) -> Real:
        return (zmul(poly(5, s, 0, 0), poly(5, s, 0, 1), poly(5, s, 0, 2), poly(5, s, 0, 3), poly(5, s, 1, 0), poly(5, s, 1, 1), poly(5, s, 1, 2), poly(5, s, 1, 3), vec(s, j, 0, 0), vec(s, j, 0, 1), vec(s, j, 0, 2), vec(s, j, 0, 3), vec(s, j, 1, 0), vec(s, j, 1, 1), vec(s, j, 1, 2), vec(s, j, 1, 3), k, l) if i < nH else vec(s, j, k, l))
    @table(2, 2, 2)
    def solL0(s: Nat, j: Nat, k: Nat) -> Real:
        return limb0(solR(s, j, k, 0), real(1), prec(i))
    @table(2, 2, 2)
    def solL1(s: Nat, j: Nat, k: Nat) -> Real:
        return limb1(solR(s, j, k, 0), solR(s, j, k, 1), real(1), real(0), solL0(s, j, k), prec(i))
    @table(2, 2, 2)
    def solL2(s: Nat, j: Nat, k: Nat) -> Real:
        return limb2(solR(s, j, k, 0), solR(s, j, k, 1), solR(s, j, k, 2), real(1), real(0), real(0), solL0(s, j, k), solL1(s, j, k), prec(i))
    @table(2, 2, 2)
    def solL3(s: Nat, j: Nat, k: Nat) -> Real:
        return limb3(solR(s, j, k, 0), solR(s, j, k, 1), solR(s, j, k, 2), solR(s, j, k, 3), real(1), real(0), real(0), real(0), solL0(s, j, k), solL1(s, j, k), solL2(s, j, k))
    @table(2, 2, 2, 4)
    def sol(s: Nat, j: Nat, k: Nat, l: Nat) -> Real:
        return solL0(s, j, k) if l == 0 else solL1(s, j, k) if l == 1 else solL2(s, j, k) if l == 2 else solL3(s, j, k)
    @table(2, 2, 2, 4)
    def other(s: Nat, j: Nat, k: Nat, l: Nat) -> Real:
        return (((-sg(j)) * zmul(beta(0, 0), beta(0, 1), beta(0, 2), beta(0, 3), beta(1, 0), beta(1, 1), beta(1, 2), beta(1, 3), (sol(1 - s, 0, 0, 0) + sol(1 - s, 1, 0, 0)), (sol(1 - s, 0, 0, 1) + sol(1 - s, 1, 0, 1)), (sol(1 - s, 0, 0, 2) + sol(1 - s, 1, 0, 2)), (sol(1 - s, 0, 0, 3) + sol(1 - s, 1, 0, 3)), (sol(1 - s, 0, 1, 0) + sol(1 - s, 1, 1, 0)), (sol(1 - s, 0, 1, 1) + sol(1 - s, 1, 1, 1)), (sol(1 - s, 0, 1, 2) + sol(1 - s, 1, 1, 2)), (sol(1 - s, 0, 1, 3) + sol(1 - s, 1, 1, 3)), k, l)) - zmul(num(0, 0, 0), num(0, 0, 1), num(0, 0, 2), num(0, 0, 3), num(0, 1, 0), num(0, 1, 1), num(0, 1, 2), num(0, 1, 3), sol(1 - s, 1 - j, 0, 0), sol(1 - s, 1 - j, 0, 1), sol(1 - s, 1 - j, 0, 2), sol(1 - s, 1 - j, 0, 3), sol(1 - s, 1 - j, 1, 0), sol(1 - s, 1 - j, 1, 1), sol(1 - s, 1 - j, 1, 2), sol(1 - s, 1 - j, 1, 3), k, l))
    @table(2, 2, 4)
    def both(s: Nat, k: Nat, l: Nat) -> Real:
        return zmul(poly(0, s, 0, 0), poly(0, s, 0, 1), poly(0, s, 0, 2), poly(0, s, 0, 3), poly(0, s, 1, 0), poly(0, s, 1, 1), poly(0, s, 1, 2), poly(0, s, 1, 3), poly(1, s, 0, 0), poly(1, s, 0, 1), poly(1, s, 0, 2), poly(1, s, 0, 3), poly(1, s, 1, 0), poly(1, s, 1, 1), poly(1, s, 1, 2), poly(1, s, 1, 3), k, l)
    def gammasR(s: Nat, k: Nat, l: Nat) -> Real:
        return zmul(t4(s, 0, 0, 0), t4(s, 0, 0, 1), t4(s, 0, 0, 2), t4(s, 0, 0, 3), t4(s, 0, 1, 0), t4(s, 0, 1, 1), t4(s, 0, 1, 2), t4(s, 0, 1, 3), both(s, 0, 0), both(s, 0, 1), both(s, 0, 2), both(s, 0, 3), both(s, 1, 0), both(s, 1, 1), both(s, 1, 2), both(s, 1, 3), k, l)
    @table(2, 2)
    def gammasL0(s: Nat, k: Nat) -> Real:
        return limb0(gammasR(s, k, 0), real(1), prec(i))
    @table(2, 2)
    def gammasL1(s: Nat, k: Nat) -> Real:
        return limb1(gammasR(s, k, 0), gammasR(s, k, 1), real(1), real(0), gammasL0(s, k), prec(i))
    @table(2, 2)
    def gammasL2(s: Nat, k: Nat) -> Real:
        return limb2(gammasR(s, k, 0), gammasR(s, k, 1), gammasR(s, k, 2), real(1), real(0), real(0), gammasL0(s, k), gammasL1(s, k), prec(i))
    @table(2, 2)
    def gammasL3(s: Nat, k: Nat) -> Real:
        return limb3(gammasR(s, k, 0), gammasR(s, k, 1), gammasR(s, k, 2), gammasR(s, k, 3), real(1), real(0), real(0), real(0), gammasL0(s, k), gammasL1(s, k), gammasL2(s, k))
    @table(2, 2, 4)
    def gammas(s: Nat, k: Nat, l: Nat) -> Real:
        return gammasL0(s, k) if l == 0 else gammasL1(s, k) if l == 1 else gammasL2(s, k) if l == 2 else gammasL3(s, k)
    def pcosR(k: Nat, l: Nat) -> Real:
        return (-zmul(node(i, 0, 0), node(i, 0, 1), node(i, 0, 2), node(i, 0, 3), node(i, 1, 0), node(i, 1, 1), node(i, 1, 2), node(i, 1, 3), sine(i, 0, 0), sine(i, 0, 1), sine(i, 0, 2), sine(i, 0, 3), sine(i, 1, 0), sine(i, 1, 1), sine(i, 1, 2), sine(i, 1, 3), k, l))
    @table(2)
    def pcosL0(k: Nat) -> Real:
        return limb0(pcosR(k, 0), real(1), prec(i))
    @table(2)
    def pcosL1(k: Nat) -> Real:
        return limb1(pcosR(k, 0), pcosR(k, 1), real(1), real(0), pcosL0(k), prec(i))
    @table(2)
    def pcosL2(k: Nat) -> Real:
        return limb2(pcosR(k, 0), pcosR(k, 1), pcosR(k, 2), real(1), real(0), real(0), pcosL0(k), pcosL1(k), prec(i))
    @table(2)
    def pcosL3(k: Nat) -> Real:
        return limb3(pcosR(k, 0), pcosR(k, 1), pcosR(k, 2), pcosR(k, 3), real(1), real(0), real(0), real(0), pcosL0(k), pcosL1(k), pcosL2(k))
    @table(2, 4)
    def pcos(k: Nat, l: Nat) -> Real:
        return pcosL0(k) if l == 0 else pcosL1(k) if l == 1 else pcosL2(k) if l == 2 else pcosL3(k)
    @table(2, 4)
    def pcos2(k: Nat, l: Nat) -> Real:
        return zmul(pcos(0, 0), pcos(0, 1), pcos(0, 2), pcos(0, 3), pcos(1, 0), pcos(1, 1), pcos(1, 2), pcos(1, 3), sine(i, 0, 0), sine(i, 0, 1), sine(i, 0, 2), sine(i, 0, 3), sine(i, 1, 0), sine(i, 1, 1), sine(i, 1, 2), sine(i, 1, 3), k, l)
    def coR(s: Nat, e: Nat, k: Nat, l: Nat) -> Real:
        return (zmul(pcos(0, 0), pcos(0, 1), pcos(0, 2), pcos(0, 3), pcos(1, 0), pcos(1, 1), pcos(1, 2), pcos(1, 3), poly(2, s, 0, 0), poly(2, s, 0, 1), poly(2, s, 0, 2), poly(2, s, 0, 3), poly(2, s, 1, 0), poly(2, s, 1, 1), poly(2, s, 1, 2), poly(2, s, 1, 3), k, l) if e == 0 else (zmul(gammas(s, 0, 0), gammas(s, 0, 1), gammas(s, 0, 2), gammas(s, 0, 3), gammas(s, 1, 0), gammas(s, 1, 1), gammas(s, 1, 2), gammas(s, 1, 3), poly(3, s, 0, 0), poly(3, s, 0, 1), poly(3, s, 0, 2), poly(3, s, 0, 3), poly(3, s, 1, 0), poly(3, s, 1, 1), poly(3, s, 1, 2), poly(3, s, 1, 3), k, l) if e == 1 else ((-sg(s)) * zmul(pcos2(0, 0), pcos2(0, 1), pcos2(0, 2), pcos2(0, 3), pcos2(1, 0), pcos2(1, 1), pcos2(1, 2), pcos2(1, 3), poly(4, s, 0, 0), poly(4, s, 0, 1), poly(4, s, 0, 2), poly(4, s, 0, 3), poly(4, s, 1, 0), poly(4, s, 1, 1), poly(4, s, 1, 2), poly(4, s, 1, 3), k, l))))
    @table(2, 3, 2)
    def coL0(s: Nat, e: Nat, k: Nat) -> Real:
        return limb0(coR(s, e, k, 0), real(1), prec(i))
    @table(2, 3, 2)
    def coL1(s: Nat, e: Nat, k: Nat) -> Real:
        return limb1(coR(s, e, k, 0), coR(s, e, k, 1), real(1), real(0), coL0(s, e, k), prec(i))
    @table(2, 3, 2)
    def coL2(s: Nat, e: Nat, k: Nat) -> Real:
        return limb2(coR(s, e, k, 0), coR(s, e, k, 1), coR(s, e, k, 2), real(1), real(0), real(0), coL0(s, e, k), coL1(s, e, k), prec(i))
    @table(2, 3, 2)
    def coL3(s: Nat, e: Nat, k: Nat) -> Real:
        return limb3(coR(s, e, k, 0), coR(s, e, k, 1), coR(s, e, k, 2), coR(s, e, k, 3), real(1), real(0), real(0), real(0), coL0(s, e, k), coL1(s, e, k), coL2(s, e, k))
    @table(2, 3, 2, 4)
    def co(s: Nat, e: Nat, k: Nat, l: Nat) -> Real:
        return coL0(s, e, k) if l == 0 else coL1(s, e, k) if l == 1 else coL2(s, e, k) if l == 2 else coL3(s, e, k)
    @table(2, 2, 2, 4)
    def gap(s: Nat, j: Nat, k: Nat, l: Nat) -> Real:
        return ((zmul(co(s, 0, 0, 0), co(s, 0, 0, 1), co(s, 0, 0, 2), co(s, 0, 0, 3), co(s, 0, 1, 0), co(s, 0, 1, 1), co(s, 0, 1, 2), co(s, 0, 1, 3), sol(s, j, 0, 0), sol(s, j, 0, 1), sol(s, j, 0, 2), sol(s, j, 0, 3), sol(s, j, 1, 0), sol(s, j, 1, 1), sol(s, j, 1, 2), sol(s, j, 1, 3), k, l) + zmul(co(s, 1, 0, 0), co(s, 1, 0, 1), co(s, 1, 0, 2), co(s, 1, 0, 3), co(s, 1, 1, 0), co(s, 1, 1, 1), co(s, 1, 1, 2), co(s, 1, 1, 3), other(s, j, 0, 0), other(s, j, 0, 1), other(s, j, 0, 2), other(s, j, 0, 3), other(s, j, 1, 0), other(s, j, 1, 1), other(s, j, 1, 2), other(s, j, 1, 3), k, l)) - (zmul(co(s, 2, 0, 0), co(s, 2, 0, 1), co(s, 2, 0, 2), co(s, 2, 0, 3), co(s, 2, 1, 0), co(s, 2, 1, 1), co(s, 2, 1, 2), co(s, 2, 1, 3), circle(j, i, s, 0, 0), circle(j, i, s, 0, 1), circle(j, i, s, 0, 2), circle(j, i, s, 0, 3), circle(j, i, s, 1, 0), circle(j, i, s, 1, 1), circle(j, i, s, 1, 2), circle(j, i, s, 1, 3), k, l) if i < nH else ((real(0) if l == 0 else real(0)) if k == 0 else real(0))))
    return (2 if i < nH else real(1)) * sum((judge(i, s, weight(i, s, tot(co(s, 2, 0, 0), co(s, 2, 0, 1), co(s, 2, 0, 2), co(s, 2, 0, 3)), tot(co(s, 2, 1, 0), co(s, 2, 1, 1), co(s, 2, 1, 2), co(s, 2, 1, 3)), 0), weight(i, s, tot(co(s, 2, 0, 0), co(s, 2, 0, 1), co(s, 2, 0, 2), co(s, 2, 0, 3)), tot(co(s, 2, 1, 0), co(s, 2, 1, 1), co(s, 2, 1, 2), co(s, 2, 1, 3)), 1), tot(gap(s, 0, 0, 0), gap(s, 0, 0, 1), gap(s, 0, 0, 2), gap(s, 0, 0, 3)), tot(gap(s, 0, 1, 0), gap(s, 0, 1, 1), gap(s, 0, 1, 2), gap(s, 0, 1, 3)), tot(gap(s, 1, 0, 0), gap(s, 1, 0, 1), gap(s, 1, 0, 2), gap(s, 1, 0, 3)), tot(gap(s, 1, 1, 0), gap(s, 1, 1, 1), gap(s, 1, 1, 2), gap(s, 1, 1, 3)), miss(i, s, cabs(tot(co(s, 0, 0, 0), co(s, 0, 0, 1), co(s, 0, 0, 2), co(s, 0, 0, 3)), tot(co(s, 0, 1, 0), co(s, 0, 1, 1), co(s, 0, 1, 2), co(s, 0, 1, 3))), cabs(tot(poly(3, s, 0, 0), poly(3, s, 0, 1), poly(3, s, 0, 2), poly(3, s, 0, 3)), tot(poly(3, s, 1, 0), poly(3, s, 1, 1), poly(3, s, 1, 2), poly(3, s, 1, 3))), cabs(tot(t4(s, 0, 0, 0), t4(s, 0, 0, 1), t4(s, 0, 0, 2), t4(s, 0, 0, 3)), tot(t4(s, 0, 1, 0), t4(s, 0, 1, 1), t4(s, 0, 1, 2), t4(s, 0, 1, 3))), cabs(tot(poly(0, s, 0, 0), poly(0, s, 0, 1), poly(0, s, 0, 2), poly(0, s, 0, 3)), tot(poly(0, s, 1, 0), poly(0, s, 1, 1), poly(0, s, 1, 2), poly(0, s, 1, 3))), cabs(tot(poly(1, s, 0, 0), poly(1, s, 0, 1), poly(1, s, 0, 2), poly(1, s, 0, 3)), tot(poly(1, s, 1, 0), poly(1, s, 1, 1), poly(1, s, 1, 2), poly(1, s, 1, 3))), cabs(tot(other(s, 0, 0, 0), other(s, 0, 0, 1), other(s, 0, 0, 2), other(s, 0, 0, 3)), tot(other(s, 0, 1, 0), other(s, 0, 1, 1), other(s, 0, 1, 2), other(s, 0, 1, 3))) + cabs(tot(other(s, 1, 0, 0), other(s, 1, 0, 1), other(s, 1, 0, 2), other(s, 1, 0, 3)), tot(other(s, 1, 1, 0), other(s, 1, 1, 1), other(s, 1, 1, 2), other(s, 1, 1, 3))))) for s in range(2 if i < nH else 1)))

# Both series, a block at a time. x holds their current terms, their sums, and their weighted sums.
def chain(i: Nat, m: Nat, a: Nat, x000: Real, x001: Real, x002: Real, x003: Real, x010: Real, x011: Real, x012: Real, x013: Real, x100: Real, x101: Real, x102: Real, x103: Real, x110: Real, x111: Real, x112: Real, x113: Real, x200: Real, x201: Real, x202: Real, x203: Real, x210: Real, x211: Real, x212: Real, x213: Real, x300: Real, x301: Real, x302: Real, x303: Real, x310: Real, x311: Real, x312: Real, x313: Real, x400: Real, x401: Real, x402: Real, x403: Real, x410: Real, x411: Real, x412: Real, x413: Real, x500: Real, x501: Real, x502: Real, x503: Real, x510: Real, x511: Real, x512: Real, x513: Real) -> Real:
    @table(6, 2, 4)
    def x(e: Nat, k: Nat, l: Nat) -> Real:
        return pack(x000, x001, x002, x003, x010, x011, x012, x013, k, l) if e == 0 else pack(x100, x101, x102, x103, x110, x111, x112, x113, k, l) if e == 1 else pack(x200, x201, x202, x203, x210, x211, x212, x213, k, l) if e == 2 else pack(x300, x301, x302, x303, x310, x311, x312, x313, k, l) if e == 3 else pack(x400, x401, x402, x403, x410, x411, x412, x413, k, l) if e == 4 else pack(x500, x501, x502, x503, x510, x511, x512, x513, k, l)
    @table(2, 4, 2, 4)
    def v(s: Nat, e: Nat, k: Nat, l: Nat) -> Real:
        return (sum((((distant(a, e, j)) * joined(i, s, e, j, k, l)) if e < 2 else ((distant(a, 0, j)) * blk8(i, s, e, j, k, l))) for j in range(17)) if a < size(13) else ((real(late(i, a, s, e, 0)) if k == 0 else real(late(i, a, s, e, 1))) if l == 3 else real(0)))
    @table(2, 2, 4)
    def d(s: Nat, k: Nat, l: Nat) -> Real:
        return ((rising(8 * a, 8)) * v(s, 1, k, l))
    @table(2, 2, 4)
    def w(s: Nat, k: Nat, l: Nat) -> Real:
        return (v(s, 3, k, l) + ((real(8 * a)) * v(s, 2, k, l)))
    def uR(s: Nat, k: Nat, l: Nat) -> Real:
        return x(s, k, l)
    @table(2, 2)
    def uL0(s: Nat, k: Nat) -> Real:
        return limb0(uR(s, k, 0), d(s, 0, 0), prec(i))
    @table(2, 2)
    def uL1(s: Nat, k: Nat) -> Real:
        return limb1(uR(s, k, 0), uR(s, k, 1), d(s, 0, 0), d(s, 0, 1), uL0(s, k), prec(i))
    @table(2, 2)
    def uL2(s: Nat, k: Nat) -> Real:
        return limb2(uR(s, k, 0), uR(s, k, 1), uR(s, k, 2), d(s, 0, 0), d(s, 0, 1), d(s, 0, 2), uL0(s, k), uL1(s, k), prec(i))
    @table(2, 2)
    def uL3(s: Nat, k: Nat) -> Real:
        return limb3(uR(s, k, 0), uR(s, k, 1), uR(s, k, 2), uR(s, k, 3), d(s, 0, 0), d(s, 0, 1), d(s, 0, 2), d(s, 0, 3), uL0(s, k), uL1(s, k), uL2(s, k))
    @table(2, 2, 4)
    def u(s: Nat, k: Nat, l: Nat) -> Real:
        return uL0(s, k) if l == 0 else uL1(s, k) if l == 1 else uL2(s, k) if l == 2 else uL3(s, k)
    def y(e: Nat, k: Nat, l: Nat) -> Real:
        return (zmul(u(e, 0, 0), u(e, 0, 1), u(e, 0, 2), u(e, 0, 3), u(e, 1, 0), u(e, 1, 1), u(e, 1, 2), u(e, 1, 3), v(e, 0, 0, 0), v(e, 0, 0, 1), v(e, 0, 0, 2), v(e, 0, 0, 3), v(e, 0, 1, 0), v(e, 0, 1, 1), v(e, 0, 1, 2), v(e, 0, 1, 3), k, l) if e < 2 else (x(e, k, l) + (zmul(u(e - 2, 0, 0), u(e - 2, 0, 1), u(e - 2, 0, 2), u(e - 2, 0, 3), u(e - 2, 1, 0), u(e - 2, 1, 1), u(e - 2, 1, 2), u(e - 2, 1, 3), v(e - 2, 2, 0, 0), v(e - 2, 2, 0, 1), v(e - 2, 2, 0, 2), v(e - 2, 2, 0, 3), v(e - 2, 2, 1, 0), v(e - 2, 2, 1, 1), v(e - 2, 2, 1, 2), v(e - 2, 2, 1, 3), k, l) if e < 4 else zmul(u(e - 4, 0, 0), u(e - 4, 0, 1), u(e - 4, 0, 2), u(e - 4, 0, 3), u(e - 4, 1, 0), u(e - 4, 1, 1), u(e - 4, 1, 2), u(e - 4, 1, 3), w(e - 4, 0, 0), w(e - 4, 0, 1), w(e - 4, 0, 2), w(e - 4, 0, 3), w(e - 4, 1, 0), w(e - 4, 1, 1), w(e - 4, 1, 2), w(e - 4, 1, 3), k, l))))
    return finish(i, x(0, 0, 0), x(0, 0, 1), x(0, 0, 2), x(0, 0, 3), x(0, 1, 0), x(0, 1, 1), x(0, 1, 2), x(0, 1, 3), x(1, 0, 0), x(1, 0, 1), x(1, 0, 2), x(1, 0, 3), x(1, 1, 0), x(1, 1, 1), x(1, 1, 2), x(1, 1, 3), x(2, 0, 0), x(2, 0, 1), x(2, 0, 2), x(2, 0, 3), x(2, 1, 0), x(2, 1, 1), x(2, 1, 2), x(2, 1, 3), x(3, 0, 0), x(3, 0, 1), x(3, 0, 2), x(3, 0, 3), x(3, 1, 0), x(3, 1, 1), x(3, 1, 2), x(3, 1, 3), x(4, 0, 0), x(4, 0, 1), x(4, 0, 2), x(4, 0, 3), x(4, 1, 0), x(4, 1, 1), x(4, 1, 2), x(4, 1, 3), x(5, 0, 0), x(5, 0, 1), x(5, 0, 2), x(5, 0, 3), x(5, 1, 0), x(5, 1, 1), x(5, 1, 2), x(5, 1, 3)) if m == 0 else chain(i, m - 1, a + 1, y(0, 0, 0), y(0, 0, 1), y(0, 0, 2), y(0, 0, 3), y(0, 1, 0), y(0, 1, 1), y(0, 1, 2), y(0, 1, 3), y(1, 0, 0), y(1, 0, 1), y(1, 0, 2), y(1, 0, 3), y(1, 1, 0), y(1, 1, 1), y(1, 1, 2), y(1, 1, 3), y(2, 0, 0), y(2, 0, 1), y(2, 0, 2), y(2, 0, 3), y(2, 1, 0), y(2, 1, 1), y(2, 1, 2), y(2, 1, 3), y(3, 0, 0), y(3, 0, 1), y(3, 0, 2), y(3, 0, 3), y(3, 1, 0), y(3, 1, 1), y(3, 1, 2), y(3, 1, 3), y(4, 0, 0), y(4, 0, 1), y(4, 0, 2), y(4, 0, 3), y(4, 1, 0), y(4, 1, 1), y(4, 1, 2), y(4, 1, 3), y(5, 0, 0), y(5, 0, 1), y(5, 0, 2), y(5, 0, 3), y(5, 1, 0), y(5, 1, 1), y(5, 1, 2), y(5, 1, 3))

# At a real node a denominator may vanish, so the first nR terms are summed without dividing by it.
def opening(i: Nat, m: Nat, n: Nat, x000: Real, x001: Real, x002: Real, x003: Real, x010: Real, x011: Real, x012: Real, x013: Real, x100: Real, x101: Real, x102: Real, x103: Real, x110: Real, x111: Real, x112: Real, x113: Real, x200: Real, x201: Real, x202: Real, x203: Real, x210: Real, x211: Real, x212: Real, x213: Real, x300: Real, x301: Real, x302: Real, x303: Real, x310: Real, x311: Real, x312: Real, x313: Real, x400: Real, x401: Real, x402: Real, x403: Real, x410: Real, x411: Real, x412: Real, x413: Real, x500: Real, x501: Real, x502: Real, x503: Real, x510: Real, x511: Real, x512: Real, x513: Real) -> Real:
    @table(6, 2, 4)
    def x(e: Nat, k: Nat, l: Nat) -> Real:
        return pack(x000, x001, x002, x003, x010, x011, x012, x013, k, l) if e == 0 else pack(x100, x101, x102, x103, x110, x111, x112, x113, k, l) if e == 1 else pack(x200, x201, x202, x203, x210, x211, x212, x213, k, l) if e == 2 else pack(x300, x301, x302, x303, x310, x311, x312, x313, k, l) if e == 3 else pack(x400, x401, x402, x403, x410, x411, x412, x413, k, l) if e == 4 else pack(x500, x501, x502, x503, x510, x511, x512, x513, k, l)
    @table(6, 2, 4)
    def w(e: Nat, k: Nat, l: Nat) -> Real:
        return (zmul(x(e, 0, 0), x(e, 0, 1), x(e, 0, 2), x(e, 0, 3), x(e, 1, 0), x(e, 1, 1), x(e, 1, 2), x(e, 1, 3), (lead(i, e, 0, 0) + ((real(n)) * par(i, e, 3, 0, 0))), (lead(i, e, 0, 1) + ((real(n)) * par(i, e, 3, 0, 1))), (lead(i, e, 0, 2) + ((real(n)) * par(i, e, 3, 0, 2))), (lead(i, e, 0, 3) + ((real(n)) * par(i, e, 3, 0, 3))), (lead(i, e, 1, 0) + ((real(n)) * par(i, e, 3, 1, 0))), (lead(i, e, 1, 1) + ((real(n)) * par(i, e, 3, 1, 1))), (lead(i, e, 1, 2) + ((real(n)) * par(i, e, 3, 1, 2))), (lead(i, e, 1, 3) + ((real(n)) * par(i, e, 3, 1, 3))), k, l) if e < 2 else ((real(n + 1)) * zmul((x(e, 0, 0) + ((1 if e < 4 else real(n)) * x(e % 2, 0, 0))), (x(e, 0, 1) + ((1 if e < 4 else real(n)) * x(e % 2, 0, 1))), (x(e, 0, 2) + ((1 if e < 4 else real(n)) * x(e % 2, 0, 2))), (x(e, 0, 3) + ((1 if e < 4 else real(n)) * x(e % 2, 0, 3))), (x(e, 1, 0) + ((1 if e < 4 else real(n)) * x(e % 2, 1, 0))), (x(e, 1, 1) + ((1 if e < 4 else real(n)) * x(e % 2, 1, 1))), (x(e, 1, 2) + ((1 if e < 4 else real(n)) * x(e % 2, 1, 2))), (x(e, 1, 3) + ((1 if e < 4 else real(n)) * x(e % 2, 1, 3))), (par(i, e % 2, 2, 0, 0) + real(real(n))), (par(i, e % 2, 2, 0, 1) + real(0)), (par(i, e % 2, 2, 0, 2) + real(0)), (par(i, e % 2, 2, 0, 3) + real(0)), (par(i, e % 2, 2, 1, 0) + real(0)), (par(i, e % 2, 2, 1, 1) + real(0)), (par(i, e % 2, 2, 1, 2) + real(0)), (par(i, e % 2, 2, 1, 3) + real(0)), k, l)))
    def yR(e: Nat, k: Nat, l: Nat) -> Real:
        return w(e, k, l)
    @table(6, 2)
    def yL0(e: Nat, k: Nat) -> Real:
        return limb0(yR(e, k, 0), real(real(n + 1) ** 2), 0 if m == 0 else prec(i))
    @table(6, 2)
    def yL1(e: Nat, k: Nat) -> Real:
        return limb1(yR(e, k, 0), yR(e, k, 1), real(real(n + 1) ** 2), real(0), yL0(e, k), 0 if m == 0 else prec(i))
    @table(6, 2)
    def yL2(e: Nat, k: Nat) -> Real:
        return limb2(yR(e, k, 0), yR(e, k, 1), yR(e, k, 2), real(real(n + 1) ** 2), real(0), real(0), yL0(e, k), yL1(e, k), 0 if m == 0 else prec(i))
    @table(6, 2)
    def yL3(e: Nat, k: Nat) -> Real:
        return limb3(yR(e, k, 0), yR(e, k, 1), yR(e, k, 2), yR(e, k, 3), real(real(n + 1) ** 2), real(0), real(0), real(0), yL0(e, k), yL1(e, k), yL2(e, k))
    @table(6, 2, 4)
    def y(e: Nat, k: Nat, l: Nat) -> Real:
        return yL0(e, k) if l == 0 else yL1(e, k) if l == 1 else yL2(e, k) if l == 2 else yL3(e, k)
    @table(2, 2, 4)
    def q(s: Nat, k: Nat, l: Nat) -> Real:
        return (sum(((lagrange(8, n, j)) * blk8(i, s, 1, j, k, l)) for j in range(9)) if m == 0 else ((real(0) if l == 0 else real(0)) if k == 0 else real(0)))
    def z(e: Nat, k: Nat, l: Nat) -> Real:
        return (zmul(x(e, 0, 0), x(e, 0, 1), x(e, 0, 2), x(e, 0, 3), x(e, 1, 0), x(e, 1, 1), x(e, 1, 2), x(e, 1, 3), (q(e, 0, 0) if 0 == 0 else -q(e, 1, 0)), (q(e, 0, 1) if 0 == 0 else -q(e, 1, 1)), (q(e, 0, 2) if 0 == 0 else -q(e, 1, 2)), (q(e, 0, 3) if 0 == 0 else -q(e, 1, 3)), (q(e, 0, 0) if 1 == 0 else -q(e, 1, 0)), (q(e, 0, 1) if 1 == 0 else -q(e, 1, 1)), (q(e, 0, 2) if 1 == 0 else -q(e, 1, 2)), (q(e, 0, 3) if 1 == 0 else -q(e, 1, 3)), k, l) if e < 2 else x(e, k, l))
    return chain(i, blocks(i) - first(i), first(i), z(0, 0, 0), z(0, 0, 1), z(0, 0, 2), z(0, 0, 3), z(0, 1, 0), z(0, 1, 1), z(0, 1, 2), z(0, 1, 3), z(1, 0, 0), z(1, 0, 1), z(1, 0, 2), z(1, 0, 3), z(1, 1, 0), z(1, 1, 1), z(1, 1, 2), z(1, 1, 3), z(2, 0, 0), z(2, 0, 1), z(2, 0, 2), z(2, 0, 3), z(2, 1, 0), z(2, 1, 1), z(2, 1, 2), z(2, 1, 3), z(3, 0, 0), z(3, 0, 1), z(3, 0, 2), z(3, 0, 3), z(3, 1, 0), z(3, 1, 1), z(3, 1, 2), z(3, 1, 3), z(4, 0, 0), z(4, 0, 1), z(4, 0, 2), z(4, 0, 3), z(4, 1, 0), z(4, 1, 1), z(4, 1, 2), z(4, 1, 3), z(5, 0, 0), z(5, 0, 1), z(5, 0, 2), z(5, 0, 3), z(5, 1, 0), z(5, 1, 1), z(5, 1, 2), z(5, 1, 3)) if m == 0 else opening(i, m - 1, n + 1, y(0, 0, 0), y(0, 0, 1), y(0, 0, 2), y(0, 0, 3), y(0, 1, 0), y(0, 1, 1), y(0, 1, 2), y(0, 1, 3), y(1, 0, 0), y(1, 0, 1), y(1, 0, 2), y(1, 0, 3), y(1, 1, 0), y(1, 1, 1), y(1, 1, 2), y(1, 1, 3), y(2, 0, 0), y(2, 0, 1), y(2, 0, 2), y(2, 0, 3), y(2, 1, 0), y(2, 1, 1), y(2, 1, 2), y(2, 1, 3), y(3, 0, 0), y(3, 0, 1), y(3, 0, 2), y(3, 0, 3), y(3, 1, 0), y(3, 1, 1), y(3, 1, 2), y(3, 1, 3), y(4, 0, 0), y(4, 0, 1), y(4, 0, 2), y(4, 0, 3), y(4, 1, 0), y(4, 1, 1), y(4, 1, 2), y(4, 1, 3), y(5, 0, 0), y(5, 0, 1), y(5, 0, 2), y(5, 0, 3), y(5, 1, 0), y(5, 1, 1), y(5, 1, 2), y(5, 1, 3))

def initial(e: Nat, k: Nat, l: Nat) -> Real:
    return (((real(1) if l == 0 else real(0)) if k == 0 else real(0)) if e < 2 else ((real(0) if l == 0 else real(0)) if k == 0 else real(0)))

total = show(sum((opening(i, 8 * first(i), 0, initial(0, 0, 0), initial(0, 0, 1), initial(0, 0, 2), initial(0, 0, 3), initial(0, 1, 0), initial(0, 1, 1), initial(0, 1, 2), initial(0, 1, 3), initial(1, 0, 0), initial(1, 0, 1), initial(1, 0, 2), initial(1, 0, 3), initial(1, 1, 0), initial(1, 1, 1), initial(1, 1, 2), initial(1, 1, 3), initial(2, 0, 0), initial(2, 0, 1), initial(2, 0, 2), initial(2, 0, 3), initial(2, 1, 0), initial(2, 1, 1), initial(2, 1, 2), initial(2, 1, 3), initial(3, 0, 0), initial(3, 0, 1), initial(3, 0, 2), initial(3, 0, 3), initial(3, 1, 0), initial(3, 1, 1), initial(3, 1, 2), initial(3, 1, 3), initial(4, 0, 0), initial(4, 0, 1), initial(4, 0, 2), initial(4, 0, 3), initial(4, 1, 0), initial(4, 1, 1), initial(4, 1, 2), initial(4, 1, 3), initial(5, 0, 0), initial(5, 0, 1), initial(5, 0, 2), initial(5, 0, 3), initial(5, 1, 0), initial(5, 1, 1), initial(5, 1, 2), initial(5, 1, 3)) for i in range(nH + nK))))
edge = 1 / 2 - rOut
force = abs(al1 - al2) + lam
least = min(m1 ** 2, m2 ** 2)
room = (1 - lam / mu) / 2
quotient = ((abs(total) + real(4 * nH + nK) * slack + 2 * eps * ((2 * abs(al1 - al2) + lam) / lam ** 2
            * (eps * (real(2 * nH) / rad + 1 / (rOut - rMax)) + 6 * eps / edge))) * force ** 2 + eps ** 2 * force / edge)
error = show(quotient / least + (eps * force / edge / least) ** 2 / room)
assert total <= 1 and 12 * eps <= edge and 2 + eps * (real(2 * nH) / rad + 1 / (rOut - rMax)) <= abs(regular(0, 0)) and 4 * error < room

# The middle of the claimed interval, read in chunks of 1000 digits from the last, and its distance from the eigenvalue.
def chunk(j: Nat) -> Real:
    return real(0) if j == 0 else real(0) if j == 1 else real(0) if j == 2 else real(297748082031661034659304…(1000 characters)) if j == 3 else real(251401619151314124849692…(999 characters)) if j == 4 else real(487498448578336625036370…(1000 characters)) if j == 5 else real(113458011691057730325916…(1000 characters)) if j == 6 else real(643277348834276775093714…(999 characters)) if j == 7 else real(495469425369658392657906…(1000 characters)) if j == 8 else real(724451123848634244793734…(1000 characters)) if j == 9 else real(0)

@table(10, 2, 4)
def claimed(j: Nat, k: Nat, l: Nat) -> Real:
    return limbs((real(chunk(j)) + (real(0) if j == 0 else claimed(j - 1, 0, 0))), (real(0) + (real(0) if j == 0 else claimed(j - 1, 0, 1))) if 1 <= l else 0, (real(0) + (real(0) if j == 0 else claimed(j - 1, 0, 2))) if 2 <= l else 0, (real(0) + (real(0) if j == 0 else claimed(j - 1, 0, 3))) if 3 <= l else 0, real(100000000000000000000000…(1001 characters)), real(0), real(0), real(0), l) if k == 0 else 0

@table(2, 4)
def offset(k: Nat, l: Nat) -> Real:
    return (num(0, k, l) - (((real(2) if l == 0 else real(0)) if k == 0 else real(0)) + claimed(9, k, l)))

leeway = 241e-6949
assert show(abs(tot(offset(0, 0), offset(0, 1), offset(0, 2), offset(0, 3)))) + 4 * error * lam < leeway
```

The certificate's arrays, by value or by size: word: 1021259; info: 44992 × 4; blocks: 1810; prec: 1810; drop: 20; size = [179, 378, 10, 82, 20, 3181, 12, 20000, 26, 9, 41, 957, 415, 168]; tune: 15.

The calls to `show` printed:

```text
[4.967962061838502293283137e-3480 +/- 2.42e-3505]
[1.232249873699067074308677e-3478 +/- 4.79e-3503]
[9.918179499577865347022194e-6999 +/- 4.94e-7024]
[1.447035296127884297083086e-6982 +/- 3.70e-7007]
[2.040437773635473450916480e-6948 +/- 2.49e-6973]
[3.477809440946904246893287e-6950 +/- 2.62e-6975]
```

## Proof

Comments that start with `-->` or `/->` are Lean's own output: what is new in the first goal and its hypotheses before the next tactic, apart from very long entries. In them, … is a subterm that hasn't changed since that goal or hypothesis was last shown.

```lean
/-! The quadratic form in the rapidity `u = log (x / (1 - x))`, and bounds from an approximate eigenfunction. -/
noncomputable section
namespace TH
open Real MeasureTheory Set Filter Topology

def wt (u : ℝ) : ℝ := sigmoid u * (1 - sigmoid u)
def pot (u : ℝ) : ℝ := quarkMass ^ 2 * (1 - sigmoid u) + antiquarkMass ^ 2 * sigmoid u
def ker (h : ℝ) : ℝ := exp h / (exp h - 1) ^ 2
def Dec (σ C : ℝ) (f : ℝ → ℝ) : Prop :=
  Differentiable ℝ f ∧ ∀ u, |f u| ≤ C * exp (-σ * |u|) ∧ |deriv f u| ≤ C * exp (-σ * |u|)
def Nice (σ : ℝ) (f : ℝ → ℝ) : Prop := 0 < σ ∧ σ ≤ 1 / 8 ∧ ∃ C, Dec σ C f
def Bdd (W : ℝ → ℝ) : Prop := Continuous W ∧ ∃ C, ∀ u, |W u| ≤ C
def kd (f g : ℝ → ℝ) (z : ℝ × ℝ) : ℝ := (f (z.1 + z.2) - f z.1) * (g (z.1 + z.2) - g z.1) * ker z.2
def kin (f g : ℝ → ℝ) : ℝ := (∫ z, kd f g z ∂(volume.prod volume)) / 2
def ip (W f g : ℝ → ℝ) : ℝ := ∫ u, W u * f u * g u
def QQ (f g : ℝ → ℝ) : ℝ := ip pot f g + kin f g
def nsq (f : ℝ → ℝ) : ℝ := ∫ u, f u ^ 2
def Kop (f : ℝ → ℝ) (u : ℝ) : ℝ := (∫ h, ker h * (2 * f u - f (u + h) - f (u - h))) / 2

lemma int_exp_abs {a : ℝ} (ha : 0 < a) : ∫ u : ℝ, exp (-a * |u|) = 2 / a := by
  rw [integral_comp_abs (f := fun u => exp (-a * u)), integral_exp_mul_Ioi (by linarith)]
  simp; ring

lemma integrable_exp_abs {a : ℝ} (ha : 0 < a) : Integrable fun u : ℝ => exp (-a * |u|) :=
  Integrable.of_integral_ne_zero (by rw [int_exp_abs ha]; positivity)

lemma sig_eq (u : ℝ) : sigmoid u = exp u / (1 + exp u) := by
  rw [sigmoid_def, exp_neg]; field_simp; /-> ⊢ 1 + rexp u = rexp u + 1 -/ ring

lemma wt_pos (u : ℝ) : 0 < wt u := mul_pos (sigmoid_pos u) (sub_pos.2 (sigmoid_lt_one u))
lemma ker_nonneg (h : ℝ) : 0 ≤ ker h := by unfold ker; /-> ⊢ 0 ≤ rexp h / (rexp h - 1) ^ 2 -/ positivity
@[fun_prop] lemma ker_meas : Measurable ker := by unfold ker; fun_prop

lemma ker_neg (h : ℝ) : ker (-h) = ker h := by
  have : (exp (-h) - 1) ^ 2 = (exp h - 1) ^ 2 / exp h ^ 2 := by rw [exp_neg]; field_simp; /-> ⊢ (1 - rexp h) ^ 2 = (rexp h - 1) ^ 2 -/ ring
  rw [ker, this, exp_neg, ker]; /-> ⊢ (rexp h)⁻¹ / ((rexp h - 1) ^ 2 / rexp h ^ 2) = rexp h / (rexp h - 1) ^ 2 -/ field_simp

lemma ker_abs (h : ℝ) : ker |h| = ker h := by
  rcases abs_choice h with e | e <;> simp [e, ker_neg]

lemma ker_le (h : ℝ) : h ^ 2 * ker h ≤ 4 * exp (-(1 / 2) * |h|) := by
  rw [← ker_abs, ← sq_abs]
  --> ⊢ |h| ^ 2 * ker |h| ≤ 4 * rexp (-(1 / 2) * |h|)
  have h0 := abs_nonneg h
  --> h0 : 0 ≤ |h|
  generalize |h| = x at *
  --> x : ℝ;  h0 : 0 ≤ x  ⊢ x ^ 2 * ker x ≤ 4 * rexp (-(1 / 2) * x)
  rw [ker, ← mul_div_assoc]
  --> ⊢ x ^ 2 * rexp x / (rexp x - 1) ^ 2 ≤ 4 * rexp (-(1 / 2) * x)
  apply div_le_of_le_mul₀ (by positivity) (by positivity)
  --> ⊢ x ^ 2 * rexp x ≤ 4 * rexp (-(1 / 2) * x) * (rexp x - 1) ^ 2
  have e1 : exp x = exp (x / 4) ^ 4 := by rw [← exp_nat_mul]; /-> ⊢ rexp x = rexp (↑4 * (x / 4)) -/ ring_nf
  have e2 : exp (-(1 / 2) * x) = (exp (x / 4) ^ 2)⁻¹ := by rw [← exp_nat_mul, ← exp_neg]; /-> ⊢ rexp (-(1 / 2) * x) = rexp (-(↑2 * (x / 4))) -/ ring_nf
  have s := self_le_sinh_iff.2 (show 0 ≤ x / 4 by positivity)
  --> s : x / 4 ≤ sinh (x / 4)
  rw [sinh_eq, exp_neg] at s
  --> s : x / 4 ≤ (rexp (x / 4) - (rexp (x / 4))⁻¹) / 2
  rw [e1, e2]
  --> ⊢ x ^ 2 * rexp (x / 4) ^ 4 ≤ 4 * (rexp (x / 4) ^ 2)⁻¹ * (rexp (x / 4) ^ 4 - 1) ^ 2
  have hp := exp_pos (x / 4)
  --> hp : 0 < rexp (x / 4)
  generalize exp (x / 4) = t at *
  --> t : ℝ;  e1 : rexp x = t ^ 4;  e2 : rexp (-(1 / 2) * x) = (t ^ 2)⁻¹;  s : x / 4 ≤ (t - t⁻¹) / 2
  --> hp : 0 < t  ⊢ x ^ 2 * t ^ 4 ≤ 4 * (t ^ 2)⁻¹ * (t ^ 4 - 1) ^ 2
  have s2 : x * t ≤ 2 * (t ^ 2 - 1) := by
    have := mul_le_mul_of_nonneg_right s hp.le
    --> this : x / 4 * t ≤ (t - t⁻¹) / 2 * t
    have i := inv_mul_cancel₀ hp.ne'
    --> i : t⁻¹ * t = 1
    nlinarith
  have s3 : x * t ^ 3 ≤ 2 * (t ^ 4 - 1) := by nlinarith [mul_nonneg h0 hp.le, sq_nonneg t]
  have := pow_le_pow_left₀ (by positivity) s3 2
  --> this : (x * t ^ 3) ^ 2 ≤ (2 * (t ^ 4 - 1)) ^ 2
  field_simp
  --> ⊢ x ^ 2 * t ^ 6 ≤ 4 * (t ^ 4 - 1) ^ 2
  nlinarith

lemma ker_int : Integrable fun h => h ^ 2 * ker h :=
  ((integrable_exp_abs (a := 1 / 2) (by norm_num)).const_mul 4).mono' (by fun_prop)
    (.of_forall fun h => by rw [norm_of_nonneg (mul_nonneg (sq_nonneg _) (ker_nonneg _))]; /-> ⊢ h ^ 2 * ker h ≤ 4 * rexp (-(1 / 2) * |h|) -/ exact ker_le h)

lemma ker_eq (u h : ℝ) : ker h = wt u * wt (u + h) / (sigmoid u - sigmoid (u + h)) ^ 2 := by
  have : (sigmoid u - sigmoid (u + h)) ^ 2 = (exp h - 1) ^ 2 * (wt u * wt (u + h) / exp h) := by
    simp only [wt, sig_eq, exp_add]; field_simp; /-> ⊢ (1 + rexp u * rexp h - (1 + rexp u) * rexp h) ^ 2 = (rexp h - 1) ^ 2 * (1 + rexp u - rexp u) * (1 + rexp u * rexp h - rexp u * rexp h) -/ ring
  have a := wt_pos u
  --> a : 0 < wt u
  have b := wt_pos (u + h)
  --> b : 0 < wt (u + h)
  rw [this, ker]; /-> ⊢ rexp h / (rexp h - 1) ^ 2 = wt u * wt (u + h) / ((rexp h - 1) ^ 2 * (wt u * wt (u + h) / rexp h)) -/ field_simp

variable {σ C D : ℝ} {f g W : ℝ → ℝ}

lemma Dec.nonneg (h : Dec σ C f) : 0 ≤ C := by simpa using (abs_nonneg _).trans (h.2 0).1

lemma Dec.le (h : Dec σ C f) (hσ : 0 < σ) (u : ℝ) : |f u| ≤ C :=
  (h.2 u).1.trans (mul_le_of_le_one_right h.nonneg (exp_le_one_iff.2 (by nlinarith [abs_nonneg u])))

lemma Dec.diff (hf : Dec σ C f) (h0 : 0 < σ) (h1 : σ ≤ 1 / 8) (u h : ℝ) :
    |f (u + h) - f u| ≤ C * exp (-σ * |u| + |h| / 8) * |h| := by
  have := (convex_closedBall u |h|).norm_image_sub_le_of_norm_deriv_le (f := f) (x := u) (y := u + h)
    (C := C * exp (-σ * |u| + |h| / 8)) (fun x _ => hf.1 x) (fun x hx => (hf.2 x).2.trans (by
      --> x : ℝ;  hx : x ∈ Metric.closedBall u |h|  ⊢ C * rexp (-σ * |x|) ≤ C * rexp (-σ * |u| + |h| / 8)
      have := hf.nonneg
      --> this : 0 ≤ C
      gcongr
      --> ⊢ -σ * |x| ≤ -σ * |u| + |h| / 8
      rw [Metric.mem_closedBall, dist_comm, Real.dist_eq] at hx
      --> hx : |u - x| ≤ |h|
      nlinarith [abs_sub_abs_le_abs_sub u x, abs_nonneg h])) (by simp) (by simp)
  --> this : ‖f (u + h) - f u‖ ≤ C * rexp (-σ * |u| + |h| / 8) * ‖u + h - u‖
  simpa using this

lemma kd_le (hf : Dec σ C f) (hg : Dec σ D g) (h0 : 0 < σ) (h1 : σ ≤ 1 / 8) (z : ℝ × ℝ) :
    ‖kd f g z‖ ≤ 4 * C * D * (exp (-(2 * σ) * |z.1|) * exp (-(1 / 4) * |z.2|)) := by
  obtain ⟨u, h⟩ := z
  --> u h : ℝ
  --> ⊢ ‖kd f g (u, h)‖ ≤ 4 * C * D * (rexp (-(2 * σ) * |(u, h).1|) * rexp (-(1 / 4) * |(u, h).2|))
  have := hf.nonneg; have := hg.nonneg; have := ker_nonneg h
  --> this✝¹ : 0 ≤ C;  this✝ : 0 ≤ D;  this : 0 ≤ ker h
  calc _ = |f (u + h) - f u| * |g (u + h) - g u| * ker h := by simp [kd, abs_of_nonneg this]
    _ ≤ (C * exp (-σ * |u| + |h| / 8) * |h|) * (D * exp (-σ * |u| + |h| / 8) * |h|) * ker h := by
      gcongr
      --> ⊢ |f (u + h) - f u| ≤ C * rexp (-σ * |u| + |h| / 8) * |h|
      exacts [hf.diff h0 h1 u h, hg.diff h0 h1 u h]
    _ = C * D * (exp (-σ * |u| + |h| / 8) * exp (-σ * |u| + |h| / 8)) * (h ^ 2 * ker h) := by rw [← sq_abs h]; /-> ⊢ … = … * (|h| ^ 2 * ker h) -/ ring
    _ ≤ C * D * (exp (-σ * |u| + |h| / 8) * exp (-σ * |u| + |h| / 8)) * (4 * exp (-(1 / 2) * |h|)) := by
      gcongr _ * ?_; exact ker_le h
    _ = 4 * C * D * (exp (-σ * |u| + |h| / 8) * exp (-σ * |u| + |h| / 8) * exp (-(1 / 2) * |h|)) := by ring
    _ = _ := by simp only [← exp_add]; /-> ⊢ 4 * C * D * rexp (-σ * |u| + |h| / 8 + (-σ * |u| + |h| / 8) + -(1 / 2) * |h|) = 4 * C * D * rexp (-(2 * σ) * |u| + -(1 / 4) * |h|) -/ ring_nf

lemma dom_int (h0 : 0 < σ) (c : ℝ) :
    Integrable (fun z : ℝ × ℝ => c * (exp (-(2 * σ) * |z.1|) * exp (-(1 / 4) * |z.2|))) (volume.prod volume) :=
  ((integrable_exp_abs (by positivity)).mul_prod (integrable_exp_abs (by norm_num))).const_mul c

lemma Nice.cont (h : Nice σ f) : Continuous f := h.2.2.choose_spec.1.continuous
lemma Nice.bdd (h : Nice σ f) : Bdd f := ⟨h.cont, _, h.2.2.choose_spec.le h.1⟩

lemma Nice.int (h : Nice σ f) : Integrable f := by
  obtain ⟨C, hC⟩ := h.2.2
  --> C : ℝ;  hC : Dec σ C f
  exact ((integrable_exp_abs h.1).const_mul C).mono' h.cont.aestronglyMeasurable (.of_forall fun u => (hC.2 u).1)

lemma Bdd.int (h : Bdd W) (hf : Integrable f) : Integrable fun u => W u * f u :=
  hf.bdd_mul h.1.aestronglyMeasurable (.of_forall h.2.choose_spec)

lemma ip_int (h : Bdd W) (hf : Nice σ f) (hg : Nice σ g) : Integrable fun u => W u * f u * g u := by
  simpa only [mul_assoc] using h.int (hf.bdd.int hg.int)

lemma Nice.sq (h : Nice σ f) : Integrable fun u => f u ^ 2 := by simpa only [_root_.sq] using h.bdd.int h.int

lemma kd_int (hf : Nice σ f) (hg : Nice σ g) : Integrable (kd f g) (volume.prod volume) := by
  obtain ⟨C, hC⟩ := hf.2.2
  --> C : ℝ;  hC : Dec σ C f
  obtain ⟨D, hD⟩ := hg.2.2
  --> D : ℝ;  hD : Dec σ D g
  have := hf.cont; have := hg.cont
  --> this✝ : Continuous f;  this : Continuous g
  exact (dom_int hf.1 _).mono' (Measurable.aestronglyMeasurable (by unfold kd; fun_prop)) (.of_forall (kd_le hC hD hf.1 hf.2.1))

lemma bdd_sig {F : ℝ → ℝ} (h : Continuous F) : Bdd fun u => F (sigmoid u) := by
  obtain ⟨C, hC⟩ := (isCompact_Icc (a := (0 : ℝ)) (b := 1)).exists_bound_of_continuousOn h.continuousOn
  --> C : ℝ;  hC : ∀ x ∈ Icc 0 1, ‖F x‖ ≤ C
  exact ⟨h.comp continuous_sigmoid, C, fun u => hC _ ⟨sigmoid_nonneg u, sigmoid_le_one u⟩⟩

lemma bdd_wt : Bdd wt := bdd_sig (F := fun x => x * (1 - x)) (by fun_prop)
lemma bdd_pot : Bdd pot := bdd_sig (F := fun x => quarkMass ^ 2 * (1 - x) + antiquarkMass ^ 2 * x) (by fun_prop)

lemma Nice.smul (h : Nice σ f) (c : ℝ) : Nice σ fun u => c * f u := by
  obtain ⟨h0, h1, C, d, b⟩ := h
  --> h0 : 0 < σ;  h1 : σ ≤ 1 / 8;  C : ℝ;  d : Differentiable ℝ f
  --> b : ∀ (u : ℝ), |f u| ≤ C * rexp (-σ * |u|) ∧ |deriv f u| ≤ C * rexp (-σ * |u|)
  refine ⟨h0, h1, |c| * C, d.const_mul c, fun u => ?_⟩
  --> u : ℝ
  --> ⊢ |(fun u => c * f u) u| ≤ |c| * C * rexp (-σ * |u|) ∧ |deriv (fun u => c * f u) u| ≤ |c| * C * rexp (-σ * |u|)
  rw [deriv_const_mul_field, abs_mul, abs_mul, mul_assoc]
  --> ⊢ |c| * |f u| ≤ |c| * (C * rexp (-σ * |u|)) ∧ |c| * |deriv f u| ≤ |c| * (C * rexp (-σ * |u|))
  exact ⟨by gcongr; exact (b u).1, by gcongr; /-> ⊢ |deriv f u| ≤ C * rexp (-σ * |u|) -/ exact (b u).2⟩

lemma Nice.sub (hf : Nice σ f) (hg : Nice σ g) : Nice σ fun u => f u - g u := by
  obtain ⟨h0, h1, C, d, b⟩ := hf
  --> h0 : 0 < σ;  h1 : σ ≤ 1 / 8;  C : ℝ;  d : Differentiable ℝ f
  --> b : ∀ (u : ℝ), |f u| ≤ C * rexp (-σ * |u|) ∧ |deriv f u| ≤ C * rexp (-σ * |u|)
  obtain ⟨_, _, D, d', b'⟩ := hg
  --> D : ℝ;  d' : Differentiable ℝ g
  --> b' : ∀ (u : ℝ), |g u| ≤ D * rexp (-σ * |u|) ∧ |deriv g u| ≤ D * rexp (-σ * |u|)
  refine ⟨h0, h1, C + D, d.sub d', fun u => ?_⟩
  --> u : ℝ
  --> ⊢ |(fun u => f u - g u) u| ≤ (C + D) * rexp (-σ * |u|) ∧ |deriv (fun u => f u - g u) u| ≤ (C + D) * rexp (-σ * |u|)
  rw [deriv_fun_sub (d u) (d' u), add_mul]
  --> ⊢ |(fun u => f u - g u) u| ≤ C * rexp (-σ * |u|) + D * rexp (-σ * |u|) ∧ |deriv f u - deriv g u| ≤ C * rexp (-σ * |u|) + D * rexp (-σ * |u|)
  exact ⟨(abs_sub _ _).trans (add_le_add (b u).1 (b' u).1), (abs_sub _ _).trans (add_le_add (b u).2 (b' u).2)⟩

lemma integral_comb {α} [MeasurableSpace α] {μ : Measure α} {a b c F : α → ℝ} (ha : Integrable a μ) (hb : Integrable b μ)
    (hc : Integrable c μ) (r : ℝ) (h : ∀ x, F x = a x + r * b x + c x) :
    ∫ x, F x ∂μ = ∫ x, a x ∂μ + r * ∫ x, b x ∂μ + ∫ x, c x ∂μ := by
  simp only [h]
  --> ⊢ ∫ (x : α), a x + r * b x + c x ∂μ = ∫ (x : α), a x ∂μ + r * ∫ (x : α), b x ∂μ + ∫ (x : α), c x ∂μ
  rw [integral_add (by exact ha.add (hb.const_mul r)) hc, integral_add ha (hb.const_mul r), integral_const_mul]

lemma kin_weak (hf : Nice σ f) (hg : Nice σ g) (h2 : ∀ u h, |2 * f u - f (u + h) - f (u - h)| ≤ C * h ^ 2) :
    Integrable (fun u => Kop f u * g u) ∧ kin f g = ∫ u, Kop f u * g u := by
  have := hf.cont; have := hg.cont
  --> this✝ : Continuous f;  this : Continuous g
  have I : Integrable (fun z : ℝ × ℝ => ker z.2 * (2 * f z.1 - f (z.1 + z.2) - f (z.1 - z.2)) * g z.1) (volume.prod volume) := by
    refine ((hg.int.abs.mul_prod ker_int).const_mul C).mono' (Measurable.aestronglyMeasurable (by fun_prop)) (.of_forall fun z => ?_)
    --> z : ℝ × ℝ
    --> ⊢ ‖ker z.2 * (2 * f z.1 - f (z.1 + z.2) - f (z.1 - z.2)) * g z.1‖ ≤ C * (|g z.1| * (z.2 ^ 2 * ker z.2))
    have := ker_nonneg z.2
    --> this : 0 ≤ ker z.2
    rw [norm_eq_abs, abs_mul, abs_mul, abs_of_nonneg this]
    --> ⊢ ker z.2 * |2 * f z.1 - f (z.1 + z.2) - f (z.1 - z.2)| * |g z.1| ≤ C * (|g z.1| * (z.2 ^ 2 * ker z.2))
    grw [h2]; apply le_of_eq; /-> ⊢ ker z.2 * (C * z.2 ^ 2) * |g z.1| = C * (|g z.1| * (z.2 ^ 2 * ker z.2)) -/ ring
  have e : ∀ u, Kop f u * g u = (∫ h, ker h * (2 * f u - f (u + h) - f (u - h)) * g u) / 2 := by
    intro u; rw [integral_mul_const, Kop]; /-> u : ℝ  ⊢ (∫ (h : ℝ), …) / 2 * g u = (∫ (a : ℝ), ker a * (2 * f u - f (u + a) - f (u - a))) * g u / 2 -/ ring
  simp only [e]
  --> ⊢ Integrable (fun u => (∫ (h : ℝ), ker h * (2 * f u - f (u + h) - f (u - h)) * g u) / 2) volume ∧ kin f g = ∫ (u : ℝ), (∫ (h : ℝ), ker h * (2 * f u - f (u + h) - f (u - h)) * g u) / 2
  refine ⟨I.integral_prod_left.div_const 2, ?_⟩
  --> ⊢ kin f g = ∫ (u : ℝ), (∫ (h : ℝ), ker h * (2 * f u - f (u + h) - f (u - h)) * g u) / 2
  rw [integral_div, kin, ← integral_prod _ I, integral_prod_symm _ I, integral_prod_symm _ (kd_int hf hg)]
  --> ⊢ (∫ (y : ℝ) (x : ℝ), kd f g (x, y)) / 2 = (∫ (y : ℝ) (x : ℝ), ker (x, y).2 * (2 * f (x, y).1 - f ((x, y).1 + (x, y).2) - f ((x, y).1 - (x, y).2)) * g (x, y).1) / 2
  congr 2; ext h
  --> h : ℝ
  --> ⊢ ∫ (x : ℝ), kd f g (x, h) = ∫ (x : ℝ), ker (x, h).2 * (2 * f (x, h).1 - f ((x, h).1 + (x, h).2) - f ((x, h).1 - (x, h).2)) * g (x, h).1
  have J : ∀ a b, Integrable fun u => f (u + a) * g (u + b) := fun a b =>
    Bdd.int ⟨by fun_prop, _, fun u => hf.bdd.2.choose_spec _⟩ (hg.int.comp_add_right b)
  have A : Integrable fun u => (f u - f (u - h)) * g u := by
    exact ((J 0 0).sub (J (-h) 0)).congr (.of_forall fun u => by simp [sub_mul, ← sub_eq_add_neg])
  have B : Integrable fun u => (f (u + h) - f u) * g u := by
    exact ((J h 0).sub (J 0 0)).congr (.of_forall fun u => by simp [sub_mul])
  calc _ = ∫ u, ker h * ((f (u + h) - f (u + h - h)) * g (u + h) - (f (u + h) - f u) * g u) := by
        congr 1; ext u; simp only [kd, add_sub_cancel_right]; /-> u : ℝ  ⊢ (f (u + h) - f u) * (g (u + h) - g u) * ker h = ker h * ((f (u + h) - f u) * g (u + h) - (f (u + h) - f u) * g u) -/ ring
    _ = ∫ u, ker h * ((f u - f (u - h)) * g u - (f (u + h) - f u) * g u) := by
        rw [integral_const_mul, integral_const_mul, integral_sub A B, integral_sub (A.comp_add_right h) B,
          integral_add_right_eq_self (fun u => (f u - f (u - h)) * g u)]
    _ = _ := by congr 1; ext u; /-> u : ℝ  ⊢ … = ker (u, h).2 * (2 * f (u, h).1 - f ((u, h).1 + (u, h).2) - f ((u, h).1 - (u, h).2)) * g (u, h).1 -/ ring

lemma change_var (F : ℝ → ℝ) : ∫ x in (0 : ℝ)..1, F x = ∫ u, wt u * F (sigmoid u) := by
  rw [intervalIntegral.integral_of_le zero_le_one, integral_Ioc_eq_integral_Ioo, ← range_sigmoid, ← image_univ,
    integral_image_eq_integral_abs_deriv_smul .univ (f' := wt) (fun u _ => (hasDerivAt_sigmoid u).hasDerivWithinAt)
      sigmoid_injective.injOn]
  --> ⊢ ∫ (x : ℝ) in univ, |wt x| • F x.sigmoid = ∫ (u : ℝ), wt u * F u.sigmoid
  simp [abs_of_pos (wt_pos _)]

lemma massSq_eq {φ : ℝ → ℝ} (hf : Nice σ f) (e : ∀ u, φ (sigmoid u) = f u) (hs : tsupport φ ⊆ Ioo 0 1) :
    massSq φ = QQ f f ∧ ∫ x, φ x ^ 2 = ip wt f f := by
  constructor
  --> ⊢ massSq φ = QQ f f
  · simp only [massSq, change_var, e, QQ, ip, kin]
    --> ⊢ (∫ (u : ℝ), wt u * ((quarkMass ^ 2 / u.sigmoid + antiquarkMass ^ 2 / (1 - u.sigmoid)) * f u ^ 2)) + (∫ (u : ℝ), wt u * ∫ (u_1 : ℝ), wt u_1 * ((f u - f u_1) ^ 2 / (u.sigmoid - u_1.sigmoid) ^ 2)) / 2 = (∫ (u : ℝ), pot u * f u * f u) + (∫ (z : ℝ × ℝ), kd f f z ∂volume.prod volume) / 2
    congr 1
    --> ⊢ ∫ (u : ℝ), … = ∫ (u : ℝ), pot u * f u * f u
    · congr 1; ext u
      --> u : ℝ
      --> ⊢ wt u * ((quarkMass ^ 2 / u.sigmoid + antiquarkMass ^ 2 / (1 - u.sigmoid)) * f u ^ 2) = pot u * f u * f u
      have := sigmoid_pos u; have := sub_pos.2 (sigmoid_lt_one u)
      --> this✝ : 0 < u.sigmoid;  this : 0 < 1 - u.sigmoid
      simp only [wt, pot]; /-> ⊢ u.sigmoid * (1 - u.sigmoid) * … = (quarkMass ^ 2 * (1 - u.sigmoid) + antiquarkMass ^ 2 * u.sigmoid) * f u * f u -/ field_simp
    --> ⊢ (∫ (u : ℝ), wt u * ∫ (u_1 : ℝ), wt u_1 * ((f u - f u_1) ^ 2 / (u.sigmoid - u_1.sigmoid) ^ 2)) / 2 = (∫ (z : ℝ × ℝ), kd f f z ∂volume.prod volume) / 2
    · rw [integral_prod _ (kd_int hf hf)]
      --> ⊢ … = (∫ (x : ℝ) (y : ℝ), kd f f (x, y)) / 2
      congr 2; ext u
      --> u : ℝ
      --> ⊢ wt u * ∫ (u_1 : ℝ), wt u_1 * ((f u - f u_1) ^ 2 / (u.sigmoid - u_1.sigmoid) ^ 2) = ∫ (y : ℝ), kd f f (u, y)
      rw [← integral_const_mul, ← integral_add_left_eq_self _ u]
      --> ⊢ ∫ (x : ℝ), wt u * (wt (u + x) * ((f u - f (u + x)) ^ 2 / (u.sigmoid - (u + x).sigmoid) ^ 2)) ∂volume = ∫ (y : ℝ), kd f f (u, y)
      congr 1; ext h
      --> h : ℝ
      --> ⊢ wt u * (wt (u + h) * ((f u - f (u + h)) ^ 2 / (u.sigmoid - (u + h).sigmoid) ^ 2)) = kd f f (u, h)
      simp only [kd]; rw [ker_eq u h]; /-> ⊢ … = (f (u + h) - f u) * (f (u + h) - f u) * (wt u * wt (u + h) / (u.sigmoid - (u + h).sigmoid) ^ 2) -/ ring
  --> ⊢ ∫ (x : ℝ), φ x ^ 2 = ip wt f f
  · rw [← setIntegral_eq_integral_of_forall_compl_eq_zero (s := Ioc 0 1), ← intervalIntegral.integral_of_le zero_le_one, change_var]
    --> ⊢ ∫ (u : ℝ), wt u * φ u.sigmoid ^ 2 = ip wt f f
    · simp only [e, ip, sq, mul_assoc]
    --> ⊢ ∀ x ∉ Ioc 0 1, φ x ^ 2 = 0
    · intro x hx
      --> x : ℝ;  hx : x ∉ Ioc 0 1
      simp [image_eq_zero_of_notMem_tsupport fun h => hx (Ioo_subset_Ioc_self (hs h))]

lemma nice_test {φ : ℝ → ℝ} (h0 : 0 < σ) (h1 : σ ≤ 1 / 8) (hφ : ContDiff ℝ (⊤ : ℕ∞) φ) (hs : tsupport φ ⊆ Ioo 0 1) :
    Nice σ fun u => φ (sigmoid u) := by
  have sm : ContDiff ℝ (⊤ : ℕ∞) fun u => φ (sigmoid u) := hφ.comp (contDiff_sigmoid.of_le le_top)
  have K : IsCompact (tsupport φ) := isCompact_Icc.of_isClosed_subset (isClosed_tsupport _) (hs.trans Ioo_subset_Icc_self)
  have em : IsEmbedding sigmoid := sigmoid_strictMono.isEmbedding_of_ordConnected (by rw [range_sigmoid]; /-> ⊢ (Ioo 0 1).OrdConnected -/ infer_instance)
  have cs : HasCompactSupport fun u => φ (sigmoid u) :=
    .intro (em.isCompact_preimage' K (by rwa [range_sigmoid])) fun u hu => image_eq_zero_of_notMem_tsupport (f := φ) hu
  have key : ∀ g : ℝ → ℝ, Continuous g → HasCompactSupport g → ∃ C, ∀ u, |g u| ≤ C * exp (-σ * |u|) := by
    intro g c s
    --> g : ℝ → ℝ;  c : Continuous g;  s : HasCompactSupport g
    obtain ⟨C, hC⟩ := (s.mul_right (f' := fun u => exp (σ * |u|))).exists_bound_of_continuous (c.mul (by fun_prop))
    --> C : ℝ;  hC : ∀ (x : ℝ), ‖(g * fun u => rexp (σ * |u|)) x‖ ≤ C
    refine ⟨C, fun u => ?_⟩
    --> u : ℝ
    rw [neg_mul, exp_neg, le_mul_inv_iff₀ (exp_pos _)]
    --> ⊢ |g u| * rexp (σ * |u|) ≤ C
    simpa using hC u
  obtain ⟨C, hC⟩ := key _ sm.continuous cs
  --> C : ℝ;  hC : ∀ (u : ℝ), |φ u.sigmoid| ≤ C * rexp (-σ * |u|)
  obtain ⟨D, hD⟩ := key _ (sm.continuous_deriv (by simp)) cs.deriv
  --> D : ℝ;  hD : ∀ (u : ℝ), |deriv (fun u => φ u.sigmoid) u| ≤ D * rexp (-σ * |u|)
  exact ⟨h0, h1, max C D, sm.differentiable (by simp), fun u => ⟨(hC u).trans (by gcongr; simp), (hD u).trans (by gcongr; /-> u : ℝ  ⊢ D ≤ max C D -/ simp)⟩⟩

lemma test_of (sm : ContDiff ℝ (⊤ : ℕ∞) f) (cs : HasCompactSupport f) :
    ∃ φ : ℝ → ℝ, ContDiff ℝ (⊤ : ℕ∞) φ ∧ tsupport φ ⊆ Ioo 0 1 ∧ ∀ u, φ (sigmoid u) = f u := by
  let φ := (Ioo (0 : ℝ) 1).indicator fun x => f (log (x / (1 - x)))
  have hs : tsupport φ ⊆ Ioo 0 1 := by
    refine (closure_minimal (t := sigmoid '' tsupport f) (fun x hx => ?_) (cs.image continuous_sigmoid).isClosed).trans
      (range_sigmoid ▸ image_subset_range _ _)
    --> x : ℝ;  hx : x ∈ Function.support φ  ⊢ x ∈ sigmoid '' tsupport f
    rw [support_indicator] at hx
    --> hx : x ∈ Ioo 0 1 ∩ Function.support fun x => f (log (x / (1 - x)))
    refine ⟨_, subset_tsupport f hx.2, ?_⟩
    --> ⊢ (log (x / (1 - x))).sigmoid = x
    have := hx.1.1; have := sub_pos.2 hx.1.2
    --> this✝ : 0 < x;  this : 0 < 1 - x
    rw [sig_eq, exp_log (by positivity)]; field_simp; /-> ⊢ 1 = 1 - x + x -/ ring
  refine ⟨φ, contDiff_iff_contDiffAt.2 fun x => ?_, hs, fun u => ?_⟩
  --> x : ℝ  ⊢ ContDiffAt ℝ (↑⊤) φ x
  · by_cases hx : x ∈ Ioo (0 : ℝ) 1
    --> hx : x ∈ Ioo 0 1
    · have := hx.1; have := sub_pos.2 hx.2
      --> this✝ : 0 < x;  this : 0 < 1 - x
      have : ContDiffAt ℝ (⊤ : ℕ∞) (fun x : ℝ => log (x / (1 - x))) x := by fun_prop (disch := positivity)
      exact (sm.contDiffAt.comp x this).congr_of_eventuallyEq
        (eventually_of_mem (isOpen_Ioo.mem_nhds hx) fun y hy => indicator_of_mem hy _)
    --> hx : x ∉ Ioo 0 1
    · exact (contDiffAt_const (c := 0)).congr_of_eventuallyEq (notMem_tsupport_iff_eventuallyEq.1 fun h => hx (hs h))
  --> u : ℝ
  · have : sigmoid u / (1 - sigmoid u) = exp u := by rw [sig_eq]; field_simp; /-> ⊢ 1 = 1 + rexp u - rexp u -/ ring
    simp [φ, sigmoid_pos, sigmoid_lt_one, this]

lemma claim_nice {b : ℝ} (hb : Claim b) (hf : Nice σ f) (sm : ContDiff ℝ (⊤ : ℕ∞) f) : b * ip wt f f ≤ QQ f f := by
  obtain ⟨h0, h1, C, hC⟩ := id hf
  --> h0 : 0 < σ;  h1 : σ ≤ 1 / 8;  C : ℝ;  hC : Dec σ C f
  let χ : ContDiffBump (0 : ℝ) := ⟨1, 2, by norm_num, by norm_num⟩
  have χs : ContDiff ℝ (⊤ : ℕ∞) χ := χ.contDiff
  obtain ⟨D, hD⟩ := χ.hasCompactSupport.deriv.exists_bound_of_continuous (χs.continuous_deriv (by simp))
  --> D : ℝ;  hD : ∀ (x : ℝ), ‖deriv (↑χ) x‖ ≤ D
  have D0 : 0 ≤ D := (norm_nonneg _).trans (hD 0)
  have C0 := hC.nonneg
  --> C0 : 0 ≤ C
  have χ1 : ∀ x, |χ x| ≤ 1 := fun x => by rw [abs_of_nonneg χ.nonneg]; /-> x : ℝ  ⊢ ↑χ x ≤ 1 -/ exact χ.le_one
  let F : ℕ → ℝ → ℝ := fun n u => χ (1 / (n + 1) * u) * f u
  have Fs : ∀ n, ContDiff ℝ (⊤ : ℕ∞) (F n) := fun n => (χs.comp (by fun_prop)).mul sm
  have Fd : ∀ n, Dec σ ((D + 1) * C) (F n) := by
    refine fun n => ⟨(Fs n).differentiable (by simp), fun u => ⟨?_, ?_⟩⟩
    --> n : ℕ;  u : ℝ  ⊢ |F n u| ≤ (D + 1) * C * rexp (-σ * |u|)
    · rw [abs_mul, mul_assoc]; gcongr
      --> ⊢ |↑χ (1 / (↑n + 1) * u)| ≤ D + 1
      exacts [(χ1 _).trans (by linarith), (hC.2 u).1]
    --> n : ℕ;  u : ℝ  ⊢ |deriv (F n) u| ≤ (D + 1) * C * rexp (-σ * |u|)
    · have : HasDerivAt (F n) _ u := (((χs.differentiable (by simp)) _).hasDerivAt.comp u
        ((hasDerivAt_id u).const_mul (1 / (n + 1 : ℝ)))).mul (hC.1 u).hasDerivAt
      --> this : HasDerivAt (F n) (deriv (↑χ) (1 / (↑n + 1) * id u) * (1 / (↑n + 1) * 1) * f u + (↑χ ∘ fun y => 1 / (↑n + 1) * id y) u * deriv f u) u
      have n1 : |1 / (n + 1 : ℝ)| ≤ 1 := by rw [abs_of_pos (by positivity), div_le_one (by positivity)]; /-> ⊢ 1 ≤ ↑n + 1 -/ simp
      rw [this.deriv]
      --> ⊢ |deriv (↑χ) (1 / (↑n + 1) * id u) * (1 / (↑n + 1) * 1) * f u + (↑χ ∘ fun y => 1 / (↑n + 1) * id y) u * deriv f u| ≤ (D + 1) * C * rexp (-σ * |u|)
      refine (abs_add_le _ _).trans ?_
      --> ⊢ |…| + |…| ≤ (D + 1) * C * rexp (-σ * |u|)
      simp only [abs_mul, Function.comp, norm_eq_abs, mul_one] at hD ⊢
      --> hD : ∀ (x : ℝ), |deriv (↑χ) x| ≤ D
      --> ⊢ |deriv (↑χ) (1 / (↑n + 1) * id u)| * |1 / (↑n + 1)| * |f u| + |↑χ (1 / (↑n + 1) * id u)| * |deriv f u| ≤ (D + 1) * C * rexp (-σ * |u|)
      grw [hD, n1, χ1, (hC.2 u).1, (hC.2 u).2]; apply le_of_eq; /-> ⊢ D * 1 * (C * rexp (-σ * |u|)) + 1 * (C * rexp (-σ * |u|)) = (D + 1) * C * rexp (-σ * |u|) -/ ring
  have Fn : ∀ n, Nice σ (F n) := fun n => ⟨h0, h1, _, Fd n⟩
  have Fl : ∀ u, Tendsto (fun n => F n u) atTop (𝓝 (f u)) := by
    intro u
    --> u : ℝ
    have := ((χ.continuous.tendsto _).comp (tendsto_one_div_add_atTop_nhds_zero_nat.mul_const u)).mul_const (f u)
    --> this : Tendsto (fun x => (↑χ ∘ fun x => 1 / (↑x + 1) * u) x * f u) atTop (𝓝 (↑χ (0 * u) * f u))
    rwa [zero_mul, χ.one_of_mem_closedBall (by simp [χ]), one_mul] at this
  have L : ∀ W, Bdd W → Tendsto (fun n => ip W (F n) (F n)) atTop (𝓝 (ip W f f)) := by
    intro W hW
    --> W : ℝ → ℝ;  hW : Bdd W
    refine tendsto_integral_of_dominated_convergence _ (fun n => (ip_int hW (Fn n) (Fn n)).1) (ip_int hW hf hf).abs
      (fun n => .of_forall fun u => ?_) (.of_forall fun u => ((Fl u).const_mul _).mul (Fl u))
    --> n : ℕ;  u : ℝ  ⊢ ‖W u * F n u * F n u‖ ≤ |W u * f u * f u|
    simp only [F, norm_eq_abs, abs_mul]; /-> ⊢ |W u| * (|↑χ (1 / (↑n + 1) * u)| * |f u|) * (|↑χ (1 / (↑n + 1) * u)| * |f u|) ≤ |W u| * |f u| * |f u| -/ gcongr <;> exact mul_le_of_le_one_left (abs_nonneg _) (χ1 _)
  have K : Tendsto (fun n => kin (F n) (F n)) atTop (𝓝 (kin f f)) :=
    (tendsto_integral_of_dominated_convergence _ (fun n => (kd_int (Fn n) (Fn n)).1) (dom_int h0 _)
      (fun n => .of_forall (kd_le (Fd n) (Fd n) h0 h1))
      (.of_forall fun z => (((Fl _).sub (Fl _)).mul ((Fl _).sub (Fl _))).mul_const _)).div_const 2
  refine le_of_tendsto_of_tendsto' ((L _ bdd_wt).const_mul b) ((L _ bdd_pot).add K) fun n => ?_
  --> n : ℕ  ⊢ b * ip wt (F n) (F n) ≤ ip pot (F n) (F n) + kin (F n) (F n)
  obtain ⟨φ, a, s, e⟩ := test_of (Fs n) ((χ.hasCompactSupport.comp_smul (c := 1 / (n + 1 : ℝ)) (by positivity)).mul_right)
  --> φ : ℝ → ℝ;  a : ContDiff ℝ (↑⊤) φ;  s : tsupport φ ⊆ Ioo 0 1;  e : ∀ (u : ℝ), φ u.sigmoid = F n u
  obtain ⟨e1, e2⟩ := massSq_eq (Fn n) e s
  --> e1 : massSq φ = QQ (F n) (F n);  e2 : ∫ (x : ℝ), φ x ^ 2 = ip wt (F n) (F n)
  have := hb φ a s
  --> this : b * ∫ (x : ℝ), φ x ^ 2 ≤ massSq φ
  rwa [e1, e2] at this

/-- The form is at least `mu` on the kernel of one functional. -/
def Gap (mu : ℝ) : Prop := ∃ G, Bdd G ∧ ∀ σ f, Nice σ f → ∫ u, G u * f u = 0 → mu * ip wt f f ≤ QQ f f

lemma gap_of {a c mu : ℝ} (ha : 0 < a) (h : ∀ x ∈ Ioo (0 : ℝ) 1, mu ≤ quarkMass ^ 2 / x + antiquarkMass ^ 2 / (1 - x) +
    (arctan ((1 - c) / a) + arctan (c / a)) * (a / (a ^ 2 + (x - c) ^ 2))) : Gap mu := by
  let g : ℝ → ℝ := fun x => a / (a ^ 2 + (x - c) ^ 2)
  have gc : Continuous g := continuous_const.div (by fun_prop) fun x => by positivity
  let G := fun u => wt u * g (sigmoid u)
  have bG : Bdd G := bdd_sig (F := fun x => x * (1 - x) * g x) (by fun_prop)
  have tot : ∫ u, G u = arctan ((1 - c) / a) + arctan (c / a) := by
    rw [← change_var g, intervalIntegral.integral_eq_sub_of_hasDerivAt (f := fun x => arctan ((x - c) / a)) _ (gc.intervalIntegrable _ _)]
    --> ⊢ arctan ((1 - c) / a) - arctan ((0 - c) / a) = arctan ((1 - c) / a) + arctan (c / a)
    · simp [neg_div]
    --> ⊢ ∀ x ∈ uIcc 0 1, HasDerivAt (fun x => arctan ((x - c) / a)) (g x) x
    · intro x _
      --> x : ℝ;  a✝ : x ∈ uIcc 0 1
      refine (((hasDerivAt_id' x).sub_const c).div_const a).arctan.congr_deriv ?_
      --> ⊢ 1 / (1 + ((x - c) / a) ^ 2) * (1 / a) = g x
      simp only [g]; /-> ⊢ 1 / (1 + ((x - c) / a) ^ 2) * (1 / a) = a / (a ^ 2 + (x - c) ^ 2) -/ field_simp
  have iG : Integrable G := .of_integral_ne_zero (by
    --> ⊢ ∫ (a : ℝ), G a ≠ 0
    rw [← change_var g]
    --> ⊢ ∫ (x : ℝ) in 0..1, g x ≠ 0
    exact (intervalIntegral.intervalIntegral_pos_of_pos (gc.intervalIntegrable _ _) (fun x => by positivity) one_pos).ne')
  refine ⟨G, bG, fun σ f hf h0 => ?_⟩
  --> σ : ℝ;  f : ℝ → ℝ;  hf : Nice σ f;  h0 : ∫ (u : ℝ), G u * f u = 0  ⊢ mu * ip wt f f ≤ QQ f f
  have i1 := bG.int hf.int
  --> i1 : Integrable (fun u => G u * f u) volume
  have i2 := ip_int bG hf hf
  --> i2 : Integrable (fun u => G u * f u * f u) volume
  have sh : ∀ A B : ℝ → ℝ, Integrable A → Integrable B → Integrable (fun z : ℝ × ℝ => A z.1 * B (z.1 + z.2)) (volume.prod volume) ∧
      ∫ z : ℝ × ℝ, A z.1 * B (z.1 + z.2) ∂(volume.prod volume) = (∫ u, A u) * ∫ u, B u := by
    intro A B hA hB
    --> A B : ℝ → ℝ;  hA : Integrable A volume;  hB : Integrable B volume
    have : Integrable (fun z : ℝ × ℝ => A z.1 * B (z.1 + z.2)) (volume.prod volume) :=
      (measurePreserving_prod_add (volume : Measure ℝ) volume).integrable_comp_of_integrable (hA.mul_prod hB)
    refine ⟨this, ?_⟩
    --> ⊢ ∫ (z : ℝ × ℝ), A z.1 * B (z.1 + z.2) ∂volume.prod volume = (∫ (u : ℝ), A u) * ∫ (u : ℝ), B u
    simp only [integral_prod _ this, integral_const_mul, integral_add_left_eq_self, integral_mul_const]
  have k1 : (∫ u, G u) * ip G f f ≤ kin f f := by
    have e := integral_comb (sh _ _ i2 iG).1 (sh _ _ i1 i1).1 (sh _ _ iG i2).1 (-2)
      (F := fun z => (f (z.1 + z.2) - f z.1) ^ 2 * (G z.1 * G (z.1 + z.2))) (fun z => by ring)
    --> e : ∫ (x : ℝ × ℝ), (f (x.1 + x.2) - f x.1) ^ 2 * (G x.1 * G (x.1 + x.2)) ∂volume.prod volume = ∫ (x : ℝ × ℝ), G x.1 * f x.1 * f x.1 * G (x.1 + x.2) ∂volume.prod volume + -2 * ∫ (x : ℝ × ℝ), G x.1 * f x.1 * (G (x.1 + x.2) * f (x.1 + x.2)) ∂volume.prod volume + ∫ (x : ℝ × ℝ), G x.1 * (G (x.1 + x.2) * f (x.1 + x.2) * f (x.1 + x.2)) ∂volume.prod volume
    rw [(sh _ _ i2 iG).2, (sh _ _ i1 i1).2, (sh _ _ iG i2).2, h0] at e
    --> e : … = ((∫ (u : ℝ), G u * f u * f u) * ∫ (u : ℝ), G u) + -2 * (0 * 0) + (∫ (u : ℝ), G u) * ∫ (u : ℝ), G u * f u * f u
    have : ∫ z : ℝ × ℝ, (f (z.1 + z.2) - f z.1) ^ 2 * (G z.1 * G (z.1 + z.2)) ∂(volume.prod volume) ≤
        ∫ z, kd f f z ∂(volume.prod volume) := by
      refine integral_mono_of_nonneg (.of_forall fun z => ?_) (kd_int hf hf) (.of_forall fun ⟨u, h⟩ => ?_)
      --> z : ℝ × ℝ  ⊢ 0 z ≤ (fun z => (f (z.1 + z.2) - f z.1) ^ 2 * (G z.1 * G (z.1 + z.2))) z
      · have := wt_pos z.1; have := wt_pos (z.1 + z.2)
        --> this✝ : 0 < wt z.1;  this : 0 < wt (z.1 + z.2)
        simp only [G, g, Pi.zero_apply]; /-> ⊢ 0 ≤ (f (z.1 + z.2) - f z.1) ^ 2 * (wt z.1 * (a / (a ^ 2 + (z.1.sigmoid - c) ^ 2)) * (wt (z.1 + z.2) * (a / (a ^ 2 + ((z.1 + z.2).sigmoid - c) ^ 2)))) -/ positivity
      --> x✝ : ℝ × ℝ;  u h : ℝ
      --> ⊢ (fun z => (f (z.1 + z.2) - f z.1) ^ 2 * (G z.1 * G (z.1 + z.2))) (u, h) ≤ kd f f (u, h)
      · by_cases z : h = 0
        --> z : h = 0
        · simp [kd, z]
        --> z : ¬h = 0
        simp only [kd, ← sq]
        --> ⊢ (f (u + h) - f u) ^ 2 * (G u * G (u + h)) ≤ (f (u + h) - f u) ^ 2 * ker h
        gcongr
        --> ⊢ G u * G (u + h) ≤ ker h
        have := wt_pos u; have := wt_pos (u + h)
        --> this✝ : 0 < wt u;  this : 0 < wt (u + h)
        have ne : sigmoid u - sigmoid (u + h) ≠ 0 := sub_ne_zero.2 (sigmoid_injective.ne (by simpa using z))
        rw [ker_eq u]; simp only [G, g]
        --> ⊢ wt u * (a / (a ^ 2 + (u.sigmoid - c) ^ 2)) * (wt (u + h) * (a / (a ^ 2 + ((u + h).sigmoid - c) ^ 2))) ≤ wt u * wt (u + h) / (u.sigmoid - (u + h).sigmoid) ^ 2
        generalize sigmoid u = x at *; generalize sigmoid (u + h) = y at *
        --> x y : ℝ;  ne : x - y ≠ 0
        --> ⊢ wt u * (a / (a ^ 2 + (x - c) ^ 2)) * (wt (u + h) * (a / (a ^ 2 + (y - c) ^ 2))) ≤ wt u * wt (u + h) / (x - y) ^ 2
        rw [le_div_iff₀ (by positivity)]; field_simp
        --> ⊢ a ^ 2 * (x - y) ^ 2 ≤ (a ^ 2 + (x - c) ^ 2) * (a ^ 2 + (y - c) ^ 2)
        nlinarith [sq_nonneg (a ^ 2 + (x - c) * (y - c))]
    rw [e] at this; simp only [kin, ip]; /-> this : ((∫ (u : ℝ), G u * f u * f u) * ∫ (u : ℝ), G u) + -2 * (0 * 0) + (∫ (u : ℝ), G u) * ∫ (u : ℝ), G u * f u * f u ≤ …  ⊢ (∫ (u : ℝ), G u) * ∫ (u : ℝ), G u * f u * f u ≤ (∫ (z : ℝ × ℝ), kd f f z ∂volume.prod volume) / 2 -/ linarith
  have k2 : mu * ip wt f f ≤ ip pot f f + (∫ u, G u) * ip G f f := by
    rw [tot]; simp only [ip]
    --> ⊢ mu * ∫ (u : ℝ), wt u * f u * f u ≤ (∫ (u : ℝ), pot u * f u * f u) + (arctan ((1 - c) / a) + arctan (c / a)) * ∫ (u : ℝ), G u * f u * f u
    rw [← integral_const_mul, ← integral_const_mul, ← integral_add (ip_int bdd_pot hf hf) (i2.const_mul _)]
    --> ⊢ ∫ (a : ℝ), mu * (wt a * f a * f a) ≤ ∫ (a_1 : ℝ), pot a_1 * f a_1 * f a_1 + … * (G a_1 * f a_1 * f a_1)
    refine integral_mono ((ip_int bdd_wt hf hf).const_mul _) ((ip_int bdd_pot hf hf).add (i2.const_mul _)) fun u => ?_
    --> u : ℝ
    --> ⊢ mu * (wt u * f u * f u) ≤ pot u * f u * f u + (arctan ((1 - c) / a) + arctan (c / a)) * (G u * f u * f u)
    have := sigmoid_pos u; have := sub_pos.2 (sigmoid_lt_one u)
    --> this✝ : 0 < u.sigmoid;  this : 0 < 1 - u.sigmoid
    have := mul_le_mul_of_nonneg_right (h _ ⟨sigmoid_pos u, sigmoid_lt_one u⟩) (mul_nonneg (wt_pos u).le (sq_nonneg (f u)))
    --> this : mu * (wt u * f u ^ 2) ≤ (quarkMass ^ 2 / u.sigmoid + antiquarkMass ^ 2 / (1 - u.sigmoid) + (arctan ((1 - c) / a) + arctan (c / a)) * (a / (a ^ 2 + (u.sigmoid - c) ^ 2))) * (wt u * f u ^ 2)
    refine le_trans (le_of_eq (by ring)) (this.trans (le_of_eq ?_))
    --> ⊢ (quarkMass ^ 2 / u.sigmoid + antiquarkMass ^ 2 / (1 - u.sigmoid) + … * (a / (a ^ 2 + (u.sigmoid - c) ^ 2))) * (wt u * f u ^ 2) = pot u * f u * f u + (arctan ((1 - c) / a) + arctan (c / a)) * (G u * f u * f u)
    simp only [G, g, wt, pot]; /-> ⊢ … * (u.sigmoid * (1 - u.sigmoid) * f u ^ 2) = (quarkMass ^ 2 * (1 - u.sigmoid) + antiquarkMass ^ 2 * u.sigmoid) * f u * f u + … * (u.sigmoid * (1 - u.sigmoid) * (a / (a ^ 2 + (u.sigmoid - c) ^ 2)) * f u * f u) -/ field_simp
  unfold QQ; /-> ⊢ mu * ip wt f f ≤ ip pot f f + kin f f -/ linarith

lemma nsq_nonneg (f : ℝ → ℝ) : 0 ≤ nsq f := integral_nonneg fun _ => sq_nonneg _

lemma QQ_ge (hf : Nice σ f) : min (quarkMass ^ 2) (antiquarkMass ^ 2) * nsq f ≤ QQ f f := by
  refine le_add_of_le_of_nonneg ?_ (div_nonneg (integral_nonneg fun z => mul_nonneg (mul_self_nonneg _) (ker_nonneg _)) two_pos.le)
  --> ⊢ min (quarkMass ^ 2) (antiquarkMass ^ 2) * nsq f ≤ ip pot f f
  rw [nsq, ← integral_const_mul]
  --> ⊢ ∫ (a : ℝ), min (quarkMass ^ 2) (antiquarkMass ^ 2) * f a ^ 2 ≤ ip pot f f
  refine integral_mono (hf.sq.const_mul _) (ip_int bdd_pot hf hf) fun u => ?_
  --> u : ℝ  ⊢ min (quarkMass ^ 2) (antiquarkMass ^ 2) * f u ^ 2 ≤ pot u * f u * f u
  simp only [mul_assoc, ← sq]; gcongr
  --> ⊢ min (quarkMass ^ 2) (antiquarkMass ^ 2) ≤ pot u
  unfold pot
  --> ⊢ min (quarkMass ^ 2) (antiquarkMass ^ 2) ≤ quarkMass ^ 2 * (1 - u.sigmoid) + antiquarkMass ^ 2 * u.sigmoid
  nlinarith [sigmoid_pos u, sigmoid_lt_one u, min_le_left (quarkMass ^ 2) (antiquarkMass ^ 2), min_le_right (quarkMass ^ 2) (antiquarkMass ^ 2)]

/-- There is an eigenfunction with eigenvalue `lam`, up to a relative error `e`. -/
def Quasi (lam e : ℝ) : Prop := ∃ σ ψ, Nice σ ψ ∧ ContDiff ℝ (⊤ : ℕ∞) ψ ∧ 0 < nsq ψ ∧
  ∀ θ, Nice σ θ → |QQ ψ θ - lam * ip wt ψ θ| ≤ e * (nsq ψ + nsq θ) / 2

/-- The Rayleigh quotient is within `e` of `lam`, and the residual is at most `√(e * k)`, as in Temple's inequality. -/
def Temple (lam e k : ℝ) : Prop := ∃ σ ψ, Nice σ ψ ∧ ContDiff ℝ (⊤ : ℕ∞) ψ ∧ 0 < nsq ψ ∧ |QQ ψ ψ - lam * ip wt ψ ψ| ≤ e * nsq ψ ∧
  ∀ θ, Nice σ θ → |QQ ψ θ - lam * ip wt ψ θ| ≤ (e * nsq ψ + k * nsq θ) / 2

lemma nsq_smul (c : ℝ) (f : ℝ → ℝ) : nsq (fun u => c * f u) = c ^ 2 * nsq f := by simp only [nsq, mul_pow, integral_const_mul]

lemma form_smul (lam c d : ℝ) (f g : ℝ → ℝ) : QQ (fun u => c * f u) (fun u => d * g u) - lam * ip wt (fun u => c * f u) (fun u => d * g u) =
    c * d * (QQ f g - lam * ip wt f g) := by
  have A : ∀ W, ip W (fun u => c * f u) (fun u => d * g u) = c * d * ip W f g := fun W => by
    --> W : ℝ → ℝ  ⊢ (ip W (fun u => c * f u) fun u => d * g u) = c * d * ip W f g
    simp only [ip, ← integral_const_mul]; congr 1; ext u; /-> u : ℝ  ⊢ W u * (c * f u) * (d * g u) = c * d * (W u * f u * g u) -/ ring
  have B : ∀ z, kd (fun u => c * f u) (fun u => d * g u) z = c * d * kd f g z := fun z => by simp only [kd]; /-> z : ℝ × ℝ  ⊢ (c * f (z.1 + z.2) - c * f z.1) * (d * g (z.1 + z.2) - d * g z.1) * ker z.2 = c * d * ((f (z.1 + z.2) - f z.1) * (g (z.1 + z.2) - g z.1) * ker z.2) -/ ring
  simp only [QQ, A, kin, B, integral_const_mul]; /-> ⊢ c * d * ip pot f g + (c * d * ∫ (a : ℝ × ℝ), kd f g a ∂volume.prod volume) / 2 - lam * (c * d * ip wt f g) = c * d * (ip pot f g + (∫ (a : ℝ × ℝ), kd f g a ∂volume.prod volume) / 2 - lam * ip wt f g) -/ ring

theorem temple {lam mu e k : ℝ} (hm : 0 < min (quarkMass ^ 2) (antiquarkMass ^ 2)) (k0 : 0 ≤ k)
    (hq : Temple lam (e * min (quarkMass ^ 2) (antiquarkMass ^ 2)) (k * min (quarkMass ^ 2) (antiquarkMass ^ 2)))
    (hg : Gap mu) (l0 : 0 < lam) (l1 : lam < mu) (he : k + 4 * e < 1 - lam / mu) :
    0 ≤ e ∧ ∀ lo hi, lo * (1 + 4 * e) ≤ lam → lam < hi * (1 - e) → Claim lo ∧ ¬Claim hi := by
  obtain ⟨σ, ψ, hψ, sm, pos, r0, res⟩ := hq
  --> σ : ℝ;  ψ : ℝ → ℝ;  hψ : Nice σ ψ;  sm : ContDiff ℝ (↑⊤) ψ;  pos : 0 < nsq ψ
  --> r0 : |QQ ψ ψ - lam * ip wt ψ ψ| ≤ e * min (quarkMass ^ 2) (antiquarkMass ^ 2) * nsq ψ
  --> res : ∀ (θ : ℝ → ℝ), Nice σ θ → |QQ ψ θ - lam * ip wt ψ θ| ≤ (e * min (quarkMass ^ 2) (antiquarkMass ^ 2) * nsq ψ + k * min (quarkMass ^ 2) (antiquarkMass ^ 2) * nsq θ) / 2
  obtain ⟨G, bG, gap⟩ := hg
  --> G : ℝ → ℝ;  bG : Bdd G
  --> gap : ∀ (σ : ℝ) (f : ℝ → ℝ), Nice σ f → ∫ (u : ℝ), G u * f u = 0 → mu * ip wt f f ≤ QQ f f
  have ge := @QQ_ge σ
  --> ge : ∀ {f : ℝ → ℝ}, Nice σ f → min (quarkMass ^ 2) (antiquarkMass ^ 2) * nsq f ≤ QQ f f
  generalize min (quarkMass ^ 2) (antiquarkMass ^ 2) = m at *
  --> m : ℝ;  hm : 0 < m;  r0 : |QQ ψ ψ - lam * ip wt ψ ψ| ≤ e * m * nsq ψ
  --> res : ∀ (θ : ℝ → ℝ), Nice σ θ → |QQ ψ θ - lam * ip wt ψ θ| ≤ (e * m * nsq ψ + k * m * nsq θ) / 2
  --> ge : ∀ {f : ℝ → ℝ}, Nice σ f → m * nsq f ≤ QQ f f
  rw [abs_le] at r0
  --> r0 : -(e * m * nsq ψ) ≤ QQ ψ ψ - lam * ip wt ψ ψ ∧ QQ ψ ψ - lam * ip wt ψ ψ ≤ e * m * nsq ψ
  have e0 : 0 ≤ e := by by_contra! h; /-> h : e < 0  ⊢ False -/ nlinarith [mul_pos hm pos, r0.1, r0.2]
  have mu0 : 0 < mu := l0.trans l1
  have q0 := div_pos l0 mu0
  --> q0 : 0 < lam / mu
  have N0 : ∀ f, 0 ≤ ip wt f f := fun f => integral_nonneg fun u => by
    --> f : ℝ → ℝ;  u : ℝ  ⊢ 0 u ≤ wt u * f u * f u
    rw [mul_assoc]; /-> ⊢ 0 u ≤ wt u * (f u * f u) -/ exact mul_nonneg (wt_pos u).le (mul_self_nonneg _)
  have gap' : ∀ f, Nice σ f → ∫ u, G u * f u = 0 → (1 - lam / mu) * (m * nsq f) ≤ QQ f f - lam * ip wt f f := by
    intro f hf h
    --> f : ℝ → ℝ;  hf : Nice σ f;  h : ∫ (u : ℝ), G u * f u = 0
    have := mul_le_mul_of_nonneg_left (gap σ f hf h) q0.le
    --> this : lam / mu * (mu * ip wt f f) ≤ lam / mu * QQ f f
    rw [← mul_assoc, div_mul_cancel₀ _ mu0.ne'] at this
    --> this : lam * ip wt f f ≤ lam / mu * QQ f f
    nlinarith [ge hf]
  refine ⟨e0, fun lo hi hlo hhi => ⟨?_, ?_⟩⟩
  --> lo hi : ℝ;  hlo : lo * (1 + 4 * e) ≤ lam;  hhi : lam < hi * (1 - e)  ⊢ Claim lo
  · intro φ a s
    --> φ : ℝ → ℝ;  a : ContDiff ℝ (↑⊤) φ;  s : tsupport φ ⊆ Ioo 0 1  ⊢ lo * ∫ (x : ℝ), φ x ^ 2 ≤ massSq φ
    have hf := nice_test hψ.1 hψ.2.1 a s
    --> hf : Nice σ fun u => φ u.sigmoid
    obtain ⟨e1, e2⟩ := massSq_eq hf (fun _ => rfl) s
    --> e1 : massSq φ = QQ (fun u => φ u.sigmoid) fun u => φ u.sigmoid
    --> e2 : ∫ (x : ℝ), φ x ^ 2 = ip wt (fun u => φ u.sigmoid) fun u => φ u.sigmoid
    rw [e1, e2]
    --> ⊢ (lo * ip wt (fun u => φ u.sigmoid) fun u => φ u.sigmoid) ≤ QQ (fun u => φ u.sigmoid) fun u => φ u.sigmoid
    generalize (fun u => φ (sigmoid u)) = f at hf
    --> f : ℝ → ℝ;  hf : Nice σ f  ⊢ lo * ip wt f f ≤ QQ f f
    have ne : ∫ u, G u * ψ u ≠ 0 := fun h => by nlinarith [gap' ψ hψ h, r0.2, mul_pos hm pos]
    obtain ⟨c, hc⟩ : ∃ c, c * ∫ u, G u * ψ u = ∫ u, G u * f u := ⟨_, div_mul_cancel₀ _ ne⟩
    have hp := hψ.smul c
    --> hp : Nice σ fun u => c * ψ u
    have ht := hf.sub hp
    --> ht : Nice σ fun u => f u - c * ψ u
    have sc := nsq_smul
    --> sc : ∀ (c : ℝ) (f : ℝ → ℝ), (nsq fun u => c * f u) = c ^ 2 * nsq f
    have bl := form_smul lam
    --> bl : ∀ (c d : ℝ) (f g : ℝ → ℝ), ((QQ (fun u => c * f u) fun u => d * g u) - lam * ip wt (fun u => c * f u) fun u => d * g u) = c * d * (QQ f g - lam * ip wt f g)
    have res' : ∀ θ, Nice σ θ → -((e * m * nsq (fun u => c * ψ u) + k * m * nsq θ) / 2) ≤ QQ (fun u => c * ψ u) θ - lam * ip wt (fun u => c * ψ u) θ := by
      intro θ hθ
      --> θ : ℝ → ℝ;  hθ : Nice σ θ
      by_cases c0 : c = 0
      --> c0 : c = 0
      · have := bl c 1 ψ θ
        --> this : ((QQ (fun u => c * ψ u) fun u => 1 * θ u) - lam * ip wt (fun u => c * ψ u) fun u => 1 * θ u) = c * 1 * (QQ ψ θ - lam * ip wt ψ θ)
        simp only [one_mul] at this
        --> this : ((QQ (fun u => c * ψ u) fun u => θ u) - lam * ip wt (fun u => c * ψ u) fun u => θ u) = c * 1 * (QQ ψ θ - lam * ip wt ψ θ)
        rw [this, sc, c0]; /-> ⊢ -((e * m * (0 ^ 2 * nsq ψ) + k * m * nsq θ) / 2) ≤ 0 * 1 * (QQ ψ θ - lam * ip wt ψ θ) -/ nlinarith [mul_nonneg (mul_nonneg k0 hm.le) (nsq_nonneg θ)]
      --> c0 : ¬c = 0
      obtain ⟨t, ht, rfl⟩ : ∃ t, Nice σ t ∧ θ = fun u => c * t u := ⟨_, hθ.smul c⁻¹, by simp [c0]⟩
      --> ⊢ -(((e * m * nsq fun u => c * ψ u) + k * m * nsq fun u => c * t u) / 2) ≤ (QQ (fun u => c * ψ u) fun u => c * t u) - lam * ip wt (fun u => c * ψ u) fun u => c * t u
      rw [bl, sc, sc]
      --> ⊢ -((e * m * (c ^ 2 * nsq ψ) + k * m * (c ^ 2 * nsq t)) / 2) ≤ c * c * (QQ ψ t - lam * ip wt ψ t)
      nlinarith [mul_le_mul_of_nonneg_left (abs_le.1 (res t ht)).1 (sq_nonneg c)]
    have g1 := gap' _ ht (by
      --> ⊢ ∫ (u : ℝ), G u * (f u - c * ψ u) = 0
      simp only [mul_sub, mul_left_comm _ c]
      --> ⊢ ∫ (u : ℝ), G u * f u - c * (G u * ψ u) = 0
      rw [integral_sub (bG.int hf.int) ((bG.int hψ.int).const_mul c), integral_const_mul, hc, sub_self])
    --> g1 : (1 - lam / mu) * (m * nsq fun u => f u - c * ψ u) ≤ (QQ (fun u => f u - c * ψ u) fun u => f u - c * ψ u) - lam * ip wt (fun u => f u - c * ψ u) fun u => f u - c * ψ u
    have r1 := mul_le_mul_of_nonneg_left r0.1 (mul_self_nonneg c)
    --> r1 : c * c * -(e * m * nsq ψ) ≤ c * c * (QQ ψ ψ - lam * ip wt ψ ψ)
    rw [← bl, mul_neg, mul_left_comm, ← sq, ← sc] at r1
    --> r1 : -(e * m * nsq fun u => c * ψ u) ≤ (QQ (fun u => c * ψ u) fun u => c * ψ u) - lam * ip wt (fun u => c * ψ u) fun u => c * ψ u
    set p := fun u => c * ψ u
    set t := fun u => f u - c * ψ u
    have A : ∀ W, Bdd W → ip W f f = ip W t t + 2 * ip W p t + ip W p p := fun W hW =>
      integral_comb (ip_int hW ht ht) (ip_int hW hp ht) (ip_int hW hp hp) 2 fun u => by simp only [p, t]; /-> W : ℝ → ℝ;  hW : Bdd W;  u : ℝ  ⊢ W u * f u * f u = W u * (f u - c * ψ u) * (f u - c * ψ u) + 2 * (W u * (c * ψ u) * (f u - c * ψ u)) + W u * (c * ψ u) * (c * ψ u) -/ ring
    have B := integral_comb (F := kd f f) (kd_int ht ht) (kd_int hp ht) (kd_int hp hp) 2 fun u => by simp only [p, t, kd]; /-> u : ℝ × ℝ  ⊢ (f (u.1 + u.2) - f u.1) * (f (u.1 + u.2) - f u.1) * ker u.2 = (f (u.1 + u.2) - c * ψ (u.1 + u.2) - (f u.1 - c * ψ u.1)) * (f (u.1 + u.2) - c * ψ (u.1 + u.2) - (f u.1 - c * ψ u.1)) * ker u.2 + 2 * ((c * ψ (u.1 + u.2) - c * ψ u.1) * (f (u.1 + u.2) - c * ψ (u.1 + u.2) - (f u.1 - c * ψ u.1)) * ker u.2) + (c * ψ (u.1 + u.2) - c * ψ u.1) * (c * ψ (u.1 + u.2) - c * ψ u.1) * ker u.2 -/ ring
    --> B : ∫ (x : ℝ × ℝ), kd f f x ∂volume.prod volume = ∫ (x : ℝ × ℝ), kd t t x ∂volume.prod volume + 2 * ∫ (x : ℝ × ℝ), kd p t x ∂volume.prod volume + ∫ (x : ℝ × ℝ), kd p p x ∂volume.prod volume
    have n : nsq p ≤ 2 * (nsq f + nsq t) := by
      simp only [nsq]
      --> ⊢ ∫ (u : ℝ), p u ^ 2 ≤ 2 * ((∫ (u : ℝ), f u ^ 2) + ∫ (u : ℝ), t u ^ 2)
      rw [← integral_add hf.sq ht.sq, ← integral_const_mul]
      --> ⊢ ∫ (u : ℝ), p u ^ 2 ≤ ∫ (a : ℝ), 2 * (f a ^ 2 + t a ^ 2)
      exact integral_mono hp.sq ((hf.sq.add ht.sq).const_mul 2) fun u => by
        --> u : ℝ  ⊢ p u ^ 2 ≤ 2 * (f u ^ 2 + t u ^ 2)
        simp only [p, t]; /-> ⊢ (c * ψ u) ^ 2 ≤ 2 * (f u ^ 2 + (f u - c * ψ u) ^ 2) -/ nlinarith [sq_nonneg (2 * f u - c * ψ u)]
    have Q : QQ f f = QQ t t + 2 * QQ p t + QQ p p := by simp only [QQ, kin, A _ bdd_pot, B]; /-> ⊢ ip pot t t + 2 * ip pot p t + ip pot p p + (∫ (x : ℝ × ℝ), kd t t x ∂volume.prod volume + 2 * ∫ (x : ℝ × ℝ), kd p t x ∂volume.prod volume + ∫ (x : ℝ × ℝ), kd p p x ∂volume.prod volume) / 2 = ip pot t t + (∫ (x : ℝ × ℝ), kd t t x ∂volume.prod volume) / 2 + 2 * (ip pot p t + (∫ (x : ℝ × ℝ), kd p t x ∂volume.prod volume) / 2) + (ip pot p p + (∫ (x : ℝ × ℝ), kd p p x ∂volume.prod volume) / 2) -/ ring
    have fin : lam * ip wt f f ≤ (1 + 4 * e) * QQ f f := by
      have a1 := mul_le_mul_of_nonneg_left n (mul_nonneg e0 hm.le)
      --> a1 : e * m * nsq p ≤ e * m * (2 * (nsq f + nsq t))
      have a2 := mul_le_mul_of_nonneg_right he.le (mul_nonneg hm.le (nsq_nonneg t))
      --> a2 : (k + 4 * e) * (m * nsq t) ≤ (1 - lam / mu) * (m * nsq t)
      have a3 := mul_le_mul_of_nonneg_left (ge hf) e0
      --> a3 : e * (m * nsq f) ≤ e * QQ f f
      rw [A _ bdd_wt]
      --> ⊢ lam * (ip wt t t + 2 * ip wt p t + ip wt p p) ≤ (1 + 4 * e) * QQ f f
      linarith [res' t ht]
    apply le_of_mul_le_mul_left _ (show 0 < 1 + 4 * e by linarith)
    --> ⊢ (1 + 4 * e) * (lo * ip wt f f) ≤ (1 + 4 * e) * QQ f f
    linarith [mul_le_mul_of_nonneg_right hlo (N0 f)]
  --> lo hi : ℝ;  hlo : lo * (1 + 4 * e) ≤ lam;  hhi : lam < hi * (1 - e)  ⊢ ¬Claim hi
  · intro h
    --> h : Claim hi  ⊢ False
    have a := mul_le_mul_of_nonneg_left (claim_nice h hψ sm) (show 0 ≤ 1 - e by linarith)
    --> a : (1 - e) * (hi * ip wt ψ ψ) ≤ (1 - e) * QQ ψ ψ
    have b : (1 - e) * QQ ψ ψ ≤ lam * ip wt ψ ψ := by linarith [mul_le_mul_of_nonneg_left (ge hψ) e0, r0.2]
    have c : 0 < (1 - e) * QQ ψ ψ := mul_pos (by linarith) ((mul_pos hm pos).trans_le (ge hψ))
    have d : 0 < ip wt ψ ψ := pos_of_mul_pos_right (c.trans_le b) l0.le
    linarith [mul_lt_mul_of_pos_right hhi d]

theorem bounds {lam mu e lo hi : ℝ} (hm : 0 < min (quarkMass ^ 2) (antiquarkMass ^ 2))
    (hq : Quasi lam (e * min (quarkMass ^ 2) (antiquarkMass ^ 2))) (hg : Gap mu) (l0 : 0 < lam) (l1 : lam < mu)
    (he : 5 * e < 1 - lam / mu) : lo * (1 + 4 * e) ≤ lam → lam < hi * (1 - e) → Claim lo ∧ ¬Claim hi := by
  obtain ⟨σ, ψ, hψ, sm, pos, res⟩ := hq
  --> σ : ℝ;  ψ : ℝ → ℝ;  hψ : Nice σ ψ;  sm : ContDiff ℝ (↑⊤) ψ;  pos : 0 < nsq ψ
  --> res : ∀ (θ : ℝ → ℝ), Nice σ θ → |QQ ψ θ - lam * ip wt ψ θ| ≤ e * min (quarkMass ^ 2) (antiquarkMass ^ 2) * (nsq ψ + nsq θ) / 2
  have e0 : 0 ≤ e := by by_contra! h; nlinarith [mul_pos hm pos, (abs_nonneg _).trans (res ψ hψ)]
  exact (temple hm e0 ⟨σ, ψ, hψ, sm, pos, by linarith [res ψ hψ], fun θ h => by linarith [res θ h]⟩ hg l0 l1 (e := e) (by linarith)).2 lo hi

end TH
end

/-! Growth in vertical strips, and the residue theorem for a strip. -/
noncomputable section
namespace TH
open Complex MeasureTheory Set Filter Topology Asymptotics
open scoped Real

def pp (s : ℂ) : ℂ := sin (π * s) / (π * cos (π * s))
def VF (W : ℝ) : Filter ℂ := comap (fun s : ℂ => |s.im|) atTop ⊓ 𝓟 {s | |s.re| ≤ W}
/-- `F` has exponential type at most `a` in each vertical strip. -/
def Gr (a : ℝ) (F : ℂ → ℂ) : Prop := ∀ W, ∀ b, a < b → F =O[VF W] fun s => Real.exp (b * |s.im|)
def Fast (F : ℂ → ℂ) : Prop := Gr (-1 / 5) F
def LI (F : ℂ → ℂ) (σ : ℝ) : ℂ := ∫ k : ℝ, F (σ + k * I)

lemma pi0 : (π : ℂ) ≠ 0 := ofReal_ne_zero.2 Real.pi_ne_zero

lemma VF_iff {W : ℝ} {P : ℂ → Prop} : (∀ᶠ s in VF W, P s) ↔ ∃ T, ∀ s : ℂ, T ≤ |s.im| → |s.re| ≤ W → P s := by
  rw [VF, eventually_inf_principal, (atTop_basis.comap _).eventually_iff]; /-> ⊢ (∃ i, True ∧ ∀ ⦃x : ℂ⦄, x ∈ (fun s => |s.im|) ⁻¹' Ici i → x ∈ {s | |s.re| ≤ W} → P x) ↔ … -/ simp

lemma VF_im (W : ℝ) : Tendsto (fun s : ℂ => |s.im|) (VF W) atTop := tendsto_comap.mono_left inf_le_left

variable {a b : ℝ} {F G : ℂ → ℂ}

lemma Gr.of_bound (h : ∀ W, ∃ C T, ∀ s : ℂ, T ≤ |s.im| → |s.re| ≤ W → ‖F s‖ ≤ C * Real.exp (a * |s.im|)) : Gr a F := by
  intro W b hb
  --> W b : ℝ;  hb : a < b  ⊢ F =O[VF W] fun s => rexp (b * |s.im|)
  obtain ⟨C, T, h⟩ := h W
  --> C T : ℝ;  h : ∀ (s : ℂ), T ≤ |s.im| → |s.re| ≤ W → ‖F s‖ ≤ C * rexp (a * |s.im|)
  refine .of_bound |C| (VF_iff.2 ⟨T, fun s h1 h2 => (h s h1 h2).trans ?_⟩)
  --> s : ℂ;  h1 : T ≤ |s.im|;  h2 : |s.re| ≤ W  ⊢ C * rexp (a * |s.im|) ≤ |C| * ‖rexp (b * |s.im|)‖
  rw [Real.norm_of_nonneg (Real.exp_pos _).le]; gcongr; /-> ⊢ C ≤ |C| -/ exact le_abs_self C

lemma Gr.mono (h : Gr a F) (l : a ≤ b) : Gr b F := fun W c hc => h W c (l.trans_lt hc)
lemma Gr.add (h : Gr a F) (g : Gr a G) : Gr a fun s => F s + G s := fun W c hc => (h W c hc).add (g W c hc)
lemma Gr.sub (h : Gr a F) (g : Gr a G) : Gr a fun s => F s - G s := fun W c hc => (h W c hc).sub (g W c hc)

lemma Gr.mul (h : Gr a F) (g : Gr b G) : Gr (a + b) fun s => F s * G s := fun W c hc =>
  ((h W (a + (c - a - b) / 2) (by linarith)).mul (g W (b + (c - a - b) / 2) (by linarith))).congr_right
    fun s => by rw [← Real.exp_add]; /-> ⊢ rexp ((a + (c - a - b) / 2) * |s.im| + (b + (c - a - b) / 2) * |s.im|) = rexp (c * |s.im|) -/ ring_nf

lemma Gr.mul0 (h : Gr a F) (g : Gr 0 G) : Gr a fun s => F s * G s := (h.mul g).mono (by simp)
lemma Gr.zmul (h : Gr 0 F) (g : Gr a G) : Gr a fun s => F s * G s := (h.mul g).mono (by simp)
lemma Gr.const (c : ℂ) : Gr 0 fun _ => c := .of_bound fun _ => ⟨‖c‖, 0, by simp⟩

lemma Gr.id : Gr 0 fun s => s := by
  intro W b hb
  --> W b : ℝ;  hb : 0 < b  ⊢ (fun s => s) =O[VF W] fun s => rexp (b * |s.im|)
  refine .of_bound (2 / b) (VF_iff.2 ⟨W, fun s h1 h2 => ?_⟩)
  --> s : ℂ;  h1 : W ≤ |s.im|;  h2 : |s.re| ≤ W  ⊢ ‖s‖ ≤ 2 / b * ‖rexp (b * |s.im|)‖
  rw [Real.norm_of_nonneg (Real.exp_pos _).le, div_mul_eq_mul_div, le_div_iff₀ hb]
  --> ⊢ ‖s‖ * b ≤ 2 * rexp (b * |s.im|)
  nlinarith [norm_le_abs_re_add_abs_im s, Real.add_one_le_exp (b * |s.im|)]

lemma Gr.pow (h : Gr 0 F) (n : ℕ) : Gr 0 fun s => F s ^ n := by
  induction n with
  --> ⊢ Gr 0 fun s => F s ^ 0
  | zero => simpa using Gr.const 1
  --> ih : Gr 0 fun s => F s ^ n  ⊢ Gr 0 fun s => F s ^ (n + 1)
  | succ n ih => simpa only [pow_succ] using ih.mul0 h

lemma Gr.congr (h : Gr a F) (e : ∀ s : ℂ, s.im ≠ 0 → F s = G s) : Gr a G := fun W c hc =>
  (h W c hc).congr' (VF_iff.2 ⟨1, fun s h _ => e s (abs_pos.1 (by linarith))⟩) .rfl

lemma Gr.shift (h : Gr a F) (c : ℝ) : Gr a fun s => F (s - c) := by
  intro W b hb
  --> W b : ℝ;  hb : a < b  ⊢ (fun s => F (s - ↑c)) =O[VF W] fun s => rexp (b * |s.im|)
  obtain ⟨C, hC⟩ := (h (W + |c|) b hb).bound
  --> C : ℝ;  hC : ∀ᶠ (x : ℂ) in VF (W + |c|), ‖F x‖ ≤ C * ‖rexp (b * |x.im|)‖
  obtain ⟨T, hT⟩ := VF_iff.1 hC
  --> T : ℝ;  hT : ∀ (s : ℂ), T ≤ |s.im| → |s.re| ≤ W + |c| → ‖F s‖ ≤ C * ‖rexp (b * |s.im|)‖
  exact .of_bound C (VF_iff.2 ⟨T, fun s h1 h2 => by
    --> s : ℂ;  h1 : T ≤ |s.im|;  h2 : |s.re| ≤ W  ⊢ ‖F (s - ↑c)‖ ≤ C * ‖rexp (b * |s.im|)‖
    simpa using hT (s - c) (by simpa using h1) ((abs_sub _ _).trans (by simpa using h2))⟩)

lemma Gr.exp (u : ℝ) : Gr 0 fun s => exp (s * u) := .of_bound fun W => ⟨Real.exp (W * |u|), 0, fun s _ h => by
  --> ⊢ ‖cexp (s * ↑u)‖ ≤ rexp (W * |u|) * rexp (0 * |s.im|)
  simp [norm_exp]; /-> ⊢ s.re * u ≤ W * |u| -/ exact (le_abs_self _).trans (by rw [abs_mul]; /-> ⊢ |s.re| * |u| ≤ W * |u| -/ gcongr)⟩

lemma Gr.inv_sub (c : ℂ) : Gr 0 fun s => (s - c)⁻¹ := .of_bound fun W => ⟨1, |c.im| + 1, fun s h _ => by
  --> ⊢ ‖(s - c)⁻¹‖ ≤ 1 * rexp (0 * |s.im|)
  simp only [norm_inv, zero_mul, Real.exp_zero, mul_one]
  --> ⊢ ‖s - c‖⁻¹ ≤ 1
  exact inv_le_one_of_one_le₀ (le_trans (by rw [sub_im]; linarith [abs_sub_abs_le_abs_sub s.im c.im]) (abs_im_le_norm _))⟩

lemma cos_bounds (z : ℂ) : (Real.exp |z.im| - 1) / 2 ≤ ‖cos z‖ ∧ ‖cos z‖ ≤ Real.exp |z.im| := by
  wlog h : 0 ≤ z.im
  --> this : ∀ (z : ℂ), 0 ≤ z.im → (rexp |z.im| - 1) / 2 ≤ ‖cos z‖ ∧ ‖cos z‖ ≤ rexp |z.im|;  h : ¬0 ≤ z.im
  · simpa using this (-z) (by simp; /-> ⊢ z.im ≤ 0 -/ linarith)
  --> h : 0 ≤ z.im
  have e1 : ‖exp (z * I)‖ ≤ 1 := by simpa [norm_exp] using h
  have e2 : ‖exp (-z * I)‖ = Real.exp z.im := by simp [norm_exp]
  rw [abs_of_nonneg h, cos, norm_div, Complex.norm_two]
  --> ⊢ (rexp z.im - 1) / 2 ≤ ‖cexp (z * I) + cexp (-z * I)‖ / 2 ∧ ‖cexp (z * I) + cexp (-z * I)‖ / 2 ≤ rexp z.im
  have := norm_sub_le (exp (z * I) + exp (-z * I)) (exp (z * I))
  --> this : ‖cexp (z * I) + cexp (-z * I) - cexp (z * I)‖ ≤ ‖cexp (z * I) + cexp (-z * I)‖ + ‖cexp (z * I)‖
  rw [add_sub_cancel_left] at this
  --> this : ‖cexp (-z * I)‖ ≤ ‖cexp (z * I) + cexp (-z * I)‖ + ‖cexp (z * I)‖
  constructor <;> linarith [norm_add_le (exp (z * I)) (exp (-z * I)), Real.one_le_exp h]

lemma Gr.cos : Gr π fun s => cos (π * s) := .of_bound fun _ => ⟨1, 0, fun s _ _ => by
  --> ⊢ ‖Complex.cos (↑π * s)‖ ≤ 1 * rexp (π * |s.im|)
  simpa [abs_of_pos Real.pi_pos] using (cos_bounds (π * s)).2⟩

lemma Gr.inv_cos (c : ℂ) : Gr (-π) fun s => (Complex.cos (π * (s - c)))⁻¹ :=
  .of_bound fun _ => ⟨4 * Real.exp (π * |c.im|), |c.im| + 1, fun s h _ => by
    --> ⊢ ‖(Complex.cos (↑π * (s - c)))⁻¹‖ ≤ 4 * rexp (π * |c.im|) * rexp (-π * |s.im|)
    have l := (cos_bounds (π * (s - c))).1
    --> l : (rexp |(↑π * (s - c)).im| - 1) / 2 ≤ ‖Complex.cos (↑π * (s - c))‖
    have m : π * (|s.im| - |c.im|) ≤ |(π * (s - c)).im| := by
      rw [im_ofReal_mul, abs_mul, abs_of_pos Real.pi_pos]; gcongr; /-> ⊢ |s.im| - |c.im| ≤ |(s - c).im| -/ exact abs_sub_abs_le_abs_sub _ _
    have : Real.exp (π * (|s.im| - |c.im|)) / 4 ≤ ‖Complex.cos (π * (s - c))‖ := by
      nlinarith [Real.exp_le_exp.2 m, Real.add_one_le_exp (π * (|s.im| - |c.im|)), Real.two_le_pi]
    rw [norm_inv]
    --> ⊢ ‖Complex.cos (↑π * (s - c))‖⁻¹ ≤ 4 * rexp (π * |c.im|) * rexp (-π * |s.im|)
    refine (inv_anti₀ (by positivity) this).trans (le_of_eq ?_)
    --> ⊢ (rexp (π * (|s.im| - |c.im|)) / 4)⁻¹ = 4 * rexp (π * |c.im|) * rexp (-π * |s.im|)
    rw [mul_sub, Real.exp_sub, neg_mul, Real.exp_neg]; /-> ⊢ (rexp (π * |s.im|) / rexp (π * |c.im|) / 4)⁻¹ = 4 * rexp (π * |c.im|) * (rexp (π * |s.im|))⁻¹ -/ field_simp⟩

lemma sin_as_cos (s : ℂ) : sin (π * s) = cos (π * (s - 1 / 2)) := by rw [← cos_sub_pi_div_two]; /-> ⊢ cos (↑π * s - ↑π / 2) = cos (↑π * (s - 1 / 2)) -/ ring_nf
lemma Gr.sin : Gr π fun s => sin (π * s) := by simpa [sin_as_cos] using Gr.cos.shift (1 / 2)
lemma Gr.inv_sin (c : ℂ) : Gr (-π) fun s => (Complex.sin (π * (s - c)))⁻¹ := by
  simpa only [sin_as_cos, sub_sub] using Gr.inv_cos (c + 1 / 2)

lemma Gr.pp_inv : Gr 0 fun s => (pp s)⁻¹ :=
  (((Gr.cos.mul (Gr.inv_sin 0)).mul0 (.const π)).mono (by simp)).congr fun s _ => by simp only [pp, inv_div, sub_zero]; /-> ⊢ Complex.cos (↑π * s) * (Complex.sin (↑π * s))⁻¹ * ↑π = ↑π * Complex.cos (↑π * s) / Complex.sin (↑π * s) -/ ring

lemma sin_ne {s : ℂ} (h : ∀ n : ℤ, s ≠ n) : sin (π * s) ≠ 0 := by
  rw [sin_ne_zero_iff]; intro n e; /-> n : ℤ;  e : ↑π * s = ↑n * ↑π  ⊢ False -/ exact h n (mul_left_cancel₀ pi0 (by rw [e, mul_comm]))

lemma sin_ne_im {s : ℂ} (h : s.im ≠ 0) : sin (π * s) ≠ 0 := sin_ne fun n e => h (by simp [e])
lemma cos_ne_im {s : ℂ} (h : s.im ≠ 0) : cos (π * s) ≠ 0 := by
  simpa [sin_as_cos] using sin_ne_im (s := s + 1 / 2) (by simpa using h)

lemma sin_ne_re {s : ℂ} (h : |s.re| < 1) (z : s ≠ 0) : sin (π * s) ≠ 0 := sin_ne fun n e => by
  --> ⊢ False
  subst e; simp only [intCast_re] at h; norm_cast at h z; /-> h : |n| < 1;  z : ¬n = 0 -/ exact z (Int.abs_lt_one_iff.1 h)

lemma cos_ne_re {s : ℂ} (h : s.re ∈ Ioo (-1 / 2) (3 / 2)) (z : s ≠ 1 / 2) : cos (π * s) ≠ 0 := by
  have := sin_ne_re (s := 1 / 2 - s) (by rw [abs_lt]; norm_num; constructor <;> linarith [h.1, h.2]) (sub_ne_zero.2 z.symm)
  --> this : sin (↑π * (1 / 2 - s)) ≠ 0
  rwa [mul_sub, mul_one_div, sin_pi_div_two_sub] at this

lemma re_node {d : ℂ} (h : ‖d‖ < 1 / 2) : (1 / 2 + d).re ∈ Ioo 0 1 := by
  have := abs_lt.1 ((abs_re_le_norm d).trans_lt h)
  --> this : -(1 / 2) < d.re ∧ d.re < 1 / 2
  norm_num; /-> ⊢ 0 < 1 / 2 + d.re ∧ 1 / 2 + d.re < 1 -/ constructor <;> linarith [this.1, this.2]

lemma trig_node {d : ℂ} (h : ‖d‖ < 1 / 2) (z : d ≠ 0) : sin (π * (1 / 2 + d)) ≠ 0 ∧ cos (π * (1 / 2 + d)) ≠ 0 := by
  obtain ⟨a, b⟩ := re_node h
  --> a : 0 < (1 / 2 + d).re;  b : (1 / 2 + d).re < 1
  exact ⟨sin_ne_re (abs_lt.2 ⟨by linarith, b⟩) (ne_zero_of_re_pos a), cos_ne_re ⟨by linarith, by linarith⟩ (by simpa using z)⟩

lemma pp_sub {s t : ℂ} (hs : cos (π * s) ≠ 0) (ht : cos (π * t) ≠ 0) :
    pp s - pp t = sin (π * (s - t)) / (π * cos (π * s) * cos (π * t)) := by
  have := pi0
  --> this : ↑π ≠ 0
  rw [mul_sub, sin_sub, pp, pp]; /-> ⊢ sin (↑π * s) / (↑π * cos (↑π * s)) - sin (↑π * t) / (↑π * cos (↑π * t)) = (sin (↑π * s) * cos (↑π * t) - cos (↑π * s) * sin (↑π * t)) / (↑π * cos (↑π * s) * cos (↑π * t)) -/ field_simp

lemma pp_diff {s : ℂ} (h : cos (π * s) ≠ 0) : DifferentiableAt ℂ pp s := by
  unfold pp; /-> ⊢ DifferentiableAt ℂ (fun s => sin (↑π * s) / (↑π * cos (↑π * s))) s -/ exact .div (by fun_prop) (by fun_prop) (mul_ne_zero pi0 h)

lemma pp_add_one (s : ℂ) : pp (s + 1) = pp s := by simp [pp, mul_add, sin_add_pi, cos_add_pi, neg_div_neg_eq]
lemma pp_sub_one (s : ℂ) : pp (s - 1) = pp s := by rw [← pp_add_one, sub_add_cancel]

lemma Gr.pole {t : ℂ} (ht : Complex.cos (π * t) ≠ 0) : Gr 0 fun s => (pp s - pp t)⁻¹ :=
  (((Gr.cos.mul (Gr.inv_sin t)).mul0 (.const (π * Complex.cos (π * t)))).mono (by simp)).congr fun s h => by
    --> ⊢ Complex.cos (↑π * s) * (Complex.sin (↑π * (s - t)))⁻¹ * (↑π * Complex.cos (↑π * t)) = (pp s - pp t)⁻¹
    rw [pp_sub (cos_ne_im h) ht, inv_div]; /-> ⊢ … = ↑π * Complex.cos (↑π * s) * Complex.cos (↑π * t) / Complex.sin (↑π * (s - t)) -/ ring

lemma Fast.int (h : Fast F) {σ : ℝ} (c : ∀ s : ℂ, s.re = σ → DifferentiableAt ℂ F s) : Integrable fun k : ℝ => F (σ + k * I) := by
  have c : Continuous fun k : ℝ => F (σ + k * I) :=
    continuous_iff_continuousAt.2 fun k => (c _ (by simp)).continuousAt.comp (f := fun k : ℝ => σ + k * I) (by fun_prop)
  have t : Tendsto (fun k : ℝ => σ + k * I) (cocompact ℝ) (VF |σ|) := by
    simpa [VF, tendsto_inf, Function.comp_def] using (tendsto_norm_cocompact_atTop (E := ℝ)).congr Real.norm_eq_abs
  refine c.locallyIntegrable.integrable_of_isBigO_cocompact ((h |σ| (-(1 / 10)) (by norm_num)).comp_tendsto t) ?_
  --> ⊢ IntegrableAtFilter ((fun s => rexp (-(1 / 10) * |s.im|)) ∘ fun k => ↑σ + ↑k * I) (cocompact ℝ) volume
  simpa [Function.comp_def] using (integrable_exp_abs (a := 1 / 10) (by norm_num)).integrableAtFilter _

def Rect (F : ℂ → ℂ) (a b T : ℝ) : ℂ := (∫ x in a..b, F (x + (-T : ℝ) * I)) - (∫ x in a..b, F (x + T * I)) +
  I * (∫ y in -T..T, F (b + y * I)) - I * ∫ y in -T..T, F (a + y * I)

lemma rect_lim (h : Fast F) (d : ∀ s : ℂ, s.re = a ∨ s.re = b → DifferentiableAt ℂ F s) {c : ℂ}
    (e : ∀ᶠ T in atTop, Rect F a b T = c) : I * (LI F b - LI F a) = c := by
  have z : Tendsto F (VF (max |a| |b|)) (𝓝 0) := (h _ (-(1 / 10)) (by norm_num)).trans_tendsto
    (Real.tendsto_exp_atBot.comp ((VF_im _).const_mul_atTop_of_neg (by norm_num)))
  have H : ∀ y : ℝ → ℝ, (∀ T, T ≤ |y T|) → Tendsto (fun T => ∫ x in a..b, F (x + y T * I)) atTop (𝓝 0) := by
    intro y hy
    --> y : ℝ → ℝ;  hy : ∀ (T : ℝ), T ≤ |y T|
    rw [NormedAddGroup.tendsto_nhds_zero] at z ⊢
    --> z : ∀ ε > 0, ∀ᶠ (x : ℂ) in VF (max |a| |b|), ‖F x‖ < ε
    --> ⊢ ∀ ε > 0, ∀ᶠ (x : ℝ) in atTop, ‖∫ (x_1 : ℝ) in a..b, F (↑x_1 + ↑(y x) * I)‖ < ε
    intro ε hε
    --> ε : ℝ;  hε : ε > 0
    obtain ⟨T0, hT⟩ := VF_iff.1 (z (ε / (|b - a| + 1)) (by positivity))
    --> T0 : ℝ;  hT : ∀ (s : ℂ), T0 ≤ |s.im| → |s.re| ≤ max |a| |b| → ‖F s‖ < ε / (|b - a| + 1)
    filter_upwards [eventually_ge_atTop T0] with T h
    --> T : ℝ;  h : T0 ≤ T  ⊢ ‖∫ (x : ℝ) in a..b, F (↑x + ↑(y T) * I)‖ < ε
    refine (intervalIntegral.norm_integral_le_of_norm_le_const fun x hx => (hT _ (by simpa using h.trans (hy T)) ?_).le).trans_lt ?_
    --> x : ℝ;  hx : x ∈ uIoc a b  ⊢ |(↑x + ↑(y T) * I).re| ≤ max |a| |b|
    · have := mem_uIoc.1 hx
      --> this : a < x ∧ x ≤ b ∨ b < x ∧ x ≤ a
      simp only [add_re, ofReal_re, mul_I_re, ofReal_im, neg_zero, add_zero]; /-> ⊢ |x| ≤ max |a| |b| -/ grind
    --> ⊢ ε / (|b - a| + 1) * |b - a| < ε
    · rw [div_mul_eq_mul_div, div_lt_iff₀ (by positivity)]; /-> ⊢ ε * |b - a| < ε * (|b - a| + 1) -/ linarith
  have V := fun σ (c : ∀ s : ℂ, s.re = σ → DifferentiableAt ℂ F s) =>
    (intervalIntegral_tendsto_integral (h.int c) tendsto_neg_atTop_atBot tendsto_id).const_mul I
  --> V : ∀ (σ : ℝ), (∀ (s : ℂ), s.re = σ → DifferentiableAt ℂ F s) → Tendsto (fun x => I * ∫ (x : ℝ) in -x..id x, F (↑σ + ↑x * I)) atTop (𝓝 (I * ∫ (x : ℝ), F (↑σ + ↑x * I) ∂volume))
  have := tendsto_nhds_unique (Tendsto.congr' e ((((H (fun T => -T) (by simp [le_abs_self])).sub (H id le_abs_self)).add
    (V b fun s h => d s (.inr h))).sub (V a fun s h => d s (.inl h)))) tendsto_const_nhds
  --> this : 0 - 0 + I * ∫ (x : ℝ), F (↑b + ↑x * I) ∂volume - I * ∫ (x : ℝ), F (↑a + ↑x * I) ∂volume = c
  rw [← this, LI, LI]; /-> ⊢ I * ((∫ (k : ℝ), F (↑b + ↑k * I)) - ∫ (k : ℝ), F (↑a + ↑k * I)) = 0 - 0 + I * ∫ (x : ℝ), F (↑b + ↑x * I) ∂volume - I * ∫ (x : ℝ), F (↑a + ↑x * I) ∂volume -/ ring

lemma line_shift (h : Fast F) (d : ∀ s : ℂ, s.re ∈ uIcc a b → DifferentiableAt ℂ F s) : LI F b = LI F a := by
  have := rect_lim (a := a) (b := b) (c := 0) h (fun s h => d s (by rcases h with h | h <;> simp [h])) (.of_forall fun T =>
    integral_boundary_rect_eq_zero_of_differentiableOn F ⟨a, -T⟩ ⟨b, T⟩ fun s hs => (d s hs.1).differentiableWithinAt)
  --> this : I * (LI F b - LI F a) = 0
  simpa [sub_eq_zero] using this

def Seg (F : ℂ → ℂ) (x y : ℂ) : ℂ := ∫ t in (0 : ℝ)..1, (y - x) * F (x + t * (y - x))

/-- In a convex region, a straight side can be traded for an arc. -/
lemma side_arc {U : Set ℂ} (o : IsOpen U) (cv : Convex ℝ U) {c : ℂ}
    {r : ℝ} (hr : 0 < r) (hU : ∀ θ, circleMap c r θ ∈ U) (φ w h : ℝ) (w0 : 0 ≤ w) (w1 : w ≤ π) (hw : h < r * Real.cos w)
    (d : ∀ s ∈ U, h < (s - c).re * Real.cos φ + (s - c).im * Real.sin φ → DifferentiableAt ℂ F s) (γ : ℝ → ℂ) (v : ℂ) (t1 t2 : ℝ) (hγ : ∀ t, HasDerivAt γ v t)
    (hs : ∀ t ∈ uIcc t1 t2, γ t ∈ U ∧ h < (γ t - c).re * Real.cos φ + (γ t - c).im * Real.sin φ) :
    v * (∫ t in t1..t2, F (γ t)) = (∫ θ in φ - w..φ + w, deriv (circleMap c r) θ • F (circleMap c r θ)) +
      Seg F (circleMap c r (φ + w)) (γ t2) - Seg F (circleMap c r (φ - w)) (γ t1) := by
  let V := U ∩ {s | h < (s - c).re * Real.cos φ + (s - c).im * Real.sin φ}
  have oV : IsOpen V := o.inter (isOpen_lt (by fun_prop) (by fun_prop))
  have cV : Convex ℝ V := cv.inter (by
    --> ⊢ Convex ℝ {s | h < (s - c).re * Real.cos φ + (s - c).im * Real.sin φ}
    simp only [sub_re, sub_im, sub_mul, sub_add_sub_comm, lt_sub_iff_add_lt]
    --> ⊢ Convex ℝ {s | h + (c.re * Real.cos φ + c.im * Real.sin φ) < s.re * Real.cos φ + s.im * Real.sin φ}
    exact convex_halfSpace_gt (𝕜 := ℝ) (f := fun s : ℂ => s.re * Real.cos φ + s.im * Real.sin φ)
      ⟨fun x y => by simp; ring, fun x y => by simp; ring⟩ _)
  have dV : ∀ s ∈ V, DifferentiableAt ℂ F s := fun s h => d s h.1 h.2
  obtain ⟨g, hg⟩ := cV.exists_forall_hasDerivWithinAt (f := F) fun s h => (dV s h).differentiableWithinAt
  --> g : ℂ → ℂ;  hg : ∀ a ∈ V, HasDerivWithinAt g (F a) V a
  have path : ∀ (γ γ' : ℝ → ℂ) (a b : ℝ), (∀ t, HasDerivAt γ (γ' t) t) → Continuous γ' → (∀ t ∈ uIcc a b, γ t ∈ V) →
      ∫ t in a..b, γ' t * F (γ t) = g (γ b) - g (γ a) := fun γ γ' a b h c m =>
    intervalIntegral.integral_eq_sub_of_hasDerivAt (f := g ∘ γ)
      (fun t ht => ((hg _ (m t ht)).hasDerivAt (oV.mem_nhds (m t ht))).scomp t (h t))
      (ContinuousOn.intervalIntegrable fun t ht => (c.continuousAt.mul ((dV _ (m t ht)).continuousAt.comp (h t).continuousAt)).continuousWithinAt)
  have seg : ∀ x ∈ V, ∀ y ∈ V, Seg F x y = g y - g x := fun x hx y hy => by
    --> x : ℂ;  hx : x ∈ V;  y : ℂ;  hy : y ∈ V  ⊢ Seg F x y = g y - g x
    rw [Seg, path (fun t => x + t * (y - x)) (fun _ => y - x) 0 1
      (fun t => by simpa using ((hasDerivAt_id t).ofReal_comp.mul_const (y - x)).const_add x) continuous_const
      (fun t ht => by simpa using cV.add_smul_sub_mem hx hy (by simpa using ht))]
    --> ⊢ g (x + ↑1 * (y - x)) - g (x + ↑0 * (y - x)) = g y - g x
    simp
  have arc : ∀ θ ∈ uIcc (φ - w) (φ + w), circleMap c r θ ∈ V := by
    intro θ m
    --> θ : ℝ;  m : θ ∈ uIcc (φ - w) (φ + w)
    rw [uIcc_of_le (by linarith)] at m
    --> m : θ ∈ Icc (φ - w) (φ + w)
    have := mul_le_mul_of_nonneg_left (Real.cos_le_cos_of_nonneg_of_le_pi (abs_nonneg (θ - φ)) w1 (by grind)) hr.le
    --> this : r * Real.cos w ≤ r * Real.cos |θ - φ|
    refine ⟨hU θ, ?_⟩
    --> ⊢ circleMap c r θ ∈ {s | h < (s - c).re * Real.cos φ + (s - c).im * Real.sin φ}
    rw [Real.cos_abs, Real.cos_sub] at this
    --> this : r * Real.cos w ≤ r * (Real.cos θ * Real.cos φ + Real.sin θ * Real.sin φ)
    simp [circleMap]; /-> ⊢ h < r * Real.cos θ * Real.cos φ + r * Real.sin θ * Real.sin φ -/ linarith
  simp only [smul_eq_mul, deriv_circleMap]
  --> ⊢ v * ∫ (t : ℝ) in t1..t2, F (γ t) = (∫ (θ : ℝ) in φ - w..φ + w, circleMap 0 r θ * I * F (circleMap c r θ)) + … - …
  rw [← intervalIntegral.integral_const_mul, path γ (fun _ => v) t1 t2 hγ continuous_const hs,
    path _ _ _ _ (hasDerivAt_circleMap c r) (by fun_prop) arc, seg _ (arc _ right_mem_uIcc) _ (hs _ right_mem_uIcc),
    seg _ (arc _ left_mem_uIcc) _ (hs _ left_mem_uIcc)]
  --> ⊢ g (γ t2) - g (γ t1) = g (circleMap c r (φ + w)) - g (circleMap c r (φ - w)) + (g (γ t2) - g (circleMap c r (φ + w))) - (g (γ t1) - g (circleMap c r (φ - w)))
  ring

/-- The singularities lie in a box of half-sides `x` and `y` inside the circle. -/
lemma strip_box (h : Fast F) (ha : a < 0) (hb : 1 < b) {c : ℂ} {x y w : ℝ}
    (d : ∀ s : ℂ, s.re ∈ Ioo a b → x < |(s - c).re| ∨ y < |(s - c).im| → DifferentiableAt ℂ F s)
    {r : ℝ} (hr : 0 < r) (r0 : r ≤ c.re) (r1 : r ≤ 1 - c.re) (w0 : 0 < w) (w1 : w < π / 2) (hx : x < r * Real.cos w) (hy : y < r * Real.sin w) :
    I * (LI F 1 - LI F 0) = ∮ s in C(c, r), F s := by
  have xr : x < r := hx.trans_le (mul_le_of_le_one_right hr.le (Real.cos_le_one w))
  apply rect_lim h fun s h => d s (by grind) (by rw [sub_re]; /-> s : ℂ;  h : s.re = 0 ∨ s.re = 1  ⊢ x < |s.re - c.re| ∨ y < |(s - c).im| -/ grind)
  --> ⊢ ∀ᶠ (T : ℝ) in atTop, Rect F 0 1 T = ∮ (s : ℂ) in C(c, r), F s
  filter_upwards [eventually_gt_atTop (y - c.im), eventually_gt_atTop (y + c.im)] with T T1 T2
  --> T : ℝ;  T1 : y - c.im < T;  T2 : y + c.im < T
  have S := side_arc (F := F) (U := re ⁻¹' Ioo a b) (isOpen_Ioo.preimage continuous_re) ((convex_Ioo a b).linear_preimage reLm) (c := c) hr
    (fun θ => by simp [circleMap]; /-> θ : ℝ  ⊢ a < c.re + r * Real.cos θ ∧ c.re + r * Real.cos θ < b -/ constructor <;> nlinarith [Real.cos_le_one θ, Real.neg_one_le_cos θ])
  have hv : ∀ x t : ℝ, HasDerivAt (fun y : ℝ => x + y * I) I t := fun x t => by
    --> d : ∀ (s : ℂ), s.re ∈ Ioo a b → x✝ < |(s - c).re| ∨ y < |(s - c).im| → DifferentiableAt ℂ F s
    --> hx : x✝ < r * Real.cos w;  xr : x✝ < r;  t : ℝ  ⊢ HasDerivAt (fun y => ↑x + ↑y * I) I t
    simpa using ((hasDerivAt_id t).ofReal_comp.mul_const I).const_add (x : ℂ)
  have hh : ∀ y t : ℝ, HasDerivAt (fun x : ℝ => x + y * I) 1 t := fun y t => by
    --> d : ∀ (s : ℂ), s.re ∈ Ioo a b → x < |(s - c).re| ∨ y✝ < |(s - c).im| → DifferentiableAt ℂ F s
    --> hy : y✝ < r * Real.sin w;  T1 : y✝ - c.im < T;  T2 : y✝ + c.im < T;  t : ℝ
    --> ⊢ HasDerivAt (fun x => ↑x + ↑y * I) 1 t
    simpa using ((hasDerivAt_id t).ofReal_comp).add_const (y * I)
  have s1 := S 0 w x w0.le (by linarith) hx (fun s h l => d s h (by simp at l ⊢; grind)) _ _ (-T) T (hv 1) fun t _ => by simp; /-> t : ℝ;  x✝ : t ∈ uIcc (-T) T  ⊢ (a < 1 ∧ 1 < b) ∧ x < 1 - c.re -/ grind
  --> s1 : I * ∫ (t : ℝ) in -T..T, F (↑1 + ↑t * I) = (∫ (θ : ℝ) in 0 - w..0 + w, deriv (circleMap c r) θ • F (circleMap c r θ)) + Seg F (circleMap c r (0 + w)) (↑1 + ↑T * I) - Seg F (circleMap c r (0 - w)) (↑1 + ↑(-T) * I)
  have s2 := S (π / 2) (π / 2 - w) y (by linarith) (by linarith) (by rwa [Real.cos_pi_div_two_sub]) (fun s h l => d s h (by simp at l ⊢; grind)) _ _ 1 0 (hh T) fun t ht => by simp at ht ⊢; /-> t : ℝ;  ht : 0 ≤ t ∧ t ≤ 1  ⊢ (a < t ∧ t < b) ∧ y < T - c.im -/ grind
  --> s2 : 1 * ∫ (t : ℝ) in 1..0, F (↑t + ↑T * I) = (∫ (θ : ℝ) in π / 2 - (π / 2 - w)..π / 2 + (π / 2 - w), deriv (circleMap c r) θ • F (circleMap c r θ)) + Seg F (circleMap c r (π / 2 + (π / 2 - w))) (↑0 + ↑T * I) - Seg F (circleMap c r (π / 2 - (π / 2 - w))) (↑1 + ↑T * I)
  have s3 := S π w x w0.le (by linarith) hx (fun s h l => d s h (by simp at l ⊢; grind)) _ _ T (-T) (hv 0) fun t _ => by simp; /-> t : ℝ;  x✝ : t ∈ uIcc T (-T)  ⊢ (a < 0 ∧ 0 < b) ∧ x < c.re -/ grind
  --> s3 : I * ∫ (t : ℝ) in T..-T, F (↑0 + ↑t * I) = (∫ (θ : ℝ) in π - w..π + w, deriv (circleMap c r) θ • F (circleMap c r θ)) + Seg F (circleMap c r (π + w)) (↑0 + ↑(-T) * I) - Seg F (circleMap c r (π - w)) (↑0 + ↑T * I)
  have s4 := S (π / 2 + π) (π / 2 - w) y (by linarith) (by linarith) (by rwa [Real.cos_pi_div_two_sub]) (fun s h l => d s h (by simp at l ⊢; grind)) _ _ 0 1 (hh (-T)) fun t ht => by simp at ht ⊢; /-> t : ℝ;  ht : 0 ≤ t ∧ t ≤ 1  ⊢ (a < t ∧ t < b) ∧ y < c.im + T -/ grind
  --> s4 : 1 * ∫ (t : ℝ) in 0..1, F (↑t + ↑(-T) * I) = (∫ (θ : ℝ) in π / 2 + π - (π / 2 - w)..π / 2 + π + (π / 2 - w), deriv (circleMap c r) θ • F (circleMap c r θ)) + Seg F (circleMap c r (π / 2 + π + (π / 2 - w))) (↑1 + ↑(-T) * I) - Seg F (circleMap c r (π / 2 + π - (π / 2 - w))) (↑0 + ↑(-T) * I)
  rw [intervalIntegral.integral_symm] at s2 s3
  --> s2 : 1 * -∫ (x : ℝ) in 0..1, F (↑x + ↑T * I) = …;  s3 : I * -∫ (x : ℝ) in -T..T, F (↑0 + ↑x * I) = …
  rw [show π / 2 - (π / 2 - w) = 0 + w by ring] at s2
  --> s2 : … = (∫ (θ : ℝ) in 0 + w..π / 2 + (π / 2 - w), …) + … - Seg F (circleMap c r (0 + w)) (↑1 + ↑T * I)
  rw [show π - w = π / 2 + (π / 2 - w) by ring] at s3
  --> s3 : … = (∫ (θ : ℝ) in π / 2 + (π / 2 - w)..π + w, …) + … - Seg F (circleMap c r (π / 2 + (π / 2 - w))) (↑0 + ↑T * I)
  rw [show π / 2 + π - (π / 2 - w) = π + w by ring, show π / 2 + π + (π / 2 - w) = 0 - w + 2 * π by ring, periodic_circleMap] at s4
  --> s4 : … = (∫ (θ : ℝ) in π + w..0 - w + 2 * π, …) + Seg F (circleMap c r (0 - w)) (↑1 + ↑(-T) * I) - Seg F (circleMap c r (π + w)) (↑0 + ↑(-T) * I)
  set f := fun θ => deriv (circleMap c r) θ • F (circleMap c r θ)
  have fc : Continuous f := by
    simp only [f, deriv_circleMap, smul_eq_mul]
    --> ⊢ Continuous fun θ => circleMap 0 r θ * I * F (circleMap c r θ)
    refine .mul (by fun_prop) (continuous_iff_continuousAt.2 fun θ => (d _ ?_ ?_).continuousAt.comp (by fun_prop))
    --> θ : ℝ  ⊢ (circleMap c r θ).re ∈ Ioo a b
    · simp [circleMap]; /-> ⊢ a < c.re + r * Real.cos θ ∧ c.re + r * Real.cos θ < b -/ constructor <;> nlinarith [Real.cos_le_one θ, Real.neg_one_le_cos θ]
    --> θ : ℝ  ⊢ x < |(circleMap c r θ - c).re| ∨ y < |(circleMap c r θ - c).im|
    · by_contra! n
      --> n : |(circleMap c r θ - c).re| ≤ x ∧ |(circleMap c r θ - c).im| ≤ y  ⊢ False
      have a := pow_lt_pow_left₀ (n.1.trans_lt hx) (abs_nonneg _) two_ne_zero
      --> ha : a✝ < 0
      --> d : ∀ (s : ℂ), s.re ∈ Ioo a✝ b → x < |(s - c).re| ∨ y < |(s - c).im| → DifferentiableAt ℂ F s
      --> S : ∀ (φ w h : ℝ), 0 ≤ w → w ≤ π → h < r * Real.cos w → (∀ s ∈ re ⁻¹' Ioo a✝ b, …) → ∀ (γ : ℝ → ℂ) (v : ℂ) (t1 t2 : ℝ), (∀ (t : ℝ), HasDerivAt γ v t) → (∀ t ∈ uIcc t1 t2, γ t ∈ re ⁻¹' Ioo a✝ b ∧ …) → …
      --> a : |(circleMap c r θ - c).re| ^ 2 < (r * Real.cos w) ^ 2
      have b := pow_lt_pow_left₀ (n.2.trans_lt hy) (abs_nonneg _) two_ne_zero
      --> hb : 1 < b✝
      --> d : ∀ (s : ℂ), s.re ∈ Ioo a✝ b✝ → x < |(s - c).re| ∨ y < |(s - c).im| → DifferentiableAt ℂ F s
      --> S : ∀ (φ w h : ℝ), 0 ≤ w → w ≤ π → h < r * Real.cos w → (∀ s ∈ re ⁻¹' Ioo a✝ b✝, …) → ∀ (γ : ℝ → ℂ) (v : ℂ) (t1 t2 : ℝ), (∀ (t : ℝ), HasDerivAt γ v t) → (∀ t ∈ uIcc t1 t2, γ t ∈ re ⁻¹' Ioo a✝ b✝ ∧ …) → …
      --> b : |(circleMap c r θ - c).im| ^ 2 < (r * Real.sin w) ^ 2
      rw [sq_abs] at a b; simp [circleMap] at a b
      --> a : (r * Real.cos θ) ^ 2 < (r * Real.cos w) ^ 2;  b : (r * Real.sin θ) ^ 2 < (r * Real.sin w) ^ 2
      nlinarith [Real.sin_sq_add_cos_sq θ, Real.sin_sq_add_cos_sq w]
  have per : Function.Periodic f (2 * π) := fun θ => by simp only [f, deriv_circleMap, periodic_circleMap _ _ θ]
  have ad := fun x y z => intervalIntegral.integral_add_adjacent_intervals (μ := volume) (fc.intervalIntegrable x y) (fc.intervalIntegrable y z)
  --> ad : ∀ (x y z : ℝ), (∫ (x : ℝ) in x..y, f x) + ∫ (x : ℝ) in y..z, f x = ∫ (x : ℝ) in x..z, f x
  have e := per.intervalIntegral_add_eq 0 (0 - w)
  --> e : ∫ (x : ℝ) in 0..0 + 2 * π, f x = ∫ (x : ℝ) in 0 - w..0 - w + 2 * π, f x
  rw [zero_add] at e
  --> e : ∫ (x : ℝ) in 0..2 * π, f x = ∫ (x : ℝ) in 0 - w..0 - w + 2 * π, f x
  rw [Rect, circleIntegral, e, ← ad _ (π + w), ← ad _ (π / 2 + (π / 2 - w)) (π + w), ← ad _ (0 + w) (π / 2 + (π / 2 - w))]
  --> ⊢ (((∫ (x : ℝ) in 0..1, F (↑x + ↑(-T) * I)) - ∫ (x : ℝ) in 0..1, F (↑x + ↑T * I)) + I * ∫ (y : ℝ) in -T..T, F (↑1 + ↑y * I)) - I * ∫ (y : ℝ) in -T..T, F (↑0 + ↑y * I) = (((∫ (x : ℝ) in 0 - w..0 + w, f x) + ∫ (x : ℝ) in 0 + w..π / 2 + (π / 2 - w), f x) + ∫ (x : ℝ) in π / 2 + (π / 2 - w)..π + w, f x) + ∫ (x : ℝ) in π + w..0 - w + 2 * π, f x
  linear_combination s1 + s2 + s3 + s4

lemma strip_circle (h : Fast F) (ha : a < 0) (hb : 1 < b) {c : ℂ} (d : ∀ s : ℂ, s.re ∈ Ioo a b → s ≠ c → DifferentiableAt ℂ F s)
    {r : ℝ} (hr : 0 < r) (r0 : r ≤ c.re) (r1 : r ≤ 1 - c.re) : I * (LI F 1 - LI F 0) = ∮ s in C(c, r), F s :=
  strip_box (x := 0) (y := 0) (w := π / 4) h ha hb (fun s h n => d s h (by rintro rfl; simp at n)) hr r0 r1 (by positivity)
    (by linarith [Real.pi_pos]) (by simpa) (by simpa)

lemma gamma_sinc {d : ℂ} (h : sin (π * d) ≠ 0) : Gamma (1 + d) * Gamma (1 - d) = π * d / sin (π * d) := by
  rw [add_comm, Gamma_add_one _ (by rintro rfl; simp at h), mul_assoc, Gamma_mul_Gamma_one_sub]; /-> ⊢ d * (↑π / sin (↑π * d)) = ↑π * d / sin (↑π * d) -/ ring

lemma gamma_diff {f : ℂ → ℂ} {s : ℂ} (d : DifferentiableAt ℂ f s) (h : 0 < (f s).re) : DifferentiableAt ℂ (fun s => Gamma (f s)) s :=
  (differentiableAt_Gamma _ fun m e => by simp [e] at h; linarith [m.cast_nonneg (α := ℝ)]).comp s d

lemma dslope_diff {U : Set ℂ} (o : IsOpen U) (d : ∀ s ∈ U, DifferentiableAt ℂ F s) (c : ℂ) {s : ℂ} (h : s ∈ U) :
    DifferentiableAt ℂ (dslope F c) s := by
  by_cases e : s = c
  --> e : s = c
  · subst e
    --> ⊢ DifferentiableAt ℂ (dslope F s) s
    exact ((differentiableOn_dslope (o.mem_nhds h)).2 fun s h => (d s h).differentiableWithinAt).differentiableAt (o.mem_nhds h)
  --> e : ¬s = c
  · exact (differentiableAt_dslope_of_ne e).2 (d s h)

/-- `H` is holomorphic on a neighbourhood of the strip, except at its centre. -/
def Hol (H : ℂ → ℂ) : Prop := ∀ s : ℂ, s.re ∈ Ioo (-1 / 2) (3 / 2) → s ≠ 1 / 2 → DifferentiableAt ℂ H s

lemma pp_ne {s t : ℂ} (hs : cos (π * s) ≠ 0) (ht : cos (π * t) ≠ 0) (h : |s.re - t.re| < 1) (n : s ≠ t) : pp s - pp t ≠ 0 := by
  rw [pp_sub hs ht]
  --> ⊢ sin (↑π * (s - t)) / (↑π * cos (↑π * s) * cos (↑π * t)) ≠ 0
  exact div_ne_zero (sin_ne_re h (sub_ne_zero.2 n)) (mul_ne_zero (mul_ne_zero pi0 hs) ht)

lemma on_circle {r : ℝ} {δ s : ℂ} (r0 : 0 < r) (r1 : r < ‖δ‖) (r2 : ‖δ‖ < 1 / 2) (h : s ∈ Metric.sphere (1 / 2) r) :
    s.re ∈ Ioo 0 1 ∧ s ≠ 1 / 2 ∧ s ≠ 1 / 2 + δ := by
  rw [mem_sphere_iff_norm] at h
  --> h : ‖s - 1 / 2‖ = r
  refine ⟨by simpa using re_node (d := s - 1 / 2) (by linarith), ?_, ?_⟩ <;> rintro rfl <;> simp at h <;> linarith

lemma strip_pole {H : ℂ → ℂ} (h : Fast H) (d : Hol H) {r : ℝ} {δ : ℂ} (r0 : 0 < r) (r1 : r < ‖δ‖) (r2 : ‖δ‖ < 1 / 2) :
    I * (LI (fun s => H s * (pp s - pp (1 / 2 + δ))⁻¹) 1 - LI (fun s => H s * (pp s - pp (1 / 2 + δ))⁻¹) 0) =
      2 * π * I * (H (1 / 2 + δ) * cos (π * (1 / 2 + δ)) ^ 2) + ∮ s in C(1 / 2, r), H s * (pp s - pp (1 / 2 + δ))⁻¹ := by
  have δ0 : δ ≠ 0 := norm_pos_iff.1 (r0.trans r1)
  obtain ⟨t0, t1⟩ := re_node r2
  --> t0 : 0 < (1 / 2 + δ).re;  t1 : (1 / 2 + δ).re < 1
  have ct := (trig_node r2 δ0).2
  --> ct : cos (↑π * (1 / 2 + δ)) ≠ 0
  have oc := fun s => on_circle (s := s) r0 r1 r2
  --> oc : ∀ s ∈ Metric.sphere (1 / 2) r, s.re ∈ Ioo 0 1 ∧ s ≠ 1 / 2 ∧ s ≠ 1 / 2 + δ
  have ob : ∀ s ∈ Metric.closedBall (1 / 2) r, s ≠ 1 / 2 + δ := by rintro s h rfl; simp at h; /-> h : ‖δ‖ ≤ r  ⊢ False -/ linarith
  generalize 1 / 2 + δ = t at *
  --> t : ℂ;  t0 : 0 < t.re;  t1 : t.re < 1;  ct : cos (↑π * t) ≠ 0
  --> oc : ∀ s ∈ Metric.sphere (1 / 2) r, s.re ∈ Ioo 0 1 ∧ s ≠ 1 / 2 ∧ s ≠ t
  --> ob : ∀ s ∈ Metric.closedBall (1 / 2) r, s ≠ t
  --> ⊢ I * (LI (fun s => H s * (pp s - pp t)⁻¹) 1 - LI (fun s => H s * (pp s - pp t)⁻¹) 0) = 2 * ↑π * I * (H t * cos (↑π * t) ^ 2) + ∮ (s : ℂ) in C(1 / 2, r), H s * (pp s - pp t)⁻¹
  set c := H t * cos (π * t) ^ 2
  --> ⊢ … = 2 * ↑π * I * c + …
  let K := fun s => H s * cos (π * s) * cos (π * t) * (Gamma (1 + (s - t)) * Gamma (1 - (s - t))) - c * exp ((s - t) ^ 2)
  let G2 := fun s => (s - t)⁻¹ * (c * exp ((s - t) ^ 2))
  have split : ∀ s, cos (π * s) ≠ 0 → sin (π * (s - t)) ≠ 0 → H s * (pp s - pp t)⁻¹ = dslope K t s + G2 s := by
    intro s cs ss
    --> s : ℂ;  cs : cos (↑π * s) ≠ 0;  ss : sin (↑π * (s - t)) ≠ 0
    have n : s ≠ t := by rintro rfl; /-> t0 : 0 < s.re;  t1 : s.re < 1;  ct : cos (↑π * s) ≠ 0;  oc : ∀ s_1 ∈ Metric.sphere (1 / 2) r, s_1.re ∈ Ioo 0 1 ∧ s_1 ≠ 1 / 2 ∧ s_1 ≠ s;  ob : ∀ s_1 ∈ Metric.closedBall (1 / 2) r, s_1 ≠ s;  ss : sin (↑π * (s - s)) ≠ 0  ⊢ False -/ simp at ss
    have K0 : K t = 0 := by simp [K, c]; /-> ⊢ H t * cos (↑π * t) * cos (↑π * t) - H t * cos (↑π * t) ^ 2 = 0 -/ ring
    have := sub_ne_zero.2 n; have := pi0
    --> this✝ : s - t ≠ 0;  this : ↑π ≠ 0
    rw [dslope_of_ne _ n, slope_def_field, K0, pp_sub cs ct]
    --> ⊢ H s * (sin (↑π * (s - t)) / (↑π * cos (↑π * s) * cos (↑π * t)))⁻¹ = (K s - 0) / (s - t) + G2 s
    simp only [K, G2, gamma_sinc ss]; field_simp; /-> ⊢ H s * ↑π * (s - t) * cos (↑π * s) * cos (↑π * t) = H s * ↑π * (s - t) * cos (↑π * s) * cos (↑π * t) - sin (↑π * (s - t)) * c * cexp ((s - t) ^ 2) - sin (↑π * (s - t)) * 0 + sin (↑π * (s - t)) * c * cexp ((s - t) ^ 2) -/ ring
  have split' : ∀ s : ℂ, s.re ∈ Icc 0 1 → s ≠ 1 / 2 → s ≠ t → H s * (pp s - pp t)⁻¹ = dslope K t s + G2 s := fun s h n m =>
    split s (cos_ne_re (by grind) n) (sin_ne_re (by rw [sub_re]; grind) (sub_ne_zero.2 m))
  have f2 : Fast G2 := (Gr.inv_sub t).zmul ((Gr.const c).zmul (.of_bound fun W => ⟨Real.exp ((W + 1) ^ 2 + 1 + |t.im|), 0, fun s _ h => by
    --> W : ℝ;  s : ℂ;  x✝ : 0 ≤ |s.im|;  h : |s.re| ≤ W
    --> ⊢ ‖cexp ((s - t) ^ 2)‖ ≤ rexp ((W + 1) ^ 2 + 1 + |t.im|) * rexp (-1 / 5 * |s.im|)
    rw [norm_exp, ← Real.exp_add]; gcongr
    --> ⊢ ((s - t) ^ 2).re ≤ (W + 1) ^ 2 + 1 + |t.im| + -1 / 5 * |s.im|
    obtain ⟨h1, h2⟩ := abs_le.1 h
    --> h1 : -W ≤ s.re;  h2 : s.re ≤ W
    have : (s.re - t.re) ^ 2 ≤ (W + 1) ^ 2 := sq_le_sq' (by linarith) (by linarith)
    simp only [sq (s - t), mul_re, sub_re, sub_im]
    --> ⊢ (s.re - t.re) * (s.re - t.re) - (s.im - t.im) * (s.im - t.im) ≤ (W + 1) ^ 2 + 1 + |t.im| + -1 / 5 * |s.im|
    nlinarith [abs_sub_abs_le_abs_sub s.im t.im, sq_abs (s.im - t.im), sq_nonneg (|s.im - t.im| - 1 / 10), abs_nonneg t.im]⟩))
  have f1 : Fast (dslope K t) := ((h.mul0 (.pole ct)).sub f2).congr (G := fun s => H s * (pp s - pp t)⁻¹ - G2 s) (fun _ _ => rfl) |> fun g W b hb =>
    (g W b hb).congr' (VF_iff.2 ⟨|t.im| + 1, fun s h _ => by
      --> g : Gr (-1 / 5) fun s => H s * (pp s - pp t)⁻¹ - G2 s;  W b : ℝ;  hb : -1 / 5 < b;  s : ℂ
      --> h : |t.im| + 1 ≤ |s.im|;  x✝ : |s.re| ≤ W  ⊢ (fun s => H s * (pp s - pp t)⁻¹ - G2 s) s = dslope K t s
      simp only; rw [split s (cos_ne_im (by grind)) (sin_ne_im (by rw [sub_im]; grind))]; ring⟩) .rfl
  have d2 : ∀ s, s ≠ t → DifferentiableAt ℂ G2 s := fun s n => .mul (.inv (by fun_prop) (sub_ne_zero.2 n)) (by fun_prop)
  have d1 : ∀ s : ℂ, s.re ∈ Ioo ((t.re - 1) / 2) (1 + t.re / 2) → s ≠ 1 / 2 → DifferentiableAt ℂ (dslope K t) s := fun s h n =>
    dslope_diff (U := re ⁻¹' Ioo ((t.re - 1) / 2) (1 + t.re / 2) ∩ {s | s ≠ 1 / 2}) ((isOpen_Ioo.preimage continuous_re).inter isOpen_ne)
      (fun s ⟨⟨a, b⟩, n⟩ => ((((d s ⟨by linarith, by linarith⟩ n).mul (by fun_prop)).mul_const _).mul
        ((gamma_diff (by fun_prop) (by simp; linarith)).mul (gamma_diff (by fun_prop) (by simp; linarith)))).sub (by fun_prop)) t ⟨h, n⟩
  have e1 := strip_circle f1 (by linarith) (by linarith) d1 r0 (by norm_num; linarith) (by norm_num; /-> ⊢ r ≤ 1 / 2 -/ linarith)
  --> e1 : I * (LI (dslope K t) 1 - LI (dslope K t) 0) = ∮ (s : ℂ) in C(1 / 2, r), dslope K t s
  have rp : 0 < min t.re (1 - t.re) := lt_min t0 (by linarith)
  have e2 := strip_circle f2 (a := -1) (b := 2) (by norm_num) (by norm_num) (fun s _ => d2 s) rp (min_le_left _ _) (min_le_right _ _)
  --> e2 : I * (LI G2 1 - LI G2 0) = ∮ (s : ℂ) in C(t, min t.re (1 - t.re)), G2 s
  have e3 := DifferentiableOn.circleIntegral_sub_inv_smul (f := fun s => c * exp ((s - t) ^ 2)) (by fun_prop) (Metric.mem_ball_self (x := t) rp)
  --> e3 : ∮ (z : ℂ) in C(t, min t.re (1 - t.re)), (z - t)⁻¹ • (c * cexp ((z - t) ^ 2)) = (2 * ↑π * I) • (c * cexp ((t - t) ^ 2))
  have e4 : ∮ s in C(1 / 2, r), G2 s = 0 := circleIntegral_eq_zero_of_differentiable_on_off_countable r0.le countable_empty
    (fun s h => (d2 s (ob s h)).continuousAt.continuousWithinAt) fun s h => d2 s (ob s (Metric.ball_subset_closedBall h.1))
  have line : ∀ σ : ℝ, σ = 0 ∨ σ = 1 → LI (fun s => H s * (pp s - pp t)⁻¹) σ = LI (dslope K t) σ + LI G2 σ := by
    intro σ hσ
    --> σ : ℝ;  hσ : σ = 0 ∨ σ = 1
    have n1 : ∀ s : ℂ, s.re = σ → s ≠ 1 / 2 := by rintro s h rfl; norm_num at h; /-> h : 1 / 2 = σ  ⊢ False -/ grind
    have n2 : ∀ s : ℂ, s.re = σ → s ≠ t := by grind
    simp only [LI]
    --> ⊢ ∫ (k : ℝ), H (↑σ + ↑k * I) * (pp (↑σ + ↑k * I) - pp t)⁻¹ = (∫ (k : ℝ), dslope K t (↑σ + ↑k * I)) + ∫ (k : ℝ), G2 (↑σ + ↑k * I)
    rw [← integral_add (f1.int fun s h => d1 s (by grind) (n1 s h)) (f2.int fun s h => d2 s (n2 s h))]
    --> ⊢ … = ∫ (a : ℝ), dslope K t (↑σ + ↑a * I) + G2 (↑σ + ↑a * I)
    congr 1; ext k
    --> k : ℝ  ⊢ H (↑σ + ↑k * I) * (pp (↑σ + ↑k * I) - pp t)⁻¹ = dslope K t (↑σ + ↑k * I) + G2 (↑σ + ↑k * I)
    exact split' _ (by simp; grind) (n1 _ (by simp)) (n2 _ (by simp))
  rw [line 0 (.inl rfl), line 1 (.inr rfl), circleIntegral.integral_congr r0.le
    (fun s h => split' s (Ioo_subset_Icc_self (oc s h).1) (oc s h).2.1 (oc s h).2.2),
    circleIntegral.integral_add
      (ContinuousOn.circleIntegrable r0.le fun s h => (d1 s (by have := (oc s h).1; grind) (oc s h).2.1).continuousAt.continuousWithinAt)
      (ContinuousOn.circleIntegrable r0.le fun s h => (d2 s (oc s h).2.2).continuousAt.continuousWithinAt), e4, ← e1]
  --> ⊢ I * (LI (dslope K t) 1 + LI G2 1 - (LI (dslope K t) 0 + LI G2 0)) = 2 * ↑π * I * c + (I * (LI (dslope K t) 1 - LI (dslope K t) 0) + 0)
  have := e2.trans e3
  --> this : I * (LI G2 1 - LI G2 0) = (2 * ↑π * I) • (c * cexp ((t - t) ^ 2))
  simp only [sub_self, ne_eq, OfNat.ofNat_ne_zero, not_false_eq_true, zero_pow, exp_zero, smul_eq_mul] at this
  --> this : I * (LI G2 1 - LI G2 0) = 2 * ↑π * I * (c * 1)
  linear_combination this

variable {ι : Type} {S : Finset ι} {w δ : ι → ℂ} {r : ℝ}

def Einv (S : Finset ι) (w δ : ι → ℂ) (s : ℂ) : ℂ := ∑ i ∈ S, w i * (pp s - pp (1 / 2 + δ i))⁻¹

lemma Gr.einv (r0 : 0 < r) (hδ : ∀ i ∈ S, r < ‖δ i‖ ∧ ‖δ i‖ < 1 / 2) : Gr 0 (Einv S w δ) := fun W b hb => by
  --> ⊢ Einv S w δ =O[VF W] fun s => rexp (b * |s.im|)
  have := IsBigO.sum (s := S) fun i hi =>
    ((Gr.pole (trig_node (hδ i hi).2 (norm_pos_iff.1 (r0.trans (hδ i hi).1))).2) W b hb).const_mul_left (w i)
  --> this : (∑ i ∈ S, fun x => w i * (pp x - pp (1 / 2 + δ i))⁻¹) =O[VF W] fun s => rexp (b * |s.im|)
  exact this.congr_left fun s => by simp [Einv]

lemma pole_diff {d s : ℂ} (h : ‖d‖ < 1 / 2) (z : d ≠ 0) (hs : s.re ∈ Icc 0 1) (n : s ≠ 1 / 2) (m : s ≠ 1 / 2 + d) :
    DifferentiableAt ℂ (fun s => (pp s - pp (1 / 2 + d))⁻¹) s := by
  have c := cos_ne_re (s := s) (by grind) n
  --> c : cos (↑π * s) ≠ 0
  exact ((pp_diff c).sub_const _).inv (pp_ne c (trig_node h z).2 (by have := re_node h; grind) m)

lemma strip_res {H : ℂ → ℂ} (h : Fast H) (d : Hol H) (r0 : 0 < r) (hδ : ∀ i ∈ S, r < ‖δ i‖ ∧ ‖δ i‖ < 1 / 2) :
    (∀ σ : ℝ, σ = 0 ∨ σ = 1 → Integrable fun k : ℝ => H (σ + k * I) * Einv S w δ (σ + k * I)) ∧
    ∀ M, (∀ s, ‖s - 1 / 2‖ = r → ‖H s * Einv S w δ s‖ ≤ M) →
    ‖(LI (fun s => H s * Einv S w δ s) 1 - LI (fun s => H s * Einv S w δ s) 0) / (2 * π) -
      ∑ i ∈ S, w i * (H (1 / 2 + δ i) * cos (π * (1 / 2 + δ i)) ^ 2)‖ ≤ r * M := by
  let G := fun i s => H s * (pp s - pp (1 / 2 + δ i))⁻¹
  have z := fun i hi => norm_pos_iff.1 (r0.trans (hδ i hi).1)
  --> z : ∀ i ∈ S, δ i ≠ 0
  have e : ∀ s, H s * Einv S w δ s = ∑ i ∈ S, w i * G i s := fun s => by
    --> s : ℂ  ⊢ H s * Einv S w δ s = ∑ i ∈ S, w i * G i s
    simp only [Einv, Finset.mul_sum, G, mul_left_comm]
  have dG : ∀ i ∈ S, ∀ s : ℂ, s.re ∈ Icc 0 1 → s ≠ 1 / 2 → s ≠ 1 / 2 + δ i → DifferentiableAt ℂ (G i) s := fun i hi s a b c =>
    (d s (by grind) b).mul (pole_diff (hδ i hi).2 (z i hi) a b c)
  have iG : ∀ σ : ℝ, σ = 0 ∨ σ = 1 → ∀ i ∈ S, Integrable fun k : ℝ => w i * G i (σ + k * I) := fun σ hσ i hi =>
    (Fast.int (h.mul0 (.pole (trig_node (hδ i hi).2 (z i hi)).2)) fun s e => dG i hi s (by grind)
      (by rintro rfl; norm_num at e; grind) (by have := re_node (hδ i hi).2; grind)).const_mul _
  refine ⟨fun σ hσ => by simpa only [e] using integrable_finsetSum S (iG σ hσ), fun M hM => ?_⟩
  --> M : ℝ;  hM : ∀ (s : ℂ), ‖s - 1 / 2‖ = r → ‖H s * Einv S w δ s‖ ≤ M
  refine le_trans (le_of_eq ?_) (circleIntegral.norm_two_pi_i_inv_smul_integral_le_of_norm_le_const (c := 1 / 2) r0.le
    fun s h => hM s (mem_sphere_iff_norm.1 h))
  --> ⊢ … = ‖(2 * ↑π * I)⁻¹ • ∮ (z : ℂ) in C(1 / 2, r), H z * Einv S w δ z‖
  congr 1
  --> ⊢ (LI (fun s => H s * Einv S w δ s) 1 - LI (fun s => H s * Einv S w δ s) 0) / (2 * ↑π) - ∑ i ∈ S, w i * (H (1 / 2 + δ i) * cos (↑π * (1 / 2 + δ i)) ^ 2) = (2 * ↑π * I)⁻¹ • ∮ (z : ℂ) in C(1 / 2, r), H z * Einv S w δ z
  simp only [e, LI]
  --> ⊢ ((∫ (k : ℝ), ∑ i ∈ S, w i * G i (↑1 + ↑k * I)) - ∫ (k : ℝ), ∑ i ∈ S, w i * G i (↑0 + ↑k * I)) / (2 * ↑π) - … = (2 * ↑π * I)⁻¹ • ∮ (z : ℂ) in C(1 / 2, r), ∑ i ∈ S, w i * G i z
  rw [integral_finsetSum _ (iG 1 (.inr rfl)), integral_finsetSum _ (iG 0 (.inl rfl)), circleIntegral.integral_fun_sum,
    ← Finset.sum_sub_distrib, Finset.sum_div, ← Finset.sum_sub_distrib, Finset.smul_sum]
  --> ⊢ ∑ x ∈ S, ((∫ (a : ℝ), w x * G x (↑1 + ↑a * I) ∂volume - ∫ (a : ℝ), w x * G x (↑0 + ↑a * I) ∂volume) / (2 * ↑π) - w x * (H (1 / 2 + δ x) * cos (↑π * (1 / 2 + δ x)) ^ 2)) = ∑ x ∈ S, (2 * ↑π * I)⁻¹ • ∮ (z : ℂ) in C(1 / 2, r), w x * G x z
  · refine Finset.sum_congr rfl fun i hi => ?_
    --> i : ι;  hi : i ∈ S
    --> ⊢ (∫ (a : ℝ), w i * G i (↑1 + ↑a * I) ∂volume - ∫ (a : ℝ), w i * G i (↑0 + ↑a * I) ∂volume) / (2 * ↑π) - w i * (H (1 / 2 + δ i) * cos (↑π * (1 / 2 + δ i)) ^ 2) = (2 * ↑π * I)⁻¹ • ∮ (z : ℂ) in C(1 / 2, r), w i * G i z
    have := eq_sub_of_add_eq' (strip_pole h d r0 (hδ i hi).1 (hδ i hi).2).symm
    --> this : ∮ (s : ℂ) in C(1 / 2, r), H s * (pp s - pp (1 / 2 + δ i))⁻¹ = I * (LI (fun s => H s * (pp s - pp (1 / 2 + δ i))⁻¹) 1 - LI (fun s => H s * (pp s - pp (1 / 2 + δ i))⁻¹) 0) - 2 * ↑π * I * (H (1 / 2 + δ i) * cos (↑π * (1 / 2 + δ i)) ^ 2)
    rw [integral_const_mul, integral_const_mul, circleIntegral.integral_const_mul, this, smul_eq_mul]
    --> ⊢ (w i * ∫ (a : ℝ), G i (↑1 + ↑a * I) ∂volume - w i * ∫ (a : ℝ), G i (↑0 + ↑a * I) ∂volume) / (2 * ↑π) - … = (2 * ↑π * I)⁻¹ * (w i * (I * (LI (fun s => H s * (pp s - pp (1 / 2 + δ i))⁻¹) 1 - LI (fun s => H s * (pp s - pp (1 / 2 + δ i))⁻¹) 0) - 2 * ↑π * I * (H (1 / 2 + δ i) * cos (↑π * (1 / 2 + δ i)) ^ 2)))
    change (_ * LI (G i) 1 - _ * LI (G i) 0) / _ - _ = _ * (_ * (I * (LI (G i) 1 - LI (G i) 0) - _))
    --> ⊢ (w i * LI (G i) 1 - w i * LI (G i) 0) / (2 * ↑π) - … = (2 * ↑π * I)⁻¹ * (w i * (I * (LI (G i) 1 - LI (G i) 0) - …))
    have := pi0; /-> this : ↑π ≠ 0 -/ field_simp
  --> ⊢ ∀ i ∈ S, CircleIntegrable (fun z => w i * G i z) (1 / 2) r
  · refine fun i hi => ContinuousOn.circleIntegrable r0.le fun s h => ?_
    --> i : ι;  hi : i ∈ S;  s : ℂ;  h : s ∈ Metric.sphere (1 / 2) r
    --> ⊢ ContinuousWithinAt (fun z => w i * G i z) (Metric.sphere (1 / 2) r) s
    obtain ⟨a, b, c⟩ := on_circle r0 (hδ i hi).1 (hδ i hi).2 h
    --> a : s.re ∈ Ioo 0 1;  b : s ≠ 1 / 2;  c : s ≠ 1 / 2 + δ i
    exact ((dG i hi s (Ioo_subset_Icc_self a) b c).const_mul _).continuousAt.continuousWithinAt

end TH
end

/-! A Mellin integral whose residues nearly cancel is an approximate eigenfunction. -/
noncomputable section
namespace TH
open Complex MeasureTheory Set Filter Topology
open scoped Real

lemma ker_integral {k : ℝ} (hk : k ≠ 0) : ((∫ h, ker h * (1 - Real.cos (k * h)) : ℝ) : ℂ) = k * I / pp (k * I) - 1 := by
  have ev : ∀ h, ker h * (1 - Real.cos (k * h)) = ker |h| * (1 - Real.cos (k * |h|)) := fun h => by
    --> h : ℝ  ⊢ ker h * (1 - Real.cos (k * h)) = ker |h| * (1 - Real.cos (k * |h|))
    rcases abs_choice h with e | e <;> simp [e, ker_neg]
  have c0 : ∀ h, 0 ≤ 1 - Real.cos (k * h) := fun h => sub_nonneg.2 (Real.cos_le_one _)
  have int : Integrable fun h => ker h * (1 - Real.cos (k * h)) := (ker_int.const_mul (k ^ 2 / 2)).mono' (by fun_prop)
    (.of_forall fun h => by
      --> h : ℝ  ⊢ ‖ker h * (1 - Real.cos (k * h))‖ ≤ k ^ 2 / 2 * (h ^ 2 * ker h)
      rw [Real.norm_of_nonneg (mul_nonneg (ker_nonneg h) (c0 h))]
      --> ⊢ ker h * (1 - Real.cos (k * h)) ≤ k ^ 2 / 2 * (h ^ 2 * ker h)
      nlinarith [ker_nonneg h, Real.one_sub_sq_div_two_le_cos (x := k * h)])
  let T := fun (n : ℕ) (h : ℝ) => (n + 1) * Real.exp (-(n + 1) * h) * (1 - Real.cos (k * h))
  have hs : ∀ h ∈ Ioi (0 : ℝ), HasSum (T · h) (ker h * (1 - Real.cos (k * h))) := by
    intro h (h0 : 0 < h)
    --> h : ℝ;  h0 : 0 < h
    have := (hasSum_nat_add_iff' 1).2 (hasSum_coe_mul_geometric_of_norm_lt_one (r := Real.exp (-h)) (by simpa))
    --> this : HasSum (fun n => ↑(n + 1) * rexp (-h) ^ (n + 1)) (rexp (-h) / (1 - rexp (-h)) ^ 2 - ∑ i ∈ Finset.range 1, ↑i * rexp (-h) ^ i)
    refine HasSum.mul_right _ ?_
    --> ⊢ HasSum (fun x => (↑x + 1) * rexp (-(↑x + 1) * h)) (ker h)
    rw [← ker_neg, ker, ← neg_sub, neg_sq]
    --> ⊢ HasSum (fun x => (↑x + 1) * rexp (-(↑x + 1) * h)) (rexp (-h) / (1 - rexp (-h)) ^ 2)
    simpa only [← Real.exp_nat_mul, Finset.sum_range_one, Nat.cast_zero, zero_mul, sub_zero, Nat.cast_succ, mul_neg, neg_mul] using this
  have S := hasSum_integral_of_dominated_convergence (μ := volume.restrict (Ioi (0 : ℝ))) (F := T) T (fun n => by fun_prop)
    (fun n => .of_forall fun h => (Real.norm_of_nonneg (mul_nonneg (by positivity) (c0 h))).le)
    (ae_restrict_of_forall_mem measurableSet_Ioi fun h m => (hs h m).summable)
    (int.integrableOn.congr_fun (fun h m => (hs h m).tsum_eq.symm) measurableSet_Ioi)
    (ae_restrict_of_forall_mem measurableSet_Ioi hs)
  --> S : HasSum (fun n => ∫ (a : ℝ) in Ioi 0, T n a) (∫ (a : ℝ) in Ioi 0, ker a * (1 - Real.cos (k * a)))
  have one : ∀ n : ℕ, ((∫ h in Ioi 0, T n h : ℝ) : ℂ) = k * I / 2 * (1 / (k * I - (n + 1)) + 1 / (k * I + (n + 1))) := by
    intro n
    --> n : ℕ
    have neg : ∀ y : ℝ, (-(n + 1) + y * I : ℂ).re < 0 := fun y => by simp; /-> y : ℝ  ⊢ -1 < ↑n -/ linarith [n.cast_nonneg (α := ℝ)]
    have i := fun y => integrableOn_exp_mul_complex_Ioi (neg y) 0
    --> i : ∀ (y : ℝ), IntegrableOn (fun x => cexp ((-(↑n + 1) + ↑y * I) * ↑x)) (Ioi 0) volume
    have : ∀ h, (T n h : ℂ) = (n + 1) * (exp ((-(n + 1) + (0 : ℝ) * I) * h) -
        (exp ((-(n + 1) + k * I) * h) + exp ((-(n + 1) + (-k : ℝ) * I) * h)) / 2) := fun h => by
      --> h : ℝ
      --> ⊢ ↑(T n h) = (↑n + 1) * (cexp ((-(↑n + 1) + ↑0 * I) * ↑h) - (cexp ((-(↑n + 1) + ↑k * I) * ↑h) + cexp ((-(↑n + 1) + ↑(-k) * I) * ↑h)) / 2)
      simp only [T]; push_cast; simp only [cos, add_mul _ _ (h : ℂ), exp_add, zero_mul, exp_zero]; /-> ⊢ (↑n + 1) * cexp (-(↑n + 1) * ↑h) * (1 - (cexp (↑k * ↑h * I) + cexp (-(↑k * ↑h) * I)) / 2) = (↑n + 1) * (cexp (-(↑n + 1) * ↑h) * 1 - (cexp (-(↑n + 1) * ↑h) * cexp (↑k * I * ↑h) + cexp (-(↑n + 1) * ↑h) * cexp (-↑k * I * ↑h)) / 2) -/ ring_nf
    rw [← integral_complex_ofReal]; simp only [this]
    --> ⊢ ∫ (x : ℝ) in Ioi 0, (↑n + 1) * (cexp ((-(↑n + 1) + ↑0 * I) * ↑x) - (cexp ((-(↑n + 1) + ↑k * I) * ↑x) + cexp ((-(↑n + 1) + ↑(-k) * I) * ↑x)) / 2) = …
    rw [integral_const_mul, integral_sub (i 0) (by exact ((i k).add (i (-k))).div_const 2), integral_div, integral_add (i k) (i (-k))]
    --> ⊢ (↑n + 1) * ((∫ (a : ℝ) in Ioi 0, cexp ((-(↑n + 1) + ↑0 * I) * ↑a)) - ((∫ (a : ℝ) in Ioi 0, cexp ((-(↑n + 1) + ↑k * I) * ↑a)) + ∫ (a : ℝ) in Ioi 0, cexp ((-(↑n + 1) + ↑(-k) * I) * ↑a)) / 2) = …
    simp only [integral_exp_mul_complex_Ioi (neg _)]
    --> ⊢ (↑n + 1) * (-cexp ((-(↑n + 1) + ↑0 * I) * ↑0) / (-(↑n + 1) + ↑0 * I) - (-cexp ((-(↑n + 1) + ↑k * I) * ↑0) / (-(↑n + 1) + ↑k * I) + -cexp ((-(↑n + 1) + ↑(-k) * I) * ↑0) / (-(↑n + 1) + ↑(-k) * I)) / 2) = …
    have a : (k * I - (n + 1) : ℂ) ≠ 0 := fun e => hk (by simpa using congrArg im e)
    have b : (k * I + (n + 1) : ℂ) ≠ 0 := fun e => hk (by simpa using congrArg im e)
    have c : (n + 1 : ℂ) ≠ 0 := Nat.cast_add_one_ne_zero n
    rw [show (-(n + 1) + k * I : ℂ) = k * I - (n + 1) by ring, show (-(n + 1) + (-k : ℝ) * I : ℂ) = -(k * I + (n + 1)) by push_cast; /-> ⊢ -(↑n + 1) + -↑k * I = -(↑k * I + (↑n + 1)) -/ ring]
    --> ⊢ (↑n + 1) * (… - (-cexp ((↑k * I - (↑n + 1)) * ↑0) / (↑k * I - (↑n + 1)) + -cexp (-(↑k * I + (↑n + 1)) * ↑0) / -(↑k * I + (↑n + 1))) / 2) = …
    simp only [ofReal_zero, mul_zero, zero_mul, add_zero, exp_zero]; field_simp; /-> ⊢ (↑k * I - (↑n + 1)) * (↑k * I + (↑n + 1)) * 2 - (↑n + 1) * (-(↑k * I + (↑n + 1)) + (↑k * I - (↑n + 1))) = ↑k * I * (↑k * I + (↑n + 1) + (↑k * I - (↑n + 1))) -/ ring
  rw [integral_congr_ae (.of_forall ev), integral_comp_abs (f := fun h => ker h * (1 - Real.cos (k * h))), ← S.tsum_eq,
    ofReal_mul, ofReal_tsum]
  --> ⊢ ↑2 * ∑' (a : ℕ), ↑(∫ (a_1 : ℝ) in Ioi 0, T a a_1) = ↑k * I / pp (↑k * I) - 1
  simp only [one]
  --> ⊢ ↑2 * ∑' (a : ℕ), ↑k * I / 2 * (1 / (↑k * I - (↑a + 1)) + 1 / (↑k * I + (↑a + 1))) = ↑k * I / pp (↑k * I) - 1
  rw [tsum_mul_left, ← cot_series_rep' (by rintro ⟨n, e⟩; exact hk (by simpa using (congrArg im e).symm)), cot, pp]
  --> ⊢ ↑2 * (↑k * I / 2 * (↑π * (cos (↑π * (↑k * I)) / sin (↑π * (↑k * I))) - 1 / (↑k * I))) = ↑k * I / (sin (↑π * (↑k * I)) / (↑π * cos (↑π * (↑k * I)))) - 1
  have := ofReal_ne_zero.2 hk
  --> this : ↑k ≠ 0
  push_cast; /-> ⊢ 2 * (↑k * I / 2 * (↑π * (cos (↑π * (↑k * I)) / sin (↑π * (↑k * I))) - 1 / (↑k * I))) = ↑k * I / (sin (↑π * (↑k * I)) / (↑π * cos (↑π * (↑k * I)))) - 1 -/ field_simp

def FT (f : ℝ → ℂ) (u : ℝ) : ℂ := ∫ k : ℝ, exp (k * I * u) * f k
def Mom (f : ℝ → ℂ) : Prop := ∀ n : ℕ, Integrable fun k : ℝ => (k * I) ^ n * f k

variable {f : ℝ → ℂ}

lemma Mom.int (h : Mom f) : Integrable f := by simpa using h 0
lemma Mom.next (h : Mom f) : Mom fun k => k * I * f k := fun n => by simpa only [pow_succ, mul_assoc] using h (n + 1)

lemma wave_int (h : Integrable f) (u : ℝ) : Integrable fun k : ℝ => exp (k * I * u) * f k :=
  h.bdd_mul (c := 1) (by fun_prop) (.of_forall fun k => by simp [norm_exp])

lemma Mom.deriv (h : Mom f) (u : ℝ) : HasDerivAt (FT f) (FT (fun k => k * I * f k) u) u :=
  (hasDerivAt_integral_of_dominated_loc_of_deriv_le (F := fun (u k : ℝ) => exp (k * I * u) * f k)
    (F' := fun (u k : ℝ) => exp (k * I * u) * (k * I * f k)) univ_mem (.of_forall fun u => (wave_int h.int u).1)
    (wave_int h.int u) (wave_int h.next.int u).1 (.of_forall fun k u _ => by simp [norm_exp]) h.next.int.norm
    (.of_forall fun k u _ => (((hasDerivAt_id u).ofReal_comp.const_mul (k * I)).cexp.mul_const (f k)).congr_deriv (by simp; ring))).2

lemma Mom.smooth (h : Mom f) : ContDiff ℝ (⊤ : ℕ∞) (FT f) := by
  rw [contDiff_infty]; intro n
  --> n : ℕ  ⊢ ContDiff ℝ (↑n) (FT f)
  induction n generalizing f with
  --> ⊢ ContDiff ℝ (↑0) (FT f)
  | zero => exact contDiff_zero.2 (continuous_iff_continuousAt.2 fun u => (h.deriv u).continuousAt)
  | succ n ih =>
    --> ih : ∀ {f : ℝ → ℂ}, Mom f → ContDiff ℝ (↑n) (FT f)  ⊢ ContDiff ℝ (↑(n + 1)) (FT f)
    push_cast; rw [contDiff_succ_iff_deriv, funext fun u => (h.deriv u).deriv]
    --> ⊢ Differentiable ℝ (FT f) ∧ (↑n = ⊤ → AnalyticOn ℝ (FT f) univ) ∧ ContDiff ℝ (↑n) (FT fun k => ↑k * I * f k)
    exact ⟨fun u => (h.deriv u).differentiableAt, by simp, ih h.next⟩

lemma Mom.second (h : Mom f) : (∃ C, ∀ u t, ‖2 * FT f u - FT f (u + t) - FT f (u - t)‖ ≤ C * t ^ 2) ∧
    ∀ u, Kop (fun u => (FT f u).re) u = (FT (fun k => (k * I / pp (k * I) - 1) * f k) u).re := by
  have i := wave_int h.int
  --> i : ∀ (u : ℝ), Integrable (fun k => cexp (↑k * I * ↑u) * f k) volume
  have e : ∀ u t, 2 * FT f u - FT f (u + t) - FT f (u - t) = 2 * ∫ k : ℝ, (1 - Real.cos (k * t) : ℝ) * (exp (k * I * u) * f k) := by
    intro u t
    --> u t : ℝ
    simp only [FT, ← integral_const_mul]
    --> ⊢ ((∫ (a : ℝ), 2 * (cexp (↑a * I * ↑u) * f a)) - ∫ (k : ℝ), cexp (↑k * I * ↑(u + t)) * f k) - ∫ (k : ℝ), cexp (↑k * I * ↑(u - t)) * f k = ∫ (a : ℝ), 2 * (↑(1 - Real.cos (a * t)) * (cexp (↑a * I * ↑u) * f a))
    rw [← integral_sub ((i u).const_mul 2) (i _), ← integral_sub (by exact ((i u).const_mul 2).sub (i _)) (i _)]
    --> ⊢ ∫ (a : ℝ), 2 * (cexp (↑a * I * ↑u) * f a) - cexp (↑a * I * ↑(u + t)) * f a - cexp (↑a * I * ↑(u - t)) * f a = …
    congr 1; ext k; push_cast; simp only [cos, sub_eq_add_neg, mul_add (k * I), exp_add]; /-> k : ℝ  ⊢ 2 * (cexp (↑k * I * ↑u) * f k) + -(cexp (↑k * I * ↑u) * cexp (↑k * I * ↑t) * f k) + -(cexp (↑k * I * ↑u) * cexp (↑k * I * -↑t) * f k) = 2 * ((1 + -((cexp (↑k * ↑t * I) + cexp (-(↑k * ↑t) * I)) / 2)) * (cexp (↑k * I * ↑u) * f k)) -/ ring_nf
  have b : ∀ u t k : ℝ, ‖(1 - Real.cos (k * t) : ℝ) * (exp (k * I * u) * f k)‖ ≤ ‖(k * I) ^ 2 * f k‖ * t ^ 2 := by
    intro u t k
    --> u t k : ℝ
    rw [norm_mul, norm_real, Real.norm_of_nonneg (sub_nonneg.2 (Real.cos_le_one _))]
    --> ⊢ (1 - Real.cos (k * t)) * ‖cexp (↑k * I * ↑u) * f k‖ ≤ ‖(↑k * I) ^ 2 * f k‖ * t ^ 2
    simp [norm_exp]
    --> ⊢ (1 - Real.cos (k * t)) * ‖f k‖ ≤ k ^ 2 * ‖f k‖ * t ^ 2
    nlinarith [norm_nonneg (f k), Real.one_sub_sq_div_two_le_cos (x := k * t), sq_nonneg (k * t)]
  refine ⟨⟨2 * ∫ k : ℝ, ‖(k * I) ^ 2 * f k‖, fun u t => ?_⟩, fun u => ?_⟩
  --> u t : ℝ  ⊢ ‖2 * FT f u - FT f (u + t) - FT f (u - t)‖ ≤ (2 * ∫ (k : ℝ), ‖(↑k * I) ^ 2 * f k‖) * t ^ 2
  · rw [e, norm_mul, Complex.norm_two, mul_assoc, ← integral_mul_const]
    --> ⊢ 2 * ‖∫ (k : ℝ), ↑(1 - Real.cos (k * t)) * (cexp (↑k * I * ↑u) * f k)‖ ≤ 2 * ∫ (a : ℝ), ‖(↑a * I) ^ 2 * f a‖ * t ^ 2
    gcongr; /-> ⊢ ‖∫ (k : ℝ), ↑(1 - Real.cos (k * t)) * (cexp (↑k * I * ↑u) * f k)‖ ≤ ∫ (a : ℝ), ‖(↑a * I) ^ 2 * f a‖ * t ^ 2 -/ exact norm_integral_le_of_norm_le ((h 2).norm.mul_const _) (.of_forall (b u t))
  --> u : ℝ
  have J : Integrable (Function.uncurry fun t k : ℝ => ker t * ((1 - Real.cos (k * t) : ℝ) * (exp (k * I * u) * f k))) (volume.prod volume) := by
    refine (ker_int.mul_prod (h 2).norm).mono' (.mul (Measurable.aestronglyMeasurable (by fun_prop))
      (.mul (Continuous.aestronglyMeasurable (by fun_prop)) (i u).1.comp_snd)) (.of_forall fun ⟨t, k⟩ => ?_)
    --> x✝ : ℝ × ℝ;  t k : ℝ
    --> ⊢ ‖Function.uncurry (fun t k => …) (t, k)‖ ≤ (t, k).1 ^ 2 * ker (t, k).1 * ‖(↑(t, k).2 * I) ^ 2 * f (t, k).2‖
    have := ker_nonneg t
    --> this : 0 ≤ ker t
    rw [Function.uncurry_apply_pair, norm_mul, norm_real, Real.norm_of_nonneg this]
    --> ⊢ ker t * ‖↑(1 - Real.cos (k * t)) * (cexp (↑k * I * ↑u) * f k)‖ ≤ …
    grw [b]; apply le_of_eq; /-> ⊢ ker t * (‖(↑k * I) ^ 2 * f k‖ * t ^ 2) = (t, k).1 ^ 2 * ker (t, k).1 * ‖(↑(t, k).2 * I) ^ 2 * f (t, k).2‖ -/ ring
  have s := congrArg re (integral_integral_swap J)
  --> s : (∫ (x : ℝ) (y : ℝ), ↑(ker x) * (↑(1 - Real.cos (y * x)) * (cexp (↑y * I * ↑u) * f y))).re = (∫ (y : ℝ) (x : ℝ), ↑(ker x) * (↑(1 - Real.cos (y * x)) * (cexp (↑y * I * ↑u) * f y))).re
  have r := integral_re J.integral_prod_left
  --> r : ∫ (x : ℝ), RCLike.re (∫ (y : ℝ), Function.uncurry (fun t k => ↑(ker t) * (↑(1 - Real.cos (k * t)) * (cexp (↑k * I * ↑u) * f k))) (x, y)) = RCLike.re (∫ (x : ℝ) (y : ℝ), Function.uncurry (fun t k => ↑(ker t) * (↑(1 - Real.cos (k * t)) * (cexp (↑k * I * ↑u) * f k))) (x, y))
  simp only [Function.uncurry_apply_pair, RCLike.re_to_complex] at r
  --> r : ∫ (x : ℝ), (∫ (y : ℝ), ↑(ker x) * (↑(1 - Real.cos (y * x)) * (cexp (↑y * I * ↑u) * f y))).re = (∫ (x : ℝ) (y : ℝ), ↑(ker x) * (↑(1 - Real.cos (y * x)) * (cexp (↑y * I * ↑u) * f y))).re
  refine Eq.trans ?_ ((r.trans s).trans (congrArg re (integral_congr_ae ?_)))
  --> ⊢ Kop (fun u => (FT f u).re) u = ∫ (x : ℝ), (∫ (y : ℝ), ↑(ker x) * (↑(1 - Real.cos (y * x)) * (cexp (↑y * I * ↑u) * f y))).re
  · rw [Kop, ← integral_div]; congr 1; ext t
    --> t : ℝ
    --> ⊢ ker t * (2 * (FT f u).re - (FT f (u + t)).re - (FT f (u - t)).re) / 2 = (∫ (y : ℝ), ↑(ker t) * (↑(1 - Real.cos (y * t)) * (cexp (↑y * I * ↑u) * f y))).re
    have := congrArg re (e u t)
    --> this : (2 * FT f u - FT f (u + t) - FT f (u - t)).re = (2 * ∫ (k : ℝ), ↑(1 - Real.cos (k * t)) * (cexp (↑k * I * ↑u) * f k)).re
    simp only [sub_re, two_mul, add_re] at this
    --> this : (FT f u).re + (FT f u).re - (FT f (u + t)).re - (FT f (u - t)).re = (∫ (k : ℝ), …).re + (∫ (k : ℝ), ↑(1 - Real.cos (k * t)) * (cexp (↑k * I * ↑u) * f k)).re
    rw [integral_const_mul, re_ofReal_mul, two_mul, this]; /-> ⊢ ker t * ((∫ (k : ℝ), ↑(1 - Real.cos (k * t)) * (cexp (↑k * I * ↑u) * f k)).re + (∫ (k : ℝ), ↑(1 - Real.cos (k * t)) * (cexp (↑k * I * ↑u) * f k)).re) / 2 = ker t * (∫ (a : ℝ), ↑(1 - Real.cos (a * t)) * (cexp (↑a * I * ↑u) * f a)).re -/ ring
  --> ⊢ (fun y => ∫ (x : ℝ), ↑(ker x) * (↑(1 - Real.cos (y * x)) * (cexp (↑y * I * ↑u) * f y))) =ᵐ[volume] fun k => cexp (↑k * I * ↑u) * … k
  · filter_upwards [volume.ae_ne (0 : ℝ)] with k hk
    --> k : ℝ;  hk : k ≠ 0
    --> ⊢ ∫ (x : ℝ), ↑(ker x) * (↑(1 - Real.cos (k * x)) * (cexp (↑k * I * ↑u) * f k)) = cexp (↑k * I * ↑u) * ((↑k * I / pp (↑k * I) - 1) * f k)
    rw [mul_left_comm, ← ker_integral hk, ← integral_complex_ofReal, ← integral_mul_const]
    --> ⊢ … = ∫ (a : ℝ), ↑(ker a * (1 - Real.cos (k * a))) * (cexp (↑k * I * ↑u) * f k)
    simp only [ofReal_mul, mul_assoc]

def JJ (F : ℂ → ℂ) (σ u : ℝ) : ℝ := (LI (fun s => exp (s * u) * F s) σ).re / (2 * π)

lemma JJ_eq (F : ℂ → ℂ) (σ u : ℝ) : JJ F σ u = Real.exp (σ * u) * (FT (fun k => F (σ + k * I)) u).re / (2 * π) := by
  rw [JJ, ← re_ofReal_mul, FT, ← integral_const_mul, LI]; /-> ⊢ (∫ (k : ℝ), cexp ((↑σ + ↑k * I) * ↑u) * F (↑σ + ↑k * I)).re / (2 * π) = (∫ (a : ℝ), ↑(rexp (σ * u)) * (cexp (↑a * I * ↑u) * F (↑σ + ↑a * I))).re / (2 * π) -/ simp [add_mul, exp_add, mul_assoc]

lemma JJ_zero (F : ℂ → ℂ) : JJ F 0 = fun u => (FT (fun k => F (k * I)) u).re / (2 * π) := by ext u; /-> u : ℝ  ⊢ JJ F 0 u = (FT (fun k => F (↑k * I)) u).re / (2 * π) -/ simp [JJ_eq]

variable {F : ℂ → ℂ} {σ : ℝ}

lemma JJ_decay (h : Fast F) (h0 : 0 < σ) (d : ∀ s : ℂ, |s.re| ≤ σ → DifferentiableAt ℂ F s) :
    ∃ C, ∀ u, |JJ F 0 u| ≤ C * Real.exp (-σ * |u|) := by
  have : ∀ τ, |τ| ≤ σ → ∃ C, ∀ u, |JJ F 0 u| ≤ C * Real.exp (τ * u) := by
    refine fun τ hτ => ⟨(∫ k : ℝ, ‖F (τ + k * I)‖) / (2 * π), fun u => ?_⟩
    --> τ : ℝ;  hτ : |τ| ≤ σ;  u : ℝ  ⊢ |JJ F 0 u| ≤ (∫ (k : ℝ), ‖F (↑τ + ↑k * I)‖) / (2 * π) * rexp (τ * u)
    rw [JJ, line_shift (a := τ) ((Gr.exp u).zmul h) fun s hs => .mul (by fun_prop) (d s (by have := mem_uIcc.1 hs; /-> s : ℂ;  hs : s.re ∈ uIcc τ 0;  this : τ ≤ s.re ∧ s.re ≤ 0 ∨ 0 ≤ s.re ∧ s.re ≤ τ  ⊢ |s.re| ≤ σ -/ grind)),
      ← JJ, JJ_eq, abs_div, abs_mul, Real.abs_exp, abs_of_pos Real.two_pi_pos, mul_div_assoc, mul_comm]
    --> ⊢ |(FT (fun k => F (↑τ + ↑k * I)) u).re| / (2 * π) * rexp (τ * u) ≤ …
    gcongr
    --> ⊢ |(FT (fun k => F (↑τ + ↑k * I)) u).re| ≤ ∫ (k : ℝ), ‖F (↑τ + ↑k * I)‖
    exact (abs_re_le_norm _).trans ((norm_integral_le_integral_norm _).trans (by simp [norm_exp]))
  obtain ⟨C, hC⟩ := this σ (abs_of_pos h0).le
  --> C : ℝ;  hC : ∀ (u : ℝ), |JJ F 0 u| ≤ C * rexp (σ * u)
  obtain ⟨D, hD⟩ := this (-σ) (by simp [abs_of_pos h0])
  --> D : ℝ;  hD : ∀ (u : ℝ), |JJ F 0 u| ≤ D * rexp (-σ * u)
  refine ⟨max C D, fun u => ?_⟩
  --> u : ℝ  ⊢ |JJ F 0 u| ≤ max C D * rexp (-σ * |u|)
  rcases abs_choice u with e | e <;> rw [e]
  --> e : |u| = u  ⊢ |JJ F 0 u| ≤ max C D * rexp (-σ * u)
  · exact (hD u).trans (by gcongr; /-> ⊢ D ≤ max C D -/ simp)
  --> e : |u| = -u  ⊢ |JJ F 0 u| ≤ max C D * rexp (-σ * -u)
  · exact (hC u).trans (by rw [neg_mul_neg]; gcongr; /-> ⊢ C ≤ max C D -/ simp)

lemma JJ_nice (h : Fast F) (h0 : 0 < σ) (h1 : σ ≤ 1 / 8) (d : ∀ s : ℂ, |s.re| ≤ σ → DifferentiableAt ℂ F s) :
    Mom (fun k => F (k * I)) ∧ Nice σ (JJ F 0) := by
  have m : Mom fun k => F (k * I) := fun n => by
    --> n : ℕ  ⊢ Integrable (fun k => (↑k * I) ^ n * (fun k => F (↑k * I)) k) volume
    simpa using Fast.int (σ := 0) ((Gr.id.pow n).zmul h) fun s e => .mul (by fun_prop) (d s (by simp [e, h0.le]))
  have D : ∀ u, HasDerivAt (JJ F 0) (JJ (fun s => s * F s) 0 u) u := fun u => by
    --> u : ℝ  ⊢ HasDerivAt (JJ F 0) (JJ (fun s => s * F s) 0 u) u
    simp only [JJ_zero]; /-> ⊢ HasDerivAt (fun u => (FT (fun k => F (↑k * I)) u).re / (2 * π)) ((FT (fun k => ↑k * I * F (↑k * I)) u).re / (2 * π)) u -/ exact (reCLM.hasFDerivAt.comp_hasDerivAt u (m.deriv u)).div_const _
  obtain ⟨A, hA⟩ := JJ_decay h h0 d
  --> A : ℝ;  hA : ∀ (u : ℝ), |JJ F 0 u| ≤ A * rexp (-σ * |u|)
  obtain ⟨B, hB⟩ := JJ_decay (Gr.id.zmul h) h0 fun s h => differentiableAt_id.mul (d s h)
  --> B : ℝ;  hB : ∀ (u : ℝ), |JJ (fun s => s * F s) 0 u| ≤ B * rexp (-σ * |u|)
  exact ⟨m, h0, h1, max A B, fun u => (D u).differentiableAt, fun u =>
    ⟨(hA u).trans (by gcongr; simp), (D u).deriv ▸ (hB u).trans (by gcongr; /-> u : ℝ  ⊢ B ≤ max A B -/ simp)⟩⟩

lemma half_line (i : Integrable fun k : ℝ => F (σ + k * I)) {A : Set ℝ} (iA : IntegrableOn (fun u => Real.exp ((σ - 1 / 2) * u)) A) {c : ℝ}
    (e : ∀ z : ℂ, z.re = σ - 1 / 2 → ∫ u in A, exp (z * u) = c / z) :
    ∫ u in A, JJ F σ u * Real.exp (-(u / 2)) = c * (LI (fun s => (s - 1 / 2)⁻¹ * F s) σ).re / (2 * π) := by
  have J : Integrable (Function.uncurry fun u k : ℝ => exp ((σ + k * I - 1 / 2) * u) * F (σ + k * I)) ((volume.restrict A).prod volume) :=
    (Integrable.mul_prod iA i.norm).mono' (.mul (Continuous.aestronglyMeasurable (by fun_prop)) i.1.comp_snd)
      (.of_forall fun ⟨u, k⟩ => by simp [norm_exp])
  have r := (integral_re J.integral_prod_left).trans (congrArg re (integral_integral_swap J))
  --> r : ∫ (x : ℝ) in A, RCLike.re (∫ (y : ℝ), Function.uncurry (fun u k => cexp ((↑σ + ↑k * I - 1 / 2) * ↑u) * F (↑σ + ↑k * I)) (x, y)) = (∫ (y : ℝ), ∫ (x : ℝ) in A, Function.uncurry (fun u k => cexp ((↑σ + ↑k * I - 1 / 2) * ↑u) * F (↑σ + ↑k * I)) (x, y)).re
  simp only [Function.uncurry_apply_pair, RCLike.re_to_complex] at r
  --> r : ∫ (x : ℝ) in A, (∫ (y : ℝ), cexp ((↑σ + ↑y * I - 1 / 2) * ↑x) * F (↑σ + ↑y * I)).re = (∫ (y : ℝ), ∫ (x : ℝ) in A, cexp ((↑σ + ↑y * I - 1 / 2) * ↑x) * F (↑σ + ↑y * I)).re
  simp only [JJ, div_mul_eq_mul_div, integral_div]
  --> ⊢ (∫ (a : ℝ) in A, (LI (fun s => cexp (s * ↑a) * F s) σ).re * rexp (-(a / 2))) / (2 * π) = …
  congr 1
  --> ⊢ ∫ (a : ℝ) in A, … = …
  refine Eq.trans ?_ (r.trans ?_)
  --> ⊢ … = ∫ (x : ℝ) in A, (∫ (y : ℝ), cexp ((↑σ + ↑y * I - 1 / 2) * ↑x) * F (↑σ + ↑y * I)).re
  · congr 1; ext u
    --> u : ℝ
    --> ⊢ (LI (fun s => cexp (s * ↑u) * F s) σ).re * rexp (-(u / 2)) = (∫ (y : ℝ), cexp ((↑σ + ↑y * I - 1 / 2) * ↑u) * F (↑σ + ↑y * I)).re
    rw [← re_mul_ofReal, LI, ← integral_mul_const]; congr 2; ext k
    --> k : ℝ
    --> ⊢ cexp ((↑σ + ↑k * I) * ↑u) * F (↑σ + ↑k * I) * ↑(rexp (-(u / 2))) = cexp ((↑σ + ↑k * I - 1 / 2) * ↑u) * F (↑σ + ↑k * I)
    push_cast; rw [mul_right_comm, ← exp_add]; congr 2; /-> ⊢ (↑σ + ↑k * I) * ↑u + -(↑u / 2) = (↑σ + ↑k * I - 1 / 2) * ↑u -/ ring
  --> ⊢ (∫ (y : ℝ), ∫ (x : ℝ) in A, cexp ((↑σ + ↑y * I - 1 / 2) * ↑x) * F (↑σ + ↑y * I)).re = …
  · rw [← re_ofReal_mul, LI, ← integral_const_mul]; congr 2; ext k
    --> k : ℝ
    --> ⊢ ∫ (x : ℝ) in A, cexp ((↑σ + ↑k * I - 1 / 2) * ↑x) * F (↑σ + ↑k * I) = ↑c * ((↑σ + ↑k * I - 1 / 2)⁻¹ * F (↑σ + ↑k * I))
    rw [integral_mul_const, e _ (by simp)]; /-> ⊢ ↑c / (↑σ + ↑k * I - 1 / 2) * F (↑σ + ↑k * I) = ↑c * ((↑σ + ↑k * I - 1 / 2)⁻¹ * F (↑σ + ↑k * I)) -/ ring

lemma moment_bound {ι} {S : Finset ι} {v δ : ι → ℂ} {d r : ℝ} (h : ∀ l : ℕ, |(∑ i ∈ S, v i * δ i ^ l).re| ≤ d * r ^ l) (u : ℝ) :
    |(∑ i ∈ S, v i * exp (δ i * u)).re| ≤ d * Real.exp (r * |u|) := by
  have a := hasSum_re (hasSum_sum (s := S) fun i _ => (NormedSpace.expSeries_div_hasSum_exp (δ i * u)).mul_left (v i))
  --> a : HasSum (fun x => (∑ i ∈ S, v i * ((δ i * ↑u) ^ x / ↑x.factorial)).re) (∑ i ∈ S, v i * NormedSpace.exp (δ i * ↑u)).re
  have b := (NormedSpace.expSeries_div_hasSum_exp (r * |u|)).mul_left d
  --> b : HasSum (fun i => d * ((r * |u|) ^ i / ↑i.factorial)) (d * NormedSpace.exp (r * |u|))
  rw [← exp_eq_exp_ℂ] at a; rw [← Real.exp_eq_exp_ℝ] at b
  --> a : HasSum (fun x => (∑ i ∈ S, v i * ((δ i * ↑u) ^ x / ↑x.factorial)).re) (∑ i ∈ S, v i * cexp (δ i * ↑u)).re
  --> b : HasSum (fun i => d * ((r * |u|) ^ i / ↑i.factorial)) (d * rexp (r * |u|))
  refine a.norm_le_of_bounded b fun l => ?_
  --> l : ℕ  ⊢ ‖(∑ i ∈ S, v i * ((δ i * ↑u) ^ l / ↑l.factorial)).re‖ ≤ d * ((r * |u|) ^ l / ↑l.factorial)
  have : ∑ i ∈ S, v i * ((δ i * u) ^ l / l.factorial) = (∑ i ∈ S, v i * δ i ^ l) * (u ^ l / l.factorial : ℝ) := by
    rw [Finset.sum_mul]; congr 1; ext i; push_cast; /-> i : ι  ⊢ v i * ((δ i * ↑u) ^ l / ↑l.factorial) = v i * δ i ^ l * (↑u ^ l / ↑l.factorial) -/ ring
  rw [this, re_mul_ofReal, Real.norm_eq_abs, abs_mul]
  --> ⊢ |(∑ i ∈ S, v i * δ i ^ l).re| * |u ^ l / ↑l.factorial| ≤ d * ((r * |u|) ^ l / ↑l.factorial)
  grw [h]; apply le_of_eq; simp [abs_div]; /-> ⊢ d * r ^ l * (|u| ^ l / ↑l.factorial) = d * ((r * |u|) ^ l / ↑l.factorial) -/ ring

/-- The real part of the argument: four functions nearly related as if the contours could be moved freely. -/
lemma quasi_of {ψ P0 P1 R0 R1 : ℝ → ℝ} {a1 a2 lam sh ε γ C : ℝ} (h1 : a1 = quarkMass ^ 2 - 1) (h2 : a2 = antiquarkMass ^ 2 - 1 + sh)
    (l0 : 0 < lam) (g0 : 0 < γ) (g1 : γ ≤ 1 / 2) (small : 12 * ε ≤ γ) (hψ : Nice σ ψ) (sm : ContDiff ℝ (⊤ : ℕ∞) ψ)
    (sec : ∀ u h, |2 * ψ u - ψ (u + h) - ψ (u - h)| ≤ C * h ^ 2)
    (eP : ∀ u, P0 u = Kop ψ u + (1 + a1) * ψ u) (eR : ∀ u, R1 u = Real.exp u * (P0 u + (a2 - a1) * ψ u))
    (eM : ∀ u, P1 u = Real.exp u * (-R0 u - 2 * P0 u + (a1 - a2 + lam) * ψ u))
    (dP : ∀ u, |P1 u - P0 u| ≤ ε * Real.exp (u / 2 + (1 / 2 - γ) * |u|))
    (dR : ∀ u, |R1 u - R0 u| ≤ ε * Real.exp (u / 2 + (1 / 2 - γ) * |u|))
    (nd : 2 ≤ |(∫ u in Iic 0, P1 u * Real.exp (-(u / 2))) + ∫ u in Ioi 0, P0 u * Real.exp (-(u / 2))|) :
    Quasi lam (ε * (|a1 - a2| + lam) / γ + |sh|) := by
  have e0 : 0 ≤ ε := by simpa using (abs_nonneg _).trans (dP 0)
  set Λ := |a1 - a2| + lam
  --> ⊢ Quasi lam (ε * Λ / γ + |sh|)
  have L0 : 0 < Λ := by positivity
  let ρ := fun u => P0 u - u.sigmoid * (a1 - a2 + lam * (1 - u.sigmoid)) * ψ u
  have key : ∀ u, |ρ u| ≤ ε * Real.exp (-γ * |u|) ∧ |(if u ≤ 0 then P1 u else P0 u) * Real.exp (-(u / 2))| ≤
      3 * ε * Real.exp (-γ * |u|) + 1 / 4 * Real.exp (-1 * |u|) + Λ ^ 2 * ψ u ^ 2 := by
    intro u
    --> u : ℝ
    have x0 := u.sigmoid_pos; have x1 := sub_pos.2 u.sigmoid_lt_one
    --> x0 : 0 < u.sigmoid;  x1 : 0 < 1 - u.sigmoid
    have xt : u.sigmoid = Real.exp u * (1 - u.sigmoid) := by rw [sig_eq]; field_simp; ring
    have eρ : ρ u = (1 - u.sigmoid) * (u.sigmoid * (R1 u - R0 u) - (1 - u.sigmoid) * (P1 u - P0 u)) := by
      simp only [ρ, eR, eM, sig_eq]; field_simp; /-> ⊢ P0 u * (1 + rexp u) ^ 2 - rexp u * ((1 + rexp u) * (a1 - a2) + lam * (1 + rexp u - rexp u)) * ψ u = (1 + rexp u - rexp u) * (rexp u * (rexp u * (P0 u + ψ u * (a2 - a1)) - R0 u) - (1 + rexp u - rexp u) * (rexp u * (-R0 u - P0 u * 2 + ψ u * (a1 - a2 + lam)) - P0 u)) -/ ring
    have xa : u.sigmoid ≤ Real.exp u := by nlinarith [Real.exp_pos u]
    have xb : 1 - u.sigmoid ≤ Real.exp (-(u + |u|) / 2) := by
      rcases abs_choice u with e | e <;> rw [e]
      --> e : |u| = u  ⊢ 1 - u.sigmoid ≤ rexp (-(u + u) / 2)
      · rw [show -(u + u) / 2 = -u by ring, Real.exp_neg, ← one_div, le_div_iff₀ (Real.exp_pos u)]; /-> ⊢ (1 - u.sigmoid) * rexp u ≤ 1 -/ linarith
      --> e : |u| = -u  ⊢ 1 - u.sigmoid ≤ rexp (-(u + -u) / 2)
      · simp [x0.le]
    have V : |u.sigmoid * (a1 - a2 + lam * (1 - u.sigmoid)) * ψ u| ≤ u.sigmoid * Λ * |ψ u| := by
      rw [abs_mul, abs_mul, abs_of_pos x0]; gcongr
      --> ⊢ |a1 - a2 + lam * (1 - u.sigmoid)| ≤ Λ
      refine (abs_add_le _ _).trans ?_
      --> ⊢ |a1 - a2| + |lam * (1 - u.sigmoid)| ≤ Λ
      rw [abs_of_pos (mul_pos l0 x1)]; simp only [Λ]; /-> ⊢ |a1 - a2| + lam * (1 - u.sigmoid) ≤ |a1 - a2| + lam -/ nlinarith
    have bρ : |ρ u| ≤ ε * Real.exp (-γ * |u|) := by
      have : |u.sigmoid * (R1 u - R0 u) - (1 - u.sigmoid) * (P1 u - P0 u)| ≤ ε * Real.exp (u / 2 + (1 / 2 - γ) * |u|) := by
        refine (abs_sub _ _).trans ?_
        --> ⊢ |u.sigmoid * (R1 u - R0 u)| + |(1 - u.sigmoid) * (P1 u - P0 u)| ≤ ε * rexp (u / 2 + (1 / 2 - γ) * |u|)
        rw [abs_mul, abs_mul, abs_of_pos x0, abs_of_pos x1]; grw [dP, dR]; apply le_of_eq; /-> ⊢ u.sigmoid * (ε * rexp (u / 2 + (1 / 2 - γ) * |u|)) + (1 - u.sigmoid) * (ε * rexp (u / 2 + (1 / 2 - γ) * |u|)) = … -/ ring
      rw [eρ, abs_mul, abs_of_pos x1]; grw [this, xb]
      --> ⊢ rexp (-(u + |u|) / 2) * (ε * rexp (u / 2 + (1 / 2 - γ) * |u|)) ≤ ε * rexp (-γ * |u|)
      rw [mul_left_comm, ← Real.exp_add]; apply le_of_eq; congr 2; /-> ⊢ -(u + |u|) / 2 + (u / 2 + (1 / 2 - γ) * |u|) = -γ * |u| -/ ring
    have am : Real.exp (-(|u| / 2)) * Λ * |ψ u| ≤ 1 / 4 * Real.exp (-1 * |u|) + Λ ^ 2 * ψ u ^ 2 := by
      rw [show Real.exp (-1 * |u|) = Real.exp (-(|u| / 2)) ^ 2 by rw [← Real.exp_nat_mul]; ring_nf, ← sq_abs (ψ u)]
      --> ⊢ rexp (-(|u| / 2)) * Λ * |ψ u| ≤ 1 / 4 * rexp (-(|u| / 2)) ^ 2 + Λ ^ 2 * |ψ u| ^ 2
      linarith [sq_nonneg (Real.exp (-(|u| / 2)) / 2 - Λ * |ψ u|)]
    refine ⟨bρ, ?_⟩
    --> ⊢ |(if u ≤ 0 then P1 u else P0 u) * rexp (-(u / 2))| ≤ 3 * ε * rexp (-γ * |u|) + 1 / 4 * rexp (-1 * |u|) + Λ ^ 2 * ψ u ^ 2
    rw [abs_mul, Real.abs_exp, add_assoc]; grw [← am]
    --> ⊢ |if u ≤ 0 then P1 u else P0 u| * rexp (-(u / 2)) ≤ 3 * ε * rexp (-γ * |u|) + rexp (-(|u| / 2)) * Λ * |ψ u|
    split_ifs with hu
    --> hu : u ≤ 0  ⊢ |P1 u| * rexp (-(u / 2)) ≤ 3 * ε * rexp (-γ * |u|) + rexp (-(|u| / 2)) * Λ * |ψ u|
    · have : P1 u = u.sigmoid * ((1 - u.sigmoid) * (R1 u - R0 u) + (1 + (1 - u.sigmoid)) * (P1 u - P0 u)) +
          u.sigmoid * (a1 - a2 + lam * (1 - u.sigmoid)) * ψ u := by simp only [ρ] at eρ; /-> eρ : P0 u - u.sigmoid * (a1 - a2 + lam * (1 - u.sigmoid)) * ψ u = … -/ linear_combination eρ
      have b : |(1 - u.sigmoid) * (R1 u - R0 u) + (1 + (1 - u.sigmoid)) * (P1 u - P0 u)| ≤ 3 * (ε * Real.exp (u / 2 + (1 / 2 - γ) * |u|)) := by
        refine (abs_add_le _ _).trans ?_
        --> ⊢ |(1 - u.sigmoid) * (R1 u - R0 u)| + |…| ≤ …
        rw [abs_mul, abs_mul, abs_of_pos x1, abs_of_pos (add_pos one_pos x1)]
        --> ⊢ (1 - u.sigmoid) * |R1 u - R0 u| + (1 + (1 - u.sigmoid)) * |P1 u - P0 u| ≤ …
        linarith [dP u, dR u, mul_nonneg x0.le (abs_nonneg (R1 u - R0 u)), mul_nonneg x0.le (abs_nonneg (P1 u - P0 u))]
      rw [this]; grw [abs_add_le, V, abs_mul, abs_of_pos x0, b, xa]
      --> ⊢ (rexp u * (3 * (ε * rexp (u / 2 + (1 / 2 - γ) * |u|))) + rexp u * Λ * |ψ u|) * rexp (-(u / 2)) ≤ …
      rw [abs_of_nonpos hu]
      --> ⊢ (rexp u * (3 * (ε * rexp (u / 2 + (1 / 2 - γ) * -u))) + rexp u * Λ * |ψ u|) * rexp (-(u / 2)) ≤ 3 * ε * rexp (-γ * -u) + rexp (-(-u / 2)) * Λ * |ψ u|
      calc _ = 3 * ε * Real.exp (u + (u / 2 + (1 / 2 - γ) * -u) + -(u / 2)) + Real.exp (u + -(u / 2)) * Λ * |ψ u| := by
            simp only [Real.exp_add]; /-> ⊢ (rexp u * (3 * (ε * (rexp (u / 2) * rexp ((1 / 2 - γ) * -u)))) + rexp u * Λ * |ψ u|) * rexp (-(u / 2)) = 3 * ε * (rexp u * (rexp (u / 2) * rexp ((1 / 2 - γ) * -u)) * rexp (-(u / 2))) + rexp u * rexp (-(u / 2)) * Λ * |ψ u| -/ ring
        _ ≤ _ := by gcongr <;> linarith
    --> hu : ¬u ≤ 0  ⊢ |P0 u| * rexp (-(u / 2)) ≤ 3 * ε * rexp (-γ * |u|) + rexp (-(|u| / 2)) * Λ * |ψ u|
    · rw [not_le] at hu
      --> hu : 0 < u
      rw [show P0 u = ρ u + u.sigmoid * (a1 - a2 + lam * (1 - u.sigmoid)) * ψ u by simp [ρ]]
      --> ⊢ |ρ u + u.sigmoid * (a1 - a2 + lam * (1 - u.sigmoid)) * ψ u| * rexp (-(u / 2)) ≤ …
      grw [abs_add_le, V, bρ, u.sigmoid_le_one]
      --> ⊢ (ε * rexp (-γ * |u|) + 1 * Λ * |ψ u|) * rexp (-(u / 2)) ≤ …
      rw [abs_of_pos hu]
      --> ⊢ (ε * rexp (-γ * u) + 1 * Λ * |ψ u|) * rexp (-(u / 2)) ≤ 3 * ε * rexp (-γ * u) + rexp (-(u / 2)) * Λ * |ψ u|
      have : Real.exp (-(u / 2)) ≤ 1 := Real.exp_le_one_iff.2 (by linarith)
      nlinarith [mul_nonneg e0 (Real.exp_pos (-γ * u)).le]
  have big : 1 ≤ Λ ^ 2 * nsq ψ := by
    have i1 := (integrable_exp_abs g0).const_mul (3 * ε)
    --> i1 : Integrable (fun x => 3 * ε * rexp (-γ * |x|)) volume
    have i2 := integrable_exp_abs one_pos
    --> i2 : Integrable (fun u => rexp (-1 * |u|)) volume
    have i3 := hψ.sq.const_mul (Λ ^ 2)
    --> i3 : Integrable (fun x => Λ ^ 2 * ψ x ^ 2) volume
    have i : Integrable fun u => 3 * ε * Real.exp (-γ * |u|) + 1 / 4 * Real.exp (-1 * |u|) + Λ ^ 2 * ψ u ^ 2 := (i1.add (i2.const_mul _)).add i3
    have a := norm_integral_le_of_norm_le (f := fun u => P1 u * Real.exp (-(u / 2))) (i.integrableOn (s := Iic 0))
      (ae_restrict_of_forall_mem measurableSet_Iic fun u (h : u ≤ 0) => by simpa only [if_pos h, Real.norm_eq_abs] using (key u).2)
    --> a : ‖∫ (x : ℝ) in Iic 0, P1 x * rexp (-(x / 2))‖ ≤ ∫ (x : ℝ) in Iic 0, 3 * ε * rexp (-γ * |x|) + 1 / 4 * rexp (-1 * |x|) + Λ ^ 2 * ψ x ^ 2
    have b := norm_integral_le_of_norm_le (f := fun u => P0 u * Real.exp (-(u / 2))) (i.integrableOn (s := Ioi 0))
      (ae_restrict_of_forall_mem measurableSet_Ioi fun u (h : 0 < u) => by simpa only [if_neg h.not_ge, Real.norm_eq_abs] using (key u).2)
    --> b : ‖∫ (x : ℝ) in Ioi 0, P0 x * rexp (-(x / 2))‖ ≤ ∫ (x : ℝ) in Ioi 0, 3 * ε * rexp (-γ * |x|) + 1 / 4 * rexp (-1 * |x|) + Λ ^ 2 * ψ x ^ 2
    have := nd.trans ((abs_add_le _ _).trans (add_le_add a b))
    --> this : 2 ≤ (∫ (x : ℝ) in Iic 0, 3 * ε * rexp (-γ * |x|) + 1 / 4 * rexp (-1 * |x|) + Λ ^ 2 * ψ x ^ 2) + ∫ (x : ℝ) in Ioi 0, 3 * ε * rexp (-γ * |x|) + 1 / 4 * rexp (-1 * |x|) + Λ ^ 2 * ψ x ^ 2
    rw [intervalIntegral.integral_Iic_add_Ioi i.integrableOn i.integrableOn, integral_comb i1 i2 i3 _ fun _ => rfl,
      integral_const_mul, integral_const_mul, int_exp_abs g0, int_exp_abs one_pos] at this
    --> this : 2 ≤ 3 * ε * (2 / γ) + 1 / 4 * (2 / 1) + Λ ^ 2 * ∫ (a : ℝ), ψ a ^ 2
    have s : 3 * ε * (2 / γ) ≤ 1 / 2 := by field_simp; /-> ⊢ 3 * ε * 2 ^ 2 ≤ γ -/ linarith
    unfold nsq; /-> ⊢ 1 ≤ Λ ^ 2 * ∫ (u : ℝ), ψ u ^ 2 -/ linarith
  refine ⟨σ, ψ, hψ, sm, pos_of_mul_pos_right (one_pos.trans_le big) (sq_nonneg _), fun θ hθ => ?_⟩
  --> θ : ℝ → ℝ;  hθ : Nice σ θ  ⊢ |QQ ψ θ - lam * ip wt ψ θ| ≤ (ε * Λ / γ + |sh|) * (nsq ψ + nsq θ) / 2
  obtain ⟨iK, eK⟩ := kin_weak hψ hθ sec
  --> iK : Integrable (fun u => Kop ψ u * θ u) volume;  eK : kin ψ θ = ∫ (u : ℝ), Kop ψ u * θ u
  have e := integral_comb (F := fun u => (ρ u - sh * u.sigmoid * ψ u) * θ u) (ip_int bdd_pot hψ hθ) (ip_int bdd_wt hψ hθ) iK (-lam)
    fun u => by simp only [ρ, eP, pot, wt, h1, h2]; /-> u : ℝ  ⊢ (Kop ψ u + (1 + (quarkMass ^ 2 - 1)) * ψ u - u.sigmoid * (quarkMass ^ 2 - 1 - (antiquarkMass ^ 2 - 1 + sh) + lam * (1 - u.sigmoid)) * ψ u - sh * u.sigmoid * ψ u) * θ u = (quarkMass ^ 2 * (1 - u.sigmoid) + antiquarkMass ^ 2 * u.sigmoid) * ψ u * θ u + -lam * (u.sigmoid * (1 - u.sigmoid) * ψ u * θ u) + Kop ψ u * θ u -/ ring
  --> e : ∫ (x : ℝ), (ρ x - sh * x.sigmoid * ψ x) * θ x = ((∫ (x : ℝ), pot x * ψ x * θ x) + -lam * ∫ (x : ℝ), wt x * ψ x * θ x) + ∫ (x : ℝ), Kop ψ x * θ x
  rw [show QQ ψ θ - lam * ip wt ψ θ = ∫ u, (ρ u - sh * u.sigmoid * ψ u) * θ u by rw [e, QQ, eK, ip, ip]; /-> ⊢ ((∫ (u : ℝ), pot u * ψ u * θ u) + ∫ (u : ℝ), Kop ψ u * θ u) - lam * ∫ (u : ℝ), wt u * ψ u * θ u = ((∫ (x : ℝ), pot x * ψ x * θ x) + -lam * ∫ (x : ℝ), wt x * ψ x * θ x) + ∫ (x : ℝ), Kop ψ x * θ x -/ ring]
  --> ⊢ |∫ (u : ℝ), (ρ u - sh * u.sigmoid * ψ u) * θ u| ≤ (ε * Λ / γ + |sh|) * (nsq ψ + nsq θ) / 2
  have g2 : 0 < 2 * γ := by positivity
  have i1 := (integrable_exp_abs g2).const_mul (ε * γ / Λ / 2)
  --> i1 : Integrable (fun x => ε * γ / Λ / 2 * rexp (-(2 * γ) * |x|)) volume
  have i3 := hθ.sq.const_mul ((ε * Λ / γ + |sh|) / 2)
  --> i3 : Integrable (fun x => (ε * Λ / γ + |sh|) / 2 * θ x ^ 2) volume
  refine (norm_integral_le_of_norm_le (G := ℝ) ((i1.add (hψ.sq.const_mul (|sh| / 2))).add i3) (.of_forall fun u => ?_)).trans ?_
  --> u : ℝ
  --> ⊢ ‖(ρ u - sh * u.sigmoid * ψ u) * θ u‖ ≤ (((fun x => ε * γ / Λ / 2 * rexp (-(2 * γ) * |x|)) + fun x => |sh| / 2 * ψ x ^ 2) + fun x => (ε * Λ / γ + |sh|) / 2 * θ x ^ 2) u
  · simp only [Pi.add_apply, Real.norm_eq_abs]
    --> ⊢ |(ρ u - sh * u.sigmoid * ψ u) * θ u| ≤ ε * γ / Λ / 2 * rexp (-(2 * γ) * |u|) + |sh| / 2 * ψ u ^ 2 + (ε * Λ / γ + |sh|) / 2 * θ u ^ 2
    rw [abs_mul, show Real.exp (-(2 * γ) * |u|) = Real.exp (-γ * |u|) ^ 2 by rw [← Real.exp_nat_mul]; /-> ⊢ rexp (-(2 * γ) * |u|) = rexp (↑2 * (-γ * |u|)) -/ ring_nf]
    --> ⊢ |ρ u - sh * u.sigmoid * ψ u| * |θ u| ≤ ε * γ / Λ / 2 * rexp (-γ * |u|) ^ 2 + |sh| / 2 * ψ u ^ 2 + (ε * Λ / γ + |sh|) / 2 * θ u ^ 2
    grw [abs_sub, (key u).1, abs_mul, abs_mul, abs_of_pos u.sigmoid_pos, u.sigmoid_le_one]
    --> ⊢ (ε * rexp (-γ * |u|) + |sh| * 1 * |ψ u|) * |θ u| ≤ …
    rw [← sq_abs (ψ u), ← sq_abs (θ u), ← sub_nonneg]
    --> ⊢ 0 ≤ ε * γ / Λ / 2 * rexp (-γ * |u|) ^ 2 + |sh| / 2 * |ψ u| ^ 2 + (ε * Λ / γ + |sh|) / 2 * |θ u| ^ 2 - …
    refine le_of_le_of_eq (b := ε / (2 * γ * Λ) * (γ * Real.exp (-γ * |u|) - Λ * |θ u|) ^ 2 + |sh| / 2 * (|ψ u| - |θ u|) ^ 2) (by positivity) ?_
    --> ⊢ ε / (2 * γ * Λ) * (γ * rexp (-γ * |u|) - Λ * |θ u|) ^ 2 + |sh| / 2 * (|ψ u| - |θ u|) ^ 2 = …
    field_simp; /-> ⊢ ε * (γ * rexp (-(γ * |u|)) - Λ * |θ u|) ^ 2 + γ * Λ * |sh| * (|ψ u| - |θ u|) ^ 2 = γ * (ε * γ * rexp (-(γ * |u|)) ^ 2 + Λ * |sh| * |ψ u| ^ 2) + Λ * |θ u| ^ 2 * (ε * Λ + γ * |sh|) - 2 * γ * Λ * |θ u| * (ε * rexp (-(γ * |u|)) + |sh| * |ψ u|) -/ ring
  --> ⊢ ∫ (x : ℝ), (((fun x => ε * γ / Λ / 2 * rexp (-(2 * γ) * |x|)) + fun x => |sh| / 2 * ψ x ^ 2) + fun x => (ε * Λ / γ + |sh|) / 2 * θ x ^ 2) x ≤ …
  · refine (integral_comb i1 hψ.sq i3 (|sh| / 2) fun _ => rfl).le.trans ?_
    --> ⊢ ((∫ (x : ℝ), …) + |sh| / 2 * ∫ (x : ℝ), ψ x ^ 2) + ∫ (x : ℝ), (ε * Λ / γ + |sh|) / 2 * θ x ^ 2 ≤ …
    rw [integral_const_mul, integral_const_mul, int_exp_abs g2, ← nsq, ← nsq, ← sub_nonneg]
    --> ⊢ 0 ≤ … - (ε * γ / Λ / 2 * (2 / (2 * γ)) + |sh| / 2 * nsq ψ + (ε * Λ / γ + |sh|) / 2 * nsq θ)
    have := sub_nonneg.2 big
    --> this : 0 ≤ Λ ^ 2 * nsq ψ - 1
    refine le_of_le_of_eq (b := ε / (2 * γ * Λ) * (Λ ^ 2 * nsq ψ - γ)) (mul_nonneg (by positivity) (by linarith)) ?_
    --> ⊢ ε / (2 * γ * Λ) * (Λ ^ 2 * nsq ψ - γ) = …
    field_simp; /-> ⊢ ε * (Λ ^ 2 * nsq ψ - γ) = Λ * (ε * Λ + γ * |sh|) * (nsq ψ + nsq θ) - (γ * (ε + Λ * nsq ψ * |sh|) + Λ * (ε * Λ + γ * |sh|) * nsq θ) -/ ring

def alp (a1 a2 : ℝ) (j : ℕ) : ℝ := if j = 0 then a1 else a2
def HH (Ψ : ℂ → ℂ) (a1 a2 : ℝ) (j : ℕ) (s : ℂ) : ℂ := ((s - j) / pp s + alp a1 a2 j) * Ψ (s - j)

/-- A solution of 't Hooft's equation in Mellin space, with singularities at the half-integers. -/
structure Sol (Ψ : ℂ → ℂ) (a1 a2 lam : ℝ) : Prop where
  diff : ∀ s, cos (π * s) ≠ 0 → DifferentiableAt ℂ Ψ s
  fast : Fast Ψ
  right : Ψ 1 = 0
  left : Ψ (-1) = 0
  eqn : ∀ s, pp s ≠ 0 → ((s + 1) / pp s + a1) * Ψ (s + 1) + (2 * s / pp s + a1 + a2 - lam) * Ψ s + ((s - 1) / pp s + a2) * Ψ (s - 1) = 0

lemma Sol.regular {Ψ a1 a2 lam} (h : Sol Ψ a1 a2 lam) {j : ℕ} (hj : j < 2) :
    ∃ H, Hol H ∧ Fast H ∧ ∀ s, sin (π * s) ≠ 0 → H s = HH Ψ a1 a2 j s := by
  let H := fun s => -(cos (π * s) * (Gamma (1 + s) * Gamma (1 - s + 1))) * dslope Ψ (1 - 2 * j) (s - j) + alp a1 a2 j * Ψ (s - j)
  have e : ∀ s, sin (π * s) ≠ 0 → H s = HH Ψ a1 a2 j s := by
    intro s hs
    --> s : ℂ;  hs : sin (↑π * s) ≠ 0
    have n0 : s ≠ 0 := by rintro rfl; /-> hs : sin (↑π * 0) ≠ 0  ⊢ False -/ simp at hs
    have n1 : s ≠ 1 := by rintro rfl; /-> hs : sin (↑π * 1) ≠ 0;  n0 : 1 ≠ 0  ⊢ False -/ simp at hs
    have := sub_ne_zero.2 n1
    --> this : s - 1 ≠ 0
    simp only [H, HH, pp]
    --> ⊢ -(cos (↑π * s) * (Gamma (1 + s) * Gamma (1 - s + 1))) * dslope Ψ (1 - 2 * ↑j) (s - ↑j) + ↑(alp a1 a2 j) * Ψ (s - ↑j) = ((s - ↑j) / (sin (↑π * s) / (↑π * cos (↑π * s))) + ↑(alp a1 a2 j)) * Ψ (s - ↑j)
    rw [Gamma_add_one _ (sub_ne_zero.2 n1.symm), mul_left_comm (Gamma _), gamma_sinc hs]
    --> ⊢ -(cos (↑π * s) * ((1 - s) * (↑π * s / sin (↑π * s)))) * dslope Ψ (1 - 2 * ↑j) (s - ↑j) + ↑(alp a1 a2 j) * Ψ (s - ↑j) = …
    interval_cases j <;> norm_num
    --> hj : 0 < 2
    --> ⊢ -(cos (↑π * s) * ((1 - s) * (↑π * s / sin (↑π * s))) * dslope Ψ 1 s) + ↑(alp a1 a2 0) * Ψ s = (s / … + ↑(alp a1 a2 0)) * Ψ s
    · rw [dslope_of_ne _ n1, slope_def_field, h.right]; field_simp; /-> ⊢ -(↑π * s * cos (↑π * s) * (1 - s) * (Ψ s - 0)) + sin (↑π * s) * Ψ s * (s - 1) * ↑(alp a1 a2 0) = Ψ s * (s - 1) * (↑π * s * cos (↑π * s) + sin (↑π * s) * ↑(alp a1 a2 0)) -/ ring
    --> hj : 1 < 2
    --> ⊢ -(cos (↑π * s) * ((1 - s) * (↑π * s / sin (↑π * s))) * dslope Ψ (-1) (s - 1)) + ↑(alp a1 a2 1) * Ψ (s - 1) = ((s - 1) / … + ↑(alp a1 a2 1)) * Ψ (s - 1)
    · rw [dslope_of_ne _ (by simpa using n0), slope_def_field, h.left, sub_neg_eq_add, sub_add_cancel]; field_simp; /-> ⊢ -(↑π * cos (↑π * s) * (1 - s) * (Ψ (s - 1) - 0)) + sin (↑π * s) * Ψ (s - 1) * ↑(alp a1 a2 1) = Ψ (s - 1) * (↑π * cos (↑π * s) * (s - 1) + sin (↑π * s) * ↑(alp a1 a2 1)) -/ ring
  refine ⟨H, fun s hs n => ?_, ?_, e⟩
  --> s : ℂ;  hs : s.re ∈ Ioo (-1 / 2) (3 / 2);  n : s ≠ 1 / 2  ⊢ DifferentiableAt ℂ H s
  · have c : cos (π * (s - j)) ≠ 0 := by interval_cases j <;> simpa [mul_sub, cos_sub_pi] using cos_ne_re hs n
    have d : DifferentiableAt ℂ (fun s : ℂ => s - j) s := by fun_prop
    refine .add (.mul (.neg (.mul (by fun_prop) ((gamma_diff (by fun_prop) ?_).mul (gamma_diff (by fun_prop) ?_))))
      ((dslope_diff (U := {s | cos (π * s) ≠ 0}) (isOpen_ne_fun (by fun_prop) (by fun_prop)) h.diff _ c).comp s d))
      (((h.diff _ c).comp s d).const_mul _) <;> simp <;> linarith [hs.1, hs.2]
  --> ⊢ Fast H
  · exact ((((Gr.id.sub (.const j)).mul0 .pp_inv).add (.const (alp a1 a2 j))).zmul (Gr.shift h.fast j)).congr
      fun s hs => by rw [e s (sin_ne_im hs)]; /-> s : ℂ;  hs : s.im ≠ 0  ⊢ ((s - ↑j) * (pp s)⁻¹ + ↑(alp a1 a2 j)) * Ψ (s - ↑↑j) = HH Ψ a1 a2 j s -/ simp [HH, div_eq_mul_inv]

def Res (Ψ : ℂ → ℂ) (a1 a2 : ℝ) (j : ℕ) (d : ℂ) : ℂ := HH Ψ a1 a2 j (1 / 2 + d) * cos (π * (1 / 2 + d)) ^ 2

theorem core {ι : Type} {S : Finset ι} {w δ : ι → ℂ} {Ψ : ℂ → ℂ} {a1 a2 lam sh r0 r1 d t : ℝ} (sol : Sol Ψ a1 a2 lam)
    (h1 : a1 = quarkMass ^ 2 - 1) (h2 : a2 = antiquarkMass ^ 2 - 1 + sh) (l0 : 0 < lam) (p1 : 0 < r1) (p2 : r1 < r0) (p3 : r0 < 1 / 2)
    (hδ : ∀ i ∈ S, r1 < ‖δ i‖ ∧ ‖δ i‖ < 1 / 2)
    (tiny : ∀ j < 2, ∀ x : ℂ, ‖x‖ = r1 → ‖HH Ψ a1 a2 j (1 / 2 + x) * Einv S w δ (1 / 2 + x)‖ ≤ t)
    (mom : ∀ j < 2, ∀ l : ℕ, |(∑ i ∈ S, w i * Res Ψ a1 a2 j (δ i) * δ i ^ l).re| ≤ d * r0 ^ l)
    (nd : 2 + t ≤ |(∑ i ∈ S, w i * Res Ψ a1 a2 0 (δ i) * (δ i)⁻¹).re|) (small : 12 * (d + t) ≤ 1 / 2 - r0) :
    Quasi lam ((d + t) * (|a1 - a2| + lam) / (1 / 2 - r0) + |sh|) := by
  have z := fun i hi => norm_pos_iff.1 (p1.trans (hδ i hi).1)
  --> z : ∀ i ∈ S, δ i ≠ 0
  have t0 : 0 ≤ t := (norm_nonneg _).trans (tiny 0 two_pos r1 (by simp [p1.le]))
  let G := fun j s => HH Ψ a1 a2 j s * Einv S w δ s
  have main : ∀ j < 2, ∀ g, Hol g → Gr 0 g → (∀ σ : ℝ, σ = 0 ∨ σ = 1 → Integrable fun k : ℝ => g (σ + k * I) * G j (σ + k * I)) ∧
      ∀ M, (∀ x : ℂ, ‖x‖ = r1 → ‖g (1 / 2 + x)‖ ≤ M) →
      |(LI (fun s => g s * G j s) 1).re / (2 * π) - (LI (fun s => g s * G j s) 0).re / (2 * π) -
        (∑ i ∈ S, w i * Res Ψ a1 a2 j (δ i) * g (1 / 2 + δ i)).re| ≤ r1 * (M * t) := by
    intro j hj g hg gg
    --> j : ℕ;  hj : j < 2;  g : ℂ → ℂ;  hg : Hol g;  gg : Gr 0 g
    obtain ⟨H, hH, fH, e⟩ := sol.regular hj
    --> H : ℂ → ℂ;  hH : Hol H;  fH : Fast H;  e : ∀ (s : ℂ), sin (↑π * s) ≠ 0 → H s = HH Ψ a1 a2 j s
    obtain ⟨i, b⟩ := strip_res (w := w) (gg.zmul fH) (fun s a b => (hg s a b).mul (hH s a b)) p1 hδ
    --> i : ∀ (σ : ℝ), σ = 0 ∨ σ = 1 → Integrable (fun k => g (↑σ + ↑k * I) * H (↑σ + ↑k * I) * Einv S w δ (↑σ + ↑k * I)) volume
    --> b : ∀ (M : ℝ), (∀ (s : ℂ), ‖s - 1 / 2‖ = r1 → ‖g s * H s * Einv S w δ s‖ ≤ M) → ‖(LI (fun s => g s * H s * Einv S w δ s) 1 - LI (fun s => g s * H s * Einv S w δ s) 0) / (2 * ↑π) - ∑ i ∈ S, w i * (g (1 / 2 + δ i) * H (1 / 2 + δ i) * cos (↑π * (1 / 2 + δ i)) ^ 2)‖ ≤ r1 * M
    have ae : ∀ σ : ℝ, (fun k : ℝ => g (σ + k * I) * H (σ + k * I) * Einv S w δ (σ + k * I)) =ᵐ[volume] fun k => g (σ + k * I) * G j (σ + k * I) := by
      intro σ
      --> σ : ℝ
      filter_upwards [volume.ae_ne (0 : ℝ)] with k hk
      --> k : ℝ;  hk : k ≠ 0
      --> ⊢ g (↑σ + ↑k * I) * H (↑σ + ↑k * I) * Einv S w δ (↑σ + ↑k * I) = g (↑σ + ↑k * I) * G j (↑σ + ↑k * I)
      rw [e _ (sin_ne_im (by simpa)), mul_assoc]
    refine ⟨fun σ h => (i σ h).congr (ae σ), fun M hM => ?_⟩
    --> M : ℝ;  hM : ∀ (x : ℂ), ‖x‖ = r1 → ‖g (1 / 2 + x)‖ ≤ M
    refine le_trans (le_of_eq ?_) ((abs_re_le_norm _).trans (b (M * t) fun s hs => ?_))
    --> ⊢ … = |((LI (fun s => g s * H s * Einv S w δ s) 1 - LI (fun s => g s * H s * Einv S w δ s) 0) / (2 * ↑π) - ∑ i ∈ S, w i * (g (1 / 2 + δ i) * H (1 / 2 + δ i) * cos (↑π * (1 / 2 + δ i)) ^ 2)).re|
    · rw [sub_re, show (2 * π : ℂ) = (2 * π : ℝ) by simp, div_ofReal_re, sub_re, sub_div]
      --> ⊢ … = |(LI (fun s => g s * H s * Einv S w δ s) 1).re / (2 * π) - (LI (fun s => g s * H s * Einv S w δ s) 0).re / (2 * π) - (∑ i ∈ S, …).re|
      simp only [LI, integral_congr_ae (ae _)]
      --> ⊢ |(∫ (k : ℝ), g (↑1 + ↑k * I) * G j (↑1 + ↑k * I)).re / (2 * π) - (∫ (k : ℝ), g (↑0 + ↑k * I) * G j (↑0 + ↑k * I)).re / (2 * π) - …| = |(∫ (k : ℝ), g (↑1 + ↑k * I) * G j (↑1 + ↑k * I)).re / (2 * π) - (∫ (k : ℝ), g (↑0 + ↑k * I) * G j (↑0 + ↑k * I)).re / (2 * π) - …|
      congr 3
      --> ⊢ ∑ i ∈ S, … = ∑ i ∈ S, …
      refine Finset.sum_congr rfl fun i hi => ?_
      --> i : ι;  hi : i ∈ S
      --> ⊢ w i * Res Ψ a1 a2 j (δ i) * g (1 / 2 + δ i) = w i * (g (1 / 2 + δ i) * H (1 / 2 + δ i) * cos (↑π * (1 / 2 + δ i)) ^ 2)
      rw [e _ (trig_node (hδ i hi).2 (z i hi)).1, Res]; /-> ⊢ w i * (HH Ψ a1 a2 j (1 / 2 + δ i) * cos (↑π * (1 / 2 + δ i)) ^ 2) * g (1 / 2 + δ i) = w i * (g (1 / 2 + δ i) * HH Ψ a1 a2 j (1 / 2 + δ i) * cos (↑π * (1 / 2 + δ i)) ^ 2) -/ ring
    --> s : ℂ;  hs : ‖s - 1 / 2‖ = r1  ⊢ ‖g s * H s * Einv S w δ s‖ ≤ M * t
    · obtain ⟨x, rfl⟩ : ∃ x, s = 1 / 2 + x := ⟨s - 1 / 2, by ring⟩
      --> ⊢ ‖g (1 / 2 + x) * H (1 / 2 + x) * Einv S w δ (1 / 2 + x)‖ ≤ M * t
      rw [add_sub_cancel_left] at hs
      --> hs : ‖x‖ = r1
      rw [e _ (trig_node (by linarith) (norm_pos_iff.1 (by linarith))).1, mul_assoc]
      --> ⊢ ‖g (1 / 2 + x) * (HH Ψ a1 a2 j (1 / 2 + x) * Einv S w δ (1 / 2 + x))‖ ≤ M * t
      exact norm_mul_le_of_le (hM x hs) (tiny j hj x hs)
  have iG : ∀ j < 2, ∀ σ : ℝ, σ = 0 ∨ σ = 1 → Integrable fun k : ℝ => G j (σ + k * I) := fun j hj => by
    --> j : ℕ;  hj : j < 2  ⊢ ∀ (σ : ℝ), σ = 0 ∨ σ = 1 → Integrable (fun k => G j (↑σ + ↑k * I)) volume
    simpa only [one_mul] using (main j hj _ (fun _ _ _ => differentiableAt_const 1) (.const 1)).1
  have dG : ∀ j < 2, ∀ u, |JJ (G j) 1 u - JJ (G j) 0 u| ≤ (d + t) * Real.exp (u / 2 + (1 / 2 - (1 / 2 - r0)) * |u|) := by
    intro j hj u
    --> j : ℕ;  hj : j < 2;  u : ℝ
    have a := (main j hj _ (fun _ _ _ => by fun_prop) (.exp u)).2 (Real.exp (u / 2 + r0 * |u|)) fun x hx => by
      --> x : ℂ;  hx : ‖x‖ = r1  ⊢ ‖cexp ((1 / 2 + x) * ↑u)‖ ≤ rexp (u / 2 + r0 * |u|)
      have : x.re * u ≤ r0 * |u| := (le_abs_self _).trans (by rw [abs_mul]; gcongr; /-> ⊢ |x.re| ≤ r0 -/ linarith [abs_re_le_norm x])
      rw [norm_exp]; gcongr; norm_num; /-> ⊢ (1 / 2 + x.re) * u ≤ u / 2 + r0 * |u| -/ linarith
    --> a : |(LI (fun s => cexp (s * ↑u) * G j s) 1).re / (2 * π) - (LI (fun s => cexp (s * ↑u) * G j s) 0).re / (2 * π) - (∑ i ∈ S, w i * Res Ψ a1 a2 j (δ i) * cexp ((1 / 2 + δ i) * ↑u)).re| ≤ r1 * (rexp (u / 2 + r0 * |u|) * t)
    have e : ∀ i, exp ((1 / 2 + δ i) * u) = exp (δ i * u) * Real.exp (u / 2) := fun i => by push_cast; rw [← exp_add]; /-> i : ι  ⊢ cexp ((1 / 2 + δ i) * ↑u) = cexp (δ i * ↑u + ↑u / 2) -/ ring_nf
    simp only [e, ← mul_assoc, ← Finset.sum_mul, re_mul_ofReal] at a
    --> a : |… - (∑ i ∈ S, w i * Res Ψ a1 a2 j (δ i) * cexp (δ i * ↑u)).re * rexp (u / 2)| ≤ r1 * rexp (u / 2 + r0 * |u|) * t
    have b := (abs_sub_abs_le_abs_sub _ _).trans a
    --> b : |(LI (fun s => cexp (s * ↑u) * G j s) 1).re / (2 * π) - (LI (fun s => cexp (s * ↑u) * G j s) 0).re / (2 * π)| - |(∑ i ∈ S, w i * Res Ψ a1 a2 j (δ i) * cexp (δ i * ↑u)).re * rexp (u / 2)| ≤ r1 * rexp (u / 2 + r0 * |u|) * t
    rw [abs_mul, Real.abs_exp, sub_le_iff_le_add] at b
    --> b : … ≤ r1 * rexp (u / 2 + r0 * |u|) * t + |…| * rexp (u / 2)
    refine b.trans ?_
    --> ⊢ r1 * rexp (u / 2 + r0 * |u|) * t + |(∑ i ∈ S, w i * Res Ψ a1 a2 j (δ i) * cexp (δ i * ↑u)).re| * rexp (u / 2) ≤ …
    grw [moment_bound (mom j hj), show r1 ≤ 1 by linarith]
    --> ⊢ 1 * rexp (u / 2 + r0 * |u|) * t + d * rexp (r0 * |u|) * rexp (u / 2) ≤ …
    rw [sub_sub_cancel, Real.exp_add]; apply le_of_eq; /-> ⊢ 1 * (rexp (u / 2) * rexp (r0 * |u|)) * t + d * rexp (r0 * |u|) * rexp (u / 2) = (d + t) * (rexp (u / 2) * rexp (r0 * |u|)) -/ ring
  obtain ⟨σ, ⟨s1, s2⟩, s0⟩ : ∃ σ : ℝ, (σ ≤ 1 / 8 ∧ ∀ i ∈ S, σ < 1 / 2 - ‖δ i‖) ∧ 0 < σ :=
    ((((eventually_le_nhds (by norm_num)).and (S.eventually_all.2 fun i hi => eventually_lt_nhds (sub_pos.2 (hδ i hi).2))).filter_mono
      nhdsWithin_le_nhds).and (self_mem_nhdsWithin (s := Ioi 0))).exists
  let F := fun s => Ψ s * Einv S w δ s
  obtain ⟨m, nice⟩ := JJ_nice (F := F) (Gr.mul0 sol.fast (.einv p1 hδ)) s0 s1 fun s hs => by
    --> s : ℂ;  hs : |s.re| ≤ σ  ⊢ DifferentiableAt ℂ F s
    have c : cos (π * s) ≠ 0 := cos_ne_re (by grind) (by rintro rfl; norm_num at hs; /-> hs : 1 / 2 ≤ σ  ⊢ False -/ linarith)
    refine (sol.diff s c).mul (.fun_sum fun i hi => (((pp_diff c).sub_const _).inv ?_).const_mul _)
    --> i : ι;  hi : i ∈ S  ⊢ pp s - pp (1 / 2 + δ i) ≠ 0
    have ci := (trig_node (hδ i hi).2 (z i hi)).2
    --> ci : cos (↑π * (1 / 2 + δ i)) ≠ 0
    have := abs_re_le_norm (δ i); have := s2 i hi
    --> this✝ : |(δ i).re| ≤ ‖δ i‖;  this : σ < 1 / 2 - ‖δ i‖
    exact pp_ne c ci (by norm_num; grind) (by rintro rfl; norm_num at hs; /-> c : cos (↑π * (1 / 2 + δ i)) ≠ 0;  hs : |1 / 2 + (δ i).re| ≤ σ  ⊢ False -/ grind)
  --> m : Mom fun k => F (↑k * I);  nice : Nice σ (JJ F 0)
  obtain ⟨⟨C, hC⟩, hK⟩ := m.second
  --> hK : ∀ (u : ℝ), Kop (fun u => (FT (fun k => F (↑k * I)) u).re) u = (FT (fun k => (↑k * I / pp (↑k * I) - 1) * F (↑k * I)) u).re
  --> C : ℝ
  --> hC : ∀ (u t : ℝ), ‖2 * FT (fun k => F (↑k * I)) u - FT (fun k => F (↑k * I)) (u + t) - FT (fun k => F (↑k * I)) (u - t)‖ ≤ C * t ^ 2
  have lin : ∀ {f g h k : ℝ → ℂ} (a b c u : ℝ), Integrable f → Integrable g → Integrable h → (∀ x ≠ 0, k x = a * f x + b * g x + c * h x) →
      (FT k u).re = a * (FT f u).re + b * (FT g u).re + c * (FT h u).re := by
    intro f g h k a b c u hf hg hh e
    --> f g h k : ℝ → ℂ;  a b c u : ℝ;  hf : Integrable f volume;  hg : Integrable g volume
    --> hh : Integrable h volume;  e : ∀ (x : ℝ), x ≠ 0 → k x = ↑a * f x + ↑b * g x + ↑c * h x
    simp only [← re_ofReal_mul, ← add_re, FT, ← integral_const_mul]
    --> ⊢ (∫ (k_1 : ℝ), cexp (↑k_1 * I * ↑u) * k k_1).re = (((∫ (a_1 : ℝ), ↑a * (cexp (↑a_1 * I * ↑u) * f a_1)) + ∫ (a : ℝ), ↑b * (cexp (↑a * I * ↑u) * g a)) + ∫ (a : ℝ), ↑c * (cexp (↑a * I * ↑u) * h a)).re
    have i := fun f hf (a : ℂ) => (wave_int (f := f) hf u).const_mul a
    --> i : ∀ (f : ℝ → ℂ), Integrable f volume → ∀ (a : ℂ), Integrable (fun x => a * (cexp (↑x * I * ↑u) * f x)) volume
    rw [← integral_add (i _ hf _) (i _ hg _), ← integral_add (by exact (i _ hf _).add (i _ hg _)) (i _ hh _)]
    --> ⊢ … = (∫ (a_1 : ℝ), ↑a * (cexp (↑a_1 * I * ↑u) * f a_1) + ↑b * (cexp (↑a_1 * I * ↑u) * g a_1) + ↑c * (cexp (↑a_1 * I * ↑u) * h a_1)).re
    refine congrArg re (integral_congr_ae ?_)
    --> ⊢ (fun k_1 => cexp (↑k_1 * I * ↑u) * k k_1) =ᵐ[volume] fun a_1 => …
    filter_upwards [volume.ae_ne (0 : ℝ)] with x hx
    --> x : ℝ;  hx : x ≠ 0
    --> ⊢ cexp (↑x * I * ↑u) * k x = ↑a * (cexp (↑x * I * ↑u) * f x) + ↑b * (cexp (↑x * I * ↑u) * g x) + ↑c * (cexp (↑x * I * ↑u) * h x)
    rw [e x hx]; /-> ⊢ cexp (↑x * I * ↑u) * (↑a * f x + ↑b * g x + ↑c * h x) = … -/ ring
  have lin := fun k a b c u => lin (k := k) a b c u (iG 0 two_pos 0 (.inl rfl)) (iG 1 one_lt_two 0 (.inl rfl)) m.int
  --> lin : ∀ (k : ℝ → ℂ) (a b c u : ℝ), (∀ (x : ℝ), x ≠ 0 → k x = ↑a * G 0 (↑0 + ↑x * I) + ↑b * G 1 (↑0 + ↑x * I) + ↑c * F (↑x * I)) → (FT k u).re = a * (FT (fun k => G 0 (↑0 + ↑k * I)) u).re + b * (FT (fun k => G 1 (↑0 + ↑k * I)) u).re + c * (FT (fun k => F (↑k * I)) u).re
  have per : ∀ s, Einv S w δ (s + 1) = Einv S w δ s := fun s => by simp only [Einv, pp_add_one]
  refine quasi_of (C := C / (2 * π)) h1 h2 l0 (by linarith) (by linarith) small nice ?_ (fun u h => ?_) (fun u => ?_) (fun u => ?_) (fun u => ?_)
    (dG 0 two_pos) (dG 1 one_lt_two) ?_
  --> ⊢ ContDiff ℝ (↑⊤) (JJ F 0)
  · rw [JJ_zero]; /-> ⊢ ContDiff ℝ ↑⊤ fun u => (FT (fun k => F (↑k * I)) u).re / (2 * π) -/ exact (reCLM.contDiff.comp m.smooth).div_const _
  --> u h : ℝ  ⊢ |2 * JJ F 0 u - JJ F 0 (u + h) - JJ F 0 (u - h)| ≤ C / (2 * π) * h ^ 2
  · simp only [JJ_zero, ← mul_div_assoc, ← sub_div, abs_div, abs_of_pos Real.two_pi_pos, div_mul_eq_mul_div]
    --> ⊢ |2 * (FT (fun k => F (↑k * I)) u).re - (FT (fun k => F (↑k * I)) (u + h)).re - (FT (fun k => F (↑k * I)) (u - h)).re| / (2 * π) ≤ C * h ^ 2 / (2 * π)
    gcongr; /-> ⊢ … ≤ C * h ^ 2 -/ simpa using (abs_re_le_norm _).trans (hC u h)
  --> u : ℝ  ⊢ JJ (G 0) 0 u = Kop (JJ F 0) u + (1 + a1) * JJ F 0 u
  · have : Kop (JJ F 0) u = Kop (fun u => (FT (fun k => F (k * I)) u).re) u / (2 * π) := by
      simp only [JJ_zero, Kop, ← integral_div]; congr 1; ext h; /-> h : ℝ  ⊢ ker h * (2 * ((FT (fun k => F (↑k * I)) u).re / (2 * π)) - (FT (fun k => F (↑k * I)) (u + h)).re / (2 * π) - (FT (fun k => F (↑k * I)) (u - h)).re / (2 * π)) / 2 = ker h * (2 * (FT (fun k => F (↑k * I)) u).re - (FT (fun k => F (↑k * I)) (u + h)).re - (FT (fun k => F (↑k * I)) (u - h)).re) / 2 / (2 * π) -/ ring
    rw [this, hK, lin _ 1 0 (-1 - a1) u fun k _ => by simp [G, F, HH, alp]; ring, JJ_zero F, JJ_eq]
    --> ⊢ rexp (0 * u) * (FT (fun k => G 0 (↑0 + ↑k * I)) u).re / (2 * π) = (1 * (FT (fun k => G 0 (↑0 + ↑k * I)) u).re + 0 * (FT (fun k => G 1 (↑0 + ↑k * I)) u).re + (-1 - a1) * (FT (fun k => F (↑k * I)) u).re) / (2 * π) + (1 + a1) * (fun u => (FT (fun k => F (↑k * I)) u).re / (2 * π)) u
    simp only [zero_mul, Real.exp_zero]; /-> ⊢ … / (2 * π) = (1 * (FT (fun k => G 0 (↑0 + ↑k * I)) u).re + 0 + …) / (2 * π) + (1 + a1) * ((FT (fun k => F (↑k * I)) u).re / (2 * π)) -/ ring
  --> u : ℝ  ⊢ JJ (G 1) 1 u = rexp u * (JJ (G 0) 0 u + (a2 - a1) * JJ F 0 u)
  · rw [JJ_zero F, JJ_eq, JJ_eq, lin _ 1 0 (a2 - a1) u fun k _ => by
      --> k : ℝ;  x✝ : k ≠ 0
      --> ⊢ G 1 (↑1 + ↑k * I) = ↑1 * G 0 (↑0 + ↑k * I) + ↑0 * G 1 (↑0 + ↑k * I) + ↑(a2 - a1) * F (↑k * I)
      rw [ofReal_one, add_comm]; simp only [G, F, HH, per, pp_add_one]; simp [alp]; /-> ⊢ (↑k * I / pp (↑k * I) + ↑a2) * Ψ (↑k * I) * Einv S w δ (↑k * I) = (↑k * I / pp (↑k * I) + ↑a1) * Ψ (↑k * I) * Einv S w δ (↑k * I) + (↑a2 - ↑a1) * (Ψ (↑k * I) * Einv S w δ (↑k * I)) -/ ring]
    --> ⊢ rexp (1 * u) * (1 * (FT (fun k => G 0 (↑0 + ↑k * I)) u).re + 0 * (FT (fun k => G 1 (↑0 + ↑k * I)) u).re + (a2 - a1) * (FT (fun k => F (↑k * I)) u).re) / (2 * π) = rexp u * (rexp (0 * u) * (FT (fun k => G 0 (↑0 + ↑k * I)) u).re / (2 * π) + (a2 - a1) * (fun u => (FT (fun k => F (↑k * I)) u).re / (2 * π)) u)
    simp only [zero_mul, Real.exp_zero, one_mul]; /-> ⊢ rexp u * (… + 0 + …) / (2 * π) = rexp u * (… / (2 * π) + (a2 - a1) * ((FT (fun k => F (↑k * I)) u).re / (2 * π))) -/ ring
  --> u : ℝ  ⊢ JJ (G 0) 1 u = rexp u * (-JJ (G 1) 0 u - 2 * JJ (G 0) 0 u + (a1 - a2 + lam) * JJ F 0 u)
  · rw [JJ_zero F, JJ_eq, JJ_eq, JJ_eq, lin _ (-2) (-1) (a1 - a2 + lam) u fun k hk => by
      --> k : ℝ;  hk : k ≠ 0
      --> ⊢ G 0 (↑1 + ↑k * I) = ↑(-2) * G 0 (↑0 + ↑k * I) + ↑(-1) * G 1 (↑0 + ↑k * I) + ↑(a1 - a2 + lam) * F (↑k * I)
      have n : (k * I : ℂ).im ≠ 0 := by simpa
      have := sol.eqn (k * I) (div_ne_zero (sin_ne_im n) (mul_ne_zero pi0 (cos_ne_im n)))
      --> this : ((↑k * I + 1) / pp (↑k * I) + ↑a1) * Ψ (↑k * I + 1) + (2 * (↑k * I) / pp (↑k * I) + ↑a1 + ↑a2 - ↑lam) * Ψ (↑k * I) + ((↑k * I - 1) / pp (↑k * I) + ↑a2) * Ψ (↑k * I - 1) = 0
      rw [ofReal_one, add_comm]; simp only [G, F, HH, per, pp_add_one]; simp [alp]
      --> ⊢ ((↑k * I + 1) / pp (↑k * I) + ↑a1) * Ψ (↑k * I + 1) * Einv S w δ (↑k * I) = -(2 * ((↑k * I / pp (↑k * I) + ↑a1) * Ψ (↑k * I) * Einv S w δ (↑k * I))) + -(((↑k * I - 1) / pp (↑k * I) + ↑a2) * Ψ (↑k * I - 1) * Einv S w δ (↑k * I)) + (↑a1 - ↑a2 + ↑lam) * (Ψ (↑k * I) * Einv S w δ (↑k * I))
      linear_combination Einv S w δ (k * I) * this]
    --> ⊢ rexp (1 * u) * (-2 * (FT (fun k => G 0 (↑0 + ↑k * I)) u).re + -1 * (FT (fun k => G 1 (↑0 + ↑k * I)) u).re + (a1 - a2 + lam) * (FT (fun k => F (↑k * I)) u).re) / (2 * π) = rexp u * (-(rexp (0 * u) * (FT (fun k => G 1 (↑0 + ↑k * I)) u).re / (2 * π)) - 2 * (rexp (0 * u) * (FT (fun k => G 0 (↑0 + ↑k * I)) u).re / (2 * π)) + (a1 - a2 + lam) * (fun u => (FT (fun k => F (↑k * I)) u).re / (2 * π)) u)
    simp only [zero_mul, Real.exp_zero, one_mul]; /-> ⊢ rexp u * … / (2 * π) = rexp u * (-(… / (2 * π)) - 2 * (… / (2 * π)) + (a1 - a2 + lam) * ((FT (fun k => F (↑k * I)) u).re / (2 * π))) -/ ring
  --> ⊢ 2 ≤ |(∫ (u : ℝ) in Iic 0, JJ (G 0) 1 u * rexp (-(u / 2))) + ∫ (u : ℝ) in Ioi 0, JJ (G 0) 0 u * rexp (-(u / 2))|
  · rw [half_line (c := 1) (iG 0 two_pos 1 (.inr rfl)) (integrableOn_exp_mul_Iic (by norm_num) 0)
        (fun z h => by rw [integral_exp_mul_complex_Iic (by linarith)]; /-> z : ℂ;  h : z.re = 1 - 1 / 2  ⊢ cexp (z * ↑0) / z = ↑1 / z -/ simp),
      half_line (c := -1) (iG 0 two_pos 0 (.inl rfl)) (integrableOn_exp_mul_Ioi (by norm_num) 0)
        (fun z h => by rw [integral_exp_mul_complex_Ioi (by linarith)]; /-> z : ℂ;  h : z.re = 0 - 1 / 2  ⊢ -cexp (z * ↑0) / z = ↑(-1) / z -/ simp)]
    --> ⊢ 2 ≤ |1 * (LI (fun s => (s - 1 / 2)⁻¹ * G 0 s) 1).re / (2 * π) + -1 * (LI (fun s => (s - 1 / 2)⁻¹ * G 0 s) 0).re / (2 * π)|
    have a := (main 0 two_pos (fun s => (s - 1 / 2)⁻¹) (fun s _ n => .inv (by fun_prop) (sub_ne_zero.2 n)) (.inv_sub (1 / 2))).2 r1⁻¹ fun x hx => by simp [hx]
    --> a : |(LI (fun s => (s - 1 / 2)⁻¹ * G 0 s) 1).re / (2 * π) - (LI (fun s => (s - 1 / 2)⁻¹ * G 0 s) 0).re / (2 * π) - (∑ i ∈ S, w i * Res Ψ a1 a2 0 (δ i) * (1 / 2 + δ i - 1 / 2)⁻¹).re| ≤ r1 * (r1⁻¹ * t)
    simp only [add_sub_cancel_left, mul_inv_cancel_left₀ p1.ne'] at a
    --> a : |… - (∑ x ∈ S, w x * Res Ψ a1 a2 0 (δ x) * (δ x)⁻¹).re| ≤ t
    rw [abs_sub_comm] at a
    --> a : |… - ((LI (fun s => (s - 1 / 2)⁻¹ * G 0 s) 1).re / (2 * π) - (LI (fun s => (s - 1 / 2)⁻¹ * G 0 s) 0).re / (2 * π))| ≤ t
    rw [one_mul, neg_one_mul, neg_div, ← sub_eq_add_neg]
    --> ⊢ 2 ≤ |… / (2 * π) - … / (2 * π)|
    linarith [(abs_sub_abs_le_abs_sub _ _).trans a]

end TH
end

/-! Bounds on the Gamma function and Kummer's function, and Stirling's series. -/
noncomputable section
namespace TH
open Complex MeasureTheory Finset Filter Topology ComplexConjugate
open scoped Real

def rg (w : ℂ) : ℂ := (Gamma w)⁻¹
def ph (a : ℂ) (n : ℕ) : ℂ := ∏ j ∈ range n, (a + j)
def kt (a c z : ℂ) (n : ℕ) : ℂ := ph a n * z ^ n / n.factorial * rg (c + n)
def KM (a c z : ℂ) : ℂ := ∑' n, kt a c z n
def LG (c r : ℝ) : ℝ := π * c / 2 + r + Real.log r
def LK (a c r t : ℝ) : ℝ := LG c r - (a + 2) * Real.log (1 - t)

lemma rg_step (w : ℂ) : rg w = w * rg (w + 1) := one_div_Gamma_eq_self_mul_one_div_Gamma_add_one w
@[simp] lemma ph_zero (a : ℂ) : ph a 0 = 1 := rfl
lemma ph_succ (a : ℂ) (n : ℕ) : ph a (n + 1) = ph a n * (a + n) := prod_range_succ _ _
lemma ph_add (a : ℂ) (n m : ℕ) : ph a (n + m) = ph a n * ph (a + n) m := by simp [ph, prod_range_add, add_assoc]
lemma ph_succ' (a : ℂ) (n : ℕ) : ph a (n + 1) = a * ph (a + 1) n := by rw [add_comm, ph_add]; simp [ph_succ]

lemma rg_shift (w : ℂ) (n : ℕ) : rg w = ph w n * rg (w + n) := by
  induction n with
  --> ⊢ rg w = ph w 0 * rg (w + ↑0)
  | zero => simp
  --> ih : rg w = ph w n * rg (w + ↑n)  ⊢ rg w = ph w (n + 1) * rg (w + ↑(n + 1))
  | succ n ih => rw [ih, rg_step, ph_succ]; push_cast; /-> ⊢ ph w n * ((w + ↑n) * rg (w + ↑n + 1)) = ph w n * (w + ↑n) * rg (w + (↑n + 1)) -/ ring_nf

lemma gamma_lower {w : ℂ} (h : 1 / 2 ≤ w.re) : Real.Gamma w.re ≤ ‖Gamma w‖ * Real.exp (π * |w.im| / 2) := by
  let v : ℂ := ⟨1 / 2, w.im⟩
  have a : ‖Gamma v‖ * ‖Gamma w.re‖ ≤ ‖Gamma w‖ * ‖Gamma (1 / 2 : ℝ)‖ := by
    have T := fun s => (GammaSeq_tendsto_Gamma s).norm
    --> T : ∀ (s : ℂ), Tendsto (fun x => ‖s.GammaSeq x‖) atTop (𝓝 ‖Gamma s‖)
    refine le_of_tendsto_of_tendsto ((T _).mul (T _)) ((T _).mul (T _)) ?_
    --> ⊢ (fun x => ‖v.GammaSeq x‖ * ‖(↑w.re).GammaSeq x‖) ≤ᶠ[atTop] fun x => ‖w.GammaSeq x‖ * ‖(↑(1 / 2)).GammaSeq x‖
    filter_upwards [eventually_gt_atTop 0] with n hn
    --> n : ℕ;  hn : 0 < n
    --> ⊢ ‖v.GammaSeq n‖ * ‖(↑w.re).GammaSeq n‖ ≤ ‖w.GammaSeq n‖ * ‖(↑(1 / 2)).GammaSeq n‖
    simp only [GammaSeq, norm_div, norm_mul, norm_natCast_cpow_of_pos hn, ofReal_re, norm_prod, div_mul_div_comm, ← prod_mul_distrib]
    --> ⊢ ↑n ^ v.re * ‖↑n.factorial‖ * (↑n ^ w.re * ‖↑n.factorial‖) / ∏ x ∈ range (n + 1), ‖v + ↑x‖ * ‖↑w.re + ↑x‖ ≤ ↑n ^ w.re * ‖↑n.factorial‖ * (↑n ^ (1 / 2) * ‖↑n.factorial‖) / ∏ x ∈ range (n + 1), ‖w + ↑x‖ * ‖↑(1 / 2) + ↑x‖
    rw [mul_comm]
    --> ⊢ ↑n ^ w.re * ‖↑n.factorial‖ * (↑n ^ v.re * ‖↑n.factorial‖) / … ≤ …
    refine div_le_div_of_nonneg_left (by positivity) (prod_pos fun j _ => ?_) (prod_le_prod (fun _ _ => by positivity) fun j _ => ?_)
    --> j : ℕ;  x✝ : j ∈ range (n + 1)  ⊢ 0 < ‖w + ↑j‖ * ‖↑(1 / 2) + ↑j‖
    · have : 0 < w.re := by linarith
      refine mul_pos (norm_pos_iff.2 (ne_zero_of_re_pos ?_)) (norm_pos_iff.2 (ne_zero_of_re_pos ?_)) <;> simp <;> positivity
    --> j : ℕ;  x✝ : j ∈ range (n + 1)  ⊢ ‖w + ↑j‖ * ‖↑(1 / 2) + ↑j‖ ≤ ‖v + ↑j‖ * ‖↑w.re + ↑j‖
    · refine le_of_sq_le_sq ?_ (by positivity)
      --> ⊢ (‖w + ↑j‖ * ‖↑(1 / 2) + ↑j‖) ^ 2 ≤ (‖v + ↑j‖ * ‖↑w.re + ↑j‖) ^ 2
      simp only [mul_pow, Complex.sq_norm, normSq_apply, add_re, add_im, natCast_re, natCast_im, ofReal_re, ofReal_im, v]
      --> ⊢ ((w.re + ↑j) * (w.re + ↑j) + (w.im + 0) * (w.im + 0)) * ((1 / 2 + ↑j) * (1 / 2 + ↑j) + (0 + 0) * (0 + 0)) ≤ ((1 / 2 + ↑j) * (1 / 2 + ↑j) + (w.im + 0) * (w.im + 0)) * ((w.re + ↑j) * (w.re + ↑j) + (0 + 0) * (0 + 0))
      have : (1 / 2 + j : ℝ) ^ 2 * w.im ^ 2 ≤ (w.re + j) ^ 2 * w.im ^ 2 := by gcongr
      linarith
  have r := Gamma_mul_Gamma_one_sub v
  --> r : Gamma v * Gamma (1 - v) = ↑π / sin (↑π * v)
  rw [show 1 - v = conj v by apply Complex.ext <;> norm_num [v], Gamma_conj, sin_as_cos] at r
  --> r : Gamma v * (starRingEnd ℂ) (Gamma v) = ↑π / cos (↑π * (v - 1 / 2))
  replace r := congrArg norm r
  --> r : ‖Gamma v * (starRingEnd ℂ) (Gamma v)‖ = ‖↑π / cos (↑π * (v - 1 / 2))‖
  have g0 : 0 < ‖Gamma v‖ := norm_pos_iff.2 (Gamma_ne_zero_of_re_pos (by norm_num [v]))
  rw [norm_mul, norm_conj, norm_div, norm_real, Real.norm_of_nonneg Real.pi_pos.le] at r
  --> r : ‖Gamma v‖ * ‖Gamma v‖ = π / ‖cos (↑π * (v - 1 / 2))‖
  have c : ‖cos (π * (v - 1 / 2))‖ ≤ Real.exp (π * |w.im|) := by simpa [abs_of_pos Real.pi_pos, v] using (cos_bounds (π * (v - 1 / 2))).2
  have s : √π ≤ ‖Gamma v‖ * Real.exp (π * |w.im| / 2) := by
    rw [Real.sqrt_le_left (by positivity), mul_pow, sq, sq, ← Real.exp_add, add_halves]
    --> ⊢ π ≤ ‖Gamma v‖ * ‖Gamma v‖ * rexp (π * |w.im|)
    rw [eq_div_iff (fun e => by rw [e, div_zero] at r; nlinarith)] at r
    --> r : ‖Gamma v‖ * ‖Gamma v‖ * ‖cos (↑π * (v - 1 / 2))‖ = π
    grw [← c]; /-> ⊢ π ≤ ‖Gamma v‖ * ‖Gamma v‖ * ‖cos (↑π * (v - 1 / 2))‖ -/ exact r.ge
  rw [Gamma_ofReal, Gamma_ofReal, norm_real, norm_real, Real.Gamma_one_half_eq, Real.norm_of_nonneg (Real.sqrt_nonneg _)] at a
  --> a : ‖Gamma v‖ * ‖Real.Gamma w.re‖ ≤ ‖Gamma w‖ * √π
  grw [s] at a
  --> a : ‖Gamma v‖ * ‖Real.Gamma w.re‖ ≤ ‖Gamma w‖ * (‖Gamma v‖ * rexp (π * |w.im| / 2))
  exact (Real.le_norm_self _).trans (le_of_mul_le_mul_left (by linarith) g0)

lemma real_gamma_lower {s r : ℝ} (hs : 1 ≤ s) (hr : 0 < r) : Real.exp (-r + (s - 1) * Real.log r) ≤ Real.Gamma s := by
  have i := Real.GammaIntegral_convergent (s := s) (by linarith)
  --> i : IntegrableOn (fun x => rexp (-x) * x ^ (s - 1)) (Set.Ioi 0) volume
  rw [Real.Gamma_eq_integral (by linarith), Real.exp_add, mul_comm (s - 1), ← Real.rpow_def_of_pos hr, ← integral_exp_neg_Ioi, ← integral_mul_const]
  --> ⊢ ∫ (a : ℝ) in Set.Ioi r, rexp (-a) * r ^ (s - 1) ≤ ∫ (x : ℝ) in Set.Ioi 0, rexp (-x) * x ^ (s - 1)
  have sub := Set.Ioi_subset_Ioi hr.le
  --> sub : Set.Ioi r ⊆ Set.Ioi 0
  refine le_trans (setIntegral_mono_on ((integrableOn_exp_neg_Ioi r).mul_const _) (i.mono_set sub) measurableSet_Ioi fun x (hx : r < x) => ?_)
    (setIntegral_mono_set i (ae_restrict_of_forall_mem measurableSet_Ioi fun x (hx : 0 < x) => by simp only [Pi.zero_apply]; positivity) (.of_forall sub))
  --> x : ℝ;  hx : r < x  ⊢ rexp (-x) * r ^ (s - 1) ≤ rexp (-x) * x ^ (s - 1)
  gcongr

variable {a c z : ℂ} {A C r t : ℝ}

lemma rg_bound (hc : ‖c‖ ≤ C) (hr : C + 1 ≤ r) (n : ℕ) : ‖rg (c + n)‖ ≤ Real.exp (LG C r - c.re * Real.log r) / r ^ n := by
  have r0 : 0 < r := by linarith [norm_nonneg c]
  have base : ∀ n : ℕ, 1 ≤ c.re + n → ‖rg (c + n)‖ ≤ Real.exp (LG C r - c.re * Real.log r) / r ^ n := by
    intro n h
    --> h : 1 ≤ c.re + ↑n
    have := (real_gamma_lower h r0).trans (gamma_lower (w := c + n) (by simp only [add_re, natCast_re]; /-> ⊢ 1 / 2 ≤ c.re + ↑n -/ linarith))
    --> this : rexp (-r + (c.re + ↑n - 1) * Real.log r) ≤ ‖Gamma (c + ↑n)‖ * rexp (π * |(c + ↑n).im| / 2)
    rw [← div_le_iff₀ (Real.exp_pos _), ← Real.exp_sub] at this
    --> this : rexp (-r + (c.re + ↑n - 1) * Real.log r - π * |(c + ↑n).im| / 2) ≤ ‖Gamma (c + ↑n)‖
    rw [rg, norm_inv, ← Real.exp_log (pow_pos r0 n), ← Real.exp_sub]
    --> ⊢ ‖Gamma (c + ↑n)‖⁻¹ ≤ rexp (LG C r - c.re * Real.log r - Real.log (r ^ n))
    refine (inv_anti₀ (Real.exp_pos _) this).trans ?_
    --> ⊢ (rexp (-r + (c.re + ↑n - 1) * Real.log r - π * |(c + ↑n).im| / 2))⁻¹ ≤ …
    rw [← Real.exp_neg, Real.exp_le_exp]
    --> ⊢ -(-r + (c.re + ↑n - 1) * Real.log r - π * |(c + ↑n).im| / 2) ≤ LG C r - c.re * Real.log r - Real.log (r ^ n)
    simp only [LG, Real.log_pow, add_im, natCast_im, add_zero]
    --> ⊢ -(-r + (c.re + ↑n - 1) * Real.log r - π * |c.im| / 2) ≤ π * C / 2 + r + Real.log r - c.re * Real.log r - ↑n * Real.log r
    nlinarith [Real.pi_pos, (abs_im_le_norm c).trans hc]
  obtain ⟨m, hm⟩ := exists_nat_ge (1 - c.re - n)
  --> m : ℕ;  hm : 1 - c.re - ↑n ≤ ↑m
  induction m generalizing n with
  --> hm : 1 - c.re - ↑n ≤ ↑0
  | zero => exact base n (by push_cast at hm; /-> hm : 1 - c.re - ↑n ≤ 0  ⊢ 1 ≤ c.re + ↑n -/ linarith)
  | succ m ih =>
    --> ih : ∀ (n : ℕ), 1 - c.re - ↑n ≤ ↑m → ‖rg (c + ↑n)‖ ≤ rexp (LG C r - c.re * Real.log r) / r ^ n
    --> hm : 1 - c.re - ↑n ≤ ↑(m + 1)
    rcases le_total 1 (c.re + n) with h | h
    --> h : 1 ≤ c.re + ↑n
    · exact base n h
    --> h : c.re + ↑n ≤ 1
    have : ‖c + n‖ ≤ r := by
      refine le_trans (abs_le_of_sq_le_sq' ?_ (by positivity)).2 (show ‖c‖ + 1 ≤ r by linarith)
      --> ⊢ ‖c + ↑n‖ ^ 2 ≤ (‖c‖ + 1) ^ 2
      have : (c.re + n) ^ 2 ≤ c.re ^ 2 + 1 := by rcases le_total 0 (c.re + n) with g | g <;> nlinarith [n.cast_nonneg (α := ℝ)]
      rw [add_sq ‖c‖]; simp only [Complex.sq_norm, normSq_apply, add_re, add_im, natCast_re, natCast_im]
      --> ⊢ (c.re + ↑n) * (c.re + ↑n) + (c.im + 0) * (c.im + 0) ≤ c.re * c.re + c.im * c.im + 2 * ‖c‖ * 1 + 1 ^ 2
      linarith [norm_nonneg c]
    rw [rg_step, add_assoc, ← Nat.cast_succ]
    --> ⊢ ‖(c + ↑n) * rg (c + ↑n.succ)‖ ≤ rexp (LG C r - c.re * Real.log r) / r ^ n
    refine (norm_mul_le_of_le this (ih (n + 1) (by push_cast at *; linarith))).trans (le_of_eq ?_)
    --> ⊢ r * (rexp (LG C r - c.re * Real.log r) / r ^ (n + 1)) = rexp (LG C r - c.re * Real.log r) / r ^ n
    rw [pow_succ]; /-> ⊢ r * (rexp (LG C r - c.re * Real.log r) / (r ^ n * r)) = rexp (LG C r - c.re * Real.log r) / r ^ n -/ field_simp

lemma kt_bound {m : ℕ} (ha : ‖a‖ ≤ m) (hc : ‖c‖ ≤ C) (hr : C + 1 ≤ r) (hz : ‖z‖ ≤ r * t) (n : ℕ) :
    ‖kt a c z n‖ ≤ Real.exp (LG C r - c.re * Real.log r) * ((n + m).choose m * t ^ n) := by
  have r0 : 0 < r := by linarith [norm_nonneg c]
  have t0 : 0 ≤ t := nonneg_of_mul_nonneg_right ((norm_nonneg _).trans hz) r0
  have : ‖ph a n‖ ≤ (m + 1).ascFactorial n := by
    induction n with
    --> ⊢ ‖ph a 0‖ ≤ ↑((m + 1).ascFactorial 0)
    | zero => simp
    | succ n ih =>
      --> ih : ‖ph a n‖ ≤ ↑((m + 1).ascFactorial n)  ⊢ ‖ph a (n + 1)‖ ≤ ↑((m + 1).ascFactorial (n + 1))
      rw [ph_succ, Nat.ascFactorial_succ, mul_comm]; push_cast
      --> ⊢ ‖(a + ↑n) * ph a n‖ ≤ (↑m + 1 + ↑n) * ↑((m + 1).ascFactorial n)
      exact norm_mul_le_of_le ((norm_add_le _ _).trans (by simp; linarith)) ih
  rw [Nat.ascFactorial_eq_factorial_mul_choose, add_comm, Nat.choose_symm_add] at this
  --> this : ‖ph a n‖ ≤ ↑(n.factorial * (n + m).choose m)
  rw [kt, norm_mul, norm_div, norm_mul, norm_pow, Complex.norm_natCast]
  --> ⊢ ‖ph a n‖ * ‖z‖ ^ n / ↑n.factorial * ‖rg (c + ↑n)‖ ≤ …
  grw [this, hz, rg_bound hc hr]
  --> ⊢ ↑(n.factorial * (n + m).choose m) * (r * t) ^ n / ↑n.factorial * (rexp (LG C r - c.re * Real.log r) / r ^ n) ≤ …
  apply le_of_eq; rw [mul_pow]; push_cast; /-> ⊢ ↑n.factorial * ↑((n + m).choose m) * (r ^ n * t ^ n) / ↑n.factorial * … = … -/ field_simp

lemma kt_sum (a c z : ℂ) : HasSum (kt a c z) (KM a c z) :=
  (((summable_choose_mul_geometric_of_norm_lt_one _ (r := (1 / 2 : ℝ)) (by norm_num)).mul_left _).of_norm_bounded
    (kt_bound (r := ‖c‖ + 1 + 2 * ‖z‖) (Nat.le_ceil ‖a‖) le_rfl (by simp) (by linarith [norm_nonneg c]))).hasSum

lemma KM_tail (ha : ‖a‖ ≤ A) (hc : ‖c‖ ≤ C) (hr : C + 1 ≤ r) (hz : ‖z‖ ≤ r * t) (t0 : 0 < t) (t1 : t < 1) (N : ℕ) :
    ‖KM a c z - ∑ n ∈ range N, kt a c z n‖ ≤ Real.exp (LK A C r t - c.re * Real.log r) * (‖z‖ / (r * t)) ^ N := by
  have r0 : 0 < r := by linarith [norm_nonneg c]
  have y1 : ‖z‖ / (r * t) ≤ 1 := (div_le_one (by positivity)).2 hz
  have y0 : 0 ≤ ‖z‖ / (r * t) := by positivity
  have g := (hasSum_nat_add_iff' N).2 (hasSum_choose_mul_geometric_of_norm_lt_one ⌈‖a‖⌉₊ (r := t) (by rwa [Real.norm_of_nonneg t0.le]))
  --> g : HasSum (fun n => ↑((n + N + ⌈‖a‖⌉₊).choose ⌈‖a‖⌉₊) * t ^ (n + N)) (1 / (1 - t) ^ (⌈‖a‖⌉₊ + 1) - ∑ i ∈ range N, ↑((i + ⌈‖a‖⌉₊).choose ⌈‖a‖⌉₊) * t ^ i)
  refine (((hasSum_nat_add_iff' N).2 (kt_sum a c z)).norm_le_of_bounded
    ((g.mul_left (Real.exp (LG C r - c.re * Real.log r))).mul_right ((‖z‖ / (r * t)) ^ N)) fun n => ?_).trans ?_
  --> n : ℕ
  --> ⊢ ‖kt a c z (n + N)‖ ≤ rexp (LG C r - c.re * Real.log r) * (↑((n + N + ⌈‖a‖⌉₊).choose ⌈‖a‖⌉₊) * t ^ (n + N)) * (‖z‖ / (r * t)) ^ N
  · refine (kt_bound (t := t * (‖z‖ / (r * t))) (Nat.le_ceil _) hc hr (le_of_eq (by field_simp)) _).trans ?_
    --> ⊢ rexp (LG C r - c.re * Real.log r) * (↑((n + N + ⌈‖a‖⌉₊).choose ⌈‖a‖⌉₊) * (t * (‖z‖ / (r * t))) ^ (n + N)) ≤ …
    simp only [mul_pow, ← mul_assoc]
    --> ⊢ rexp (LG C r - c.re * Real.log r) * ↑((n + N + ⌈‖a‖⌉₊).choose ⌈‖a‖⌉₊) * t ^ (n + N) * (‖z‖ / (r * t)) ^ (n + N) ≤ rexp (LG C r - c.re * Real.log r) * ↑((n + N + ⌈‖a‖⌉₊).choose ⌈‖a‖⌉₊) * t ^ (n + N) * (‖z‖ / (r * t)) ^ N
    exact mul_le_mul_of_nonneg_left (pow_le_pow_of_le_one y0 y1 (by omega)) (by positivity)
  --> ⊢ rexp (LG C r - c.re * Real.log r) * (1 / (1 - t) ^ (⌈‖a‖⌉₊ + 1) - ∑ i ∈ range N, ↑((i + ⌈‖a‖⌉₊).choose ⌈‖a‖⌉₊) * t ^ i) * (‖z‖ / (r * t)) ^ N ≤ …
  · rw [LK, sub_right_comm, sub_eq_add_neg _ ((A + 2) * _), Real.exp_add]
    --> ⊢ … ≤ rexp (LG C r - c.re * Real.log r) * rexp (-((A + 2) * Real.log (1 - t))) * (‖z‖ / (r * t)) ^ N
    gcongr
    --> ⊢ 1 / (1 - t) ^ (⌈‖a‖⌉₊ + 1) - … ≤ …
    refine (sub_le_self _ (by positivity)).trans ?_
    --> ⊢ 1 / (1 - t) ^ (⌈‖a‖⌉₊ + 1) ≤ rexp (-((A + 2) * Real.log (1 - t)))
    have := sub_pos.2 t1
    --> this : 0 < 1 - t
    rw [← Real.log_le_iff_le_exp (by positivity), one_div, Real.log_inv, Real.log_pow]; push_cast
    --> ⊢ -((↑⌈‖a‖⌉₊ + 1) * Real.log (1 - t)) ≤ -((A + 2) * Real.log (1 - t))
    nlinarith [Real.log_nonpos this.le (by linarith), Nat.ceil_lt_add_one (norm_nonneg a)]

lemma KM_bound (ha : ‖a‖ ≤ A) (hc : ‖c‖ ≤ C) (hr : C + 1 ≤ r) (hz : ‖z‖ ≤ r * t) (t0 : 0 < t) (t1 : t < 1) :
    ‖KM a c z‖ ≤ Real.exp (LK A C r t - c.re * Real.log r) := by simpa using KM_tail ha hc hr hz t0 t1 0

lemma re_log (hc : ‖c‖ ≤ C) (hr : C + 1 ≤ r) (x : ℝ) : x - c.re * Real.log r ≤ x + C * Real.log r := by
  nlinarith [Real.log_nonneg (x := r) (by linarith [norm_nonneg c]), (abs_le.1 ((abs_re_le_norm c).trans hc)).1]

lemma KM_diff {a c z : ℂ → ℂ} {s : ℂ} (ha : AnalyticAt ℂ a s) (hc : AnalyticAt ℂ c s) (hz : AnalyticAt ℂ z s) :
    DifferentiableAt ℂ (fun s => KM (a s) (c s) (z s)) s := by
  obtain ⟨m, hm⟩ := exists_nat_gt (max ‖a s‖ (max ‖c s‖ ‖z s‖))
  --> m : ℕ;  hm : max ‖a s‖ (max ‖c s‖ ‖z s‖) < ↑m
  simp only [max_lt_iff] at hm
  --> hm : ‖a s‖ < ↑m ∧ ‖c s‖ < ↑m ∧ ‖z s‖ < ↑m
  have ev : ∀ f : ℂ → ℂ, AnalyticAt ℂ f s → ‖f s‖ < m → ∀ᶠ x in 𝓝 s, DifferentiableAt ℂ f x ∧ ‖f x‖ ≤ m := fun f h l =>
    (h.eventually_analyticAt.mono fun _ h => h.differentiableAt).and (h.continuousAt.norm.eventually (eventually_le_nhds l))
  obtain ⟨U, h, o, mem⟩ := eventually_nhds_iff.1 ((ev a ha hm.1).and ((ev c hc hm.2.1).and (ev z hz hm.2.2)))
  --> U : Set ℂ
  --> h : ∀ y ∈ U, (DifferentiableAt ℂ a y ∧ ‖a y‖ ≤ ↑m) ∧ (DifferentiableAt ℂ c y ∧ ‖c y‖ ≤ ↑m) ∧ DifferentiableAt ℂ z y ∧ ‖z y‖ ≤ ↑m
  --> o : IsOpen U;  mem : s ∈ U
  have hr : (m : ℝ) + 1 ≤ 2 * m + 1 := by linarith [m.cast_nonneg (α := ℝ)]
  refine (differentiableOn_tsum_of_summable_norm ((summable_choose_mul_geometric_of_norm_lt_one m (r := (1 / 2 : ℝ)) (by norm_num)).mul_left
    (Real.exp (LG m (2 * m + 1) + m * Real.log (2 * m + 1)))) (fun n x hx => ?_) o fun n x hx => ?_).differentiableAt (o.mem_nhds mem)
  --> n : ℕ;  x : ℂ;  hx : x ∈ U  ⊢ DifferentiableWithinAt ℂ (fun s => kt (a s) (c s) (z s) n) U x
  all_goals obtain ⟨⟨da, ba⟩, ⟨dc, bc⟩, dz, bz⟩ := h x hx
  --> da : DifferentiableAt ℂ a x;  ba : ‖a x‖ ≤ ↑m;  dc : DifferentiableAt ℂ c x;  bc : ‖c x‖ ≤ ↑m
  --> dz : DifferentiableAt ℂ z x;  bz : ‖z x‖ ≤ ↑m
  · exact DifferentiableAt.differentiableWithinAt (.mul (by unfold ph; fun_prop) ((differentiable_one_div_Gamma _).comp x (dc.add_const _)))
  --> da : DifferentiableAt ℂ a x;  ba : ‖a x‖ ≤ ↑m;  dc : DifferentiableAt ℂ c x;  bc : ‖c x‖ ≤ ↑m
  --> dz : DifferentiableAt ℂ z x;  bz : ‖z x‖ ≤ ↑m
  --> ⊢ ‖kt (a x) (c x) (z x) n‖ ≤ rexp (LG (↑m) (2 * ↑m + 1) + ↑m * Real.log (2 * ↑m + 1)) * (↑((n + m).choose m) * (1 / 2) ^ n)
  · exact (kt_bound (t := 1 / 2) ba bc hr (by linarith) n).trans (by grw [re_log bc hr])

lemma KM_rec (a c z : ℂ) : (c - a) * KM (a - 1) c z + (2 * a - c + z) * KM a c z - a * KM (a + 1) c z = 0 := by
  have h := (hasSum_nat_add_iff' 1).2 ((((kt_sum (a - 1) c z).mul_left (c - a)).add ((kt_sum a c z).mul_left (2 * a - c))).sub
    ((kt_sum (a + 1) c z).mul_left a))
  --> h : HasSum (fun n => (c - a) * kt (a - 1) c z (n + 1) + (2 * a - c) * kt a c z (n + 1) - a * kt (a + 1) c z (n + 1)) ((c - a) * KM (a - 1) c z + (2 * a - c) * KM a c z - a * KM (a + 1) c z - ∑ i ∈ range 1, ((c - a) * kt (a - 1) c z i + (2 * a - c) * kt a c z i - a * kt (a + 1) c z i))
  have := h.unique (((kt_sum a c z).mul_left (-z)).congr_fun fun n => by
    --> n : ℕ
    --> ⊢ (c - a) * kt (a - 1) c z (n + 1) + (2 * a - c) * kt a c z (n + 1) - a * kt (a + 1) c z (n + 1) = -z * kt a c z n
    have e : a * ph (a + 1) (n + 1) = ph a n * (a + n) * (a + (n + 1)) := by rw [← ph_succ', ph_succ, ph_succ]; /-> ⊢ ph a n * (a + ↑n) * (a + ↑(n + 1)) = ph a n * (a + ↑n) * (a + (↑n + 1)) -/ simp
    simp only [kt, ← mul_assoc, ← mul_div_assoc, e]
    --> ⊢ (c - a) * ph (a - 1) (n + 1) * z ^ (n + 1) / ↑(n + 1).factorial * rg (c + ↑(n + 1)) + (2 * a - c) * ph a (n + 1) * z ^ (n + 1) / ↑(n + 1).factorial * rg (c + ↑(n + 1)) - ph a n * (a + ↑n) * (a + (↑n + 1)) * z ^ (n + 1) / ↑(n + 1).factorial * rg (c + ↑(n + 1)) = -z * ph a n * z ^ n / ↑n.factorial * rg (c + ↑n)
    rw [ph_succ' (a - 1), sub_add_cancel, ph_succ, rg_step (c + n), Nat.factorial_succ, add_assoc c]
    --> ⊢ (c - a) * ((a - 1) * ph a n) * z ^ (n + 1) / ↑((n + 1) * n.factorial) * rg (c + ↑(n + 1)) + (2 * a - c) * (ph a n * (a + ↑n)) * z ^ (n + 1) / ↑((n + 1) * n.factorial) * rg (c + ↑(n + 1)) - … / ↑((n + 1) * n.factorial) * rg (c + ↑(n + 1)) = -z * ph a n * z ^ n / ↑n.factorial * ((c + ↑n) * rg (c + (↑n + 1)))
    have := Nat.cast_add_one_ne_zero (R := ℂ) n
    --> this : ↑n + 1 ≠ 0
    push_cast; field_simp; /-> ⊢ ph a n * z ^ (n + 1) * rg (c + (↑n + 1)) * ((c - a) * (a - 1) + (a * 2 - c) * (a + ↑n) - (a + ↑n) * (a + (↑n + 1))) / ↑n.factorial = -(ph a n * (↑n + 1) * rg (c + (↑n + 1)) * z * z ^ n * (c + ↑n) / ↑n.factorial) -/ ring)
  --> this : (c - a) * KM (a - 1) c z + (2 * a - c) * KM a c z - a * KM (a + 1) c z - ∑ i ∈ range 1, ((c - a) * kt (a - 1) c z i + (2 * a - c) * kt a c z i - a * kt (a + 1) c z i) = -z * KM a c z
  simp [kt] at this
  --> this : … - ((c - a) * rg c + (2 * a - c) * rg c - a * rg c) = -(z * KM a c z)
  linear_combination this

lemma KM_split (a c z : ℂ) : KM a c z = c * KM a (c + 1) z + a * z * KM (a + 1) (c + 2) z := by
  have h := (hasSum_nat_add_iff' 1).2 ((kt_sum a c z).sub ((kt_sum a (c + 1) z).mul_left c))
  --> h : HasSum (fun n => kt a c z (n + 1) - c * kt a (c + 1) z (n + 1)) (KM a c z - c * KM a (c + 1) z - ∑ i ∈ range 1, (kt a c z i - c * kt a (c + 1) z i))
  have := h.unique (((kt_sum (a + 1) (c + 2) z).mul_left (a * z)).congr_fun fun n => by
    --> n : ℕ  ⊢ kt a c z (n + 1) - c * kt a (c + 1) z (n + 1) = a * z * kt (a + 1) (c + 2) z n
    simp only [kt]
    --> ⊢ ph a (n + 1) * z ^ (n + 1) / ↑(n + 1).factorial * rg (c + ↑(n + 1)) - c * (ph a (n + 1) * z ^ (n + 1) / ↑(n + 1).factorial * rg (c + 1 + ↑(n + 1))) = a * z * (ph (a + 1) n * z ^ n / ↑n.factorial * rg (c + 2 + ↑n))
    rw [ph_succ', rg_step (c + _), Nat.factorial_succ]
    --> ⊢ a * ph (a + 1) n * z ^ (n + 1) / ↑((n + 1) * n.factorial) * ((c + ↑(n + 1)) * rg (c + ↑(n + 1) + 1)) - c * (a * ph (a + 1) n * z ^ (n + 1) / ↑((n + 1) * n.factorial) * rg (c + 1 + ↑(n + 1))) = …
    have := Nat.cast_add_one_ne_zero (R := ℂ) n
    --> this : ↑n + 1 ≠ 0
    push_cast; field_simp; /-> ⊢ a * ph (a + 1) n * z ^ (n + 1) * ((c + (↑n + 1)) * rg (c + (↑n + 1) + 1) - c * rg (c + 1 + (↑n + 1))) / ↑n.factorial = a * ph (a + 1) n * (↑n + 1) * z * z ^ n * rg (c + 2 + ↑n) / ↑n.factorial -/ ring_nf)
  --> this : KM a c z - c * KM a (c + 1) z - ∑ i ∈ range 1, (kt a c z i - c * kt a (c + 1) z i) = a * z * KM (a + 1) (c + 2) z
  simp [kt] at this
  --> this : KM a c z - c * KM a (c + 1) z - (rg c - c * rg (c + 1)) = a * z * KM (a + 1) (c + 2) z
  linear_combination this + rg_step c

lemma rg_conj (w : ℂ) : conj (rg w) = rg (conj w) := by simp [rg, Gamma_conj]
lemma KM_conj (a c z : ℂ) : conj (KM a c z) = KM (conj a) (conj c) (conj z) := by simp [KM, conj_tsum, kt, ph, rg_conj]

def SS (J : ℕ) (a : ℂ) : ℂ := (a - 1 / 2) * log a - a + ∑ m ∈ range J, bernoulli (m + 2) / ((m + 1) * (m + 2)) * a⁻¹ ^ (m + 1)

lemma SS_step (ha : 0 < a.re) (J : ℕ) :
    SS J a + log a - SS J (a + 1) = ∫ x in (0 : ℝ)..1, bernoulliFun (J + 1) x / (J + 1) * (a + x)⁻¹ ^ (J + 1) := by
  have pos : ∀ x ∈ Set.uIcc (0 : ℝ) 1, 0 < (a + x).re := fun x h => by simp at h ⊢; /-> x : ℝ;  h : 0 ≤ x ∧ x ≤ 1  ⊢ 0 < a.re + x -/ linarith
  have ne := fun x h => ne_zero_of_re_pos (pos x h)
  --> ne : ∀ x ∈ Set.uIcc 0 1, a + ↑x ≠ 0
  have d : ∀ x : ℝ, HasDerivAt (fun x : ℝ => a + x) 1 x := fun x => by simpa using (hasDerivAt_id x).ofReal_comp.const_add a
  have int : ∀ J : ℕ, IntervalIntegrable (fun x : ℝ => bernoulliFun (J + 1) x / (J + 1) * (a + x)⁻¹ ^ (J + 1)) volume 0 1 := fun J =>
    ContinuousOn.intervalIntegrable (.mul (by fun_prop) ((ContinuousOn.inv₀ (by fun_prop) ne).pow _))
  induction J with
  | zero =>
    --> ⊢ SS 0 a + log a - SS 0 (a + 1) = ∫ (x : ℝ) in 0..1, ↑(bernoulliFun (0 + 1) x) / (↑0 + 1) * (a + ↑x)⁻¹ ^ (0 + 1)
    rw [intervalIntegral.integral_eq_sub_of_hasDerivAt (f := fun x : ℝ => a + x - (a + 1 / 2) * log (a + x)) _ (int 0)]
    --> ⊢ SS 0 a + log a - SS 0 (a + 1) = a + ↑1 - (a + 1 / 2) * log (a + ↑1) - (a + ↑0 - (a + 1 / 2) * log (a + ↑0))
    · simp [SS]; /-> ⊢ (a - 2⁻¹) * log a - a + log a - ((a + 1 - 2⁻¹) * log (a + 1) - (a + 1)) = a + 1 - (a + 2⁻¹) * log (a + 1) - (a - (a + 2⁻¹) * log a) -/ ring
    --> ⊢ ∀ x ∈ Set.uIcc 0 1, HasDerivAt (fun x => a + ↑x - (a + 1 / 2) * log (a + ↑x)) (… * (a + ↑x)⁻¹ ^ (0 + 1)) x
    · refine fun x h => ((d x).sub (((d x).clog_real (.inl (pos x h))).const_mul _)).congr_deriv ?_
      --> x : ℝ;  h : x ∈ Set.uIcc 0 1
      --> ⊢ 1 - (a + 1 / 2) * (1 / (a + ↑x)) = ↑(bernoulliFun (0 + 1) x) / (↑0 + 1) * (a + ↑x)⁻¹ ^ (0 + 1)
      have := ne x h
      --> this : a + ↑x ≠ 0
      simp; field_simp; /-> ⊢ 2 * (a + ↑x) - (a * 2 + 1) = 2 * ↑x - 1 -/ ring
  | succ J ih =>
    --> ih : SS J a + log a - SS J (a + 1) = ∫ (x : ℝ) in 0..1, ↑(bernoulliFun (J + 1) x) / (↑J + 1) * (a + ↑x)⁻¹ ^ (J + 1)
    --> ⊢ SS (J + 1) a + log a - SS (J + 1) (a + 1) = ∫ (x : ℝ) in 0..1, ↑(bernoulliFun (J + 1 + 1) x) / (↑(J + 1) + 1) * (a + ↑x)⁻¹ ^ (J + 1 + 1)
    have n1 := Nat.cast_add_one_ne_zero (R := ℂ) J
    --> n1 : ↑J + 1 ≠ 0
    have n2 : (J + 2 : ℂ) ≠ 0 := by norm_cast
    have n3 : (J + 1 + 1 : ℂ) ≠ 0 := by norm_cast
    have := intervalIntegral.integral_eq_sub_of_hasDerivAt
      (f := fun x : ℝ => bernoulliFun (J + 2) x / ((J + 1) * (J + 2)) * (a + x)⁻¹ ^ (J + 1))
      (fun x h => (((hasDerivAt_bernoulliFun (J + 2) x).ofReal_comp.div_const _).mul
        (((hasDerivAt_inv (ne x h)).comp x (d x)).pow (J + 1))).congr_deriv (by
          --> x : ℝ;  h : x ∈ Set.uIcc 0 1
          --> ⊢ ↑(↑(J + 2) * bernoulliFun (J + 2 - 1) x) / ((↑J + 1) * (↑J + 2)) * (((fun y => y⁻¹) ∘ fun x => a + ↑x) ^ (J + 1)) x + ↑(bernoulliFun (J + 2) x) / ((↑J + 1) * (↑J + 2)) * (↑(J + 1) * ((fun y => y⁻¹) ∘ fun x => a + ↑x) x ^ (J + 1 - 1) * (-((a + ↑x) ^ 2)⁻¹ * 1)) = ↑(bernoulliFun (J + 1) x) / (↑J + 1) * (a + ↑x)⁻¹ ^ (J + 1) - …
          simp only [Pi.pow_apply, Function.comp, ← inv_pow]; generalize (a + x)⁻¹ = y; simp; field_simp; ring)) ((int J).sub (int (J + 1)))
    --> this : ∫ (y : ℝ) in 0..1, ↑(bernoulliFun (J + 1) y) / (↑J + 1) * (a + ↑y)⁻¹ ^ (J + 1) - ↑(bernoulliFun (J + 1 + 1) y) / (↑(J + 1) + 1) * (a + ↑y)⁻¹ ^ (J + 1 + 1) = ↑(bernoulliFun (J + 2) 1) / ((↑J + 1) * (↑J + 2)) * (a + ↑1)⁻¹ ^ (J + 1) - ↑(bernoulliFun (J + 2) 0) / ((↑J + 1) * (↑J + 2)) * (a + ↑0)⁻¹ ^ (J + 1)
    rw [intervalIntegral.integral_sub (int _) (int _), ← ih, bernoulliFun_endpoints_eq_of_ne_one (by omega), bernoulliFun_eval_zero] at this
    --> this : SS J a + log a - SS J (a + 1) - ∫ (x : ℝ) in 0..1, ↑(bernoulliFun (J + 1 + 1) x) / (↑(J + 1) + 1) * (a + ↑x)⁻¹ ^ (J + 1 + 1) = ↑↑(bernoulli (J + 2)) / ((↑J + 1) * (↑J + 2)) * (a + ↑1)⁻¹ ^ (J + 1) - ↑↑(bernoulli (J + 2)) / ((↑J + 1) * (↑J + 2)) * (a + ↑0)⁻¹ ^ (J + 1)
    simp only [SS, sum_range_succ, ofReal_one, ofReal_zero, add_zero, ofReal_ratCast] at this ⊢
    --> this : (a - 1 / 2) * log a - a + ∑ m ∈ range J, ↑(bernoulli (m + 2)) / ((↑m + 1) * (↑m + 2)) * a⁻¹ ^ (m + 1) + log a - ((a + 1 - 1 / 2) * log (a + 1) - (a + 1) + ∑ m ∈ range J, ↑(bernoulli (m + 2)) / ((↑m + 1) * (↑m + 2)) * (a + 1)⁻¹ ^ (m + 1)) - … = ↑(bernoulli (J + 2)) / ((↑J + 1) * (↑J + 2)) * (a + 1)⁻¹ ^ (J + 1) - ↑(bernoulli (J + 2)) / ((↑J + 1) * (↑J + 2)) * a⁻¹ ^ (J + 1)
    --> ⊢ (a - 1 / 2) * log a - a + (∑ m ∈ range J, ↑(bernoulli (m + 2)) / ((↑m + 1) * (↑m + 2)) * a⁻¹ ^ (m + 1) + ↑(bernoulli (J + 2)) / ((↑J + 1) * (↑J + 2)) * a⁻¹ ^ (J + 1)) + log a - ((a + 1 - 1 / 2) * log (a + 1) - (a + 1) + (∑ m ∈ range J, ↑(bernoulli (m + 2)) / ((↑m + 1) * (↑m + 2)) * (a + 1)⁻¹ ^ (m + 1) + ↑(bernoulli (J + 2)) / ((↑J + 1) * (↑J + 2)) * (a + 1)⁻¹ ^ (J + 1))) = …
    linear_combination this

def Bmax (J : ℕ) : ℝ := ∑ j ∈ range (J + 1), |(bernoulli j : ℝ)| * J.choose j

lemma SS_limit (ha : 0 < a.re) (J : ℕ) :
    Tendsto (fun n : ℕ => exp (SS J (a + n)) / ph a n) atTop (𝓝 (Gamma a / √(2 * π))) := by
  have z := tendsto_const_div_atTop_nhds_zero_nat a
  --> z : Tendsto (fun n => a / ↑n) atTop (𝓝 0)
  have l1 : Tendsto (fun n : ℕ => n * log (1 + a / n)) atTop (𝓝 a) := tendsto_nat_mul_log_one_add_of_tendsto
    (tendsto_const_nhds.congr' (by filter_upwards [eventually_ne_atTop 0] with n hn; /-> n : ℕ;  hn : n ≠ 0  ⊢ a = ↑n * (a / ↑n) -/ field_simp))
  have l2 := (z.const_add 1).clog (by simp)
  --> l2 : Tendsto (fun t => log (1 + a / ↑t)) atTop (𝓝 (log (1 + 0)))
  have l3 : Tendsto (fun n : ℕ => (a + n)⁻¹) atTop (𝓝 0) :=
    tendsto_inv₀_cobounded.comp ((tendsto_const_add_cobounded a).comp tendsto_natCast_atTop_cobounded)
  have l4 := (((l1.add (l2.const_mul (a + 1 / 2))).sub_const a).add (tendsto_finsetSum (range J) fun m _ =>
    (l3.pow (m + 1)).const_mul (bernoulli (m + 2) / ((m + 1) * (m + 2)) : ℂ))).cexp
  --> l4 : Tendsto (fun x => cexp (↑x * log (1 + a / ↑x) + (a + 1 / 2) * log (1 + a / ↑x) - a + ∑ c ∈ range J, ↑(bernoulli (c + 2)) / ((↑c + 1) * (↑c + 2)) * (a + ↑x)⁻¹ ^ (c + 1))) atTop (𝓝 (cexp (a + (a + 1 / 2) * log (1 + 0) - a + ∑ c ∈ range J, ↑(bernoulli (c + 2)) / ((↑c + 1) * (↑c + 2)) * 0 ^ (c + 1))))
  have l5 := ((GammaSeq_tendsto_Gamma a).div (Stirling.tendsto_stirlingSeq_sqrt_pi.const_mul √2).ofReal (ofReal_ne_zero.2 (by positivity))).mul l4
  --> l5 : Tendsto (fun x => (a.GammaSeq / fun x => ↑(√2 * Stirling.stirlingSeq x)) x * cexp (↑x * log (1 + a / ↑x) + (a + 1 / 2) * log (1 + a / ↑x) - a + ∑ c ∈ range J, ↑(bernoulli (c + 2)) / ((↑c + 1) * (↑c + 2)) * (a + ↑x)⁻¹ ^ (c + 1))) atTop (𝓝 (Gamma a / ↑(√2 * √π) * cexp (a + (a + 1 / 2) * log (1 + 0) - a + ∑ c ∈ range J, ↑(bernoulli (c + 2)) / ((↑c + 1) * (↑c + 2)) * 0 ^ (c + 1))))
  convert l5.congr' _ using 2
  --> ⊢ Gamma a / ↑√(2 * π) = Gamma a / ↑(√2 * √π) * cexp (a + (a + 1 / 2) * log (1 + 0) - a + ∑ c ∈ range J, ↑(bernoulli (c + 2)) / ((↑c + 1) * (↑c + 2)) * 0 ^ (c + 1))
  · simp
  --> ⊢ (fun x => (a.GammaSeq / fun x => ↑(√2 * Stirling.stirlingSeq x)) x * cexp (↑x * log (1 + a / ↑x) + (a + 1 / 2) * log (1 + a / ↑x) - a + ∑ c ∈ range J, ↑(bernoulli (c + 2)) / ((↑c + 1) * (↑c + 2)) * (a + ↑x)⁻¹ ^ (c + 1))) =ᶠ[atTop] fun n => cexp (SS J (a + ↑n)) / ph a n
  filter_upwards [eventually_gt_atTop 0] with n hn
  --> n : ℕ;  hn : 0 < n
  --> ⊢ … n * cexp (↑n * log (1 + a / ↑n) + (a + 1 / 2) * log (1 + a / ↑n) - a + ∑ c ∈ range J, … * (a + ↑n)⁻¹ ^ (c + 1)) = cexp (SS J (a + ↑n)) / ph a n
  have n0 : (0 : ℝ) < n := by positivity
  have n1 : (n : ℂ) ≠ 0 := by norm_cast; /-> ⊢ ¬n = 0 -/ omega
  have an : a + n ≠ 0 := ne_zero_of_re_pos (by simp; /-> ⊢ 0 < a.re + ↑n -/ positivity)
  have e1 : log (1 + a / n) = log (a + n) - Real.log n := by
    rw [eq_sub_iff_add_eq', ← log_ofReal_mul n0 (by rw [one_add_div n1, add_comm]; /-> ⊢ (a + ↑n) / ↑n ≠ 0 -/ exact div_ne_zero an n1)]
    --> ⊢ log (↑↑n * (1 + a / ↑n)) = log (a + ↑n)
    congr 1; push_cast; field_simp; /-> ⊢ ↑n + a = a + ↑n -/ ring
  have e2 : √2 * Stirling.stirlingSeq n = n.factorial / Real.exp (Real.log n / 2 + n * (Real.log n - 1)) := by
    rw [Real.exp_add, Real.exp_nat_mul, Real.exp_sub, Real.exp_half, Real.exp_log n0, Stirling.stirlingSeq, Real.sqrt_mul two_pos.le]; /-> ⊢ √2 * (↑n.factorial / (√2 * √↑n * (↑n / rexp 1) ^ n)) = ↑n.factorial / (√↑n * (↑n / rexp 1) ^ n) -/ field_simp
  have e3 : GammaSeq a n = exp (Real.log n * a) * n.factorial / (ph a n * exp (log (a + n))) := by
    rw [GammaSeq, cpow_def_of_ne_zero n1, natCast_log, exp_log an, prod_range_succ, ph]
  have f0 : (n.factorial : ℂ) ≠ 0 := by norm_cast; /-> ⊢ ¬n.factorial = 0 -/ positivity
  rw [Pi.div_apply, e1, e2, e3, ofReal_div, ofReal_exp, ofReal_natCast,
    show ∀ A B C D : ℂ, exp A * n.factorial / (ph a n * exp B) / (n.factorial / exp C) * exp D = exp (A - B + C + D) / ph a n from
      fun A B C D => by simp only [exp_add, exp_sub]; /-> A B C D : ℂ  ⊢ cexp A * ↑n.factorial / (ph a n * cexp B) / (↑n.factorial / cexp C) * cexp D = cexp A / cexp B * cexp C * cexp D / ph a n -/ field_simp]
  --> ⊢ cexp (↑(Real.log ↑n) * a - log (a + ↑n) + ↑(Real.log ↑n / 2 + ↑n * (Real.log ↑n - 1)) + (↑n * (log (a + ↑n) - ↑(Real.log ↑n)) + (a + 1 / 2) * (log (a + ↑n) - ↑(Real.log ↑n)) - a + …)) / ph a n = cexp (SS J (a + ↑n)) / ph a n
  congr 2; rw [SS]; push_cast; /-> ⊢ log ↑n * a - log (a + ↑n) + (log ↑n / 2 + ↑n * (log ↑n - 1)) + (↑n * (log (a + ↑n) - log ↑n) + (a + 1 / 2) * (log (a + ↑n) - log ↑n) - a + …) = (a + ↑n - 1 / 2) * log (a + ↑n) - (a + ↑n) + ∑ m ∈ range J, ↑(bernoulli (m + 2)) / ((↑m + 1) * (↑m + 2)) * (a + ↑n)⁻¹ ^ (m + 1) -/ ring

theorem stirling_series {J : ℕ} (hJ : 0 < J) (r2 : 2 ≤ r) (ha : r ≤ a.re) :
    ∃ e : ℂ, ‖e‖ ≤ Bmax (J + 1) * r ^ 2 / r ^ (J + 1) ∧ rg a = (1 / √(2 * π) : ℝ) * exp (-SS J a) * exp e := by
  have r0 : 0 < r := by linarith
  have a0 := r0.trans_le ha
  --> a0 : 0 < a.re
  have B0 : 0 ≤ Bmax (J + 1) := by unfold Bmax; /-> ⊢ 0 ≤ ∑ j ∈ range (J + 1 + 1), |↑(bernoulli j)| * ↑((J + 1).choose j) -/ positivity
  let E := fun n : ℕ => SS J (a + n) + log (a + n) - SS J (a + n + 1)
  have bE : ∀ n : ℕ, ‖E n‖ ≤ Bmax (J + 1) * r ^ 2 / r ^ (J + 1) * (1 / (n + 1) - 1 / ((n + 1 : ℕ) + 1)) := by
    intro n
    --> n : ℕ
    have n0 := n.cast_nonneg (α := ℝ)
    --> n0 : 0 ≤ ↑n
    simp only [E]; rw [SS_step (by simp; positivity)]
    --> ⊢ ‖∫ (x : ℝ) in 0..1, ↑(bernoulliFun (J + 1) x) / (↑J + 1) * (a + ↑n + ↑x)⁻¹ ^ (J + 1)‖ ≤ …
    refine (intervalIntegral.norm_integral_le_of_norm_le_const (C := Bmax (J + 1) / 1 * (r + n)⁻¹ ^ (J + 1)) fun x hx => ?_).trans ?_
    --> x : ℝ;  hx : x ∈ Set.uIoc 0 1
    --> ⊢ ‖↑(bernoulliFun (J + 1) x) / (↑J + 1) * (a + ↑n + ↑x)⁻¹ ^ (J + 1)‖ ≤ Bmax (J + 1) / 1 * (r + ↑n)⁻¹ ^ (J + 1)
    · rw [Set.uIoc_of_le zero_le_one] at hx
      --> hx : x ∈ Set.Ioc 0 1
      rw [norm_mul, norm_div, norm_pow, norm_inv, norm_real]
      --> ⊢ ‖bernoulliFun (J + 1) x‖ / ‖↑J + 1‖ * ‖a + ↑n + ↑x‖⁻¹ ^ (J + 1) ≤ Bmax (J + 1) / 1 * (r + ↑n)⁻¹ ^ (J + 1)
      gcongr
      --> ⊢ ‖bernoulliFun (J + 1) x‖ ≤ Bmax (J + 1)
      · simp only [bernoulliFun, Polynomial.bernoulli, Polynomial.map_sum, Polynomial.eval_finsetSum]
        --> ⊢ ‖∑ i ∈ range (J + 1 + 1), Polynomial.eval x (Polynomial.map (algebraMap ℚ ℝ) ((Polynomial.monomial (J + 1 - i)) (bernoulli i * ↑((J + 1).choose i))))‖ ≤ Bmax (J + 1)
        refine norm_sum_le_of_le _ fun j _ => ?_
        --> j : ℕ;  x✝ : j ∈ range (J + 1 + 1)
        --> ⊢ ‖Polynomial.eval x (Polynomial.map (algebraMap ℚ ℝ) ((Polynomial.monomial (J + 1 - j)) (bernoulli j * ↑((J + 1).choose j))))‖ ≤ |↑(bernoulli j)| * ↑((J + 1).choose j)
        simp [abs_of_pos hx.1]
        --> ⊢ ‖bernoulli j‖ * ↑((J + 1).choose j) * x ^ (J + 1 - j) ≤ |↑(bernoulli j)| * ↑((J + 1).choose j)
        exact mul_le_of_le_one_right (by positivity) (pow_le_one₀ hx.1.le hx.2)
      --> ⊢ 1 ≤ ‖↑J + 1‖
      · norm_cast; /-> ⊢ 1 ≤ J + 1 -/ omega
      --> ⊢ r + ↑n ≤ ‖a + ↑n + ↑x‖
      · exact le_trans (by simp; linarith [hx.1]) (re_le_norm _)
    --> ⊢ Bmax (J + 1) / 1 * (r + ↑n)⁻¹ ^ (J + 1) * |1 - 0| ≤ …
    · obtain ⟨K, rfl⟩ : ∃ K, J = K + 1 := ⟨J - 1, by omega⟩
      --> ⊢ Bmax (K + 1 + 1) / 1 * (r + ↑n)⁻¹ ^ (K + 1 + 1) * |1 - 0| ≤ Bmax (K + 1 + 1) * r ^ 2 / r ^ (K + 1 + 1) * (1 / (↑n + 1) - 1 / (↑(n + 1) + 1))
      calc _ = Bmax (K + 1 + 1) * ((r + n)⁻¹ ^ K * (r + n)⁻¹ * (r + n)⁻¹) := by simp only [sub_zero, abs_one]; /-> ⊢ Bmax (K + 1 + 1) / 1 * (r + ↑n)⁻¹ ^ (K + 1 + 1) * 1 = Bmax (K + 1 + 1) * ((r + ↑n)⁻¹ ^ K * (r + ↑n)⁻¹ * (r + ↑n)⁻¹) -/ ring
        _ ≤ Bmax (K + 1 + 1) * (r⁻¹ ^ K * (n + 1 : ℝ)⁻¹ * (n + 1 + 1 : ℝ)⁻¹) := by gcongr _ * (?_⁻¹ ^ K * ?_⁻¹ * ?_⁻¹) <;> linarith
        _ = _ := by rw [inv_pow]; push_cast; field_simp; /-> ⊢ Bmax (K + 1 + 1) * r ^ (K + 1 + 1) = Bmax (K + 1 + 1) * r ^ K * r ^ 2 * (↑n + 1 + 1 - (↑n + 1)) -/ ring
  have bS : ∀ N, ∑ n ∈ range N, ‖E n‖ ≤ Bmax (J + 1) * r ^ 2 / r ^ (J + 1) := fun N => by
    --> N : ℕ  ⊢ ∑ n ∈ range N, ‖E n‖ ≤ Bmax (J + 1) * r ^ 2 / r ^ (J + 1)
    refine (sum_le_sum fun n _ => bE n).trans ?_
    --> ⊢ ∑ i ∈ range N, Bmax (J + 1) * r ^ 2 / r ^ (J + 1) * (1 / (↑i + 1) - 1 / (↑(i + 1) + 1)) ≤ Bmax (J + 1) * r ^ 2 / r ^ (J + 1)
    rw [← mul_sum, sum_range_sub' fun n : ℕ => (1 / (n + 1) : ℝ)]
    --> ⊢ Bmax (J + 1) * r ^ 2 / r ^ (J + 1) * (1 / (↑0 + 1) - 1 / (↑N + 1)) ≤ Bmax (J + 1) * r ^ 2 / r ^ (J + 1)
    exact mul_le_of_le_one_right (by positivity) (by simp; /-> ⊢ 0 ≤ ↑N + 1 -/ positivity)
  have sm := summable_of_sum_range_le (fun _ => norm_nonneg _) bS
  --> sm : Summable fun x => ‖E x‖
  refine ⟨∑' n, E n, (norm_tsum_le_tsum_norm sm).trans (sm.tsum_le_of_sum_range_le bS), ?_⟩
  --> ⊢ rg a = ↑(1 / √(2 * π)) * cexp (-SS J a) * cexp (∑' (n : ℕ), E n)
  have inv : ∀ N : ℕ, exp (∑ n ∈ range N, E n) * (exp (SS J (a + N)) / ph a N) = exp (SS J a) := by
    intro N
    --> N : ℕ
    induction N with
    --> ⊢ cexp (∑ n ∈ range 0, E n) * (cexp (SS J (a + ↑0)) / ph a 0) = cexp (SS J a)
    | zero => simp
    | succ N ih =>
      --> ih : cexp (∑ n ∈ range N, E n) * (cexp (SS J (a + ↑N)) / ph a N) = cexp (SS J a)
      --> ⊢ cexp (∑ n ∈ range (N + 1), E n) * (cexp (SS J (a + ↑(N + 1))) / ph a (N + 1)) = cexp (SS J a)
      have an : a + N ≠ 0 := ne_zero_of_re_pos (by simp; /-> ⊢ 0 < a.re + ↑N -/ positivity)
      rw [← ih, sum_range_succ, exp_add, mul_assoc, ph_succ]; congr 1
      --> ⊢ cexp (E N) * (cexp (SS J (a + ↑(N + 1))) / (ph a N * (a + ↑N))) = cexp (SS J (a + ↑N)) / ph a N
      simp only [E, exp_sub, exp_add, exp_log an, Nat.cast_succ, add_assoc]; /-> ⊢ cexp (SS J (a + ↑N)) * (a + ↑N) / cexp (SS J (a + (↑N + 1))) * (cexp (SS J (a + (↑N + 1))) / (ph a N * (a + ↑N))) = cexp (SS J (a + ↑N)) / ph a N -/ field_simp
  have := tendsto_nhds_unique ((sm.of_norm.hasSum.tendsto_sum_nat.cexp.mul (SS_limit a0 J)).congr inv) tendsto_const_nhds
  --> this : cexp (∑' (b : ℕ), E b) * (Gamma a / ↑√(2 * π)) = cexp (SS J a)
  have s0 : (√(2 * π) : ℂ) ≠ 0 := ofReal_ne_zero.2 (by positivity)
  rw [exp_neg, ← this, rg, ofReal_div, ofReal_one]; /-> ⊢ (Gamma a)⁻¹ = 1 / ↑√(2 * π) * (cexp (∑' (b : ℕ), E b) * (Gamma a / ↑√(2 * π)))⁻¹ * cexp (∑' (n : ℕ), E n) -/ field_simp

end TH
end

/-! Two exact solutions of the difference equation in Mellin space, with polynomial coefficients. -/
noncomputable section
namespace TH
open Complex Finset Filter Topology ComplexConjugate
open scoped Real

def Xp (c : ℕ → ℝ) (n : ℕ) (p : ℂ) : ℂ := ∑ j ∈ range n, c j * p ^ j

lemma Xp_bound (c : ℕ → ℝ) (n : ℕ) {p : ℂ} {P : ℝ} (h : ‖p‖ ≤ P) : ‖Xp c n p‖ ≤ ∑ j ∈ range n, |c j| * P ^ j :=
  norm_sum_le_of_le _ fun j _ => by rw [norm_mul, norm_real, norm_pow, Real.norm_eq_abs]; /-> ⊢ |c j| * ‖p‖ ^ j ≤ |c j| * P ^ j -/ gcongr

variable (c : ℕ → ℕ → ℝ) (n : ℕ) (a1 a2 lam : ℝ)

def Y1 (p s : ℂ) : ℂ := KM (1 - s - a2 * p) (2 + (a1 - a2) * p) (lam * p)
def Y2 (p s : ℂ) : ℂ := rg (s + a1 * p + 1) * rg (1 - s - a2 * p) *
  ((a2 - a1) * KM (-(s + a1 * p)) ((a2 - a1) * p + 1) (lam * p) - lam * (s + a1 * p) * KM (-(s + a1 * p) + 1) ((a2 - a1) * p + 2) (lam * p))
def Psi (s : ℂ) : ℂ := Xp (c 0) n (pp s) * pp s * (Y1 a1 a2 lam (pp s) s * (cos (π * s))⁻¹) +
  Xp (c 1) n (pp s) * (Y2 a1 a2 lam (pp s) s * (cos (π * s))⁻¹ * (cos (π * s))⁻¹)

/-- The residue, in terms of `p`, `y = s + a1 p`, `v = 1 - s - a2 p` and `k = cos (π s)`. -/
def RF (j : ℕ) (p y v k : ℂ) : ℂ := Xp (c 0) n p * (k * if j = 0 then y else v) * KM (v + j) (2 + (a1 - a2) * p) (lam * p) +
  Xp (c 1) n p * ((1 - 2 * j) * (p⁻¹ * rg y * (p⁻¹ * rg v))) * KM (-y + j) ((a2 - a1) * p) (lam * p)

lemma Y2_eq {p : ℂ} (h : p ≠ 0) (s : ℂ) :
    Y2 a1 a2 lam p s = rg (s + a1 * p + 1) * rg (1 - s - a2 * p) * KM (-(s + a1 * p)) ((a2 - a1) * p) (lam * p) / p := by
  rw [KM_split _ ((a2 - a1) * p), Y2, eq_div_iff h]; /-> ⊢ … * ((↑a2 - ↑a1) * KM (-(s + ↑a1 * p)) ((↑a2 - ↑a1) * p + 1) (↑lam * p) - ↑lam * (s + ↑a1 * p) * KM (-(s + ↑a1 * p) + 1) ((↑a2 - ↑a1) * p + 2) (↑lam * p)) * p = rg (s + ↑a1 * p + 1) * rg (1 - s - ↑a2 * p) * ((↑a2 - ↑a1) * p * KM (-(s + ↑a1 * p)) ((↑a2 - ↑a1) * p + 1) (↑lam * p) + -(s + ↑a1 * p) * (↑lam * p) * KM (-(s + ↑a1 * p) + 1) ((↑a2 - ↑a1) * p + 2) (↑lam * p)) -/ ring

lemma Y2_left {p : ℂ} (h : p ≠ 0) (s : ℂ) : (s - 1 + a2 * p) * Y2 a1 a2 lam p (s - 1) =
    -(rg (s + a1 * p) * rg (1 - s - a2 * p) * KM (-(s + a1 * p) + 1) ((a2 - a1) * p) (lam * p) / p) := by
  rw [Y2_eq _ _ _ h, rg_step (1 - s - a2 * p)]; /-> ⊢ (s - 1 + ↑a2 * p) * (rg (s - 1 + ↑a1 * p + 1) * rg (1 - (s - 1) - ↑a2 * p) * KM (-(s - 1 + ↑a1 * p)) ((↑a2 - ↑a1) * p) (↑lam * p) / p) = -(rg (s + ↑a1 * p) * ((1 - s - ↑a2 * p) * rg (1 - s - ↑a2 * p + 1)) * … / p) -/ ring_nf

lemma HH_eq {j : ℕ} (hj : j < 2) {s : ℂ} (h : pp s ≠ 0) : HH (Psi c n a1 a2 lam) a1 a2 j s * cos (π * s) ^ 2 =
    RF c n a1 a2 lam j (pp s) (s + a1 * pp s) (1 - s - a2 * pp s) (cos (π * s)) := by
  have k : cos (π * s) ≠ 0 := fun e => h (by simp [pp, e])
  interval_cases j
  --> hj : 0 < 2
  --> ⊢ HH (Psi c n a1 a2 lam) a1 a2 0 s * cos (↑π * s) ^ 2 = RF c n a1 a2 lam 0 (pp s) (s + ↑a1 * pp s) (1 - s - ↑a2 * pp s) (cos (↑π * s))
  · simp only [HH, RF, Psi, alp, Y1, Nat.cast_zero, sub_zero, add_zero, if_true, Y2_eq _ _ _ h]
    rw [rg_step (s + a1 * pp s)]
    generalize cos (π * s) = k at *; generalize KM _ (2 + _) _ = A; generalize KM _ _ _ = B
    --> k : k✝ ≠ 0;  A B : ℂ
    --> ⊢ (s / pp s + ↑a1) * (Xp (c 0) n (pp s) * pp s * (A * k✝⁻¹) + Xp (c 1) n (pp s) * (rg (s + ↑a1 * pp s + 1) * rg (1 - s - ↑a2 * pp s) * B / pp s * k✝⁻¹ * k✝⁻¹)) * k✝ ^ 2 = Xp (c 0) n (pp s) * (k✝ * (s + ↑a1 * pp s)) * A + Xp (c 1) n (pp s) * ((1 - 2 * 0) * ((pp s)⁻¹ * ((s + ↑a1 * pp s) * rg (s + ↑a1 * pp s + 1)) * ((pp s)⁻¹ * rg (1 - s - ↑a2 * pp s)))) * B
    field_simp; /-> ⊢ (s + pp s * ↑a1) * (pp s ^ 2 * Xp (c 0) n (pp s) * A * k✝ + Xp (c 1) n (pp s) * rg (s + pp s * ↑a1 + 1) * rg (1 - s - pp s * ↑a2) * B) = (s + pp s * ↑a1) * (pp s ^ 2 * Xp (c 0) n (pp s) * A * k✝ + Xp (c 1) n (pp s) * rg (s + pp s * ↑a1 + 1) * rg (1 - s - pp s * ↑a2) * B * (1 - 2 * 0)) -/ ring
  --> hj : 1 < 2
  --> ⊢ HH (Psi c n a1 a2 lam) a1 a2 1 s * cos (↑π * s) ^ 2 = RF c n a1 a2 lam 1 (pp s) (s + ↑a1 * pp s) (1 - s - ↑a2 * pp s) (cos (↑π * s))
  · have e := Y2_left a1 a2 lam h s
    --> e : (s - 1 + ↑a2 * pp s) * Y2 a1 a2 lam (pp s) (s - 1) = -(rg (s + ↑a1 * pp s) * rg (1 - s - ↑a2 * pp s) * KM (-(s + ↑a1 * pp s) + 1) ((↑a2 - ↑a1) * pp s) (↑lam * pp s) / pp s)
    simp only [HH, RF, Psi, alp, Y1, Nat.cast_one, pp_sub_one, mul_sub_one, cos_sub_pi, one_ne_zero, if_false]
    rw [show 1 - (s - 1) - a2 * pp s = 1 - s - a2 * pp s + 1 by ring]
    generalize cos (π * s) = k at *; generalize KM _ (2 + _) _ = A; generalize KM _ _ _ = B at e ⊢
    --> k : k✝ ≠ 0;  A B : ℂ;  e : … = -(… * B / pp s)
    --> ⊢ ((s - 1) / pp s + ↑a2) * (Xp (c 0) n (pp s) * pp s * (A * (-k✝)⁻¹) + Xp (c 1) n (pp s) * (Y2 a1 a2 lam (pp s) (s - 1) * (-k✝)⁻¹ * (-k✝)⁻¹)) * k✝ ^ 2 = Xp (c 0) n (pp s) * (k✝ * (1 - s - ↑a2 * pp s)) * A + Xp (c 1) n (pp s) * ((1 - 2 * 1) * ((pp s)⁻¹ * rg (s + ↑a1 * pp s) * ((pp s)⁻¹ * rg (1 - s - ↑a2 * pp s)))) * B
    generalize rg (s + _) = g at *; generalize rg (1 - _ - _) = g' at *
    --> g g' : ℂ;  e : (s - 1 + ↑a2 * pp s) * Y2 a1 a2 lam (pp s) (s - 1) = -(g * g' * B / pp s)
    --> ⊢ … = … + Xp (c 1) n (pp s) * ((1 - 2 * 1) * ((pp s)⁻¹ * g * ((pp s)⁻¹ * g'))) * B
    linear_combination (norm := (field_simp; ring)) Xp (c 1) n (pp s) / pp s * e

lemma pp_conj (s : ℂ) : conj (pp s) = pp (conj s) := by simp [pp, ← sin_conj, ← cos_conj]

lemma Res_conj (j : ℕ) (d : ℂ) : Res (Psi c n a1 a2 lam) a1 a2 j (conj d) = conj (Res (Psi c n a1 a2 lam) a1 a2 j d) := by
  simp [Res, HH, Psi, Xp, Y1, Y2, KM_conj, rg_conj, pp_conj, ← cos_conj, map_ofNat]

lemma pp_le {s : ℂ} (h : 1 ≤ |s.im|) : ‖pp s‖ ≤ 2 := by
  have a := (cos_bounds (π * s)).1
  --> a : (rexp |(↑π * s).im| - 1) / 2 ≤ ‖cos (↑π * s)‖
  have b := (cos_bounds (π * (s - 1 / 2))).2
  --> b : ‖cos (↑π * (s - 1 / 2))‖ ≤ rexp |(↑π * (s - 1 / 2)).im|
  rw [← sin_as_cos] at b
  --> b : ‖sin (↑π * s)‖ ≤ rexp |(↑π * (s - 1 / 2)).im|
  simp [abs_of_pos Real.pi_pos] at a b
  --> a : (rexp (π * |s.im|) - 1) / 2 ≤ ‖cos (↑π * s)‖;  b : ‖sin (↑π * s)‖ ≤ rexp (π * |s.im|)
  rw [pp, norm_div, norm_mul, norm_real, Real.norm_of_nonneg Real.pi_pos.le]
  --> ⊢ ‖sin (↑π * s)‖ / (π * ‖cos (↑π * s)‖) ≤ 2
  apply div_le_of_le_mul₀ (by positivity) two_pos.le
  --> ⊢ ‖sin (↑π * s)‖ ≤ 2 * (π * ‖cos (↑π * s)‖)
  nlinarith [Real.add_one_le_exp (π * |s.im|), Real.two_le_pi, norm_nonneg (cos (π * s))]

lemma bounded_pp {f : ℂ → ℂ} (h : Continuous f) : ∃ C, 0 ≤ C ∧ ∀ s : ℂ, 1 ≤ |s.im| → ‖f (pp s)‖ ≤ C := by
  obtain ⟨C, hC⟩ := (isCompact_closedBall (0 : ℂ) 2).exists_bound_of_continuousOn h.continuousOn
  --> C : ℝ;  hC : ∀ x ∈ Metric.closedBall 0 2, ‖f x‖ ≤ C
  exact ⟨C, (norm_nonneg _).trans (hC 0 (by simp)), fun s h => hC _ (by simpa using pp_le h)⟩

lemma Gr.of_pp (f : ℂ → ℂ) (h : Continuous f := by fun_prop) : Gr 0 fun s => f (pp s) := by
  obtain ⟨C, _, hC⟩ := bounded_pp h
  --> C : ℝ;  left✝ : 0 ≤ C;  hC : ∀ (s : ℂ), 1 ≤ |s.im| → ‖f (pp s)‖ ≤ C
  exact .of_bound fun _ => ⟨C, 1, fun s h _ => by simpa using hC s h⟩

lemma Gr.KM (a : ℂ → ℂ → ℂ) (c z : ℂ → ℂ) (e : ∀ p s, a p s = a p 0 - s := by intros; ring) (ha : Continuous (a · 0) := by fun_prop)
    (hc : Continuous c := by fun_prop) (hz : Continuous z := by fun_prop) : Gr (7 / 10) fun s => KM (a (pp s) s) (c (pp s)) (z (pp s)) := by
  obtain ⟨A, _, hA⟩ := bounded_pp ha
  --> A : ℝ;  left✝ : 0 ≤ A;  hA : ∀ (s : ℂ), 1 ≤ |s.im| → ‖a (pp s) 0‖ ≤ A
  obtain ⟨C, _, hC⟩ := bounded_pp hc
  --> C : ℝ;  left✝ : 0 ≤ C;  hC : ∀ (s : ℂ), 1 ≤ |s.im| → ‖c (pp s)‖ ≤ C
  obtain ⟨Z, _, hZ⟩ := bounded_pp hz
  --> Z : ℝ;  left✝ : 0 ≤ Z;  hZ : ∀ (s : ℂ), 1 ≤ |s.im| → ‖z (pp s)‖ ≤ Z
  refine .of_bound fun W => ⟨Real.exp (LK (A + W) C (C + 1 + 2 * Z) (1 / 2) + C * Real.log (C + 1 + 2 * Z)), 1, fun s h w => ?_⟩
  --> W : ℝ;  s : ℂ;  h : 1 ≤ |s.im|;  w : |s.re| ≤ W
  --> ⊢ ‖…‖ ≤ rexp (LK (A + W) C (C + 1 + 2 * Z) (1 / 2) + C * Real.log (C + 1 + 2 * Z)) * rexp (7 / 10 * |s.im|)
  have hr : C + 1 ≤ C + 1 + 2 * Z := by linarith
  refine (KM_bound (A := A + W + |s.im|) (t := 1 / 2) ?_ (hC s h) hr (by linarith [hZ s h]) (by norm_num) (by norm_num)).trans ?_
  --> ⊢ ‖a (pp s) s‖ ≤ A + W + |s.im|
  · rw [e]; /-> ⊢ ‖a (pp s) 0 - s‖ ≤ A + W + |s.im| -/ linarith [norm_sub_le (a (pp s) 0) s, hA s h, norm_le_abs_re_add_abs_im s]
  --> ⊢ rexp (LK (A + W + |s.im|) C (C + 1 + 2 * Z) (1 / 2) - (c (pp s)).re * Real.log (C + 1 + 2 * Z)) ≤ …
  · rw [← Real.exp_add, Real.exp_le_exp]; grw [re_log (hC s h) hr]
    --> ⊢ … + C * Real.log (C + 1 + 2 * Z) ≤ … + C * Real.log (C + 1 + 2 * Z) + 7 / 10 * |s.im|
    simp only [LK, show (1 - 1 / 2 : ℝ) = 2⁻¹ by norm_num, Real.log_inv]
    --> ⊢ LG C (C + 1 + 2 * Z) - (A + W + |s.im| + 2) * -Real.log 2 + C * Real.log (C + 1 + 2 * Z) ≤ LG C (C + 1 + 2 * Z) - (A + W + 2) * -Real.log 2 + C * Real.log (C + 1 + 2 * Z) + 7 / 10 * |s.im|
    nlinarith [Real.log_two_lt_d9, abs_nonneg s.im]

lemma Gr.rg (a : ℂ → ℂ → ℂ) (σ : ℝ) (hσ : |σ| = 1 := by simp)
    (e : ∀ p s, a p s = a p 0 + σ * s := by intros; push_cast; ring) (ha : Continuous (a · 0) := by fun_prop) :
    Gr (π / 2 + 11 / 10) fun s => rg (a (pp s) s) := by
  obtain ⟨A, _, hA⟩ := bounded_pp ha
  --> A : ℝ;  left✝ : 0 ≤ A;  hA : ∀ (s : ℂ), 1 ≤ |s.im| → ‖a (pp s) 0‖ ≤ A
  refine .of_bound fun W => ⟨Real.exp (π * (A + W) / 2 + 11 / 10 * (A + W + 1) + (A + W + 1) * Real.log (10 * (A + W + 1))), 1, fun s h w => ?_⟩
  --> W : ℝ;  s : ℂ;  h : 1 ≤ |s.im|;  w : |s.re| ≤ W
  --> ⊢ ‖TH.rg (a (pp s) s)‖ ≤ rexp (π * (A + W) / 2 + 11 / 10 * (A + W + 1) + (A + W + 1) * Real.log (10 * (A + W + 1))) * rexp ((π / 2 + 11 / 10) * |s.im|)
  have W0 := (abs_nonneg _).trans w
  --> W0 : 0 ≤ W
  have b : ‖a (pp s) s‖ ≤ A + W + |s.im| := by
    rw [e]; refine (norm_add_le _ _).trans ?_
    --> ⊢ ‖a (pp s) 0‖ + ‖↑σ * s‖ ≤ A + W + |s.im|
    rw [norm_mul, norm_real, Real.norm_eq_abs, hσ]; /-> ⊢ ‖a (pp s) 0‖ + 1 * ‖s‖ ≤ A + W + |s.im| -/ linarith [hA s h, norm_le_abs_re_add_abs_im s]
  have r : |(a (pp s) s).re| ≤ A + W := by
    rw [e, add_re, re_ofReal_mul]; refine (abs_add_le _ _).trans ?_
    --> ⊢ |(a (pp s) 0).re| + |σ * s.re| ≤ A + W
    rw [abs_mul, hσ]; /-> ⊢ |(a (pp s) 0).re| + 1 * |s.re| ≤ A + W -/ linarith [(abs_re_le_norm _).trans (hA s h)]
  have g := rg_bound b le_rfl 0
  --> g : ‖TH.rg (a (pp s) s + ↑0)‖ ≤ rexp (LG (A + W + |s.im|) (A + W + |s.im| + 1) - (a (pp s) s).re * Real.log (A + W + |s.im| + 1)) / (A + W + |s.im| + 1) ^ 0
  simp only [Nat.cast_zero, add_zero, pow_zero, div_one, LG] at g
  --> g : ‖TH.rg (a (pp s) s)‖ ≤ rexp (π * (A + W + |s.im|) / 2 + (A + W + |s.im| + 1) + Real.log (A + W + |s.im| + 1) - …)
  refine g.trans ?_
  --> ⊢ rexp (π * (A + W + |s.im|) / 2 + (A + W + |s.im| + 1) + Real.log (A + W + |s.im| + 1) - (a (pp s) s).re * Real.log (A + W + |s.im| + 1)) ≤ …
  rw [← Real.exp_add, Real.exp_le_exp]
  --> ⊢ … - … ≤ … + … + (π / 2 + 11 / 10) * |s.im|
  have l := Real.log_le_self (x := (A + W + |s.im| + 1) / (10 * (A + W + 1))) (by positivity)
  --> l : Real.log ((A + W + |s.im| + 1) / (10 * (A + W + 1))) ≤ (A + W + |s.im| + 1) / (10 * (A + W + 1))
  rw [Real.log_div (by positivity) (by positivity), le_div_iff₀ (by positivity)] at l
  --> l : (Real.log (A + W + |s.im| + 1) - Real.log (10 * (A + W + 1))) * (10 * (A + W + 1)) ≤ A + W + |s.im| + 1
  linarith [mul_le_mul_of_nonneg_right (abs_le.1 r).1 (Real.log_nonneg (x := A + W + |s.im| + 1) (by linarith))]

lemma Psi_sol : Sol (Psi c n a1 a2 lam) a1 a2 lam where
  diff s h := by
    --> ⊢ DifferentiableAt ℂ (Psi c n a1 a2 lam) s
    have d := pp_diff h
    --> d : DifferentiableAt ℂ pp s
    have an : AnalyticAt ℂ pp s := by unfold pp; /-> ⊢ AnalyticAt ℂ (fun s => sin (↑π * s) / (↑π * cos (↑π * s))) s -/ exact .div (by fun_prop) (by fun_prop) (mul_ne_zero pi0 h)
    have r : Differentiable ℂ rg := differentiable_one_div_Gamma
    have k : DifferentiableAt ℂ (fun s => (cos (π * s))⁻¹) s := .inv (by fun_prop) h
    have x : ∀ e, DifferentiableAt ℂ (fun s => Xp (c e) n (pp s)) s := fun e => by unfold Xp; /-> e : ℕ  ⊢ DifferentiableAt ℂ (fun s => ∑ j ∈ range n, ↑(c e j) * pp s ^ j) s -/ fun_prop
    refine (((x 0).mul d).mul ((KM_diff ?_ ?_ ?_).mul k)).add ((x 1).mul (((DifferentiableAt.mul ?_
      (((KM_diff ?_ ?_ ?_).const_mul _).sub (.mul ?_ (KM_diff ?_ ?_ ?_)))).mul k).mul k)) <;> fun_prop
  fast := by
    --> ⊢ Fast (Psi c n a1 a2 lam)
    have k : Gr (-π) fun s => (cos (π * s))⁻¹ := by simpa using Gr.inv_cos 0
    have x := fun e => Gr.of_pp (Xp (c e) n) (by unfold Xp; /-> e : ℕ  ⊢ Continuous fun p => ∑ j ∈ range n, ↑(c e j) * p ^ j -/ fun_prop)
    --> x : ∀ (e : ℕ), Gr 0 fun s => Xp (c e) n (pp s)
    have y1 := Gr.KM (fun p s => 1 - s - a2 * p) (2 + (a1 - a2) * ·) (lam * ·)
    --> y1 : Gr (7 / 10) fun s => KM (1 - s - ↑a2 * pp s) (2 + (↑a1 - ↑a2) * pp s) (↑lam * pp s)
    have y2 := ((Gr.rg (fun p s => s + a1 * p + 1) 1).mul (Gr.rg (fun p s => 1 - s - a2 * p) (-1))).mul
      (((Gr.const (a2 - a1)).zmul (Gr.KM (fun p s => -(s + a1 * p)) ((a2 - a1) * · + 1) (lam * ·))).sub
      (((Gr.const lam).zmul (Gr.id.add (.of_pp (a1 * ·)))).zmul (Gr.KM (fun p s => -(s + a1 * p) + 1) ((a2 - a1) * · + 2) (lam * ·))))
    --> y2 : Gr (π / 2 + 11 / 10 + (π / 2 + 11 / 10) + 7 / 10) fun s => rg (s + ↑a1 * pp s + 1) * rg (1 - s - ↑a2 * pp s) * ((↑a2 - ↑a1) * KM (-(s + ↑a1 * pp s)) ((↑a2 - ↑a1) * pp s + 1) (↑lam * pp s) - ↑lam * (s + ↑a1 * pp s) * KM (-(s + ↑a1 * pp s) + 1) ((↑a2 - ↑a1) * pp s + 2) (↑lam * pp s))
    exact .add (((x 0).mul0 (.of_pp id)).zmul ((y1.mul k).mono (by linarith [Real.pi_gt_d2])))
      ((x 1).zmul (((y2.mul k).mul k).mono (by linarith [Real.pi_gt_d2])))
  right := by simp [Psi, Y2, pp, rg]
  left := by simp [Psi, Y2, pp, rg]
  eqn s h := by
    --> ⊢ ((s + 1) / pp s + ↑a1) * Psi c n a1 a2 lam (s + 1) + (2 * s / pp s + ↑a1 + ↑a2 - ↑lam) * Psi c n a1 a2 lam s + ((s - 1) / pp s + ↑a2) * Psi c n a1 a2 lam (s - 1) = 0
    simp only [Psi, pp_add_one, pp_sub_one, mul_sub_one, mul_add_one, cos_add_pi, cos_sub_pi, inv_neg]
    generalize pp s = p at *; generalize (cos (π * s))⁻¹ = k
    --> p : ℂ;  h : p ≠ 0;  k : ℂ
    --> ⊢ ((s + 1) / p + ↑a1) * (Xp (c 0) n p * p * (Y1 a1 a2 lam p (s + 1) * -k) + Xp (c 1) n p * (Y2 a1 a2 lam p (s + 1) * -k * -k)) + (2 * s / p + ↑a1 + ↑a2 - ↑lam) * (Xp (c 0) n p * p * (Y1 a1 a2 lam p s * k) + Xp (c 1) n p * (Y2 a1 a2 lam p s * k * k)) + ((s - 1) / p + ↑a2) * (Xp (c 0) n p * p * (Y1 a1 a2 lam p (s - 1) * -k) + Xp (c 1) n p * (Y2 a1 a2 lam p (s - 1) * -k * -k)) = 0
    have e1 : (s + 1 + a1 * p) * Y1 a1 a2 lam p (s + 1) - (2 * s + (a1 + a2 - lam) * p) * Y1 a1 a2 lam p s +
        (s - 1 + a2 * p) * Y1 a1 a2 lam p (s - 1) = 0 := by
      rw [← KM_rec (1 - s - a2 * p) (2 + (a1 - a2) * p) (lam * p)]; simp only [Y1]; ring_nf
    have e2 : (s + 1 + a1 * p) * Y2 a1 a2 lam p (s + 1) + (2 * s + (a1 + a2 - lam) * p) * Y2 a1 a2 lam p s +
        (s - 1 + a2 * p) * Y2 a1 a2 lam p (s - 1) = 0 := by
      rw [Y2_left _ _ _ h, Y2_eq _ _ _ h, Y2_eq _ _ _ h, rg_step (s + a1 * p), rg_step (s + a1 * p + 1), rg_step (1 - (s + 1) - a2 * p)]
      linear_combination (norm := ring_nf)
        -(s + a1 * p + 1) * rg (s + a1 * p + 2) * rg (1 - s - a2 * p) / p * KM_rec (-(s + a1 * p)) ((a2 - a1) * p) (lam * p)
    linear_combination (norm := (field_simp; ring)) -Xp (c 0) n p * k * e1 + Xp (c 1) n p * k ^ 2 / p * e2

lemma small_trig {z : ℂ} (h : ‖z‖ ≤ 1) : |‖sin z‖ - ‖z‖| ≤ ‖z‖ ^ 3 ∧ |‖cos z‖ - 1| ≤ ‖z‖ ^ 2 := by
  have p := fun a b => pow_le_pow_of_le_one (m := a) (n := b) (norm_nonneg z) h
  --> p : ∀ (a b : ℕ), a ≤ b → ‖z‖ ^ b ≤ ‖z‖ ^ a
  have := pow_nonneg (norm_nonneg z) 5
  --> this : 0 ≤ ‖z‖ ^ 5
  constructor
  --> ⊢ |‖sin z‖ - ‖z‖| ≤ ‖z‖ ^ 3
  · have a := (norm_sub_le (sin z - (z - z ^ 3 / 6)) (z ^ 3 / 6)).trans (add_le_add (sin_bound h) le_rfl)
    --> a : ‖sin z - (z - z ^ 3 / 6) - z ^ 3 / 6‖ ≤ ‖z‖ ^ 5 / 100 + ‖z ^ 3 / 6‖
    rw [sub_sub, sub_add_cancel] at a; norm_num at a
    --> a : ‖sin z - z‖ ≤ ‖z‖ ^ 5 / 100 + ‖z‖ ^ 3 / 6
    linarith [abs_norm_sub_norm_le (sin z) z, p 3 4 (by omega), p 4 5 (by omega)]
  --> ⊢ |‖cos z‖ - 1| ≤ ‖z‖ ^ 2
  · have a := (norm_sub_le (cos z - (1 - z ^ 2 / 2)) (z ^ 2 / 2)).trans (add_le_add (cos_bound h) le_rfl)
    --> a : ‖cos z - (1 - z ^ 2 / 2) - z ^ 2 / 2‖ ≤ ‖z‖ ^ 4 * (5 / 96) + ‖z ^ 2 / 2‖
    rw [sub_sub, sub_add_cancel] at a; norm_num at a
    --> a : ‖cos z - 1‖ ≤ ‖z‖ ^ 4 * (5 / 96) + ‖z‖ ^ 2 / 2
    linarith [norm_one (α := ℂ) ▸ abs_norm_sub_norm_le (cos z) 1, p 2 4 (by omega), p 4 5 (by omega)]

lemma small_circle {x : ℂ} {t : ℝ} (e : π * ‖x‖ = t) (t0 : 0 < t) (t1 : t < 1) : 0 < t - t ^ 3 ∧ t - t ^ 3 ≤ ‖cos (π * (1 / 2 + x))‖ ∧
    (1 - t ^ 2) / (π * (t + t ^ 3)) ≤ ‖pp (1 / 2 + x)‖ ∧ ‖pp (1 / 2 + x)‖ ≤ (1 + t ^ 2) / (π * (t - t ^ 3)) := by
  have n : ‖π * x‖ = t := by simpa [abs_of_pos Real.pi_pos]
  obtain ⟨a, b⟩ := small_trig (n.le.trans t1.le)
  --> a : |‖sin (↑π * x)‖ - ‖↑π * x‖| ≤ ‖↑π * x‖ ^ 3;  b : |‖cos (↑π * x)‖ - 1| ≤ ‖↑π * x‖ ^ 2
  rw [n, abs_le] at a b
  --> a : -t ^ 3 ≤ ‖sin (↑π * x)‖ - t ∧ ‖sin (↑π * x)‖ - t ≤ t ^ 3
  --> b : -t ^ 2 ≤ ‖cos (↑π * x)‖ - 1 ∧ ‖cos (↑π * x)‖ - 1 ≤ t ^ 2
  have : 0 < t - t ^ 3 := sub_pos.2 (pow_lt_self_of_lt_one₀ t0 t1 (by omega))
  rw [pp, show π * (1 / 2 + x) = π * x + π / 2 by ring, cos_add_pi_div_two, sin_add_pi_div_two, norm_div, norm_mul, norm_neg, norm_real,
    Real.norm_of_nonneg Real.pi_pos.le]
  --> ⊢ 0 < t - t ^ 3 ∧ t - t ^ 3 ≤ ‖sin (↑π * x)‖ ∧ (1 - t ^ 2) / (π * (t + t ^ 3)) ≤ ‖cos (↑π * x)‖ / (π * ‖sin (↑π * x)‖) ∧ ‖cos (↑π * x)‖ / (π * ‖sin (↑π * x)‖) ≤ (1 + t ^ 2) / (π * (t - t ^ 3))
  have s0 : 0 < ‖sin (π * x)‖ := by linarith
  refine ⟨this, by linarith, ?_, ?_⟩ <;> gcongr ?_ / (_ * ?_) <;> linarith

lemma HH_bound {j : ℕ} (hj : j < 2) {x : ℂ} {k lo hi r t b1 b2 bc : ℝ} (hx : ‖x‖ ≤ 1 / 2) (k0 : 0 < k) (lo0 : 0 < lo) (l0 : 0 < lam)
    (hk : k ≤ ‖cos (π * (1 / 2 + x))‖) (hlo : lo ≤ ‖pp (1 / 2 + x)‖) (hhi : ‖pp (1 / 2 + x)‖ ≤ hi)
    (e1 : b1 = 1 + hi * |a1|) (e2 : b2 = 1 + hi * |a2|) (ec : bc = 2 + hi * |a1 - a2|) (hr : bc + 1 ≤ r) (hz : hi * lam ≤ r * t) (t0 : 0 < t) (t1 : t < 1) :
    ‖HH (Psi c n a1 a2 lam) a1 a2 j (1 / 2 + x)‖ ≤
      (∑ j ∈ range n, |c 0 j| * hi ^ j) * ((b1 + b2) * Real.exp (LK (b2 + 1) bc r t + bc * Real.log r) / k) +
      (∑ j ∈ range n, |c 1 j| * hi ^ j) * (Real.exp (LG b1 (b1 + 1) + LG b2 (b2 + 1) + LK (b1 + 1) bc r t +
        hi * |a1 * Real.log (b1 + 1) - a2 * Real.log (b2 + 1) - (a1 - a2) * Real.log r|) / (lo * k) ^ 2) := by
  have p0 := lo0.trans_le hlo
  --> p0 : 0 < ‖pp (1 / 2 + x)‖
  have c0 := k0.trans_le hk
  --> c0 : 0 < ‖cos (↑π * (1 / 2 + x))‖
  have hi0 := p0.trans_le hhi
  --> hi0 : 0 < hi
  have s1 : ‖1 / 2 + x‖ ≤ 1 := (norm_add_le _ _).trans (by norm_num; /-> ⊢ 1 / 2 + ‖x‖ ≤ 1 -/ linarith)
  have s2 : ‖1 - (1 / 2 + x)‖ ≤ 1 := by rw [← sub_sub]; /-> ⊢ ‖1 - 1 / 2 - x‖ ≤ 1 -/ exact (norm_sub_le _ _).trans (by norm_num; linarith)
  generalize 1 / 2 + x = s at *
  --> s : ℂ;  hk : k ≤ ‖cos (↑π * s)‖;  hlo : lo ≤ ‖pp s‖;  hhi : ‖pp s‖ ≤ hi;  p0 : 0 < ‖pp s‖
  --> c0 : 0 < ‖cos (↑π * s)‖;  s1 : ‖s‖ ≤ 1;  s2 : ‖1 - s‖ ≤ 1  ⊢ ‖HH (Psi c n a1 a2 lam) a1 a2 j s‖ ≤ …
  rw [eq_div_of_mul_eq (pow_ne_zero 2 (norm_pos_iff.1 c0)) (HH_eq c n a1 a2 lam hj (norm_pos_iff.1 p0)), RF, add_div]
  --> ⊢ ‖Xp (c 0) n (pp s) * (cos (↑π * s) * if j = 0 then s + ↑a1 * pp s else 1 - s - ↑a2 * pp s) * KM (1 - s - ↑a2 * pp s + ↑j) (2 + (↑a1 - ↑a2) * pp s) (↑lam * pp s) / cos (↑π * s) ^ 2 + Xp (c 1) n (pp s) * ((1 - 2 * ↑j) * ((pp s)⁻¹ * rg (s + ↑a1 * pp s) * ((pp s)⁻¹ * rg (1 - s - ↑a2 * pp s)))) * KM (-(s + ↑a1 * pp s) + ↑j) ((↑a2 - ↑a1) * pp s) (↑lam * pp s) / cos (↑π * s) ^ 2‖ ≤ …
  generalize pp s = p at *; generalize cos (π * s) = κ at *
  --> p : ℂ;  hlo : lo ≤ ‖p‖;  hhi : ‖p‖ ≤ hi;  p0 : 0 < ‖p‖;  κ : ℂ;  hk : k ≤ ‖κ‖;  c0 : 0 < ‖κ‖
  --> ⊢ ‖Xp (c 0) n p * (κ * if j = 0 then s + ↑a1 * p else 1 - s - ↑a2 * p) * KM (1 - s - ↑a2 * p + ↑j) (2 + (↑a1 - ↑a2) * p) (↑lam * p) / κ ^ 2 + Xp (c 1) n p * ((1 - 2 * ↑j) * (p⁻¹ * rg (s + ↑a1 * p) * (p⁻¹ * rg (1 - s - ↑a2 * p)))) * KM (-(s + ↑a1 * p) + ↑j) ((↑a2 - ↑a1) * p) (↑lam * p) / κ ^ 2‖ ≤ …
  have mp : ∀ a : ℝ, ‖a * p‖ ≤ hi * |a| := fun a => by rw [norm_mul, norm_real, Real.norm_eq_abs, mul_comm]; /-> a : ℝ  ⊢ ‖p‖ * |a| ≤ hi * |a| -/ gcongr
  have y1 : ‖s + a1 * p‖ ≤ b1 := e1 ▸ norm_add_le_of_le s1 (mp _)
  have y2 : ‖1 - s - a2 * p‖ ≤ b2 := e2 ▸ norm_sub_le_of_le s2 (mp _)
  have b10 := (norm_nonneg _).trans y1; have b20 := (norm_nonneg _).trans y2
  --> b10 : 0 ≤ b1;  b20 : 0 ≤ b2
  have c1 : ‖2 + (a1 - a2) * p‖ ≤ bc := ec ▸ norm_add_le_of_le (by simp) (ofReal_sub a1 a2 ▸ mp _)
  have c2 : ‖(a2 - a1) * p‖ ≤ bc := (ofReal_sub a2 a1 ▸ mp (a2 - a1)).trans (by rw [abs_sub_comm]; /-> ⊢ hi * |a1 - a2| ≤ bc -/ linarith)
  have z : ‖lam * p‖ ≤ r * t := (mp lam).trans (by rwa [abs_of_pos l0])
  have j1 : ‖(j : ℂ)‖ ≤ 1 := by interval_cases j <;> simp
  have j2 : ‖(1 - 2 * j : ℂ)‖ = 1 := by interval_cases j <;> norm_num
  refine norm_add_le_of_le ?_ ?_ <;> rw [mul_assoc (Xp _ _ _), mul_div_assoc] <;> refine norm_mul_le_of_le (Xp_bound _ _ hhi) ?_
  --> ⊢ ‖… * … / κ ^ 2‖ ≤ … / k
  · rw [mul_assoc, sq, mul_div_mul_left _ _ (norm_pos_iff.1 c0), norm_div, norm_mul]
    --> ⊢ ‖…‖ * ‖…‖ / ‖κ‖ ≤ …
    gcongr
    --> ⊢ ‖if j = 0 then s + ↑a1 * p else 1 - s - ↑a2 * p‖ ≤ b1 + b2
    · split_ifs <;> linarith
    --> ⊢ ‖KM (1 - s - ↑a2 * p + ↑j) (2 + (↑a1 - ↑a2) * p) (↑lam * p)‖ ≤ rexp (LK (b2 + 1) bc r t + bc * Real.log r)
    · exact (KM_bound (norm_add_le_of_le y2 j1) c1 hr z t0 t1).trans (by grw [re_log c1 hr])
  --> ⊢ ‖(1 - 2 * ↑j) * … * … / κ ^ 2‖ ≤ … / (lo * k) ^ 2
  · have g1 := rg_bound y1 le_rfl 0
    --> g1 : ‖rg (s + ↑a1 * p + ↑0)‖ ≤ rexp (LG b1 (b1 + 1) - (s + ↑a1 * p).re * Real.log (b1 + 1)) / (b1 + 1) ^ 0
    have g2 := rg_bound y2 le_rfl 0
    --> g2 : ‖rg (1 - s - ↑a2 * p + ↑0)‖ ≤ rexp (LG b2 (b2 + 1) - (1 - s - ↑a2 * p).re * Real.log (b2 + 1)) / (b2 + 1) ^ 0
    simp only [Nat.cast_zero, add_zero, pow_zero, div_one] at g1 g2
    --> g1 : ‖rg (s + ↑a1 * p)‖ ≤ rexp (LG b1 (b1 + 1) - (s + ↑a1 * p).re * Real.log (b1 + 1))
    --> g2 : ‖rg (1 - s - ↑a2 * p)‖ ≤ rexp (LG b2 (b2 + 1) - (1 - s - ↑a2 * p).re * Real.log (b2 + 1))
    have m := norm_mul_le_of_le (norm_mul_le_of_le g1 g2) (KM_bound (norm_add_le_of_le ((norm_neg _).le.trans y1) j1) c2 hr z t0 t1)
    --> m : ‖rg (s + ↑a1 * p) * rg (1 - s - ↑a2 * p) * KM (-(s + ↑a1 * p) + ↑j) ((↑a2 - ↑a1) * p) (↑lam * p)‖ ≤ rexp (LG b1 (b1 + 1) - (s + ↑a1 * p).re * Real.log (b1 + 1)) * rexp (LG b2 (b2 + 1) - (1 - s - ↑a2 * p).re * Real.log (b2 + 1)) * rexp (LK (b1 + 1) bc r t - ((↑a2 - ↑a1) * p).re * Real.log r)
    rw [show ∀ u A B C : ℂ, u * (p⁻¹ * A * (p⁻¹ * B)) * C / κ ^ 2 = u * (A * B * C) / (p * κ) ^ 2 from fun _ _ _ _ => by ring,
      norm_div, norm_mul, j2, one_mul, norm_pow, norm_mul p]
    --> ⊢ ‖rg (s + ↑a1 * p) * rg (1 - s - ↑a2 * p) * …‖ / (‖p‖ * ‖κ‖) ^ 2 ≤ …
    gcongr ?_ / (?_ * ?_) ^ 2
    --> ⊢ ‖rg (s + ↑a1 * p) * rg (1 - s - ↑a2 * p) * KM (-(s + ↑a1 * p) + ↑j) ((↑a2 - ↑a1) * p) (↑lam * p)‖ ≤ rexp (LG b1 (b1 + 1) + LG b2 (b2 + 1) + LK (b1 + 1) bc r t + hi * |a1 * Real.log (b1 + 1) - a2 * Real.log (b2 + 1) - (a1 - a2) * Real.log r|)
    refine m.trans ?_
    --> ⊢ rexp (LG b1 (b1 + 1) - (s + ↑a1 * p).re * Real.log (b1 + 1)) * rexp (LG b2 (b2 + 1) - (1 - s - ↑a2 * p).re * Real.log (b2 + 1)) * rexp (LK (b1 + 1) bc r t - ((↑a2 - ↑a1) * p).re * Real.log r) ≤ …
    rw [← Real.exp_add, ← Real.exp_add, Real.exp_le_exp]
    --> ⊢ LG b1 (b1 + 1) - … + … + … ≤ … + …
    have := (abs_le.1 ((abs_re_le_norm _).trans (mp (a1 * Real.log (b1 + 1) - a2 * Real.log (b2 + 1) - (a1 - a2) * Real.log r)))).1
    --> this : -(hi * |a1 * Real.log (b1 + 1) - a2 * Real.log (b2 + 1) - (a1 - a2) * Real.log r|) ≤ (↑(a1 * Real.log (b1 + 1) - a2 * Real.log (b2 + 1) - (a1 - a2) * Real.log r) * p).re
    have u1 := (re_le_norm _).trans s1; have u2 := (re_le_norm _).trans s2
    --> u1 : s.re ≤ 1;  u2 : (1 - s).re ≤ 1
    simp only [← ofReal_sub, re_ofReal_mul, add_re, sub_re, one_re] at this u2 ⊢
    --> u2 : 1 - s.re ≤ 1;  this : … ≤ … * p.re
    --> ⊢ LG b1 (b1 + 1) - (s.re + a1 * p.re) * Real.log (b1 + 1) + (LG b2 (b2 + 1) - (1 - s.re - a2 * p.re) * Real.log (b2 + 1)) + (LK (b1 + 1) bc r t - (a2 - a1) * p.re * Real.log r) ≤ …
    linarith [mul_nonneg (show 0 ≤ s.re by linarith) (Real.log_nonneg (x := b1 + 1) (by linarith)),
      mul_nonneg (sub_nonneg.2 u1) (Real.log_nonneg (x := b2 + 1) (by linarith))]

end TH
end

/-! Partial fractions, and the propagation of errors. -/
noncomputable section
namespace TH
open Complex Finset ComplexConjugate
open scoped Real

open Polynomial Lagrange in
lemma partial_fractions {n : ℕ} (hn : 0 < n) {v : ℕ → ℂ} (inj : Set.InjOn v (range n)) {E : ℂ[X]} (m : E.Monic) (d : E.natDegree = n)
    (z : ∀ i < n, E.eval (v i) = 0) {p : ℂ} (hp : E.eval p ≠ 0) :
    (E.eval p)⁻¹ = ∑ i ∈ range n, (E.derivative.eval (v i))⁻¹ * (p - v i)⁻¹ := by
  have ne : ∀ i ∈ range n, p ≠ v i := fun i hi e => hp (e ▸ z i (mem_range.1 hi))
  obtain rfl : E = nodal (range n) v := eq_of_degree_le_of_eval_index_eq _ inj (by simp [degree_eq_natDegree m.ne_zero, d])
    (by simp [degree_eq_natDegree m.ne_zero, d]) (m.trans nodal_monic.symm) fun i hi => by rw [z i (mem_range.1 hi), eval_nodal_at_node hi]
  --> ⊢ (eval p (nodal (range n) v))⁻¹ = ∑ i ∈ range n, (eval (v i) (derivative (nodal (range n) v)))⁻¹ * (p - v i)⁻¹
  have := eval_interpolate_not_at_node 1 ne
  --> this : eval p ((interpolate (range n) v) 1) = eval p (nodal (range n) v) * ∑ i ∈ range n, nodalWeight (range n) v i * (p - v i)⁻¹ * 1 i
  rw [interpolate_one inj (nonempty_range_iff.2 hn.ne'), eval_one] at this
  --> this : 1 = eval p (nodal (range n) v) * ∑ i ∈ range n, nodalWeight (range n) v i * (p - v i)⁻¹ * 1 i
  rw [inv_eq_of_mul_eq_one_right this.symm]
  --> ⊢ ∑ i ∈ range n, nodalWeight (range n) v i * (p - v i)⁻¹ * 1 i = …
  exact sum_congr rfl fun i hi => by simp [nodalWeight_eq_eval_derivative_nodal hi]

def om (H i : ℕ) : ℂ := exp (π * (2 * i + 1) / (2 * H) * I)

open Polynomial Lagrange in
lemma circle_fractions {H K : ℕ} (hH : 0 < H) {R : ℝ} (hR : 0 < R) {q : ℕ → ℝ} (inj : ∀ i < K, ∀ j < K, q i = q j → i = j) {p : ℂ}
    (hp : (1 + (p / R) ^ (2 * H)) * ∏ k ∈ range K, (p - q k) ≠ 0) {f : ℂ → ℂ}
    (hf : ∀ x, f x = -1 / H * (x * (∏ k ∈ range K, (x - q k))⁻¹) / 2 * (p - x)⁻¹) :
    ((1 + (p / R) ^ (2 * H)) * ∏ k ∈ range K, (p - q k))⁻¹ = ∑ i ∈ range H, (f (R * om H i) + f (conj (R * om H i))) +
      ∑ i ∈ range K, ((∏ k ∈ (range K).erase i, (q i - q k : ℂ)) * (1 + (q i / R : ℂ) ^ (2 * H)))⁻¹ * (p - q i)⁻¹ := by
  have H0 : (H : ℂ) ≠ 0 := by norm_cast; /-> ⊢ ¬H = 0 -/ omega
  have R0 : (R : ℂ) ≠ 0 := ofReal_ne_zero.2 hR.ne'
  have pw : ∀ i, (R * om H i) ^ (2 * H) = -R ^ (2 * H) := fun i => by
    --> i : ℕ  ⊢ (↑R * om H i) ^ (2 * H) = -↑R ^ (2 * H)
    rw [mul_pow, om, ← exp_nat_mul, show ((2 * H : ℕ) : ℂ) * (π * (2 * i + 1) / (2 * H) * I) = i * (2 * π * I) + π * I by push_cast; /-> ⊢ 2 * ↑H * (↑π * (2 * ↑i + 1) / (2 * ↑H) * I) = ↑i * (2 * ↑π * I) + ↑π * I -/ field_simp,
      exp_add, exp_nat_mul_two_pi_mul_I]; /-> ⊢ ↑R ^ (2 * H) * (1 * cexp (↑π * I)) = -↑R ^ (2 * H) -/ simp
  have mix : ∀ i k, R * om H i ≠ q k := fun i k e => by
    --> i k : ℕ;  e : ↑R * om H i = ↑(q k)  ⊢ False
    have := e ▸ pw i
    --> this : ↑(q k) ^ (2 * H) = -↑R ^ (2 * H)
    norm_cast at this; /-> this : q k ^ (2 * H) = -R ^ (2 * H) -/ linarith [(even_two_mul H).pow_nonneg (q k), pow_pos hR (2 * H)]
  have m := monic_X_pow_add_C ((R : ℂ) ^ (2 * H)) (n := 2 * H) (by omega)
  --> m : (X ^ (2 * H) + C (↑R ^ (2 * H))).Monic
  have sc : ∀ x : ℂ, x ^ (2 * H) + R ^ (2 * H) = R ^ (2 * H) * (1 + (x / R) ^ (2 * H)) := fun x => by rw [div_pow]; field_simp; /-> x : ℂ  ⊢ x ^ (2 * H) + ↑R ^ (2 * H) = ↑R ^ (2 * H) + x ^ (2 * H) -/ ring
  have ev : ((X ^ (2 * H) + C ((R : ℂ) ^ (2 * H))) * nodal (range K) fun k => (q k : ℂ)).eval p =
      R ^ (2 * H) * ((1 + (p / R) ^ (2 * H)) * ∏ k ∈ range K, (p - q k)) := by simp [eval_nodal, sc, mul_assoc]
  have := partial_fractions (n := H + H + K) (by omega) (v := fun i => if i < H + H then R * om H i else q (i - (H + H))) ?_
    (m.mul nodal_monic) (by rw [m.natDegree_mul nodal_monic, natDegree_X_pow_add_C, natDegree_nodal, card_range]; omega) ?_
    (ev.trans_ne (mul_ne_zero (pow_ne_zero _ R0) hp))
  --> this : (eval p ((X ^ (2 * H) + C (↑R ^ (2 * H))) * nodal (range K) fun k => ↑(q k)))⁻¹ = ∑ i ∈ range (H + H + K), (eval (if i < H + H then ↑R * om H i else ↑(q (i - (H + H)))) (derivative ((X ^ (2 * H) + C (↑R ^ (2 * H))) * nodal (range K) fun k => ↑(q k))))⁻¹ * (p - if i < H + H then ↑R * om H i else ↑(q (i - (H + H))))⁻¹
  · rw [ev, mul_inv, inv_mul_eq_iff_eq_mul₀ (pow_ne_zero _ R0), mul_sum, sum_range_add] at this
    have cj : ∑ i ∈ range H, (f (R * om H i) + f (conj (R * om H i))) = ∑ i ∈ range (H + H), f (R * om H i) := by
      rw [sum_add_distrib, sum_range_add, ← sum_range_reflect (fun i => f (R * om H (H + i)))]
      --> ⊢ ∑ x ∈ range H, f (↑R * om H x) + ∑ x ∈ range H, f ((starRingEnd ℂ) (↑R * om H x)) = ∑ x ∈ range H, f (↑R * om H x) + ∑ j ∈ range H, f (↑R * om H (H + (H - 1 - j)))
      congr 1; refine sum_congr rfl fun i hi => ?_
      --> i : ℕ;  hi : i ∈ range H  ⊢ f ((starRingEnd ℂ) (↑R * om H i)) = f (↑R * om H (H + (H - 1 - i)))
      have : ((H + (H - 1 - i) : ℕ) : ℂ) = 2 * H - (i + 1) := by rw [eq_sub_iff_add_eq]; norm_cast; /-> ⊢ H + (H - 1 - i) + (i + 1) = 2 * H -/ grind
      rw [map_mul, conj_ofReal, om, om, ← exp_conj, ← exp_periodic, this]
      --> ⊢ f (↑R * cexp ((starRingEnd ℂ) (↑π * (2 * ↑i + 1) / (2 * ↑H) * I) + 2 * ↑π * I)) = f (↑R * cexp (↑π * (2 * (2 * ↑H - (↑i + 1)) + 1) / (2 * ↑H) * I))
      congr 3; simp [map_ofNat]; field_simp; /-> ⊢ -(2 * ↑i + 1) + 2 ^ 2 * ↑H = 2 * (2 * ↑H - (↑i + 1)) + 1 -/ ring
    rw [this, cj]; congr 1 <;> refine sum_congr rfl fun i hi => ?_
    --> i : ℕ;  hi : i ∈ range (H + H)
    --> ⊢ ↑R ^ (2 * H) * ((eval (if i < H + H then ↑R * om H i else ↑(q (i - (H + H)))) (derivative ((X ^ (2 * H) + C (↑R ^ (2 * H))) * nodal (range K) fun k => ↑(q k))))⁻¹ * (p - if i < H + H then ↑R * om H i else ↑(q (i - (H + H))))⁻¹) = f (↑R * om H i)
    · have o : R * om H i ≠ 0 := mul_ne_zero R0 (exp_ne_zero _)
      simp only [if_pos (mem_range.1 hi), derivative_mul, derivative_add, derivative_C, derivative_X_pow, eval_add, eval_mul, eval_pow,
        eval_X, eval_C, pw, neg_add_cancel, zero_mul, add_zero, eval_nodal, hf, pow_sub₀ _ o (show 1 ≤ 2 * H by omega)]
      --> ⊢ ↑R ^ (2 * H) * ((↑(2 * H) * (-↑R ^ (2 * H) * ((↑R * om H i) ^ 1)⁻¹) * ∏ i_1 ∈ range K, (↑R * om H i - ↑(q i_1)))⁻¹ * (p - ↑R * om H i)⁻¹) = -1 / ↑H * (↑R * om H i * (∏ k ∈ range K, (↑R * om H i - ↑(q k)))⁻¹) / 2 * (p - ↑R * om H i)⁻¹
      push_cast; /-> ⊢ ↑R ^ (2 * H) * ((2 * ↑H * … * …)⁻¹ * (p - ↑R * om H i)⁻¹) = … -/ field_simp
    --> i : ℕ;  hi : i ∈ range K
    --> ⊢ ↑R ^ (2 * H) * ((eval (if H + H + i < H + H then ↑R * om H (H + H + i) else ↑(q (H + H + i - (H + H)))) (derivative ((X ^ (2 * H) + C (↑R ^ (2 * H))) * nodal (range K) fun k => ↑(q k))))⁻¹ * (p - if H + H + i < H + H then ↑R * om H (H + H + i) else ↑(q (H + H + i - (H + H))))⁻¹) = …
    · simp only [if_neg (show ¬H + H + i < H + H by omega), Nat.add_sub_cancel_left, derivative_mul, eval_add, eval_mul,
        eval_nodal_at_node (v := fun k => (q k : ℂ)) hi, eval_nodal_derivative_eval_node_eq (v := fun k => (q k : ℂ)) hi]
      --> ⊢ ↑R ^ (2 * H) * ((eval (↑(q i)) (derivative (X ^ (2 * H) + C (↑R ^ (2 * H)))) * 0 + (eval (↑(q i)) (X ^ (2 * H)) + eval (↑(q i)) (C (↑R ^ (2 * H)))) * eval (↑(q i)) (nodal ((range K).erase i) fun k => ↑(q k)))⁻¹ * (p - ↑(q i))⁻¹) = …
      simp only [eval_pow, eval_X, eval_C, eval_nodal, sc, mul_zero, zero_add]; /-> ⊢ ↑R ^ (2 * H) * ((↑R ^ (2 * H) * (1 + (↑(q i) / ↑R) ^ (2 * H)) * ∏ i_1 ∈ (range K).erase i, (↑(q i) - ↑(q i_1)))⁻¹ * (p - ↑(q i))⁻¹) = … -/ field_simp
  --> ⊢ Set.InjOn (fun i => if i < H + H then ↑R * om H i else ↑(q (i - (H + H)))) ↑(range (H + H + K))
  · intro i hi j hj e
    --> i : ℕ;  hi : i ∈ ↑(range (H + H + K));  j : ℕ;  hj : j ∈ ↑(range (H + H + K))
    --> e : (fun i => if i < H + H then ↑R * om H i else ↑(q (i - (H + H)))) i = (fun i => if i < H + H then ↑R * om H i else ↑(q (i - (H + H)))) j
    --> ⊢ i = j
    simp only [coe_range, Set.mem_Iio] at hi hj e
    --> e : (if i < H + H then ↑R * om H i else ↑(q (i - (H + H)))) = if j < H + H then ↑R * om H j else ↑(q (j - (H + H)))
    --> hi : i < H + H + K;  hj : j < H + H + K
    split_ifs at e with a b b
    --> a : i < H + H;  b : j < H + H;  e : ↑R * om H i = ↑R * om H j
    · have z : ∀ i, om H i = exp (2 * π * I / (4 * H : ℕ)) ^ (2 * i + 1) := fun i => by
        --> hi : i✝ < H + H + K;  a : i✝ < H + H;  e : ↑R * om H i✝ = ↑R * om H j
        --> ⊢ om H i = cexp (2 * ↑π * I / ↑(4 * H)) ^ (2 * i + 1)
        rw [om, ← exp_nat_mul]; congr 1; push_cast; /-> ⊢ ↑π * (2 * ↑i + 1) / (2 * ↑H) * I = (2 * ↑i + 1) * (2 * ↑π * I / (4 * ↑H)) -/ ring
      rw [mul_right_inj' R0, z, z] at e
      --> e : cexp (2 * ↑π * I / ↑(4 * H)) ^ (2 * i + 1) = cexp (2 * ↑π * I / ↑(4 * H)) ^ (2 * j + 1)
      have := (isPrimitiveRoot_exp (4 * H) (by omega)).pow_inj (by omega) (by omega) e
      --> this : 2 * i + 1 = 2 * j + 1
      omega
    --> a : i < H + H;  b : ¬j < H + H;  e : ↑R * om H i = ↑(q (j - (H + H)))
    · exact absurd e (mix _ _)
    --> a : ¬i < H + H;  b : j < H + H;  e : ↑(q (i - (H + H))) = ↑R * om H j
    · exact absurd e.symm (mix _ _)
    --> a : ¬i < H + H;  b : ¬j < H + H;  e : ↑(q (i - (H + H))) = ↑(q (j - (H + H)))
    · have := inj _ (by omega) _ (by omega) (ofReal_injective e); /-> this : i - (H + H) = j - (H + H) -/ omega
  --> ⊢ ∀ i < H + H + K, eval (if i < H + H then ↑R * om H i else ↑(q (i - (H + H)))) ((X ^ (2 * H) + C (↑R ^ (2 * H))) * nodal (range K) fun k => ↑(q k)) = 0
  · intro i hi
    --> i : ℕ;  hi : i < H + H + K
    rw [eval_mul]; split_ifs
    --> h✝ : i < H + H
    --> ⊢ eval (↑R * om H i) (X ^ (2 * H) + C (↑R ^ (2 * H))) * eval (↑R * om H i) (nodal (range K) fun k => ↑(q k)) = 0
    · simp [pw]
    --> h✝ : ¬i < H + H
    --> ⊢ eval (↑(q (i - (H + H)))) (X ^ (2 * H) + C (↑R ^ (2 * H))) * eval (↑(q (i - (H + H)))) (nodal (range K) fun k => ↑(q k)) = 0
    · rw [eval_nodal_at_node (v := fun k => (q k : ℂ)) (mem_range.2 (by omega)), mul_zero]

lemma error_bound {κ T M e1 e2 : ℂ} {η τ : ℝ} (h : η ≤ 1 / 10) (h1 : ‖e1‖ ≤ 2 * η) (h2 : ‖e2‖ ≤ η) (hM : ‖M - T * exp e2‖ ≤ τ) :
    ‖κ * exp e1 * M - κ * T‖ ≤ ‖κ‖ * (6 * η * ‖T‖ + 2 * τ) := by
  have a := norm_add_le_of_le h1 h2
  --> a : ‖e1 + e2‖ ≤ 2 * η + η
  rw [show κ * exp e1 * M - κ * T = κ * ((exp (e1 + e2) - 1) * T + exp e1 * (M - T * exp e2)) by rw [exp_add]; /-> ⊢ κ * cexp e1 * M - κ * T = κ * ((cexp e1 * cexp e2 - 1) * T + cexp e1 * (M - T * cexp e2)) -/ ring]
  --> ⊢ ‖κ * ((cexp (e1 + e2) - 1) * T + cexp e1 * (M - T * cexp e2))‖ ≤ ‖κ‖ * (6 * η * ‖T‖ + 2 * τ)
  refine norm_mul_le_of_le le_rfl (norm_add_le_of_le (norm_mul_le_of_le ?_ le_rfl) (norm_mul_le_of_le ?_ hM))
  --> ⊢ ‖cexp (e1 + e2) - 1‖ ≤ 6 * η
  · linarith [norm_exp_sub_one_le (x := e1 + e2) (by linarith)]
  --> ⊢ ‖cexp e1‖ ≤ 2
  · linarith [norm_exp_sub_one_le (x := e1) (by linarith), norm_one (α := ℂ) ▸ norm_sub_norm_le (exp e1) 1]

lemma sum_near {n : ℕ} {v v' g : ℕ → ℂ} {m : ℕ → ℝ} {G : ℝ} (h : ∀ i < n, ‖v i - v' i‖ ≤ m i) (hg : ∀ i < n, ‖g i‖ ≤ G) :
    |(|(∑ i ∈ range n, v i * g i).re| - |(∑ i ∈ range n, v' i * g i).re|)| ≤ (∑ i ∈ range n, m i) * G := by
  refine (abs_abs_sub_abs_le _ _).trans ?_
  --> ⊢ |(∑ i ∈ range n, v i * g i).re - (∑ i ∈ range n, v' i * g i).re| ≤ (∑ i ∈ range n, m i) * G
  rw [← sub_re, ← sum_sub_distrib, sum_mul]
  --> ⊢ |(∑ x ∈ range n, (v x * g x - v' x * g x)).re| ≤ ∑ i ∈ range n, m i * G
  exact (abs_re_le_norm _).trans (norm_sum_le_of_le _ fun i hi => by
    --> i : ℕ;  hi : i ∈ range n  ⊢ ‖v i * g i - v' i * g i‖ ≤ m i * G
    rw [← sub_mul]; /-> ⊢ ‖(v i - v' i) * g i‖ ≤ m i * G -/ exact norm_mul_le_of_le (h i (mem_range.1 hi)) (hg i (mem_range.1 hi)))

lemma all_moments {n : ℕ} (J : ℕ) (v : ℕ → ℂ) {δ : ℕ → ℂ} {r : ℝ} (r0 : 0 < r) (h : ∀ i < n, ‖δ i‖ ≤ r) (l : ℕ) :
    |(∑ i ∈ range n, v i * δ i ^ l).re| ≤
      (∑ l ∈ range J, |(∑ i ∈ range n, v i * δ i ^ l).re| / r ^ l + (∑ i ∈ range n, ‖v i * δ i ^ J‖) / r ^ J) * r ^ l := by
  rcases lt_or_ge l J with hl | hl
  --> hl : l < J
  · rw [← div_le_iff₀ (by positivity)]
    --> ⊢ … ≤ ∑ l ∈ range J, |(∑ i ∈ range n, v i * δ i ^ l).re| / r ^ l + …
    exact le_add_of_le_of_nonneg (single_le_sum (f := fun l => |(∑ i ∈ range n, v i * δ i ^ l).re| / r ^ l)
      (fun _ _ => by positivity) (mem_range.2 hl)) (by positivity)
  --> hl : J ≤ l
  · obtain ⟨k, rfl⟩ := Nat.exists_eq_add_of_le hl
    --> k : ℕ;  hl : J ≤ J + k  ⊢ |(∑ i ∈ range n, v i * δ i ^ (J + k)).re| ≤ … * r ^ (J + k)
    rw [add_mul]; refine le_add_of_nonneg_of_le (by positivity) ((abs_re_le_norm _).trans ?_)
    --> ⊢ ‖∑ i ∈ range n, v i * δ i ^ (J + k)‖ ≤ (∑ i ∈ range n, ‖v i * δ i ^ J‖) / r ^ J * r ^ (J + k)
    rw [pow_add r, ← mul_assoc, div_mul_cancel₀ _ (by positivity), sum_mul]
    --> ⊢ ‖∑ i ∈ range n, v i * δ i ^ (J + k)‖ ≤ ∑ i ∈ range n, ‖v i * δ i ^ J‖ * r ^ k
    refine norm_sum_le_of_le _ fun i hi => ?_
    --> i : ℕ;  hi : i ∈ range n  ⊢ ‖v i * δ i ^ (J + k)‖ ≤ ‖v i * δ i ^ J‖ * r ^ k
    rw [pow_add, ← mul_assoc, norm_mul, norm_pow]; gcongr; /-> ⊢ ‖δ i‖ ≤ r -/ exact h i (mem_range.1 hi)

/-- Kummer's series without its denominators. -/
def TT (a c z : ℂ) : ℕ → ℂ
  | 0 => 0
  | n + 1 => (TT a c z n + ph a n * z ^ n) * ((c + n) * (n + 1))

lemma TT_eq (a c z : ℂ) (N : ℕ) : ∑ n ∈ range N, kt a c z n = TT a c z N / N.factorial * rg (c + N) := by
  induction N with
  --> ⊢ ∑ n ∈ range 0, kt a c z n = TT a c z 0 / ↑(Nat.factorial 0) * rg (c + ↑0)
  | zero => simp [TT]
  | succ n ih =>
    --> n : ℕ;  ih : ∑ n ∈ range n, kt a c z n = TT a c z n / ↑n.factorial * rg (c + ↑n)
    --> ⊢ ∑ n ∈ range (n + 1), kt a c z n = TT a c z (n + 1) / ↑(n + 1).factorial * rg (c + ↑(n + 1))
    have := Nat.cast_add_one_ne_zero (R := ℂ) n
    --> this : ↑n + 1 ≠ 0
    rw [sum_range_succ, ih, TT, kt, rg_step (c + n), Nat.factorial_succ, add_assoc c]; push_cast; /-> ⊢ TT a c z n / ↑n.factorial * ((c + ↑n) * rg (c + (↑n + 1))) + ph a n * z ^ n / ↑n.factorial * ((c + ↑n) * rg (c + (↑n + 1))) = (TT a c z n + ph a n * z ^ n) * ((c + ↑n) * (↑n + 1)) / ((↑n + 1) * ↑n.factorial) * rg (c + (↑n + 1)) -/ field_simp

lemma SS_even (M : ℕ) (a : ℂ) : SS (2 * M) a = (a - 1 / 2) * log a - a +
    a⁻¹ * ∑ j ∈ range M, (bernoulli (2 * j + 2) / (2 * j + 2).factorial * (2 * j).factorial : ℂ) * (a⁻¹ * a⁻¹) ^ j := by
  rw [SS]; congr 1
  --> ⊢ ∑ m ∈ range (2 * M), ↑(bernoulli (m + 2)) / ((↑m + 1) * (↑m + 2)) * a⁻¹ ^ (m + 1) = …
  induction M with
  --> ⊢ ∑ m ∈ range (2 * 0), … = a⁻¹ * ∑ j ∈ range 0, …
  | zero => simp
  | succ M ih =>
    --> ih : ∑ m ∈ range (2 * M), ↑(bernoulli (m + 2)) / ((↑m + 1) * (↑m + 2)) * a⁻¹ ^ (m + 1) = a⁻¹ * ∑ j ∈ range M, ↑(bernoulli (2 * j + 2)) / ↑(2 * j + 2).factorial * ↑(2 * j).factorial * (a⁻¹ * a⁻¹) ^ j
    --> ⊢ ∑ m ∈ range (2 * (M + 1)), … = a⁻¹ * ∑ j ∈ range (M + 1), …
    rw [show 2 * (M + 1) = 2 * M + 1 + 1 by ring, sum_range_succ, sum_range_succ, sum_range_succ, ih,
      bernoulli_eq_zero_of_odd (n := 2 * M + 1 + 2) ⟨M + 1, by ring⟩ (by omega), mul_add a⁻¹, Nat.factorial_succ, Nat.factorial_succ]
    have : ((2 * M).factorial : ℂ) ≠ 0 := by norm_cast; /-> ⊢ ¬(2 * M).factorial = 0 -/ positivity
    rw [show 2 * M + 1 + 1 = 2 * M + 2 from rfl]
    --> ⊢ a⁻¹ * ∑ j ∈ range M, … + ↑(bernoulli (2 * M + 2)) / ((↑(2 * M) + 1) * (↑(2 * M) + 2)) * a⁻¹ ^ (2 * M + 1) + ↑0 / ((↑(2 * M + 1) + 1) * (↑(2 * M + 1) + 2)) * a⁻¹ ^ (2 * M + 2) = a⁻¹ * ∑ x ∈ range M, ↑(bernoulli (2 * x + 2)) / ↑(2 * x + 2).factorial * ↑(2 * x).factorial * (a⁻¹ * a⁻¹) ^ x + a⁻¹ * (↑(bernoulli (2 * M + 2)) / ↑((2 * M + 2) * ((2 * M + 1) * (2 * M).factorial)) * ↑(2 * M).factorial * (a⁻¹ * a⁻¹) ^ M)
    push_cast; simp only [zero_div, zero_mul, add_zero, add_right_inj]; generalize a⁻¹ = y; field_simp; /-> y : ℂ  ⊢ ↑(bernoulli (2 * M + 2)) * y ^ (2 * M + 1) / (2 * ↑M + 1) = ↑(bernoulli (2 * M + 2)) * y * (y ^ 2) ^ M / (2 * ↑M + 1) -/ ring

lemma cells {m1 m2 a c mu : ℝ} {n : ℕ} (hn : 0 < n) (ha : 0 < a)
    (h : ∀ i < n, mu ≤ m1 ^ 2 / ((i + 1) / n) + m2 ^ 2 / (1 - i / n) +
      (Real.arctan ((1 - c) / a) + Real.arctan (c / a)) * (a / (a ^ 2 + (|i / n - c| + 1 / n) ^ 2))) :
    ∀ x ∈ Set.Ioo (0 : ℝ) 1, mu ≤ m1 ^ 2 / x + m2 ^ 2 / (1 - x) + (Real.arctan ((1 - c) / a) + Real.arctan (c / a)) * (a / (a ^ 2 + (x - c) ^ 2)) := by
  rintro x ⟨x0, x1⟩
  --> x : ℝ;  x0 : 0 < x;  x1 : x < 1
  have n0 : (0 : ℝ) < n := by positivity
  have f : 0 ≤ Real.arctan ((1 - c) / a) + Real.arctan (c / a) := by
    rw [← neg_le_iff_add_nonneg, ← Real.arctan_neg, ← neg_div]; gcongr; /-> ⊢ -c ≤ 1 - c -/ linarith
  have l := (div_le_iff₀ n0).2 (Nat.floor_le (show 0 ≤ x * n by positivity))
  --> l : ↑⌊x * ↑n⌋₊ / ↑n ≤ x
  have u := (lt_div_iff₀ n0).2 (Nat.lt_floor_add_one (x * n))
  --> u : x < (↑⌊x * ↑n⌋₊ + 1) / ↑n
  refine (h ⌊x * n⌋₊ ((Nat.floor_lt' hn.ne').2 (mul_lt_of_lt_one_left n0 x1))).trans ?_
  --> ⊢ m1 ^ 2 / ((↑⌊x * ↑n⌋₊ + 1) / ↑n) + m2 ^ 2 / (1 - ↑⌊x * ↑n⌋₊ / ↑n) + … * (a / (a ^ 2 + (|↑⌊x * ↑n⌋₊ / ↑n - c| + 1 / ↑n) ^ 2)) ≤ m1 ^ 2 / x + m2 ^ 2 / (1 - x) + (Real.arctan ((1 - c) / a) + Real.arctan (c / a)) * (a / (a ^ 2 + (x - c) ^ 2))
  have := sub_pos.2 x1
  --> this : 0 < 1 - x
  rw [← sq_abs (x - c)]; gcongr
  --> ⊢ |x - c| ≤ |↑⌊x * ↑n⌋₊ / ↑n - c| + 1 / ↑n
  rw [add_div] at u; /-> u : x < ↑⌊x * ↑n⌋₊ / ↑n + 1 / ↑n -/ grind

end TH
end

/-! The trapezoid rule on a circle, corrected for simple poles. -/
noncomputable section
namespace TH
open Complex Finset Metric Topology
open scoped Real

variable {r r0 r1 M : ℝ} {f g : ℂ → ℂ}

def Circ (r : ℝ) (f : ℂ → ℂ) : ℂ := (2 * π * I)⁻¹ * ∮ z in C(0, r), f z
def OnCircle (r : ℝ) (f : ℂ → ℂ) : Prop := ∀ z : ℂ, ‖z‖ = r → ContinuousAt f z

lemma OnCircle.int (h : OnCircle r f) (hr : 0 < r) : CircleIntegrable f 0 r :=
  ContinuousOn.circleIntegrable hr.le fun z hz => (h z (by simpa using hz)).continuousWithinAt

lemma Circ_add (hr : 0 < r) (hf : OnCircle r f) (hg : OnCircle r g) {F : ℂ → ℂ} (e : ∀ z : ℂ, ‖z‖ = r → F z = f z + g z) :
    Circ r F = Circ r f + Circ r g := by
  rw [Circ, circleIntegral.integral_congr hr.le fun z hz => e z (by simpa using hz), circleIntegral.integral_add (hf.int hr) (hg.int hr), mul_add]; /-> ⊢ ((2 * ↑π * I)⁻¹ * ∮ (z : ℂ) in C(0, r), f z) + (2 * ↑π * I)⁻¹ * ∮ (z : ℂ) in C(0, r), g z = Circ r f + Circ r g -/ rfl

lemma Circ_le (hr : 0 < r) (h1 : r ≤ 1) (h : ∀ z : ℂ, ‖z‖ = r → ‖f z‖ ≤ M) : ‖Circ r f‖ ≤ M :=
  (circleIntegral.norm_two_pi_i_inv_smul_integral_le_of_norm_le_const hr.le fun z hz => h z (by simpa using hz)).trans
    (mul_le_of_le_one_left ((norm_nonneg _).trans (h r (by simp [hr.le]))) h1)

lemma Circ_zero (hr : 0 < r) (h : ∀ z : ℂ, ‖z‖ ≤ r → DifferentiableAt ℂ f z) : Circ r f = 0 := by
  rw [Circ, circleIntegral_eq_zero_of_differentiable_on_off_countable hr.le Set.countable_empty
    (fun z hz => (h z (by simpa using hz)).continuousAt.continuousWithinAt) fun z hz => h z (le_of_lt (by simpa using hz)), mul_zero]

lemma Circ_cauchy (h : Differentiable ℂ f) {a : ℂ} (ha : ‖a‖ < r) : (Circ r fun z => (z - a)⁻¹ * f z) = f a :=
  h.diffContOnCl.two_pi_i_inv_smul_circleIntegral_sub_inv_smul (by simpa)

lemma dslope_analytic {z : ℂ} (h : AnalyticAt ℂ f z) (a : ℂ) : AnalyticAt ℂ (dslope f a) z :=
  analyticAt_iff_eventually_differentiableAt.2 (h.eventually_analyticAt.mono fun _ h =>
    dslope_diff (isOpen_analyticAt ℂ f) (fun _ h => AnalyticAt.differentiableAt h) a h)

lemma annulus (p1 : 0 < r1) (p0 : r1 < r0) (S : Finset ℂ) (u v : ℂ → ℂ)
    (an : ∀ z : ℂ, r1 ≤ ‖z‖ → ‖z‖ ≤ r0 → AnalyticAt ℂ u z ∧ AnalyticAt ℂ v z ∧ (z ∉ S → v z ≠ 0))
    (hS : ∀ z ∈ S, r1 < ‖z‖ ∧ ‖z‖ < r0 ∧ v z = 0 ∧ deriv v z ≠ 0) :
    (Circ r0 fun z => u z / v z) = ∑ z ∈ S, u z / deriv v z + Circ r1 fun z => u z / v z := by
  induction S using Finset.induction_on generalizing u v with
  | empty =>
    --> an : ∀ (z : ℂ), r1 ≤ ‖z‖ → ‖z‖ ≤ r0 → AnalyticAt ℂ u z ∧ AnalyticAt ℂ v z ∧ (z ∉ ∅ → v z ≠ 0)
    --> hS : ∀ z ∈ ∅, r1 < ‖z‖ ∧ ‖z‖ < r0 ∧ v z = 0 ∧ deriv v z ≠ 0
    --> ⊢ (Circ r0 fun z => u z / v z) = ∑ z ∈ ∅, u z / deriv v z + Circ r1 fun z => u z / v z
    have d : ∀ z ∈ closedBall 0 r0 \ ball 0 r1, DifferentiableAt ℂ (fun z => u z / v z) z := fun z h => by
      --> z : ℂ;  h : z ∈ closedBall 0 r0 \ ball 0 r1  ⊢ DifferentiableAt ℂ (fun z => u z / v z) z
      obtain ⟨a, b, c⟩ := an z (by simpa using h.2) (by simpa using h.1)
      --> a : AnalyticAt ℂ u z;  b : AnalyticAt ℂ v z;  c : z ∉ ∅ → v z ≠ 0
      exact a.differentiableAt.div b.differentiableAt (c (by simp))
    rw [sum_empty, zero_add, Circ, Circ, circleIntegral_eq_of_differentiable_on_annulus_off_countable p1 p0.le Set.countable_empty
      (fun z h => (d z h).continuousAt.continuousWithinAt) fun z h => d z ⟨ball_subset_closedBall h.1.1, fun k => h.1.2 (ball_subset_closedBall k)⟩]
  | insert a S na ih =>
    --> a : ℂ;  na : a ∉ S
    --> ih : ∀ (u v : ℂ → ℂ), (∀ (z : ℂ), r1 ≤ ‖z‖ → ‖z‖ ≤ r0 → AnalyticAt ℂ u z ∧ AnalyticAt ℂ v z ∧ (z ∉ S → v z ≠ 0)) → (∀ z ∈ S, r1 < ‖z‖ ∧ ‖z‖ < r0 ∧ v z = 0 ∧ deriv v z ≠ 0) → (Circ r0 fun z => u z / v z) = ∑ z ∈ S, u z / deriv v z + Circ r1 fun z => u z / v z
    --> an : ∀ (z : ℂ), r1 ≤ ‖z‖ → ‖z‖ ≤ r0 → AnalyticAt ℂ u z ∧ AnalyticAt ℂ v z ∧ (z ∉ insert a S → v z ≠ 0)
    --> hS : ∀ z ∈ insert a S, r1 < ‖z‖ ∧ ‖z‖ < r0 ∧ v z = 0 ∧ deriv v z ≠ 0
    --> ⊢ (Circ r0 fun z => u z / v z) = ∑ z ∈ insert a S, u z / deriv v z + Circ r1 fun z => u z / v z
    obtain ⟨a1, a0, va, da⟩ := hS a (by simp)
    --> a1 : r1 < ‖a‖;  a0 : ‖a‖ < r0;  va : v a = 0;  da : deriv v a ≠ 0
    let c := u a / deriv v a
    let v1 := dslope v a
    let u1 := dslope (fun z => u z - c * v1 z) a
    have ev : ∀ z, v z = (z - a) * v1 z := fun z => by simpa [va] using (sub_smul_dslope v a z).symm
    have eu : ∀ z, u z = (z - a) * u1 z + c * v1 z := fun z => by
      --> z : ℂ  ⊢ u z = (z - a) * u1 z + c * v1 z
      rw [← smul_eq_mul, sub_smul_dslope]; /-> ⊢ u z = u z - c * v1 z - (u a - c * v1 a) + c * v1 z -/ simp [v1, c, da]
    have an1 : ∀ z : ℂ, r1 ≤ ‖z‖ → ‖z‖ ≤ r0 → AnalyticAt ℂ u1 z ∧ AnalyticAt ℂ v1 z ∧ (z ∉ S → v1 z ≠ 0) := fun z h1 h0 => by
      --> z : ℂ;  h1 : r1 ≤ ‖z‖;  h0 : ‖z‖ ≤ r0  ⊢ AnalyticAt ℂ u1 z ∧ AnalyticAt ℂ v1 z ∧ (z ∉ S → v1 z ≠ 0)
      obtain ⟨x, y, n⟩ := an z h1 h0
      --> x : AnalyticAt ℂ u z;  y : AnalyticAt ℂ v z;  n : z ∉ insert a S → v z ≠ 0
      refine ⟨dslope_analytic (x.sub (analyticAt_const.mul (dslope_analytic y a))) a, dslope_analytic y a, fun h => ?_⟩
      --> h : z ∉ S  ⊢ v1 z ≠ 0
      by_cases e : z = a
      --> e : z = a
      · simpa [e, v1]
      --> e : ¬z = a
      · exact right_ne_zero_of_mul (ev z ▸ n (by simp [e, h]))
    have at1 : ∀ z ∈ S, z - a ≠ 0 ∧ v1 z = 0 ∧ deriv v z = (z - a) * deriv v1 z := fun z h => by
      --> z : ℂ;  h : z ∈ S  ⊢ z - a ≠ 0 ∧ v1 z = 0 ∧ deriv v z = (z - a) * deriv v1 z
      obtain ⟨h1, h0, vz, -⟩ := hS z (by simp [h])
      --> h1 : r1 < ‖z‖;  h0 : ‖z‖ < r0;  vz : v z = 0
      have n : z - a ≠ 0 := sub_ne_zero.2 (by rintro rfl; /-> na : z ∉ S;  an : ∀ (z_1 : ℂ), r1 ≤ ‖z_1‖ → ‖z_1‖ ≤ r0 → AnalyticAt ℂ u z_1 ∧ AnalyticAt ℂ v z_1 ∧ (z_1 ∉ insert z S → v z_1 ≠ 0);  hS : ∀ z_1 ∈ insert z S, r1 < ‖z_1‖ ∧ ‖z_1‖ < r0 ∧ v z_1 = 0 ∧ deriv v z_1 ≠ 0;  a1 : r1 < ‖z‖;  a0 : ‖z‖ < r0;  va : v z = 0;  da : deriv v z ≠ 0;  ev : ∀ (z_1 : ℂ), v z_1 = (z_1 - z) * v1 z_1;  eu : ∀ (z_1 : ℂ), u z_1 = (z_1 - z) * u1 z_1 + c * v1 z_1  ⊢ False -/ exact na h)
      have z0 : v1 z = 0 := by simpa [ev z, n] using vz
      refine ⟨n, z0, ?_⟩
      --> ⊢ deriv v z = (z - a) * deriv v1 z
      conv_lhs => rw [funext ev]
      --> ⊢ deriv (fun x => (x - a) * v1 x) z = (z - a) * deriv v1 z
      simpa [z0] using (((hasDerivAt_id' z).sub_const a).fun_mul (an1 z h1.le h0.le).2.1.differentiableAt.hasDerivAt).deriv
    have split : ∀ r, r1 ≤ r → r ≤ r0 → (∀ z ∈ insert a S, ‖z‖ ≠ r) →
        (Circ r fun z => u z / v z) = (Circ r fun z => u1 z / v1 z) + Circ r fun z => (z - a)⁻¹ * c := fun r h1 h0 h => by
      --> r : ℝ;  h1 : r1 ≤ r;  h0 : r ≤ r0;  h : ∀ z ∈ insert a S, ‖z‖ ≠ r
      --> ⊢ (Circ r fun z => u z / v z) = (Circ r fun z => u1 z / v1 z) + Circ r fun z => (z - a)⁻¹ * c
      have n : ∀ z : ℂ, ‖z‖ = r → z - a ≠ 0 ∧ v1 z ≠ 0 := fun z e =>
        ⟨sub_ne_zero.2 fun k => h z (by simp [k]) e, (an1 z (e ▸ h1) (e ▸ h0)).2.2 fun k => h z (by simp [k]) e⟩
      refine Circ_add (f := fun z => u1 z / v1 z) (g := fun z => (z - a)⁻¹ * c) (p1.trans_le h1) (fun z e => (an1 z (e ▸ h1) (e ▸ h0)).1.continuousAt.div (an1 z (e ▸ h1) (e ▸ h0)).2.1.continuousAt (n z e).2)
        (fun z e => ((continuousAt_id.sub continuousAt_const).inv₀ (n z e).1).mul continuousAt_const) fun z e => ?_
      --> z : ℂ;  e : ‖z‖ = r  ⊢ u z / v z = u1 z / v1 z + (z - a)⁻¹ * c
      obtain ⟨n1, n2⟩ := n z e
      --> n1 : z - a ≠ 0;  n2 : v1 z ≠ 0
      rw [eu z, ev z]; /-> ⊢ ((z - a) * u1 z + c * v1 z) / ((z - a) * v1 z) = u1 z / v1 z + (z - a)⁻¹ * c -/ field_simp
    rw [split r0 p0.le le_rfl fun z h => (hS z h).2.1.ne, split r1 le_rfl p0.le fun z h => (hS z h).1.ne', sum_insert na,
      Circ_cauchy (differentiable_const c) a0, Circ_zero (f := fun z => (z - a)⁻¹ * c) p1 fun z h =>
        .mul_const (.inv (by fun_prop) (sub_ne_zero.2 (by rintro rfl; linarith))) _,
      ih u1 v1 an1 fun z h => ⟨(hS z (by simp [h])).1, (hS z (by simp [h])).2.1, (at1 z h).2.1,
        right_ne_zero_of_mul ((at1 z h).2.2 ▸ (hS z (by simp [h])).2.2.2)⟩,
      sum_congr rfl (f := fun z => u z / deriv v z) (g := fun z => u1 z / deriv v1 z) fun z h => by
        --> z : ℂ;  h : z ∈ S  ⊢ u z / deriv v z = u1 z / deriv v1 z
        rw [eu z, (at1 z h).2.1, (at1 z h).2.2, mul_zero, add_zero, mul_div_mul_left _ _ (at1 z h).1]]
    --> ⊢ (∑ z ∈ S, u1 z / deriv v1 z + Circ r1 fun z => u1 z / v1 z) + c = u a / deriv v a + ∑ z ∈ S, u1 z / deriv v1 z + ((Circ r1 fun z => u1 z / v1 z) + 0)
    ring

def wgt (r : ℝ) (n : ℕ) (z : ℂ) : ℝ := max 1 (max (‖z‖ / r) (r / ‖z‖)) ^ n
lemma one_le_wgt (r n z) : 1 ≤ wgt r n z := one_le_pow₀ (le_max_left _ _)

set_option maxHeartbeats 1000000 in
/-- If `H / E` is close to the entire function `V` at the nodes, then the sum over the nodes gives its moments. -/
theorem quadrature {H E V e : ℂ → ℂ} {S : Finset ℂ} {n : ℕ} {M0 M1 ε x : ℝ} (n0 : 0 < n) (p1 : 0 < r1) (p2 : r1 < r) (p3 : r ≤ x) (p4 : x < r0) (p5 : r0 ≤ 1)
    (an : ∀ z : ℂ, r1 ≤ ‖z‖ → ‖z‖ ≤ r0 → AnalyticAt ℂ H z ∧ AnalyticAt ℂ E z ∧ (z ∉ S → E z * (z ^ (2 * n) + r ^ (2 * n)) ≠ 0)) (dV : Differentiable ℂ V)
    (hS : ∀ z ∈ S, r1 < ‖z‖ ∧ ‖z‖ ≤ x ∧ E z * (z ^ (2 * n) + r ^ (2 * n)) = 0 ∧ deriv (fun z => E z * (z ^ (2 * n) + r ^ (2 * n))) z ≠ 0)
    (he : ∀ z, e z = (H z - E z * V z) * z ^ (2 * n) / deriv (fun z => E z * (z ^ (2 * n) + r ^ (2 * n))) z)
    (b0 : ∀ z : ℂ, ‖z‖ = r0 → ‖H z / E z - V z‖ ≤ M0) (b1 : ∀ z : ℂ, ‖z‖ = r1 → ‖H z / E z - V z‖ ≤ M1) (m0 : 1 ≤ M0) (m1 : 1 ≤ M1)
    (hε : ∑ z ∈ S, ‖e z‖ * wgt r n z + (M0 / ((r0 / r) ^ n - 1) + M1 / ((r / r1) ^ n - 1)) ≤ ε) :
    0 < ε ∧ ∑ z ∈ S, ‖e z‖ * wgt r n z ≤ ε ∧
    (∀ u : ℝ, ‖Circ r0 fun z => exp (z * u) * (H z / E z)‖ ≤ ε * Real.exp (r0 * |u|) ∧
      ‖(Circ r0 fun z => exp (z * u) * (H z / E z)) - ∑ z ∈ S, e z * exp (z * u)‖ ≤ ε ^ 2 * Real.exp (r0 * |u|)) ∧
    ∀ v : ℂ, ‖v‖ ≤ x → ‖(Circ r0 fun z => (z - v)⁻¹ * (H z / E z)) - V v‖ ≤ wgt r n v * (ε * (n / r + 1 / (r0 - x))) := by
  have pr := p1.trans p2
  --> pr : 0 < r
  have rr := p3.trans_lt p4
  --> rr : r < r0
  have p0 := pr.trans rr
  --> p0 : 0 < r0
  have q0 := sub_pos.2 (one_lt_pow₀ ((one_lt_div pr).2 rr) n0.ne')
  --> q0 : 0 < (r0 / r) ^ n - 1
  have q1 := sub_pos.2 (one_lt_pow₀ ((one_lt_div p1).2 p2) n0.ne')
  --> q1 : 0 < (r / r1) ^ n - 1
  let Δ := fun z => H z / E z - V z
  have ok : ∀ z : ℂ, ‖z‖ = r0 ∨ ‖z‖ = r1 → ContinuousAt Δ z ∧ E z ≠ 0 ∧ z ^ (2 * n) + r ^ (2 * n) ≠ 0 := fun z h => by
    --> z : ℂ;  h : ‖z‖ = r0 ∨ ‖z‖ = r1  ⊢ ContinuousAt Δ z ∧ E z ≠ 0 ∧ z ^ (2 * n) + ↑r ^ (2 * n) ≠ 0
    obtain ⟨a, b, c⟩ := an z (by rcases h with h | h <;> linarith) (by rcases h with h | h <;> linarith)
    --> a : AnalyticAt ℂ H z;  b : AnalyticAt ℂ E z;  c : z ∉ S → E z * (z ^ (2 * n) + ↑r ^ (2 * n)) ≠ 0
    have := mul_ne_zero_iff.1 (c fun m => by rcases h with h | h <;> linarith [(hS z m).1, (hS z m).2.1])
    --> this : E z ≠ 0 ∧ z ^ (2 * n) + ↑r ^ (2 * n) ≠ 0
    exact ⟨(a.continuousAt.div b.continuousAt this.1).sub (dV z).continuousAt, this⟩
  have cΔ : OnCircle r0 Δ := fun z h => (ok z (.inl h)).1
  have frac : ∀ a b : ℂ, a ≠ 0 → 0 < (‖b‖ / ‖a‖) ^ n - 1 → ‖a ^ (2 * n) / (a ^ (2 * n) + b ^ (2 * n))‖ ≤ (((‖b‖ / ‖a‖) ^ n - 1) * (‖b‖ / ‖a‖) ^ n)⁻¹ := fun a b a0 h => by
    --> a b : ℂ;  a0 : a ≠ 0;  h : 0 < (‖b‖ / ‖a‖) ^ n - 1
    --> ⊢ ‖a ^ (2 * n) / (a ^ (2 * n) + b ^ (2 * n))‖ ≤ (((‖b‖ / ‖a‖) ^ n - 1) * (‖b‖ / ‖a‖) ^ n)⁻¹
    rw [← inv_div, norm_inv, add_div, div_self (pow_ne_zero _ a0), ← div_pow, add_comm]
    --> ⊢ ‖(b / a) ^ (2 * n) + 1‖⁻¹ ≤ (((‖b‖ / ‖a‖) ^ n - 1) * (‖b‖ / ‖a‖) ^ n)⁻¹
    refine inv_anti₀ (mul_pos h (by linarith)) (le_trans ?_ (norm_sub_le_norm_add _ _))
    --> ⊢ ((‖b‖ / ‖a‖) ^ n - 1) * (‖b‖ / ‖a‖) ^ n ≤ ‖(b / a) ^ (2 * n)‖ - ‖1‖
    rw [norm_pow, norm_div, norm_one, pow_mul']; /-> ⊢ ((‖b‖ / ‖a‖) ^ n - 1) * (‖b‖ / ‖a‖) ^ n ≤ ((‖b‖ / ‖a‖) ^ n) ^ 2 - 1 -/ linarith
  obtain ⟨t0, ht0⟩ : ∃ t, t = M0 / ((r0 / r) ^ n - 1) := ⟨_, rfl⟩
  obtain ⟨t1, ht1⟩ : ∃ t, t = M1 / ((r / r1) ^ n - 1) := ⟨_, rfl⟩
  have T0 : 0 < t0 := by rw [ht0]; /-> ⊢ 0 < M0 / ((r0 / r) ^ n - 1) -/ positivity
  have T1 : 0 < t1 := by rw [ht1]; /-> ⊢ 0 < M1 / ((r / r1) ^ n - 1) -/ positivity
  have quad : ∀ (g : ℂ → ℂ) (G0 G1 : ℝ), (∀ z ≠ 0, AnalyticAt ℂ g z) → (∀ z : ℂ, ‖z‖ = r0 → ‖g z‖ ≤ G0) → (∀ z : ℂ, ‖z‖ = r1 → ‖g z‖ ≤ G1) →
      ‖(Circ r0 fun z => g z * Δ z) - ∑ z ∈ S, e z * g z‖ ≤ G0 * (t0 * ((r0 / r) ^ n)⁻¹) + G1 * (t1 * ((r / r1) ^ n)⁻¹) := by
    intro g G0 G1 ag g0 g1
    --> g : ℂ → ℂ;  G0 G1 : ℝ;  ag : ∀ (z : ℂ), z ≠ 0 → AnalyticAt ℂ g z
    --> g0 : ∀ (z : ℂ), ‖z‖ = r0 → ‖g z‖ ≤ G0;  g1 : ∀ (z : ℂ), ‖z‖ = r1 → ‖g z‖ ≤ G1
    have A := annulus p1 (p2.trans rr) S (fun z => (H z - E z * V z) * z ^ (2 * n) * g z) (fun z => E z * (z ^ (2 * n) + r ^ (2 * n)))
      (fun z a b => by
        --> z : ℂ;  a : r1 ≤ ‖z‖;  b : ‖z‖ ≤ r0
        --> ⊢ AnalyticAt ℂ (fun z => (H z - E z * V z) * z ^ (2 * n) * g z) z ∧ AnalyticAt ℂ (fun z => E z * (z ^ (2 * n) + ↑r ^ (2 * n))) z ∧ (z ∉ S → E z * (z ^ (2 * n) + ↑r ^ (2 * n)) ≠ 0)
        obtain ⟨_, _, c⟩ := an z a b
        --> left✝¹ : AnalyticAt ℂ H z;  left✝ : AnalyticAt ℂ E z
        --> c : z ∉ S → E z * (z ^ (2 * n) + ↑r ^ (2 * n)) ≠ 0
        have := ag z (norm_pos_iff.1 (p1.trans_le a)); have := dV.analyticAt z
        --> this✝ : AnalyticAt ℂ g z;  this : AnalyticAt ℂ V z
        exact ⟨by fun_prop, by fun_prop, c⟩) fun z h => ⟨(hS z h).1, (hS z h).2.1.trans_lt p4, (hS z h).2.2⟩
    --> A : (Circ r0 fun z => (H z - E z * V z) * z ^ (2 * n) * g z / (E z * (z ^ (2 * n) + ↑r ^ (2 * n)))) = ∑ z ∈ S, (H z - E z * V z) * z ^ (2 * n) * g z / deriv (fun z => E z * (z ^ (2 * n) + ↑r ^ (2 * n))) z + Circ r1 fun z => (H z - E z * V z) * z ^ (2 * n) * g z / (E z * (z ^ (2 * n) + ↑r ^ (2 * n)))
    simp only [mul_div_right_comm _ (g _) (deriv _ _), ← he] at A
    --> A : … = ∑ x ∈ S, e x * g x + …
    have cg : OnCircle r0 g := fun z h => (ag z (norm_pos_iff.1 (h ▸ p0))).continuousAt
    rw [Circ_add p0 (f := fun z => (H z - E z * V z) * z ^ (2 * n) * g z / (E z * (z ^ (2 * n) + r ^ (2 * n))))
      (g := fun z => g z * (Δ z * (r ^ (2 * n) / (z ^ (2 * n) + r ^ (2 * n))))), A, add_assoc, add_sub_cancel_left, add_comm]
    --> ⊢ ‖(Circ r0 fun z => g z * (Δ z * (↑r ^ (2 * n) / (z ^ (2 * n) + ↑r ^ (2 * n))))) + Circ r1 fun z => (H z - E z * V z) * z ^ (2 * n) * g z / (E z * (z ^ (2 * n) + ↑r ^ (2 * n)))‖ ≤ …
    · refine norm_add_le_of_le (Circ_le p0 p5 fun z h => norm_mul_le_of_le (g0 z h) ?_) (Circ_le p1 (by linarith) fun z h => ?_)
      --> z : ℂ;  h : ‖z‖ = r0  ⊢ ‖Δ z * (↑r ^ (2 * n) / (z ^ (2 * n) + ↑r ^ (2 * n)))‖ ≤ t0 * ((r0 / r) ^ n)⁻¹
      · have := frac r z (ofReal_ne_zero.2 pr.ne')
        --> this : 0 < (‖z‖ / ‖↑r‖) ^ n - 1 → ‖↑r ^ (2 * n) / (↑r ^ (2 * n) + z ^ (2 * n))‖ ≤ (((‖z‖ / ‖↑r‖) ^ n - 1) * (‖z‖ / ‖↑r‖) ^ n)⁻¹
        rw [h, Complex.norm_of_nonneg pr.le, add_comm] at this
        --> this : 0 < (r0 / r) ^ n - 1 → ‖↑r ^ (2 * n) / (z ^ (2 * n) + ↑r ^ (2 * n))‖ ≤ (((r0 / r) ^ n - 1) * (r0 / r) ^ n)⁻¹
        exact (norm_mul_le_of_le (b0 z h) (this q0)).trans (le_of_eq (by rw [ht0, mul_inv]; /-> ⊢ M0 * (((r0 / r) ^ n - 1)⁻¹ * ((r0 / r) ^ n)⁻¹) = M0 / ((r0 / r) ^ n - 1) * ((r0 / r) ^ n)⁻¹ -/ ring))
      --> z : ℂ;  h : ‖z‖ = r1
      --> ⊢ ‖(H z - E z * V z) * z ^ (2 * n) * g z / (E z * (z ^ (2 * n) + ↑r ^ (2 * n)))‖ ≤ G1 * (t1 * ((r / r1) ^ n)⁻¹)
      · have := frac z r (norm_pos_iff.1 (h ▸ p1))
        --> this : 0 < (‖↑r‖ / ‖z‖) ^ n - 1 → ‖z ^ (2 * n) / (z ^ (2 * n) + ↑r ^ (2 * n))‖ ≤ (((‖↑r‖ / ‖z‖) ^ n - 1) * (‖↑r‖ / ‖z‖) ^ n)⁻¹
        rw [h, Complex.norm_of_nonneg pr.le] at this
        --> this : 0 < (r / r1) ^ n - 1 → ‖z ^ (2 * n) / (z ^ (2 * n) + ↑r ^ (2 * n))‖ ≤ (((r / r1) ^ n - 1) * (r / r1) ^ n)⁻¹
        obtain ⟨-, n1, n2⟩ := ok z (.inr h)
        --> n1 : E z ≠ 0;  n2 : z ^ (2 * n) + ↑r ^ (2 * n) ≠ 0
        exact le_trans (le_of_eq (congrArg _ (by field_simp))) ((norm_mul_le_of_le (g1 z h) (norm_mul_le_of_le (b1 z h) (this q1))).trans
          (le_of_eq (by rw [ht1, mul_inv]; /-> ⊢ G1 * (M1 * (((r / r1) ^ n - 1)⁻¹ * ((r / r1) ^ n)⁻¹)) = G1 * (M1 / ((r / r1) ^ n - 1) * ((r / r1) ^ n)⁻¹) -/ ring)))
    --> ⊢ OnCircle r0 fun z => (H z - E z * V z) * z ^ (2 * n) * g z / (E z * (z ^ (2 * n) + ↑r ^ (2 * n)))
    · intro z h
      --> z : ℂ;  h : ‖z‖ = r0
      --> ⊢ ContinuousAt (fun z => (H z - E z * V z) * z ^ (2 * n) * g z / (E z * (z ^ (2 * n) + ↑r ^ (2 * n)))) z
      obtain ⟨a, b, -⟩ := an z (by linarith) h.le
      --> a : AnalyticAt ℂ H z;  b : AnalyticAt ℂ E z
      have := a.continuousAt; have := b.continuousAt; have := cg z h; have := dV.continuous
      --> this✝² : ContinuousAt H z;  this✝¹ : ContinuousAt E z;  this✝ : ContinuousAt g z;  this : Continuous V
      exact .div (by fun_prop) (by fun_prop) (mul_ne_zero_iff.2 (ok z (.inl h)).2)
    --> ⊢ OnCircle r0 fun z => g z * (Δ z * (↑r ^ (2 * n) / (z ^ (2 * n) + ↑r ^ (2 * n))))
    · exact fun z h => (cg z h).mul ((cΔ z h).mul (continuousAt_const.div (by fun_prop) (ok z (.inl h)).2.2))
    --> ⊢ ∀ (z : ℂ), ‖z‖ = r0 → g z * Δ z = (H z - E z * V z) * z ^ (2 * n) * g z / (E z * (z ^ (2 * n) + ↑r ^ (2 * n))) + g z * (Δ z * (↑r ^ (2 * n) / (z ^ (2 * n) + ↑r ^ (2 * n))))
    · intro z h
      --> z : ℂ;  h : ‖z‖ = r0
      obtain ⟨-, n1, n2⟩ := ok z (.inl h)
      --> n1 : E z ≠ 0;  n2 : z ^ (2 * n) + ↑r ^ (2 * n) ≠ 0
      simp only [Δ]; /-> ⊢ g z * (H z / E z - V z) = … + g z * ((H z / E z - V z) * …) -/ field_simp
  rw [← ht0, ← ht1] at hε
  --> hε : ∑ z ∈ S, ‖e z‖ * wgt r n z + (t0 + t1) ≤ ε
  have s0 : 0 ≤ ∑ z ∈ S, ‖e z‖ * wgt r n z := by unfold wgt; /-> ⊢ 0 ≤ ∑ z ∈ S, ‖e z‖ * max 1 (max (‖z‖ / r) (r / ‖z‖)) ^ n -/ positivity
  have crude : ∀ (g : ℂ → ℂ) (G : ℝ), 0 ≤ G → (∀ z ≠ 0, AnalyticAt ℂ g z) → (∀ z ≠ 0, ‖z‖ ≤ r0 → ‖g z‖ ≤ G * max 1 (r / ‖z‖) ^ n) →
      ‖Circ r0 fun z => g z * Δ z‖ ≤ ε * G := by
    intro g G G0 ag b
    --> g : ℂ → ℂ;  G : ℝ;  G0 : 0 ≤ G;  ag : ∀ (z : ℂ), z ≠ 0 → AnalyticAt ℂ g z
    --> b : ∀ (z : ℂ), z ≠ 0 → ‖z‖ ≤ r0 → ‖g z‖ ≤ G * max 1 (r / ‖z‖) ^ n
    have Q := quad g (G * (r0 / r) ^ n) (G * (r / r1) ^ n) ag
      (fun z h => (b z (norm_pos_iff.1 (h ▸ p0)) h.le).trans (by rw [h, max_eq_left ((div_le_one p0).2 rr.le)]; gcongr; /-> z : ℂ;  h : ‖z‖ = r0  ⊢ 1 ≤ r0 / r -/ exact (one_le_div pr).2 rr.le))
      (fun z h => (b z (norm_pos_iff.1 (h ▸ p1)) (by linarith)).trans (by rw [h, max_eq_right ((one_le_div p1).2 p2.le)]))
    --> Q : ‖(Circ r0 fun z => g z * Δ z) - ∑ z ∈ S, e z * g z‖ ≤ G * (r0 / r) ^ n * (t0 * ((r0 / r) ^ n)⁻¹) + G * (r / r1) ^ n * (t1 * ((r / r1) ^ n)⁻¹)
    have R : ‖∑ z ∈ S, e z * g z‖ ≤ (∑ z ∈ S, ‖e z‖ * wgt r n z) * G := by
      rw [sum_mul]; refine norm_sum_le_of_le _ fun z h => ?_
      --> z : ℂ;  h : z ∈ S  ⊢ ‖e z * g z‖ ≤ ‖e z‖ * wgt r n z * G
      rw [mul_assoc, mul_comm _ G]
      --> ⊢ ‖e z * g z‖ ≤ ‖e z‖ * (G * wgt r n z)
      exact norm_mul_le_of_le le_rfl ((b z (norm_pos_iff.1 (p1.trans (hS z h).1)) ((hS z h).2.1.trans p4.le)).trans (by unfold wgt; gcongr; /-> ⊢ r / ‖z‖ ≤ max (‖z‖ / r) (r / ‖z‖) -/ simp))
    have := norm_add_le_of_le Q R
    --> this : ‖(Circ r0 fun z => g z * Δ z) - ∑ z ∈ S, e z * g z + ∑ z ∈ S, e z * g z‖ ≤ G * (r0 / r) ^ n * (t0 * ((r0 / r) ^ n)⁻¹) + G * (r / r1) ^ n * (t1 * ((r / r1) ^ n)⁻¹) + (∑ z ∈ S, ‖e z‖ * wgt r n z) * G
    rw [sub_add_cancel] at this
    --> this : ‖Circ r0 fun z => g z * Δ z‖ ≤ …
    grw [this, ← hε]; apply le_of_eq; field_simp; /-> ⊢ G * (t0 + t1 + ∑ x ∈ S, ‖e x‖ * wgt r n x) = G * (∑ x ∈ S, ‖e x‖ * wgt r n x + (t0 + t1)) -/ ring
  have split : ∀ g, OnCircle r0 g → (Circ r0 fun z => g z * (H z / E z)) = (Circ r0 fun z => g z * Δ z) + Circ r0 fun z => g z * V z := fun g c =>
    Circ_add (f := fun z => g z * Δ z) (g := fun z => g z * V z) p0 (fun z h => (c z h).mul (cΔ z h)) (fun z h => (c z h).mul (dV z).continuousAt) fun z _ => by simp only [Δ]; /-> g : ℂ → ℂ;  c : OnCircle r0 g;  z : ℂ;  x✝ : ‖z‖ = r0  ⊢ g z * (H z / E z) = g z * (H z / E z - V z) + g z * V z -/ ring
  have i0 : M0 * ((r0 / r) ^ n)⁻¹ ≤ ε := le_trans (b := t0) (by rw [ht0, ← div_eq_mul_inv]; gcongr; linarith) (by linarith)
  have i1 : M1 * ((r / r1) ^ n)⁻¹ ≤ ε := le_trans (b := t1) (by rw [ht1, ← div_eq_mul_inv]; gcongr; linarith) (by linarith)
  have e0 : 0 < ε := by linarith
  refine ⟨e0, by linarith, fun u => ?_, fun v hv => ?_⟩
  --> u : ℝ
  --> ⊢ ‖Circ r0 fun z => cexp (z * ↑u) * (H z / E z)‖ ≤ ε * rexp (r0 * |u|) ∧ ‖(Circ r0 fun z => cexp (z * ↑u) * (H z / E z)) - ∑ z ∈ S, e z * cexp (z * ↑u)‖ ≤ ε ^ 2 * rexp (r0 * |u|)
  · have b : ∀ z : ℂ, ‖z‖ ≤ r0 → ‖exp (z * u)‖ ≤ Real.exp (r0 * |u|) := fun z h =>
      (norm_exp_le_exp_norm _).trans (by rw [norm_mul, norm_real, Real.norm_eq_abs]; /-> z : ℂ;  h : ‖z‖ ≤ r0  ⊢ rexp (‖z‖ * |u|) ≤ rexp (r0 * |u|) -/ gcongr)
    rw [split _ fun z _ => by fun_prop, Circ_zero (f := fun z => exp (z * u) * V z) p0 fun z _ => by fun_prop, add_zero]
    --> ⊢ ‖Circ r0 fun z => cexp (z * ↑u) * Δ z‖ ≤ ε * rexp (r0 * |u|) ∧ ‖(Circ r0 fun z => cexp (z * ↑u) * Δ z) - ∑ z ∈ S, e z * cexp (z * ↑u)‖ ≤ ε ^ 2 * rexp (r0 * |u|)
    refine ⟨crude _ _ (by positivity) (fun z _ => by fun_prop) fun z _ h => (b z h).trans (le_mul_of_one_le_right (by positivity) (one_le_pow₀ (by simp))),
      (quad _ _ _ (fun z _ => by fun_prop) (fun z h => b z h.le) fun z h => b z (by linarith)).trans ?_⟩
    --> ⊢ rexp (r0 * |u|) * (t0 * ((r0 / r) ^ n)⁻¹) + rexp (r0 * |u|) * (t1 * ((r / r1) ^ n)⁻¹) ≤ ε ^ 2 * rexp (r0 * |u|)
    grw [(le_mul_of_one_le_left (by positivity) m0).trans i0, (le_mul_of_one_le_left (by positivity) m1).trans i1]
    --> ⊢ rexp (r0 * |u|) * (t0 * ε) + rexp (r0 * |u|) * (t1 * ε) ≤ ε ^ 2 * rexp (r0 * |u|)
    rw [← mul_add, ← add_mul, mul_comm, sq]; gcongr; /-> ⊢ t0 + t1 ≤ ε -/ linarith
  --> v : ℂ;  hv : ‖v‖ ≤ x
  · have far : ∀ z : ℂ, ‖z‖ = r0 → r0 - x ≤ ‖z - v‖ := fun z h => by linarith [norm_sub_norm_le z v]
    have g := sub_pos.2 p4
    --> g : 0 < r0 - x
    have ne := fun z h => norm_pos_iff.1 (g.trans_le (far z h))
    --> ne : ∀ (z : ℂ), ‖z‖ = r0 → z - v ≠ 0
    have nz : ∀ z : ℂ, ‖z‖ = r0 → z ≠ 0 := fun z h => norm_pos_iff.1 (h ▸ p0)
    have c : OnCircle r0 fun z => (z - v)⁻¹ := fun z h => .inv₀ (by fun_prop) (ne z h)
    have ap : ∀ z ≠ 0, AnalyticAt ℂ (fun z => ∑ l ∈ range n, v ^ l * z⁻¹ ^ (l + 1)) z := fun z h => by fun_prop (disch := assumption)
    have W := one_le_wgt r n v
    --> W : 1 ≤ wgt r n v
    have vw : ∀ l ≤ n, (‖v‖ / r) ^ l ≤ wgt r n v := fun l h => (pow_le_pow_left₀ (by positivity) (by simp) l).trans (pow_le_pow_right₀ (le_max_left _ _) h)
    rw [split _ c, Circ_cauchy dV (hv.trans_lt p4), add_sub_cancel_right,
      Circ_add p0 (f := fun z => (∑ l ∈ range n, v ^ l * z⁻¹ ^ (l + 1)) * Δ z) (g := fun z => (v / z) ^ n * (z - v)⁻¹ * Δ z)
        (fun z h => (ap z (nz z h)).continuousAt.mul (cΔ z h))
        (fun z h => (((continuousAt_const.div continuousAt_id (nz z h)).pow n).mul (c z h)).mul (cΔ z h))]
    --> ⊢ ‖(Circ r0 fun z => (∑ l ∈ range n, v ^ l * z⁻¹ ^ (l + 1)) * Δ z) + Circ r0 fun z => (v / z) ^ n * (z - v)⁻¹ * Δ z‖ ≤ …
    · refine (norm_add_le_of_le (crude _ (n * (wgt r n v / r)) (by positivity) ap fun z z0 _ => ?_)
        (Circ_le (M := wgt r n v * ε / (r0 - x)) p0 p5 fun z h => ?_)).trans (le_of_eq (by ring))
      --> z : ℂ;  z0 : z ≠ 0;  x✝ : ‖z‖ ≤ r0
      --> ⊢ ‖∑ l ∈ range n, v ^ l * z⁻¹ ^ (l + 1)‖ ≤ ↑n * (wgt r n v / r) * max 1 (r / ‖z‖) ^ n
      · refine (norm_sum_le_of_le _ (n := fun _ => wgt r n v / r * max 1 (r / ‖z‖) ^ n) fun l hl => ?_).trans (by simp [mul_assoc])
        --> l : ℕ;  hl : l ∈ range n  ⊢ ‖v ^ l * z⁻¹ ^ (l + 1)‖ ≤ wgt r n v / r * max 1 (r / ‖z‖) ^ n
        rw [mem_range] at hl
        --> hl : l < n
        calc _ = (‖v‖ / r) ^ l / r * (r / ‖z‖) ^ (l + 1) := by simp [div_pow]; field_simp; /-> ⊢ ‖v‖ ^ l * r ^ l * r = ‖v‖ ^ l * r ^ (l + 1) -/ ring
          _ ≤ _ := by grw [vw l hl.le]; gcongr _ * ?_; /-> ⊢ (r / ‖z‖) ^ (l + 1) ≤ max 1 (r / ‖z‖) ^ n -/ exact (pow_le_pow_left₀ (by positivity) (by simp) _).trans (pow_le_pow_right₀ (le_max_left _ _) hl)
      --> z : ℂ;  h : ‖z‖ = r0  ⊢ ‖(v / z) ^ n * (z - v)⁻¹ * Δ z‖ ≤ wgt r n v * ε / (r0 - x)
      · rw [norm_mul, norm_mul, norm_pow, norm_div, norm_inv, h]
        --> ⊢ (‖v‖ / r0) ^ n * ‖z - v‖⁻¹ * ‖Δ z‖ ≤ wgt r n v * ε / (r0 - x)
        grw [← far z h, b0 z h, ← i0, ← vw n le_rfl]; apply le_of_eq; simp only [div_pow]; /-> ⊢ ‖v‖ ^ n / r0 ^ n * (r0 - x)⁻¹ * M0 = ‖v‖ ^ n / r ^ n * (M0 * (r0 ^ n / r ^ n)⁻¹) / (r0 - x) -/ field_simp
    --> ⊢ ∀ (z : ℂ), ‖z‖ = r0 → (z - v)⁻¹ * Δ z = (∑ l ∈ range n, v ^ l * z⁻¹ ^ (l + 1)) * Δ z + (v / z) ^ n * (z - v)⁻¹ * Δ z
    · intro z h
      --> z : ℂ;  h : ‖z‖ = r0
      have := nz z h; have := ne z h
      --> this✝ : z ≠ 0;  this : z - v ≠ 0
      rw [← add_mul]; congr 1
      --> ⊢ (z - v)⁻¹ = ∑ l ∈ range n, v ^ l * z⁻¹ ^ (l + 1) + (v / z) ^ n * (z - v)⁻¹
      simp only [pow_succ, ← mul_assoc, ← mul_pow, ← sum_mul]
      --> ⊢ (z - v)⁻¹ = (∑ i ∈ range n, (v * z⁻¹) ^ i) * z⁻¹ + (v / z) ^ n * (z - v)⁻¹
      rw [← div_eq_mul_inv v, ← sub_add_cancel ((v / z) ^ n) 1, ← geom_sum_mul]
      --> ⊢ (z - v)⁻¹ = (∑ i ∈ range n, (v / z) ^ i) * z⁻¹ + ((∑ i ∈ range n, (v / z) ^ i) * (v / z - 1) + 1) * (z - v)⁻¹
      generalize ∑ l ∈ range n, (v / z) ^ l = s; field_simp; /-> s : ℂ  ⊢ z = (z - v) * s + (s * (v - z) + z) -/ ring

end TH
end

/-! The Rayleigh quotient of a Mellin integral, from its moments on a circle. -/
noncomputable section
namespace TH
open Complex MeasureTheory Set Filter Topology ComplexConjugate
open scoped Real

def KK (z : ℂ) (u : ℝ) : ℂ := exp (-(1 / 2 + z) * u)
def Reg (A0 A1 : ℝ → ℝ) (z : ℂ) : ℂ := (∫ u in Iic 0, A1 u * KK z u) + ∫ u in Ioi 0, A0 u * KK z u

lemma KK_le {z : ℂ} (h : ‖z‖ ≤ 1 / 2) (u : ℝ) : ‖KK z u‖ ≤ Real.exp ((|u| - u) / 2) := by
  have := abs_le.1 ((abs_re_le_norm z).trans h)
  --> this : -(1 / 2) ≤ z.re ∧ z.re ≤ 1 / 2
  rw [KK, norm_exp, Real.exp_le_exp]; norm_num
  --> ⊢ (-z.re + -(1 / 2)) * u ≤ (|u| - u) / 2
  nlinarith [le_abs_self u, neg_abs_le u]

lemma sig_le (u : ℝ) : u.sigmoid ≤ Real.exp ((u - |u|) / 2) := by
  rcases abs_choice u with e | e <;> rw [e]
  --> e : |u| = u  ⊢ u.sigmoid ≤ rexp ((u - u) / 2)
  · simpa using u.sigmoid_le_one
  --> e : |u| = -u  ⊢ u.sigmoid ≤ rexp ((u - -u) / 2)
  · rw [sub_neg_eq_add, add_self_div_two, sig_eq]; /-> ⊢ rexp u / (1 + rexp u) ≤ rexp u -/ exact div_le_self (by positivity) (by simp; /-> ⊢ 0 ≤ rexp u -/ positivity)

lemma sig_le' (u : ℝ) : 1 - u.sigmoid ≤ Real.exp ((-u - |u|) / 2) := by simpa [Real.sigmoid_neg] using sig_le (-u)

lemma reg_near {A0 A1 f : ℝ → ℝ} {z : ℂ} {ε γ : ℝ} (c0 : Continuous A0) (c1 : Continuous A1) (hz : ‖z‖ ≤ 1 / 2) (g0 : 0 < γ) (e0 : 0 ≤ ε)
    (i : Integrable fun u => f u * KK z u)
    (h0 : ∀ u, |A0 u - f u| ≤ (1 - u.sigmoid) * (3 * (ε * Real.exp (u / 2 + (1 / 2 - γ) * |u|))))
    (h1 : ∀ u, |A1 u - f u| ≤ u.sigmoid * (3 * (ε * Real.exp (u / 2 + (1 / 2 - γ) * |u|)))) :
    ‖Reg A0 A1 z - ∫ u, f u * KK z u‖ ≤ 6 * ε / γ := by
  have j := (integrable_exp_abs g0).const_mul (3 * ε)
  --> j : Integrable (fun x => 3 * ε * rexp (-γ * |x|)) volume
  have key : ∀ (A : ℝ → ℝ) (S : Set ℝ), MeasurableSet S → Continuous A →
      (∀ u ∈ S, |A u - f u| ≤ Real.exp (-|u|) * (3 * (ε * Real.exp (u / 2 + (1 / 2 - γ) * |u|)))) →
      ‖(∫ u in S, A u * KK z u) - ∫ u in S, f u * KK z u‖ ≤ ∫ u in S, 3 * ε * Real.exp (-γ * |u|) := by
    intro A S m c h
    --> A : ℝ → ℝ;  S : Set ℝ;  m : MeasurableSet S;  c : Continuous A
    --> h : ∀ u ∈ S, |A u - f u| ≤ rexp (-|u|) * (3 * (ε * rexp (u / 2 + (1 / 2 - γ) * |u|)))
    have b : ∀ᵐ u ∂volume.restrict S, ‖A u * KK z u - f u * KK z u‖ ≤ 3 * ε * Real.exp (-γ * |u|) := ae_restrict_of_forall_mem m fun u hu => by
      --> u : ℝ;  hu : u ∈ S  ⊢ ‖↑(A u) * KK z u - ↑(f u) * KK z u‖ ≤ 3 * ε * rexp (-γ * |u|)
      rw [← sub_mul, ← ofReal_sub, norm_mul, norm_real, Real.norm_eq_abs]; grw [h u hu, KK_le hz]
      --> ⊢ rexp (-|u|) * (3 * (ε * rexp (u / 2 + (1 / 2 - γ) * |u|))) * rexp ((|u| - u) / 2) ≤ 3 * ε * rexp (-γ * |u|)
      rw [show -γ * |u| = -|u| + (u / 2 + (1 / 2 - γ) * |u|) + (|u| - u) / 2 by ring]; simp only [Real.exp_add]; apply le_of_eq; /-> ⊢ rexp (-|u|) * (3 * (ε * (rexp (u / 2) * rexp ((1 / 2 - γ) * |u|)))) * rexp ((|u| - u) / 2) = 3 * ε * (rexp (-|u|) * (rexp (u / 2) * rexp ((1 / 2 - γ) * |u|)) * rexp ((|u| - u) / 2)) -/ ring
    have k := (j.integrableOn.mono' (.sub (by unfold KK; fun_prop) i.1.restrict) b).add i.integrableOn
    --> k : Integrable (((fun a => ↑(A a) * KK z a) - fun u => ↑(f u) * KK z u) + fun u => ↑(f u) * KK z u) (volume.restrict S)
    rw [← integral_sub (k.congr (.of_forall fun u => by simp)) i.integrableOn]
    --> ⊢ ‖∫ (a : ℝ) in S, ↑(A a) * KK z a - ↑(f a) * KK z a‖ ≤ ∫ (u : ℝ) in S, 3 * ε * rexp (-γ * |u|)
    exact norm_integral_le_of_norm_le j.integrableOn b
  rw [Reg, ← intervalIntegral.integral_Iic_add_Ioi (b := 0) i.integrableOn i.integrableOn, add_sub_add_comm]
  --> ⊢ ‖(∫ (u : ℝ) in Iic 0, ↑(A1 u) * KK z u) - ∫ (x : ℝ) in Iic 0, ↑(f x) * KK z x ∂volume + ((∫ (u : ℝ) in Ioi 0, ↑(A0 u) * KK z u) - ∫ (x : ℝ) in Ioi 0, ↑(f x) * KK z x ∂volume)‖ ≤ 6 * ε / γ
  refine (norm_add_le_of_le (key _ _ measurableSet_Iic c1 fun u hu => ?_) (key _ _ measurableSet_Ioi c0 fun u hu => ?_)).trans ?_
  --> u : ℝ;  hu : u ∈ Iic 0  ⊢ |A1 u - f u| ≤ rexp (-|u|) * (3 * (ε * rexp (u / 2 + (1 / 2 - γ) * |u|)))
  · grw [h1, sig_le]; gcongr; /-> ⊢ (u - |u|) / 2 ≤ -|u| -/ linarith [abs_of_nonpos (show u ≤ 0 from hu)]
  --> u : ℝ;  hu : u ∈ Ioi 0  ⊢ |A0 u - f u| ≤ rexp (-|u|) * (3 * (ε * rexp (u / 2 + (1 / 2 - γ) * |u|)))
  · grw [h0, sig_le']; gcongr; /-> ⊢ (-u - |u|) / 2 ≤ -|u| -/ linarith [abs_of_pos (show 0 < u from hu)]
  --> ⊢ (∫ (u : ℝ) in Iic 0, 3 * ε * rexp (-γ * |u|)) + ∫ (u : ℝ) in Ioi 0, 3 * ε * rexp (-γ * |u|) ≤ 6 * ε / γ
  · rw [intervalIntegral.integral_Iic_add_Ioi j.integrableOn j.integrableOn, integral_const_mul, int_exp_abs g0]; apply le_of_eq; /-> ⊢ 3 * ε * (2 / γ) = 6 * ε / γ -/ ring

lemma pairing {F : ℝ → ℂ} {θ : ℝ → ℝ} {σ ε γ Λ N : ℝ} (hθ : Nice σ θ) (e0 : 0 ≤ ε) (g0 : 0 < γ) (L0 : 0 < Λ) (big : γ ≤ Λ ^ 2 * N)
    (h : ∀ u, ‖F u‖ ≤ ε * Real.exp (-γ * |u|)) : ‖∫ u, F u * θ u‖ ≤ ε * Λ / γ * (N + nsq θ) / 2 := by
  have g2 : 0 < 2 * γ := by positivity
  have i1 := (integrable_exp_abs g2).const_mul (ε * γ / Λ / 2)
  --> i1 : Integrable (fun x => ε * γ / Λ / 2 * rexp (-(2 * γ) * |x|)) volume
  have i3 := hθ.sq.const_mul (ε * Λ / γ / 2)
  --> i3 : Integrable (fun x => ε * Λ / γ / 2 * θ x ^ 2) volume
  refine (norm_integral_le_of_norm_le (i1.add i3) (.of_forall fun u => ?_)).trans ?_
  --> u : ℝ
  --> ⊢ ‖F u * ↑(θ u)‖ ≤ ((fun x => ε * γ / Λ / 2 * rexp (-(2 * γ) * |x|)) + fun x => ε * Λ / γ / 2 * θ x ^ 2) u
  · rw [Pi.add_apply, norm_mul, norm_real, Real.norm_eq_abs,
      show Real.exp (-(2 * γ) * |u|) = Real.exp (-γ * |u|) ^ 2 by rw [← Real.exp_nat_mul]; ring_nf]
    --> ⊢ ‖F u‖ * |θ u| ≤ ε * γ / Λ / 2 * rexp (-γ * |u|) ^ 2 + ε * Λ / γ / 2 * θ u ^ 2
    grw [h]; rw [← sq_abs (θ u), ← sub_nonneg]
    --> ⊢ 0 ≤ ε * γ / Λ / 2 * rexp (-γ * |u|) ^ 2 + ε * Λ / γ / 2 * |θ u| ^ 2 - ε * rexp (-γ * |u|) * |θ u|
    exact le_of_le_of_eq (b := ε / (2 * γ * Λ) * (γ * Real.exp (-γ * |u|) - Λ * |θ u|) ^ 2) (by positivity) (by field_simp; /-> ⊢ ε * (γ * rexp (-(γ * |u|)) - Λ * |θ u|) ^ 2 = ε * (γ ^ 2 * rexp (-(γ * |u|)) ^ 2 + Λ ^ 2 * |θ u| ^ 2 - 2 * γ * Λ * rexp (-(γ * |u|)) * |θ u|) -/ ring)
  --> ⊢ ∫ (x : ℝ), ((fun x => ε * γ / Λ / 2 * rexp (-(2 * γ) * |x|)) + fun x => ε * Λ / γ / 2 * θ x ^ 2) x ≤ ε * Λ / γ * (N + nsq θ) / 2
  · rw [integral_add' i1 i3, integral_const_mul, integral_const_mul, int_exp_abs g2, ← nsq, ← sub_nonneg]
    --> ⊢ 0 ≤ ε * Λ / γ * (N + nsq θ) / 2 - (ε * γ / Λ / 2 * (2 / (2 * γ)) + ε * Λ / γ / 2 * nsq θ)
    exact le_of_le_of_eq (b := ε / (2 * γ * Λ) * (Λ ^ 2 * N - γ)) (mul_nonneg (by positivity) (by linarith)) (by field_simp; /-> ⊢ ε * (Λ ^ 2 * N - γ) = ε * (Λ ^ 2 * (N + nsq θ) - (γ + Λ ^ 2 * nsq θ)) -/ ring)

/-- The transforms of `x (1 - x) ψ`, in terms of the regular parts `v`. -/
def Test (b lam : ℝ) (j : ℕ) (v : ℕ → ℂ) : ℂ := -(-1) ^ j / lam * v j + b / lam ^ 2 * (v 0 + v 1)

lemma Test_le {b lam η : ℝ} (l0 : 0 < lam) {j : ℕ} (hj : j < 2) {v w : ℕ → ℂ} (h : ∀ j < 2, ‖v j - w j‖ ≤ η) :
    ‖Test b lam j v - Test b lam j w‖ ≤ (2 * |b| + lam) / lam ^ 2 * η := by
  rw [show Test b lam j v - Test b lam j w = Test b lam j fun j => v j - w j by simp only [Test]; /-> ⊢ -(-1) ^ j / ↑lam * v j + ↑b / ↑lam ^ 2 * (v 0 + v 1) - (-(-1) ^ j / ↑lam * w j + ↑b / ↑lam ^ 2 * (w 0 + w 1)) = -(-1) ^ j / ↑lam * (v j - w j) + ↑b / ↑lam ^ 2 * (v 0 - w 0 + (v 1 - w 1)) -/ ring]
  --> ⊢ ‖Test b lam j fun j => v j - w j‖ ≤ (2 * |b| + lam) / lam ^ 2 * η
  refine (norm_add_le_of_le (norm_mul_le_of_le le_rfl (h j hj)) (norm_mul_le_of_le le_rfl (norm_add_le_of_le (h 0 two_pos) (h 1 one_lt_two)))).trans ?_
  --> ⊢ ‖-(-1) ^ j / ↑lam‖ * η + ‖↑b / ↑lam ^ 2‖ * (η + η) ≤ (2 * |b| + lam) / lam ^ 2 * η
  simp [abs_of_pos l0]; apply le_of_eq; field_simp; /-> ⊢ η * (lam + |b| * (1 + 1)) = η * (|b| * 2 + lam) -/ ring

set_option maxHeartbeats 1000000 in
lemma temple_of {ψ : ℝ → ℝ} {A0 A1 : ℕ → ℝ → ℝ} {S : Finset ℂ} {e V : ℕ → ℂ → ℂ} {w : ℂ → ℝ} {σ a1 a2 lam ε γ C η T k : ℝ}
    (h1 : a1 = quarkMass ^ 2 - 1) (h2 : a2 = antiquarkMass ^ 2 - 1) (k0 : 0 < k) (e0 : 0 < ε)
    (l0 : 0 < lam) (g1 : γ ≤ 1 / 2) (small : 12 * ε ≤ γ) (hψ : Nice σ ψ) (sm : ContDiff ℝ (⊤ : ℕ∞) ψ)
    (sec : ∀ u h, |2 * ψ u - ψ (u + h) - ψ (u - h)| ≤ C * h ^ 2)
    (eP : ∀ u, A0 0 u = Kop ψ u + (1 + a1) * ψ u) (eR : ∀ u, A1 1 u = Real.exp u * (A0 0 u + (a2 - a1) * ψ u))
    (eM : ∀ u, A1 0 u = Real.exp u * (-A0 1 u - 2 * A0 0 u + (a1 - a2 + lam) * ψ u))
    (cA : ∀ j < 2, Continuous (A0 j) ∧ Continuous (A1 j))
    (dA : ∀ j < 2, ∀ u, |A1 j u - A0 j u| ≤ ε * Real.exp (u / 2 + (1 / 2 - γ) * |u|))
    (dS : ∀ j < 2, ∀ u, ‖(A1 j u - A0 j u : ℝ) - Real.exp u * ∑ z ∈ S, e j z * KK (-z) u‖ ≤ ε ^ 2 * Real.exp (u / 2 + (1 / 2 - γ) * |u|))
    (hS : ∀ z ∈ S, ‖z‖ ≤ 1 / 2 ∧ 1 ≤ w z ∧ ∀ j < 2, ‖Reg (A0 j) (A1 j) (-z) - V j (-z)‖ ≤ w z * η) (η0 : 0 ≤ η)
    (he : ∀ j < 2, ∑ z ∈ S, ‖e j z‖ * w z ≤ ε) (nd : 2 ≤ ‖Reg (A0 0) (A1 0) 0‖)
    (hT : |(∑ z ∈ S, ∑ j ∈ Finset.range 2, e j z * Test (a1 - a2) lam j (V · (-z))).re| ≤ T) :
    Temple lam ((T + 2 * ε * ((2 * |a1 - a2| + lam) / lam ^ 2 * (η + 6 * ε / γ))) * (|a1 - a2| + lam) ^ 2 + ε ^ 2 * (|a1 - a2| + lam) / γ +
      (ε * (|a1 - a2| + lam) / γ) ^ 2 / k) k := by
  have g0 : 0 < γ := by linarith
  set Λ := |a1 - a2| + lam
  --> ⊢ Temple lam (… * Λ ^ 2 + ε ^ 2 * Λ / γ + (ε * Λ / γ) ^ 2 / k) k
  have L0 : 0 < Λ := by positivity
  have x0 := Real.sigmoid_pos; have x1 := fun u => sub_pos.2 (Real.sigmoid_lt_one u)
  --> x0 : ∀ (x : ℝ), 0 < x.sigmoid;  x1 : ∀ (u : ℝ), 0 < 1 - u.sigmoid
  have cψ := hψ.cont
  --> cψ : Continuous ψ
  let p : ℕ → ℝ → ℝ := fun j u => if j = 0 then a1 - a2 + lam * (1 - u.sigmoid) else -(a1 - a2) + lam * u.sigmoid
  let f := fun j (u : ℝ) => u.sigmoid * p j u * ψ u
  have bf : ∀ j u, |f j u| ≤ Real.exp ((u - |u|) / 2) * Λ * |ψ u| := fun j u => by
    --> j : ℕ;  u : ℝ  ⊢ |f j u| ≤ rexp ((u - |u|) / 2) * Λ * |ψ u|
    simp only [f, abs_mul, abs_of_pos (x0 u)]; gcongr; /-> ⊢ u.sigmoid ≤ rexp ((u - |u|) / 2) -/ exact sig_le u
    --> ⊢ |p j u| ≤ Λ
    have := mul_pos l0 (x0 u); have := mul_pos l0 (x1 u)
    --> this✝ : 0 < lam * u.sigmoid;  this : 0 < lam * (1 - u.sigmoid)
    simp only [p, Λ]; /-> ⊢ |if j = 0 then a1 - a2 + lam * (1 - u.sigmoid) else -(a1 - a2) + lam * u.sigmoid| ≤ |a1 - a2| + lam -/ split_ifs <;> rw [abs_le] <;> constructor <;> linarith [le_abs_self (a1 - a2), neg_abs_le (a1 - a2)]
  have iF : ∀ j z, ‖z‖ ≤ 1 / 2 → Integrable fun u => f j u * KK z u := fun j z hz =>
    (hψ.int.abs.const_mul Λ).mono' (by simp only [f, p, KK]; split_ifs <;> fun_prop) (.of_forall fun u => by
      --> j : ℕ;  z : ℂ;  hz : ‖z‖ ≤ 1 / 2;  u : ℝ  ⊢ ‖↑(f j u) * KK z u‖ ≤ Λ * |ψ u|
      rw [norm_mul, norm_real, Real.norm_eq_abs]; grw [bf, KK_le hz]
      --> ⊢ rexp ((u - |u|) / 2) * Λ * |ψ u| * rexp ((|u| - u) / 2) ≤ Λ * |ψ u|
      rw [← neg_sub u, neg_div, Real.exp_neg]; apply le_of_eq; /-> ⊢ rexp ((u - |u|) / 2) * Λ * |ψ u| * (rexp ((u - |u|) / 2))⁻¹ = Λ * |ψ u| -/ field_simp)
  have mix : ∀ u a b c, 0 < c → |a| + |b| ≤ 3 → |c * (a * (A1 1 u - A0 1 u) + b * (A1 0 u - A0 0 u))| ≤
      c * (3 * (ε * Real.exp (u / 2 + (1 / 2 - γ) * |u|))) := fun u a b c c0 h => by
    --> u a b c : ℝ;  c0 : 0 < c;  h : |a| + |b| ≤ 3
    --> ⊢ |c * (a * (A1 1 u - A0 1 u) + b * (A1 0 u - A0 0 u))| ≤ c * (3 * (ε * rexp (u / 2 + (1 / 2 - γ) * |u|)))
    rw [abs_mul, abs_of_pos c0]; /-> ⊢ c * |a * (A1 1 u - A0 1 u) + b * (A1 0 u - A0 0 u)| ≤ c * (3 * (ε * rexp (u / 2 + (1 / 2 - γ) * |u|))) -/ grw [abs_add_le, abs_mul, abs_mul, dA 0 two_pos, dA 1 one_lt_two, ← add_mul, h]
  have near : ∀ j < 2, ∀ z, ‖z‖ ≤ 1 / 2 → ‖Reg (A0 j) (A1 j) z - ∫ u, f j u * KK z u‖ ≤ 6 * ε / γ := by
    intro j hj z hz
    --> j : ℕ;  hj : j < 2;  z : ℂ;  hz : ‖z‖ ≤ 1 / 2
    refine reg_near (cA j hj).1 (cA j hj).2 hz g0 e0.le (iF j z hz) (fun u => ?_) (fun u => ?_)
    --> u : ℝ  ⊢ |A0 j u - f j u| ≤ (1 - u.sigmoid) * (3 * (ε * rexp (u / 2 + (1 / 2 - γ) * |u|)))
    · refine le_trans (le_of_eq (congrArg _ ?_)) (mix u (if j = 0 then u.sigmoid else -(1 + u.sigmoid)) (if j = 0 then -(1 - u.sigmoid) else -u.sigmoid) _ (x1 u) ?_)
      --> ⊢ A0 j u - f j u = (1 - u.sigmoid) * ((if j = 0 then u.sigmoid else -(1 + u.sigmoid)) * (A1 1 u - A0 1 u) + (if j = 0 then -(1 - u.sigmoid) else -u.sigmoid) * (A1 0 u - A0 0 u))
      · interval_cases j <;> simp only [f, p, eR, eM, sig_eq, if_true, one_ne_zero, if_false] <;> field_simp <;> ring
      --> ⊢ |if j = 0 then u.sigmoid else -(1 + u.sigmoid)| + |if j = 0 then -(1 - u.sigmoid) else -u.sigmoid| ≤ 3
      · have a := x0 u; have b := x1 u; clear * - a b; /-> a : 0 < u.sigmoid;  b : 0 < 1 - u.sigmoid -/ grind
    --> u : ℝ  ⊢ |A1 j u - f j u| ≤ u.sigmoid * (3 * (ε * rexp (u / 2 + (1 / 2 - γ) * |u|)))
    · refine le_trans (le_of_eq (congrArg _ ?_)) (mix u (if j = 0 then 1 - u.sigmoid else u.sigmoid) (if j = 0 then 2 - u.sigmoid else -(1 - u.sigmoid)) _ (x0 u) ?_)
      --> ⊢ A1 j u - f j u = u.sigmoid * ((if j = 0 then 1 - u.sigmoid else u.sigmoid) * (A1 1 u - A0 1 u) + (if j = 0 then 2 - u.sigmoid else -(1 - u.sigmoid)) * (A1 0 u - A0 0 u))
      · interval_cases j <;> simp only [f, p, eR, eM, sig_eq, if_true, one_ne_zero, if_false] <;> field_simp <;> ring
      --> ⊢ |if j = 0 then 1 - u.sigmoid else u.sigmoid| + |if j = 0 then 2 - u.sigmoid else -(1 - u.sigmoid)| ≤ 3
      · have a := x0 u; have b := x1 u; clear * - a b; grind
  have big : 1 ≤ Λ ^ 2 * nsq ψ := by
    have i2 := (integrable_exp_abs one_pos).const_mul (1 / 4)
    --> i2 : Integrable (fun x => 1 / 4 * rexp (-1 * |x|)) volume
    have i3 := hψ.sq.const_mul (Λ ^ 2)
    --> i3 : Integrable (fun x => Λ ^ 2 * ψ x ^ 2) volume
    have := norm_integral_le_of_norm_le (f := fun u => f 0 u * KK 0 u) (i2.add i3) (.of_forall fun u => by
      --> u : ℝ  ⊢ ‖↑(f 0 u) * KK 0 u‖ ≤ ((fun x => 1 / 4 * rexp (-1 * |x|)) + fun x => Λ ^ 2 * ψ x ^ 2) u
      have : Real.exp ((u - |u|) / 2) * ‖KK 0 u‖ = Real.exp (-(|u| / 2)) := by rw [KK, norm_exp, ← Real.exp_add]; norm_num; /-> ⊢ (u - |u|) / 2 + -(1 / 2 * u) = -(|u| / 2) -/ ring
      rw [norm_mul, norm_real, Real.norm_eq_abs]; grw [bf]
      --> ⊢ rexp ((u - |u|) / 2) * Λ * |ψ u| * ‖KK 0 u‖ ≤ …
      rw [mul_assoc _ Λ, mul_right_comm, this, Pi.add_apply,
        show Real.exp (-1 * |u|) = Real.exp (-(|u| / 2)) ^ 2 by rw [← Real.exp_nat_mul]; ring_nf, ← sq_abs (ψ u)]
      --> ⊢ rexp (-(|u| / 2)) * (Λ * |ψ u|) ≤ 1 / 4 * rexp (-(|u| / 2)) ^ 2 + Λ ^ 2 * |ψ u| ^ 2
      linarith [sq_nonneg (Real.exp (-(|u| / 2)) / 2 - Λ * |ψ u|)])
    --> this : ‖∫ (x : ℝ), ↑(f 0 x) * KK 0 x‖ ≤ ∫ (x : ℝ), ((fun x => 1 / 4 * rexp (-1 * |x|)) + fun x => Λ ^ 2 * ψ x ^ 2) x
    rw [integral_add' i2 i3, integral_const_mul, integral_const_mul, int_exp_abs one_pos] at this
    --> this : ‖∫ (x : ℝ), ↑(f 0 x) * KK 0 x‖ ≤ 1 / 4 * (2 / 1) + Λ ^ 2 * ∫ (a : ℝ), ψ a ^ 2
    have s : 6 * ε / γ ≤ 1 / 2 := by field_simp; /-> ⊢ 6 * ε * 2 ≤ γ -/ linarith
    unfold nsq; linarith [(norm_sub_norm_le _ _).trans (near 0 two_pos 0 (by simp))]
  let ρ := fun u => A0 0 u - f 0 u
  have eρ : ∀ u, ρ u = (1 - u.sigmoid) * (u.sigmoid * (A1 1 u - A0 1 u) - (1 - u.sigmoid) * (A1 0 u - A0 0 u)) := fun u => by
    --> u : ℝ
    --> ⊢ ρ u = (1 - u.sigmoid) * (u.sigmoid * (A1 1 u - A0 1 u) - (1 - u.sigmoid) * (A1 0 u - A0 0 u))
    simp only [ρ, f, p, eR, eM, sig_eq, if_true]; field_simp; /-> ⊢ A0 0 u * (1 + rexp u) ^ 2 - rexp u * ((1 + rexp u) * (a1 - a2) + lam * (1 + rexp u - rexp u)) * ψ u = (1 + rexp u - rexp u) * (rexp u * (rexp u * (A0 0 u + ψ u * (a2 - a1)) - A0 1 u) - (1 + rexp u - rexp u) * (rexp u * (-A0 1 u - A0 0 u * 2 + ψ u * (a1 - a2 + lam)) - A0 0 u)) -/ ring
  have blend : ∀ (u t : ℝ) (a b : ℂ), 0 ≤ t → ‖a‖ ≤ t * Real.exp (u / 2 + (1 / 2 - γ) * |u|) → ‖b‖ ≤ t * Real.exp (u / 2 + (1 / 2 - γ) * |u|) →
      ‖(1 - u.sigmoid : ℝ) * (u.sigmoid * a - (1 - u.sigmoid : ℝ) * b)‖ ≤ t * Real.exp (-γ * |u|) := fun u t a b t0 ha hb => by
    --> u t : ℝ;  a b : ℂ;  t0 : 0 ≤ t;  ha : ‖a‖ ≤ t * rexp (u / 2 + (1 / 2 - γ) * |u|)
    --> hb : ‖b‖ ≤ t * rexp (u / 2 + (1 / 2 - γ) * |u|)
    --> ⊢ ‖↑(1 - u.sigmoid) * (↑u.sigmoid * a - ↑(1 - u.sigmoid) * b)‖ ≤ t * rexp (-γ * |u|)
    refine (norm_mul_le_of_le ((Complex.norm_of_nonneg (x1 u).le).le.trans (sig_le' u)) (norm_sub_le_of_le
      (norm_mul_le_of_le (Complex.norm_of_nonneg (x0 u).le).le ha) (norm_mul_le_of_le (Complex.norm_of_nonneg (x1 u).le).le hb))).trans (le_of_eq ?_)
    --> ⊢ rexp ((-u - |u|) / 2) * (u.sigmoid * (t * rexp (u / 2 + (1 / 2 - γ) * |u|)) + (1 - u.sigmoid) * (t * rexp (u / 2 + (1 / 2 - γ) * |u|))) = t * rexp (-γ * |u|)
    rw [show -γ * |u| = (-u - |u|) / 2 + (u / 2 + (1 / 2 - γ) * |u|) by ring]; simp only [Real.exp_add]; /-> ⊢ rexp ((-u - |u|) / 2) * (u.sigmoid * (t * (rexp (u / 2) * rexp ((1 / 2 - γ) * |u|))) + (1 - u.sigmoid) * (t * (rexp (u / 2) * rexp ((1 / 2 - γ) * |u|)))) = t * (rexp ((-u - |u|) / 2) * (rexp (u / 2) * rexp ((1 / 2 - γ) * |u|))) -/ ring
  have weak : ∀ θ, Nice σ θ → Integrable (fun u => (ρ u : ℂ) * θ u) ∧ (QQ ψ θ - lam * ip wt ψ θ : ℝ) = ∫ u, (ρ u : ℂ) * θ u := by
    intro θ hθ
    --> θ : ℝ → ℝ;  hθ : Nice σ θ
    obtain ⟨iK, eK⟩ := kin_weak hψ hθ sec
    --> iK : Integrable (fun u => Kop ψ u * θ u) volume;  eK : kin ψ θ = ∫ (u : ℝ), Kop ψ u * θ u
    have e : ∀ u, ρ u * θ u = pot u * ψ u * θ u + -lam * (wt u * ψ u * θ u) + Kop ψ u * θ u := fun u => by
      --> u : ℝ  ⊢ ρ u * θ u = pot u * ψ u * θ u + -lam * (wt u * ψ u * θ u) + Kop ψ u * θ u
      simp only [ρ, f, p, eP, pot, wt, h1, h2, if_true]; /-> ⊢ (Kop ψ u + (1 + (quarkMass ^ 2 - 1)) * ψ u - u.sigmoid * (quarkMass ^ 2 - 1 - (antiquarkMass ^ 2 - 1) + lam * (1 - u.sigmoid)) * ψ u) * θ u = (quarkMass ^ 2 * (1 - u.sigmoid) + antiquarkMass ^ 2 * u.sigmoid) * ψ u * θ u + -lam * (u.sigmoid * (1 - u.sigmoid) * ψ u * θ u) + Kop ψ u * θ u -/ ring
    simp only [← ofReal_mul, integral_complex_ofReal]
    --> ⊢ Integrable (fun u => ↑(ρ u * θ u)) volume ∧ ↑(QQ ψ θ - lam * ip wt ψ θ) = ↑(∫ (x : ℝ), ρ x * θ x)
    constructor
    --> ⊢ Integrable (fun u => ↑(ρ u * θ u)) volume
    · simp only [e]; /-> ⊢ Integrable (fun u => ↑(pot u * ψ u * θ u + -lam * (wt u * ψ u * θ u) + Kop ψ u * θ u)) volume -/ exact (((ip_int bdd_pot hψ hθ).add ((ip_int bdd_wt hψ hθ).const_mul _)).add iK).ofReal
    --> ⊢ ↑(QQ ψ θ - lam * ip wt ψ θ) = ↑(∫ (x : ℝ), ρ x * θ x)
    · rw [integral_comb (ip_int bdd_pot hψ hθ) (ip_int bdd_wt hψ hθ) iK _ e, QQ, eK, ip, ip]; congr 1; ring
  set D := T + 2 * ε * ((2 * |a1 - a2| + lam) / lam ^ 2 * (η + 6 * ε / γ))
  --> ⊢ Temple lam (D * Λ ^ 2 + ε ^ 2 * Λ / γ + (ε * Λ / γ) ^ 2 / k) k
  have D0 : 0 ≤ D := by have := (abs_nonneg _).trans hT; /-> this : 0 ≤ T -/ positivity
  have N0 := nsq_nonneg ψ
  --> N0 : 0 ≤ nsq ψ
  refine ⟨σ, ψ, hψ, sm, pos_of_mul_pos_right (one_pos.trans_le big) (sq_nonneg _), ?_, fun θ hθ => ?_⟩
  --> ⊢ |QQ ψ ψ - lam * ip wt ψ ψ| ≤ (D * Λ ^ 2 + ε ^ 2 * Λ / γ + (ε * Λ / γ) ^ 2 / k) * nsq ψ
  · have iT : ∀ z ∈ S, ∀ j, Integrable (fun u => Test (a1 - a2) lam j fun j => f j u * KK (-z) u) ∧
        (∫ u, Test (a1 - a2) lam j fun j => f j u * KK (-z) u) = Test (a1 - a2) lam j fun j => ∫ u, f j u * KK (-z) u := fun z hz j => by
      --> z : ℂ;  hz : z ∈ S;  j : ℕ
      --> ⊢ Integrable (fun u => Test (a1 - a2) lam j fun j => ↑(f j u) * KK (-z) u) volume ∧ (∫ (u : ℝ), Test (a1 - a2) lam j fun j => ↑(f j u) * KK (-z) u) = Test (a1 - a2) lam j fun j => ∫ (u : ℝ), ↑(f j u) * KK (-z) u
      have i := fun j => iF j (-z) (by simpa using (hS z hz).1)
      --> i : ∀ (j : ℕ), Integrable (fun u => ↑(f j u) * KK (-z) u) volume
      refine ⟨((i j).const_mul _).add (((i 0).add (i 1)).const_mul _), ?_⟩
      --> ⊢ (∫ (u : ℝ), Test (a1 - a2) lam j fun j => ↑(f j u) * KK (-z) u) = Test (a1 - a2) lam j fun j => ∫ (u : ℝ), ↑(f j u) * KK (-z) u
      simp only [Test]
      --> ⊢ ∫ (u : ℝ), -(-1) ^ j / ↑lam * (↑(f j u) * KK (-z) u) + ↑(a1 - a2) / ↑lam ^ 2 * (↑(f 0 u) * KK (-z) u + ↑(f 1 u) * KK (-z) u) = (-(-1) ^ j / ↑lam * ∫ (u : ℝ), ↑(f j u) * KK (-z) u) + ↑(a1 - a2) / ↑lam ^ 2 * ((∫ (u : ℝ), ↑(f 0 u) * KK (-z) u) + ∫ (u : ℝ), ↑(f 1 u) * KK (-z) u)
      rw [integral_add ((i j).const_mul _) (by exact ((i 0).add (i 1)).const_mul _), integral_const_mul, integral_const_mul, integral_add (i 0) (i 1)]
    have iS := fun z hz => integrable_finsetSum (Finset.range 2) fun j _ => (iT z hz j).1.const_mul (e j z)
    --> iS : ∀ z ∈ S, Integrable (fun a => ∑ i ∈ Finset.range 2, e i z * Test (a1 - a2) lam i fun j => ↑(f j a) * KK (-z) a) volume
    have a := pairing (N := nsq ψ) hψ (sq_nonneg ε) g0 L0 (by linarith) fun u => blend u _ _ _ (sq_nonneg ε) (dS 1 one_lt_two u) (dS 0 two_pos u)
    --> a : ‖∫ (u : ℝ), ↑(1 - u.sigmoid) * (↑u.sigmoid * (↑(A1 1 u - A0 1 u) - ↑(rexp u) * ∑ z ∈ S, e 1 z * KK (-z) u) - ↑(1 - u.sigmoid) * (↑(A1 0 u - A0 0 u) - ↑(rexp u) * ∑ z ∈ S, e 0 z * KK (-z) u)) * ↑(ψ u)‖ ≤ ε ^ 2 * Λ / γ * (nsq ψ + nsq ψ) / 2
    rw [integral_congr_ae (g := fun u => ρ u * ψ u - ∑ z ∈ S, ∑ j ∈ Finset.range 2, e j z * Test (a1 - a2) lam j fun j => f j u * KK (-z) u)
      (.of_forall fun u => by
        --> u : ℝ
        --> ⊢ ↑(1 - u.sigmoid) * (↑u.sigmoid * (↑(A1 1 u - A0 1 u) - ↑(rexp u) * ∑ z ∈ S, e 1 z * KK (-z) u) - ↑(1 - u.sigmoid) * (↑(A1 0 u - A0 0 u) - ↑(rexp u) * ∑ z ∈ S, e 0 z * KK (-z) u)) * ↑(ψ u) = (fun u => ↑(ρ u) * ↑(ψ u) - ∑ z ∈ S, ∑ j ∈ Finset.range 2, e j z * Test (a1 - a2) lam j fun j => ↑(f j u) * KK (-z) u) u
        have xt : (1 - u.sigmoid) * Real.exp u = (u.sigmoid : ℂ) := by norm_cast; rw [sig_eq]; field_simp; /-> ⊢ 1 + rexp u - rexp u = 1 -/ ring
        have l := ofReal_ne_zero.2 l0.ne'
        --> l : ↑lam ≠ 0
        have : ∀ z, (∑ j ∈ Finset.range 2, e j z * Test (a1 - a2) lam j fun j => f j u * KK (-z) u) =
            u.sigmoid * ψ u * (u.sigmoid * (e 1 z * KK (-z) u) - (1 - u.sigmoid) * (e 0 z * KK (-z) u)) := fun z => by
          --> z : ℂ
          --> ⊢ (∑ j ∈ Finset.range 2, …) = ↑u.sigmoid * ↑(ψ u) * (↑u.sigmoid * (e 1 z * KK (-z) u) - (1 - ↑u.sigmoid) * (e 0 z * KK (-z) u))
          simp [Finset.sum_range_succ, Test, f, p]; field_simp; /-> ⊢ ↑u.sigmoid * ↑(ψ u) * KK (-z) u * (e 0 z * (-(↑lam * (↑a1 - ↑a2 + ↑lam * (1 - ↑u.sigmoid))) + (↑a1 - ↑a2) * (↑a1 - ↑a2 + ↑lam * (1 - ↑u.sigmoid) + (↑a2 - ↑a1 + ↑lam * ↑u.sigmoid))) + e 1 z * (↑lam * (↑a2 - ↑a1 + ↑lam * ↑u.sigmoid) + (↑a1 - ↑a2) * (↑a1 - ↑a2 + ↑lam * (1 - ↑u.sigmoid) + (↑a2 - ↑a1 + ↑lam * ↑u.sigmoid)))) = ↑lam ^ 2 * ↑u.sigmoid * ↑(ψ u) * KK (-z) u * (↑u.sigmoid * e 1 z - e 0 z * (1 - ↑u.sigmoid)) -/ ring
        simp only [this, ← Finset.mul_sum, Finset.sum_sub_distrib, eρ]
        --> ⊢ … = ↑((1 - u.sigmoid) * (u.sigmoid * (A1 1 u - A0 1 u) - (1 - u.sigmoid) * (A1 0 u - A0 0 u))) * ↑(ψ u) - ↑u.sigmoid * ↑(ψ u) * (↑u.sigmoid * ∑ z ∈ S, e 1 z * KK (-z) u - (1 - ↑u.sigmoid) * ∑ z ∈ S, e 0 z * KK (-z) u)
        generalize Real.exp u = t at xt ⊢; push_cast
        --> t : ℝ;  xt : (1 - ↑u.sigmoid) * ↑t = ↑u.sigmoid
        --> ⊢ (1 - ↑u.sigmoid) * (↑u.sigmoid * (↑(A1 1 u) - ↑(A0 1 u) - ↑t * ∑ z ∈ S, e 1 z * KK (-z) u) - (1 - ↑u.sigmoid) * (↑(A1 0 u) - ↑(A0 0 u) - ↑t * ∑ z ∈ S, e 0 z * KK (-z) u)) * ↑(ψ u) = (1 - ↑u.sigmoid) * (↑u.sigmoid * (↑(A1 1 u) - ↑(A0 1 u)) - (1 - ↑u.sigmoid) * (↑(A1 0 u) - ↑(A0 0 u))) * ↑(ψ u) - …
        linear_combination -ψ u * (u.sigmoid * ∑ z ∈ S, e 1 z * KK (-z) u - (1 - u.sigmoid) * ∑ z ∈ S, e 0 z * KK (-z) u) * xt),
      integral_sub (weak ψ hψ).1 (integrable_finsetSum S iS), ← (weak ψ hψ).2] at a
    --> a : ‖↑(QQ ψ ψ - lam * ip wt ψ ψ) - ∫ (a : ℝ), ∑ i ∈ S, ∑ i_1 ∈ Finset.range 2, e i_1 i * Test (a1 - a2) lam i_1 fun j => ↑(f j a) * KK (-i) a ∂volume‖ ≤ ε ^ 2 * Λ / γ * (nsq ψ + nsq ψ) / 2
    have b : ‖(∫ u, ∑ z ∈ S, ∑ j ∈ Finset.range 2, e j z * Test (a1 - a2) lam j fun j => f j u * KK (-z) u) -
        ∑ z ∈ S, ∑ j ∈ Finset.range 2, e j z * Test (a1 - a2) lam j (V · (-z))‖ ≤
        ∑ j ∈ Finset.range 2, ε * ((2 * |a1 - a2| + lam) / lam ^ 2 * (η + 6 * ε / γ)) := by
      rw [integral_finsetSum S iS, Finset.sum_congr rfl fun z hz => integral_finsetSum _ fun j _ => (iT z hz j).1.const_mul (e j z)]
      --> ⊢ ‖∑ z ∈ S, ∑ i ∈ Finset.range 2, ∫ (a : ℝ), e i z * Test (a1 - a2) lam i fun j => ↑(f j a) * KK (-z) a ∂volume - …‖ ≤ …
      simp only [← Finset.sum_sub_distrib]; rw [Finset.sum_comm]
      --> ⊢ ‖∑ y ∈ Finset.range 2, ∑ x ∈ S, (∫ (a : ℝ), e y x * Test (a1 - a2) lam y fun j => ↑(f j a) * KK (-x) a ∂volume - e y x * Test (a1 - a2) lam y fun x_1 => V x_1 (-x))‖ ≤ …
      refine norm_sum_le_of_le _ fun j hj => ?_
      --> j : ℕ;  hj : j ∈ Finset.range 2
      --> ⊢ ‖∑ x ∈ S, (∫ (a : ℝ), e j x * Test (a1 - a2) lam j fun j => ↑(f j a) * KK (-x) a ∂volume - e j x * Test (a1 - a2) lam j fun x_1 => V x_1 (-x))‖ ≤ …
      rw [Finset.mem_range] at hj
      --> hj : j < 2
      refine le_trans ?_ (mul_le_mul_of_nonneg_right (he j hj) (by positivity))
      --> ⊢ … ≤ (∑ z ∈ S, ‖e j z‖ * w z) * …
      rw [Finset.sum_mul]
      --> ⊢ … ≤ ∑ i ∈ S, ‖e j i‖ * w i * …
      refine norm_sum_le_of_le _ fun z hz => ?_
      --> z : ℂ;  hz : z ∈ S
      --> ⊢ ‖∫ (a : ℝ), e j z * Test (a1 - a2) lam j fun j => ↑(f j a) * KK (-z) a ∂volume - e j z * Test (a1 - a2) lam j fun x => V x (-z)‖ ≤ ‖e j z‖ * w z * …
      obtain ⟨s1, s2, s3⟩ := hS z hz
      --> s1 : ‖z‖ ≤ 1 / 2;  s2 : 1 ≤ w z;  s3 : ∀ j < 2, ‖Reg (A0 j) (A1 j) (-z) - V j (-z)‖ ≤ w z * η
      rw [integral_const_mul, (iT z hz j).2, ← mul_sub, mul_assoc, mul_left_comm (w z)]
      --> ⊢ ‖e j z * ((Test (a1 - a2) lam j fun j => ∫ (u : ℝ), ↑(f j u) * KK (-z) u) - …)‖ ≤ ‖e j z‖ * ((2 * |a1 - a2| + lam) / lam ^ 2 * (w z * (η + 6 * ε / γ)))
      refine norm_mul_le_of_le le_rfl (Test_le l0 hj fun j hj => ?_)
      --> hj✝ : j✝ < 2  ⊢ ‖(∫ (u : ℝ), ↑(f j u) * KK (-z) u) - V j (-z)‖ ≤ w z * (η + 6 * ε / γ)
      have := norm_sub_le_of_le (s3 j hj) (near j hj (-z) (by simpa using s1))
      --> this : ‖Reg (A0 j) (A1 j) (-z) - V j (-z) - (Reg (A0 j) (A1 j) (-z) - ∫ (u : ℝ), ↑(f j u) * KK (-z) u)‖ ≤ w z * η + 6 * ε / γ
      rw [sub_sub_sub_cancel_left] at this
      --> this : ‖(∫ (u : ℝ), ↑(f j u) * KK (-z) u) - V j (-z)‖ ≤ w z * η + 6 * ε / γ
      linarith [le_mul_of_one_le_left (show 0 ≤ 6 * ε / γ by positivity) s2]
    have c := (abs_re_le_norm _).trans (norm_add_le_of_le a b)
    rw [sub_add_sub_cancel, sub_re, ofReal_re, Finset.sum_const, Finset.card_range, two_smul] at c
    --> c : |QQ ψ ψ - lam * ip wt ψ ψ - (∑ z ∈ S, ∑ j ∈ Finset.range 2, e j z * Test (a1 - a2) lam j fun x => V x (-z)).re| ≤ ε ^ 2 * Λ / γ * (nsq ψ + nsq ψ) / 2 + (ε * ((2 * |a1 - a2| + lam) / lam ^ 2 * (η + 6 * ε / γ)) + ε * ((2 * |a1 - a2| + lam) / lam ^ 2 * (η + 6 * ε / γ)))
    have d : |QQ ψ ψ - lam * ip wt ψ ψ| ≤ D + ε ^ 2 * Λ / γ * nsq ψ := by
      simp only [D]; /-> ⊢ |QQ ψ ψ - lam * ip wt ψ ψ| ≤ T + 2 * ε * ((2 * |a1 - a2| + lam) / lam ^ 2 * (η + 6 * ε / γ)) + ε ^ 2 * Λ / γ * nsq ψ -/ linarith [(abs_sub_abs_le_abs_sub _ _).trans c]
    linarith [le_mul_of_one_le_right D0 big, show 0 ≤ (ε * Λ / γ) ^ 2 / k * nsq ψ by positivity]
  --> θ : ℝ → ℝ;  hθ : Nice σ θ
  --> ⊢ |QQ ψ θ - lam * ip wt ψ θ| ≤ ((D * Λ ^ 2 + ε ^ 2 * Λ / γ + (ε * Λ / γ) ^ 2 / k) * nsq ψ + k * nsq θ) / 2
  · have c0 : 0 < ε * Λ / γ / k := by positivity
    obtain ⟨t, ht, rfl⟩ : ∃ t, Nice σ t ∧ θ = fun u => ε * Λ / γ / k * t u :=
      ⟨_, hθ.smul (ε * Λ / γ / k)⁻¹, by simp only [mul_inv_cancel_left₀ c0.ne']⟩
    --> ⊢ |(QQ ψ fun u => ε * Λ / γ / k * t u) - lam * ip wt ψ fun u => ε * Λ / γ / k * t u| ≤ (… + k * nsq fun u => ε * Λ / γ / k * t u) / 2
    have a := pairing (F := fun u => ρ u) (N := nsq ψ) ht e0.le g0 L0 (by linarith) fun u => by
      --> u : ℝ  ⊢ ‖↑(ρ u)‖ ≤ ε * rexp (-γ * |u|)
      have := blend u ε (A1 1 u - A0 1 u : ℝ) (A1 0 u - A0 0 u : ℝ) e0.le ((norm_real _).le.trans (dA 1 one_lt_two u)) ((norm_real _).le.trans (dA 0 two_pos u))
      --> this : ‖↑(1 - u.sigmoid) * (↑u.sigmoid * ↑(A1 1 u - A0 1 u) - ↑(1 - u.sigmoid) * ↑(A1 0 u - A0 0 u))‖ ≤ ε * rexp (-γ * |u|)
      rw [eρ]; /-> ⊢ ‖↑((1 - u.sigmoid) * (u.sigmoid * (A1 1 u - A0 1 u) - (1 - u.sigmoid) * (A1 0 u - A0 0 u)))‖ ≤ ε * rexp (-γ * |u|) -/ exact_mod_cast this
    --> a : ‖∫ (u : ℝ), ↑(ρ u) * ↑(t u)‖ ≤ ε * Λ / γ * (nsq ψ + nsq t) / 2
    rw [← (weak t ht).2, norm_real, Real.norm_eq_abs] at a
    --> a : |QQ ψ t - lam * ip wt ψ t| ≤ ε * Λ / γ * (nsq ψ + nsq t) / 2
    have := form_smul lam 1 (ε * Λ / γ / k) ψ t
    --> this : ((QQ (fun u => 1 * ψ u) fun u => ε * Λ / γ / k * t u) - lam * ip wt (fun u => 1 * ψ u) fun u => ε * Λ / γ / k * t u) = 1 * (ε * Λ / γ / k) * (QQ ψ t - lam * ip wt ψ t)
    simp only [one_mul] at this
    --> this : ((QQ (fun u => ψ u) fun u => ε * Λ / γ / k * t u) - lam * ip wt (fun u => ψ u) fun u => ε * Λ / γ / k * t u) = ε * Λ / γ / k * (QQ ψ t - lam * ip wt ψ t)
    rw [this, nsq_smul, abs_mul, abs_of_pos c0]
    --> ⊢ ε * Λ / γ / k * |QQ ψ t - lam * ip wt ψ t| ≤ (… + k * ((ε * Λ / γ / k) ^ 2 * nsq t)) / 2
    grw [a, ← show 0 ≤ D * Λ ^ 2 + ε ^ 2 * Λ / γ by positivity]
    --> ⊢ ε * Λ / γ / k * (ε * Λ / γ * (nsq ψ + nsq t) / 2) ≤ ((0 + (ε * Λ / γ) ^ 2 / k) * nsq ψ + k * ((ε * Λ / γ / k) ^ 2 * nsq t)) / 2
    apply le_of_eq; field_simp; /-> ⊢ ε ^ 2 * Λ ^ 2 * (nsq ψ + nsq t) = nsq ψ * (γ ^ 2 * k * 0 + ε ^ 2 * Λ ^ 2) + ε ^ 2 * Λ ^ 2 * nsq t -/ ring

/-- A solution of 't Hooft's equation in Mellin space, whose singularities are real and within `x` of a half-integer. -/
structure Sol2 (Ψ : ℂ → ℂ) (a1 a2 lam x : ℝ) : Prop where
  diff : ∀ s : ℂ, s.im ≠ 0 ∨ (∃ n : ℤ, |s.re - n| < 1 / 2 - x) → DifferentiableAt ℂ Ψ s
  fast : Fast Ψ
  right : Ψ 1 = 0
  left : Ψ (-1) = 0
  symm : ∀ s, Ψ (conj s) = conj (Ψ s)
  eqn : ∀ s, pp s ≠ 0 → ((s + 1) / pp s + a1) * Ψ (s + 1) + (2 * s / pp s + a1 + a2 - lam) * Ψ s + ((s - 1) / pp s + a2) * Ψ (s - 1) = 0

lemma Sol2.regular {Ψ a1 a2 lam x} (h : Sol2 Ψ a1 a2 lam x) (x0 : 0 ≤ x) {j : ℕ} (hj : j < 2) :
    ∃ H : ℂ → ℂ, (∀ s : ℂ, s.re ∈ Ioo (x - 1 / 2) (3 / 2 - x) → x < |s.re - 1 / 2| ∨ s.im ≠ 0 → DifferentiableAt ℂ H s) ∧ Fast H ∧
      ∀ s, sin (π * s) ≠ 0 → H s = HH Ψ a1 a2 j s := by
  let H := fun s => -(cos (π * s) * (Gamma (1 + s) * Gamma (1 - s + 1))) * dslope Ψ (1 - 2 * j) (s - j) + alp a1 a2 j * Ψ (s - j)
  have e : ∀ s, sin (π * s) ≠ 0 → H s = HH Ψ a1 a2 j s := by
    intro s hs
    --> s : ℂ;  hs : sin (↑π * s) ≠ 0
    have n0 : s ≠ 0 := by rintro rfl; simp at hs
    have n1 : s ≠ 1 := by rintro rfl; simp at hs
    have := sub_ne_zero.2 n1
    --> this : s - 1 ≠ 0
    simp only [H, HH, pp]
    --> ⊢ -(cos (↑π * s) * (Gamma (1 + s) * Gamma (1 - s + 1))) * dslope Ψ (1 - 2 * ↑j) (s - ↑j) + ↑(alp a1 a2 j) * Ψ (s - ↑j) = ((s - ↑j) / (sin (↑π * s) / (↑π * cos (↑π * s))) + ↑(alp a1 a2 j)) * Ψ (s - ↑j)
    rw [Gamma_add_one _ (sub_ne_zero.2 n1.symm), mul_left_comm (Gamma _), gamma_sinc hs]
    --> ⊢ -(cos (↑π * s) * ((1 - s) * (↑π * s / sin (↑π * s)))) * dslope Ψ (1 - 2 * ↑j) (s - ↑j) + ↑(alp a1 a2 j) * Ψ (s - ↑j) = …
    interval_cases j <;> norm_num
    --> hj : 0 < 2
    --> ⊢ -(cos (↑π * s) * ((1 - s) * (↑π * s / sin (↑π * s))) * dslope Ψ 1 s) + ↑(alp a1 a2 0) * Ψ s = (s / … + ↑(alp a1 a2 0)) * Ψ s
    · rw [dslope_of_ne _ n1, slope_def_field, h.right]; field_simp; ring
    --> hj : 1 < 2
    --> ⊢ -(cos (↑π * s) * ((1 - s) * (↑π * s / sin (↑π * s))) * dslope Ψ (-1) (s - 1)) + ↑(alp a1 a2 1) * Ψ (s - 1) = ((s - 1) / … + ↑(alp a1 a2 1)) * Ψ (s - 1)
    · rw [dslope_of_ne _ (by simpa using n0), slope_def_field, h.left, sub_neg_eq_add, sub_add_cancel]; field_simp; ring
  refine ⟨H, fun s ⟨s0, s1⟩ n => ?_, ?_, e⟩
  --> s : ℂ;  x✝ : s.re ∈ Ioo (x - 1 / 2) (3 / 2 - x);  n : x < |s.re - 1 / 2| ∨ s.im ≠ 0
  --> s0 : x - 1 / 2 < s.re;  s1 : s.re < 3 / 2 - x  ⊢ DifferentiableAt ℂ H s
  · have c : (s - j).im ≠ 0 ∨ ∃ n : ℤ, |(s - j).re - n| < 1 / 2 - x := by
      refine n.symm.imp (by simp) fun n => ?_
      --> n : x < |s.re - 1 / 2|  ⊢ ∃ n, |(s - ↑j).re - ↑n| < 1 / 2 - x
      rcases lt_abs.1 n with n | n
      --> n : x < s.re - 1 / 2
      · exact ⟨1 - j, by simp [abs_lt]; /-> ⊢ x - 2⁻¹ < s.re - 1 ∧ s.re - 1 < 2⁻¹ - x -/ constructor <;> linarith⟩
      --> n : x < -(s.re - 1 / 2)
      · exact ⟨-j, by simp [abs_lt]; /-> ⊢ x - 2⁻¹ < s.re ∧ s.re < 2⁻¹ - x -/ constructor <;> linarith⟩
    have o : IsOpen {s : ℂ | s.im ≠ 0 ∨ ∃ n : ℤ, |s.re - n| < 1 / 2 - x} := by
      rw [ofPred_or, ofPred_exists]
      --> ⊢ IsOpen ({a | a.im ≠ 0} ∪ ⋃ i, {x_1 | |x_1.re - ↑i| < 1 / 2 - x})
      exact (isOpen_ne_fun (by fun_prop) (by fun_prop)).union (isOpen_iUnion fun n => isOpen_lt (by fun_prop) (by fun_prop))
    have d : DifferentiableAt ℂ (fun s : ℂ => s - j) s := by fun_prop
    refine .add (.mul (.neg (.mul (by fun_prop) ((gamma_diff (by fun_prop) ?_).mul (gamma_diff (by fun_prop) ?_))))
      ((dslope_diff o h.diff _ c).comp s d)) (((h.diff _ c).comp s d).const_mul _) <;> simp <;> linarith
  --> ⊢ Fast H
  · exact ((((Gr.id.sub (.const j)).mul0 .pp_inv).add (.const (alp a1 a2 j))).zmul (Gr.shift h.fast j)).congr
      fun s hs => by rw [e s (sin_ne_im hs)]; simp [HH, div_eq_mul_inv]

lemma HH_conj {Ψ : ℂ → ℂ} (h : ∀ s, Ψ (conj s) = conj (Ψ s)) (a1 a2 j s) : HH Ψ a1 a2 j (conj s) = conj (HH Ψ a1 a2 j s) := by
  simp [HH, ← h, pp_conj]

lemma JJ_real {F : ℂ → ℂ} (h : ∀ s, F (conj s) = conj (F s)) (σ u : ℝ) : JJ F σ u = LI (fun s => exp (s * u) * F s) σ / (2 * π) := by
  rw [JJ]; push_cast; congr 1
  --> ⊢ ↑(LI (fun s => cexp (s * ↑u) * F s) σ).re = LI (fun s => cexp (s * ↑u) * F s) σ
  rw [← conj_eq_iff_re, LI, ← integral_conj, ← integral_neg_eq_self]
  --> ⊢ ∫ (x : ℝ), (starRingEnd ℂ) (cexp ((↑σ + ↑(-x) * I) * ↑u) * F (↑σ + ↑(-x) * I)) = ∫ (k : ℝ), cexp ((↑σ + ↑k * I) * ↑u) * F (↑σ + ↑k * I)
  simp [← h, ← exp_conj]

lemma half_line2 {F : ℂ → ℂ} {σ : ℝ} (h : ∀ s, F (conj s) = conj (F s)) (i : Integrable fun k : ℝ => F (σ + k * I)) {A : Set ℝ} {z : ℂ}
    (iA : IntegrableOn (fun u => Real.exp ((σ - 1 / 2 - z.re) * u)) A) (c : ℂ) (e : ∀ y : ℂ, y.re = σ - 1 / 2 - z.re → ∫ u in A, exp (y * u) = c / y) :
    ∫ u in A, JJ F σ u * KK z u = c * LI (fun s => (s - 1 / 2 - z)⁻¹ * F s) σ / (2 * π) := by
  have J : Integrable (Function.uncurry fun u k : ℝ => exp ((σ + k * I - 1 / 2 - z) * u) * F (σ + k * I)) ((volume.restrict A).prod volume) :=
    (Integrable.mul_prod iA i.norm).mono' (.mul (Continuous.aestronglyMeasurable (by fun_prop)) i.1.comp_snd)
      (.of_forall fun ⟨u, k⟩ => by simp [norm_exp])
  simp only [JJ_real h, div_mul_eq_mul_div, integral_div]
  --> ⊢ (∫ (a : ℝ) in A, LI (fun s => cexp (s * ↑a) * F s) σ * KK z a) / (2 * ↑π) = …
  congr 1
  --> ⊢ ∫ (a : ℝ) in A, LI (fun s => cexp (s * ↑a) * F s) σ * KK z a = c * LI (fun s => (s - 1 / 2 - z)⁻¹ * F s) σ
  refine Eq.trans ?_ ((integral_integral_swap J).trans ?_)
  --> ⊢ … = ∫ (x : ℝ) in A, ∫ (y : ℝ), cexp ((↑σ + ↑y * I - 1 / 2 - z) * ↑x) * F (↑σ + ↑y * I)
  · congr 1; ext u
    --> u : ℝ
    --> ⊢ LI (fun s => cexp (s * ↑u) * F s) σ * KK z u = ∫ (y : ℝ), cexp ((↑σ + ↑y * I - 1 / 2 - z) * ↑u) * F (↑σ + ↑y * I)
    rw [LI, ← integral_mul_const]; congr 1; ext k
    --> k : ℝ
    --> ⊢ cexp ((↑σ + ↑k * I) * ↑u) * F (↑σ + ↑k * I) * KK z u = cexp ((↑σ + ↑k * I - 1 / 2 - z) * ↑u) * F (↑σ + ↑k * I)
    rw [mul_right_comm, KK, ← exp_add]; congr 2; /-> ⊢ (↑σ + ↑k * I) * ↑u + -(1 / 2 + z) * ↑u = (↑σ + ↑k * I - 1 / 2 - z) * ↑u -/ ring
  --> ⊢ ∫ (y : ℝ), ∫ (x : ℝ) in A, cexp ((↑σ + ↑y * I - 1 / 2 - z) * ↑x) * F (↑σ + ↑y * I) = …
  · rw [LI, ← integral_const_mul]; congr 1; ext k
    --> k : ℝ
    --> ⊢ ∫ (x : ℝ) in A, cexp ((↑σ + ↑k * I - 1 / 2 - z) * ↑x) * F (↑σ + ↑k * I) = c * ((↑σ + ↑k * I - 1 / 2 - z)⁻¹ * F (↑σ + ↑k * I))
    rw [integral_mul_const, e _ (by simp)]; /-> ⊢ c / (↑σ + ↑k * I - 1 / 2 - z) * F (↑σ + ↑k * I) = c * ((↑σ + ↑k * I - 1 / 2 - z)⁻¹ * F (↑σ + ↑k * I)) -/ ring

set_option maxHeartbeats 1000000 in
theorem core2 {Ψ : ℂ → ℂ} {S : Finset ℂ} {e V : ℕ → ℂ → ℂ} {w : ℂ → ℝ} {a1 a2 lam x y φ r ε η T k : ℝ} (sol : Sol2 Ψ a1 a2 lam x)
    (h1 : a1 = quarkMass ^ 2 - 1) (h2 : a2 = antiquarkMass ^ 2 - 1) (l0 : 0 < lam) (k0 : 0 < k) (e0 : 0 < ε) (η0 : 0 ≤ η) (x0 : 0 ≤ x) (y0 : 0 ≤ y)
    (r0 : 0 < r) (φ0 : 0 < φ) (φ1 : φ < π / 2) (hx : x < r * Real.cos φ) (hy : y < r * Real.sin φ) (small : 12 * ε ≤ 1 / 2 - r)
    (hS : ∀ z ∈ S, ‖z‖ ≤ x ∧ |z.im| ≤ y ∧ 1 ≤ w z) (w0 : w 0 = 1)
    (dA : ∀ j < 2, ∀ u : ℝ, ‖Circ r fun z => exp (z * u) * HH Ψ a1 a2 j (1 / 2 + z)‖ ≤ ε * Real.exp (r * |u|) ∧
      ‖(Circ r fun z => exp (z * u) * HH Ψ a1 a2 j (1 / 2 + z)) - ∑ z ∈ S, e j z * exp (z * u)‖ ≤ ε ^ 2 * Real.exp (r * |u|))
    (dV : ∀ j < 2, ∀ v : ℂ, ‖v‖ ≤ x → ‖(Circ r fun z => (z - -v)⁻¹ * HH Ψ a1 a2 j (1 / 2 + z)) - V j (-v)‖ ≤ w v * η)
    (he : ∀ j < 2, ∑ z ∈ S, ‖e j z‖ * w z ≤ ε) (nd : 2 + η ≤ ‖V 0 0‖)
    (hT : |(∑ z ∈ S, ∑ j ∈ Finset.range 2, e j z * Test (a1 - a2) lam j (V · (-z))).re| ≤ T) :
    Temple lam ((T + 2 * ε * ((2 * |a1 - a2| + lam) / lam ^ 2 * (η + 6 * ε / (1 / 2 - r)))) * (|a1 - a2| + lam) ^ 2 +
      ε ^ 2 * (|a1 - a2| + lam) / (1 / 2 - r) + (ε * (|a1 - a2| + lam) / (1 / 2 - r)) ^ 2 / k) k := by
  have xr : x < r := hx.trans_le (mul_le_of_le_one_right r0.le (Real.cos_le_one φ))
  let G := HH Ψ a1 a2
  have sy := HH_conj sol.symm a1 a2
  --> sy : ∀ (j : ℕ) (s : ℂ), HH Ψ a1 a2 j ((starRingEnd ℂ) s) = (starRingEnd ℂ) (HH Ψ a1 a2 j s)
  have main : ∀ j < 2, (∀ σ : ℝ, σ = 0 ∨ σ = 1 → Integrable fun k : ℝ => G j (σ + k * I)) ∧
      ∀ g : ℂ → ℂ, Gr 0 g → (∀ z : ℂ, x < |z.re| ∨ y < |z.im| → DifferentiableAt ℂ g z) →
      LI (fun s => g (s - 1 / 2) * G j s) 1 / (2 * π) - LI (fun s => g (s - 1 / 2) * G j s) 0 / (2 * π) = Circ r fun z => g z * G j (1 / 2 + z) := by
    intro j hj
    --> j : ℕ;  hj : j < 2
    obtain ⟨H, hH, fH, eH⟩ := sol.regular x0 hj
    --> H : ℂ → ℂ
    --> hH : ∀ (s : ℂ), s.re ∈ Ioo (x - 1 / 2) (3 / 2 - x) → x < |s.re - 1 / 2| ∨ s.im ≠ 0 → DifferentiableAt ℂ H s
    --> fH : Fast H;  eH : ∀ (s : ℂ), sin (↑π * s) ≠ 0 → H s = HH Ψ a1 a2 j s
    have ae : ∀ σ : ℝ, (fun k : ℝ => H (σ + k * I)) =ᵐ[volume] fun k => G j (σ + k * I) := fun σ =>
      (volume.ae_ne (0 : ℝ)).mono fun k hk => eH _ (sin_ne_im (by simpa))
    refine ⟨fun σ h => (fH.int fun s e => hH s ?_ (.inl ?_)).congr (ae σ), fun g gg dg => ?_⟩
    --> dA : ∀ j < 2, ∀ (u : ℝ), … ∧ ‖… - ∑ z ∈ S, e✝ j z * cexp (z * ↑u)‖ ≤ ε ^ 2 * rexp (r * |u|)
    --> he : ∀ j < 2, ∑ z ∈ S, ‖e✝ j z‖ * w z ≤ ε
    --> hT : |(∑ z ∈ S, ∑ j ∈ Finset.range 2, e✝ j z * Test (a1 - a2) lam j fun x => V x (-z)).re| ≤ T;  σ : ℝ
    --> h : σ = 0 ∨ σ = 1;  s : ℂ;  e : s.re = σ  ⊢ s.re ∈ Ioo (x - 1 / 2) (3 / 2 - x)
    · rcases h with h | h <;> constructor <;> linarith
    --> dA : ∀ j < 2, ∀ (u : ℝ), … ∧ ‖… - ∑ z ∈ S, e✝ j z * cexp (z * ↑u)‖ ≤ ε ^ 2 * rexp (r * |u|)
    --> he : ∀ j < 2, ∑ z ∈ S, ‖e✝ j z‖ * w z ≤ ε
    --> hT : |(∑ z ∈ S, ∑ j ∈ Finset.range 2, e✝ j z * Test (a1 - a2) lam j fun x => V x (-z)).re| ≤ T;  σ : ℝ
    --> h : σ = 0 ∨ σ = 1;  s : ℂ;  e : s.re = σ  ⊢ x < |s.re - 1 / 2|
    · rcases h with rfl | rfl <;> norm_num [e] <;> linarith
    --> g : ℂ → ℂ;  gg : Gr 0 g;  dg : ∀ (z : ℂ), x < |z.re| ∨ y < |z.im| → DifferentiableAt ℂ g z
    have := strip_box (F := fun s => g (s - 1 / 2) * H s) (a := x - 1 / 2) (b := 3 / 2 - x) (c := 1 / 2) (Gr.zmul (by simpa using gg.shift (1 / 2)) fH)
      (by linarith) (by linarith) (fun s a b => ((dg _ b).comp s (f := fun s : ℂ => s - 1 / 2) (by fun_prop)).mul
        (hH s a (b.imp (by simp) fun h => by simpa using y0.trans_lt h))) r0 (by norm_num; linarith) (by norm_num; linarith) φ0 φ1 hx hy
    --> this : I * (LI (fun s => g (s - 1 / 2) * H s) 1 - LI (fun s => g (s - 1 / 2) * H s) 0) = ∮ (s : ℂ) in C(1 / 2, r), g (s - 1 / 2) * H s
    have l : ∀ σ, LI (fun s => g (s - 1 / 2) * H s) σ = LI (fun s => g (s - 1 / 2) * G j s) σ := fun σ =>
      integral_congr_ae (EventuallyEq.rfl.mul (ae σ))
    rw [l, l] at this
    --> this : I * (LI (fun s => g (s - 1 / 2) * G j s) 1 - LI (fun s => g (s - 1 / 2) * G j s) 0) = …
    rw [Circ, ← this.trans (c := ∮ z in C(0, r), g z * G j (1 / 2 + z))]
    --> ⊢ … = (2 * ↑π * I)⁻¹ * (I * (LI (fun s => g (s - 1 / 2) * G j s) 1 - LI (fun s => g (s - 1 / 2) * G j s) 0))
    · generalize LI _ 1 = A; generalize LI _ 0 = B; /-> A B : ℂ  ⊢ A / (2 * ↑π) - B / (2 * ↑π) = (2 * ↑π * I)⁻¹ * (I * (A - B)) -/ field_simp
    --> ⊢ ∮ (s : ℂ) in C(1 / 2, r), g (s - 1 / 2) * H s = ∮ (z : ℂ) in C(0, r), g z * G j (1 / 2 + z)
    simp only [circleIntegral, deriv_circleMap]; congr 1; ext θ
    --> θ : ℝ
    --> ⊢ (circleMap 0 r θ * I) • (g (circleMap (1 / 2) r θ - 1 / 2) * H (circleMap (1 / 2) r θ)) = (circleMap 0 r θ * I) • (g (circleMap 0 r θ) * G j (1 / 2 + circleMap 0 r θ))
    rw [circleMap_sub_center, show circleMap (1 / 2) r θ = 1 / 2 + circleMap 0 r θ by simp [circleMap],
      eH _ (trig_node (by simp [abs_of_pos r0]; linarith) (circleMap_ne_center r0.ne')).1]
  have iG := fun j hj => (main j hj).1
  --> iG : ∀ j < 2, ∀ (σ : ℝ), σ = 0 ∨ σ = 1 → Integrable (fun k => G j (↑σ + ↑k * I)) volume
  have dG : ∀ j < 2, ∀ u : ℝ, (JJ (G j) 1 u - JJ (G j) 0 u : ℝ) = Real.exp (u / 2) * Circ r fun z => exp (z * u) * G j (1 / 2 + z) := by
    intro j hj u
    --> j : ℕ;  hj : j < 2;  u : ℝ
    rw [← (main j hj).2 _ (.exp u) fun _ _ => by fun_prop, ofReal_sub, JJ_real (sy j), JJ_real (sy j)]
    --> ⊢ LI (fun s => cexp (s * ↑u) * HH Ψ a1 a2 j s) 1 / (2 * ↑π) - LI (fun s => cexp (s * ↑u) * HH Ψ a1 a2 j s) 0 / (2 * ↑π) = ↑(rexp (u / 2)) * (LI (fun s => cexp ((s - 1 / 2) * ↑u) * G j s) 1 / (2 * ↑π) - LI (fun s => cexp ((s - 1 / 2) * ↑u) * G j s) 0 / (2 * ↑π))
    simp only [G, mul_sub, ← mul_div_assoc, LI, ← integral_const_mul, ← mul_assoc, ofReal_exp, ← exp_add]
    --> ⊢ (∫ (k : ℝ), cexp ((↑1 + ↑k * I) * ↑u) * HH Ψ a1 a2 j (↑1 + ↑k * I)) / (2 * ↑π) - (∫ (k : ℝ), cexp ((↑0 + ↑k * I) * ↑u) * HH Ψ a1 a2 j (↑0 + ↑k * I)) / (2 * ↑π) = (∫ (a : ℝ), cexp (↑(u / 2) + (↑1 + ↑a * I - 1 / 2) * ↑u) * HH Ψ a1 a2 j (↑1 + ↑a * I)) / (2 * ↑π) - (∫ (a : ℝ), cexp (↑(u / 2) + (↑0 + ↑a * I - 1 / 2) * ↑u) * HH Ψ a1 a2 j (↑0 + ↑a * I)) / (2 * ↑π)
    congr 3 <;> ext k <;> congr 2 <;> push_cast <;> ring
  have reg : ∀ j < 2, ∀ v : ℂ, ‖v‖ ≤ x → |v.im| ≤ y → Reg (JJ (G j) 0) (JJ (G j) 1) v = Circ r fun z => (z - v)⁻¹ * G j (1 / 2 + z) := by
    intro j hj v a b
    --> j : ℕ;  hj : j < 2;  v : ℂ;  a : ‖v‖ ≤ x;  b : |v.im| ≤ y
    have c := (abs_re_le_norm v).trans a
    --> c : |v.re| ≤ x
    obtain ⟨c1, c2⟩ := abs_le.1 c
    --> c1 : -x ≤ v.re;  c2 : v.re ≤ x
    rw [← (main j hj).2 _ (.inv_sub v) fun z h => .inv (by fun_prop) (sub_ne_zero.2 (by rintro rfl; rcases h with h | h <;> linarith)), Reg,
      half_line2 (sy j) (iG j hj 1 (.inr rfl)) (integrableOn_exp_mul_Iic (by linarith) 0) 1
        (fun z h => by rw [integral_exp_mul_complex_Iic (by linarith)]; /-> z : ℂ;  h : z.re = 1 - 1 / 2 - v.re  ⊢ cexp (z * ↑0) / z = 1 / z -/ simp),
      half_line2 (sy j) (iG j hj 0 (.inl rfl)) (integrableOn_exp_mul_Ioi (by linarith) 0) (-1)
        (fun z h => by rw [integral_exp_mul_complex_Ioi (by linarith)]; /-> z : ℂ;  h : z.re = 0 - 1 / 2 - v.re  ⊢ -cexp (z * ↑0) / z = -1 / z -/ simp)]
    --> ⊢ 1 * LI (fun s => (s - 1 / 2 - v)⁻¹ * HH Ψ a1 a2 j s) 1 / (2 * ↑π) + -1 * LI (fun s => (s - 1 / 2 - v)⁻¹ * HH Ψ a1 a2 j s) 0 / (2 * ↑π) = LI (fun s => (s - 1 / 2 - v)⁻¹ * G j s) 1 / (2 * ↑π) - LI (fun s => (s - 1 / 2 - v)⁻¹ * G j s) 0 / (2 * ↑π)
    ring
  obtain ⟨m, nice⟩ := JJ_nice (σ := (1 / 2 - x) / 4) sol.fast (by linarith) (by linarith) fun s hs => sol.diff s (.inr ⟨0, by simp; /-> s : ℂ;  hs : |s.re| ≤ (1 / 2 - x) / 4  ⊢ |s.re| < 2⁻¹ - x -/ linarith⟩)
  --> m : Mom fun k => Ψ (↑k * I);  nice : Nice ((1 / 2 - x) / 4) (JJ Ψ 0)
  obtain ⟨⟨C, hC⟩, hK⟩ := m.second
  --> hK : ∀ (u : ℝ), Kop (fun u => (FT (fun k => Ψ (↑k * I)) u).re) u = (FT (fun k => (↑k * I / pp (↑k * I) - 1) * Ψ (↑k * I)) u).re
  --> C : ℝ
  --> hC : ∀ (u t : ℝ), ‖2 * FT (fun k => Ψ (↑k * I)) u - FT (fun k => Ψ (↑k * I)) (u + t) - FT (fun k => Ψ (↑k * I)) (u - t)‖ ≤ C * t ^ 2
  have lin : ∀ {f g h k : ℝ → ℂ} (a b c u : ℝ), Integrable f → Integrable g → Integrable h → (∀ x ≠ 0, k x = a * f x + b * g x + c * h x) →
      (FT k u).re = a * (FT f u).re + b * (FT g u).re + c * (FT h u).re := by
    intro f g h k a b c u hf hg hh e
    --> k0 : 0 < k✝
    --> dA : ∀ j < 2, ∀ (u : ℝ), … ∧ ‖… - ∑ z ∈ S, e✝ j z * cexp (z * ↑u)‖ ≤ ε ^ 2 * rexp (r * |u|)
    --> he : ∀ j < 2, ∑ z ∈ S, ‖e✝ j z‖ * w z ≤ ε
    --> hT : |(∑ z ∈ S, ∑ j ∈ Finset.range 2, e✝ j z * Test (a1 - a2) lam j fun x => V x (-z)).re| ≤ T
    --> f g h k : ℝ → ℂ;  a b c u : ℝ;  hf : Integrable f volume;  hg : Integrable g volume
    --> hh : Integrable h volume;  e : ∀ (x : ℝ), x ≠ 0 → k x = ↑a * f x + ↑b * g x + ↑c * h x
    simp only [← re_ofReal_mul, ← add_re, FT, ← integral_const_mul]
    --> ⊢ (∫ (k_1 : ℝ), cexp (↑k_1 * I * ↑u) * k k_1).re = (((∫ (a_1 : ℝ), ↑a * (cexp (↑a_1 * I * ↑u) * f a_1)) + ∫ (a : ℝ), ↑b * (cexp (↑a * I * ↑u) * g a)) + ∫ (a : ℝ), ↑c * (cexp (↑a * I * ↑u) * h a)).re
    have i := fun f hf (a : ℂ) => (wave_int (f := f) hf u).const_mul a
    --> i : ∀ (f : ℝ → ℂ), Integrable f volume → ∀ (a : ℂ), Integrable (fun x => a * (cexp (↑x * I * ↑u) * f x)) volume
    rw [← integral_add (i _ hf _) (i _ hg _), ← integral_add (by exact (i _ hf _).add (i _ hg _)) (i _ hh _)]
    --> ⊢ … = (∫ (a_1 : ℝ), ↑a * (cexp (↑a_1 * I * ↑u) * f a_1) + ↑b * (cexp (↑a_1 * I * ↑u) * g a_1) + ↑c * (cexp (↑a_1 * I * ↑u) * h a_1)).re
    refine congrArg re (integral_congr_ae ?_)
    --> ⊢ (fun k_1 => cexp (↑k_1 * I * ↑u) * k k_1) =ᵐ[volume] fun a_1 => …
    filter_upwards [volume.ae_ne (0 : ℝ)] with x hx
    --> sol : Sol2 Ψ a1 a2 lam x✝;  x0 : 0 ≤ x✝;  hx✝ : x✝ < r * Real.cos φ
    --> hS : ∀ z ∈ S, ‖z‖ ≤ x✝ ∧ |z.im| ≤ y ∧ 1 ≤ w z
    --> dV : ∀ j < 2, ∀ (v : ℂ), ‖v‖ ≤ x✝ → ‖(Circ r fun z => (z - -v)⁻¹ * HH Ψ a1 a2 j (1 / 2 + z)) - V j (-v)‖ ≤ w v * η
    --> xr : x✝ < r
    --> main : ∀ j < 2, … ∧ ∀ (g : ℂ → ℂ), Gr 0 g → (∀ (z : ℂ), x✝ < |z.re| ∨ y < |z.im| → DifferentiableAt ℂ g z) → …
    --> reg : ∀ j < 2, ∀ (v : ℂ), ‖v‖ ≤ x✝ → …;  nice : Nice ((1 / 2 - x✝) / 4) (JJ Ψ 0);  hx : x ≠ 0
    --> ⊢ cexp (↑x * I * ↑u) * k x = ↑a * (cexp (↑x * I * ↑u) * f x) + ↑b * (cexp (↑x * I * ↑u) * g x) + ↑c * (cexp (↑x * I * ↑u) * h x)
    rw [e x hx]; ring
  have lin := fun k a b c u => lin (k := k) a b c u (iG 0 two_pos 0 (.inl rfl)) (iG 1 one_lt_two 0 (.inl rfl)) m.int
  --> lin : ∀ (k : ℝ → ℂ) (a b c u : ℝ), (∀ (x : ℝ), x ≠ 0 → k x = ↑a * G 0 (↑0 + ↑x * I) + ↑b * G 1 (↑0 + ↑x * I) + ↑c * Ψ (↑x * I)) → (FT k u).re = a * (FT (fun k => G 0 (↑0 + ↑k * I)) u).re + b * (FT (fun k => G 1 (↑0 + ↑k * I)) u).re + c * (FT (fun k => Ψ (↑k * I)) u).re
  have cont : ∀ j < 2, ∀ σ : ℝ, σ = 0 ∨ σ = 1 → Continuous (JJ (G j) σ) := fun j hj σ h => by
    --> j : ℕ;  hj : j < 2;  σ : ℝ;  h : σ = 0 ∨ σ = 1  ⊢ Continuous (JJ (G j) σ)
    have : Continuous (FT fun k => G j (σ + k * I)) := continuous_of_dominated (fun u => (wave_int (iG j hj σ h) u).1)
      (fun u => .of_forall fun k => by simp [norm_exp]) (iG j hj σ h).norm (.of_forall fun k => by fun_prop)
    rw [funext (JJ_eq _ _)]; /-> ⊢ Continuous fun x => rexp (σ * x) * (FT (fun k => G j (↑σ + ↑k * I)) x).re / (2 * π) -/ fun_prop
  refine temple_of (A0 := fun j => JJ (G j) 0) (A1 := fun j => JJ (G j) 1) (C := C / (2 * π)) h1 h2 k0 e0 l0 (by linarith) small nice ?_
    (fun u h => ?_) (fun u => ?_) (fun u => ?_) (fun u => ?_) (fun j hj => ⟨cont j hj 0 (.inl rfl), cont j hj 1 (.inr rfl)⟩)
    (fun j hj u => ?_) (fun j hj u => ?_) (fun z hz => ?_) η0 he ?_ hT
  --> ⊢ ContDiff ℝ (↑⊤) (JJ Ψ 0)
  · rw [JJ_zero]; /-> ⊢ ContDiff ℝ ↑⊤ fun u => (FT (fun k => Ψ (↑k * I)) u).re / (2 * π) -/ exact (reCLM.contDiff.comp m.smooth).div_const _
  --> u h : ℝ  ⊢ |2 * JJ Ψ 0 u - JJ Ψ 0 (u + h) - JJ Ψ 0 (u - h)| ≤ C / (2 * π) * h ^ 2
  · simp only [JJ_zero, ← mul_div_assoc, ← sub_div, abs_div, abs_of_pos Real.two_pi_pos, div_mul_eq_mul_div]
    --> ⊢ |2 * (FT (fun k => Ψ (↑k * I)) u).re - (FT (fun k => Ψ (↑k * I)) (u + h)).re - (FT (fun k => Ψ (↑k * I)) (u - h)).re| / (2 * π) ≤ C * h ^ 2 / (2 * π)
    gcongr; simpa using (abs_re_le_norm _).trans (hC u h)
  --> u : ℝ  ⊢ JJ (G 0) 0 u = Kop (JJ Ψ 0) u + (1 + a1) * JJ Ψ 0 u
  · have : Kop (JJ Ψ 0) u = Kop (fun u => (FT (fun k => Ψ (k * I)) u).re) u / (2 * π) := by
      simp only [JJ_zero, Kop, ← integral_div]; congr 1; ext h; /-> h : ℝ  ⊢ ker h * (2 * ((FT (fun k => Ψ (↑k * I)) u).re / (2 * π)) - (FT (fun k => Ψ (↑k * I)) (u + h)).re / (2 * π) - (FT (fun k => Ψ (↑k * I)) (u - h)).re / (2 * π)) / 2 = ker h * (2 * (FT (fun k => Ψ (↑k * I)) u).re - (FT (fun k => Ψ (↑k * I)) (u + h)).re - (FT (fun k => Ψ (↑k * I)) (u - h)).re) / 2 / (2 * π) -/ ring
    rw [this, hK, lin _ 1 0 (-1 - a1) u fun k _ => by simp [G, HH, alp]; ring, JJ_zero Ψ, JJ_eq]
    --> ⊢ rexp (0 * u) * (FT (fun k => G 0 (↑0 + ↑k * I)) u).re / (2 * π) = (1 * (FT (fun k => G 0 (↑0 + ↑k * I)) u).re + 0 * (FT (fun k => G 1 (↑0 + ↑k * I)) u).re + (-1 - a1) * (FT (fun k => Ψ (↑k * I)) u).re) / (2 * π) + (1 + a1) * (fun u => (FT (fun k => Ψ (↑k * I)) u).re / (2 * π)) u
    simp only [zero_mul, Real.exp_zero]; /-> ⊢ … / (2 * π) = (1 * (FT (fun k => G 0 (↑0 + ↑k * I)) u).re + 0 + …) / (2 * π) + (1 + a1) * ((FT (fun k => Ψ (↑k * I)) u).re / (2 * π)) -/ ring
  --> u : ℝ  ⊢ JJ (G 1) 1 u = rexp u * (JJ (G 0) 0 u + (a2 - a1) * JJ Ψ 0 u)
  · rw [JJ_zero Ψ, JJ_eq, JJ_eq, lin _ 1 0 (a2 - a1) u fun k _ => by
      --> k0 : 0 < k✝;  x✝ : k ≠ 0
      --> ⊢ G 1 (↑1 + ↑k * I) = ↑1 * G 0 (↑0 + ↑k * I) + ↑0 * G 1 (↑0 + ↑k * I) + ↑(a2 - a1) * Ψ (↑k * I)
      rw [ofReal_one, add_comm]; simp only [G, HH, pp_add_one]; simp [alp]; /-> ⊢ (↑k * I / pp (↑k * I) + ↑a2) * Ψ (↑k * I) = (↑k * I / pp (↑k * I) + ↑a1) * Ψ (↑k * I) + (↑a2 - ↑a1) * Ψ (↑k * I) -/ ring]
    --> ⊢ rexp (1 * u) * (1 * (FT (fun k => G 0 (↑0 + ↑k * I)) u).re + 0 * (FT (fun k => G 1 (↑0 + ↑k * I)) u).re + (a2 - a1) * (FT (fun k => Ψ (↑k * I)) u).re) / (2 * π) = rexp u * (rexp (0 * u) * (FT (fun k => G 0 (↑0 + ↑k * I)) u).re / (2 * π) + (a2 - a1) * (fun u => (FT (fun k => Ψ (↑k * I)) u).re / (2 * π)) u)
    simp only [zero_mul, Real.exp_zero, one_mul]; /-> ⊢ rexp u * (… + 0 + …) / (2 * π) = rexp u * (… / (2 * π) + (a2 - a1) * ((FT (fun k => Ψ (↑k * I)) u).re / (2 * π))) -/ ring
  --> u : ℝ  ⊢ JJ (G 0) 1 u = rexp u * (-JJ (G 1) 0 u - 2 * JJ (G 0) 0 u + (a1 - a2 + lam) * JJ Ψ 0 u)
  · rw [JJ_zero Ψ, JJ_eq, JJ_eq, JJ_eq, lin _ (-2) (-1) (a1 - a2 + lam) u fun k hk => by
      --> k0 : 0 < k✝;  hk : k ≠ 0
      --> ⊢ G 0 (↑1 + ↑k * I) = ↑(-2) * G 0 (↑0 + ↑k * I) + ↑(-1) * G 1 (↑0 + ↑k * I) + ↑(a1 - a2 + lam) * Ψ (↑k * I)
      have n : (k * I : ℂ).im ≠ 0 := by simpa
      have := sol.eqn (k * I) (div_ne_zero (sin_ne_im n) (mul_ne_zero pi0 (cos_ne_im n)))
      --> this : ((↑k * I + 1) / pp (↑k * I) + ↑a1) * Ψ (↑k * I + 1) + (2 * (↑k * I) / pp (↑k * I) + ↑a1 + ↑a2 - ↑lam) * Ψ (↑k * I) + ((↑k * I - 1) / pp (↑k * I) + ↑a2) * Ψ (↑k * I - 1) = 0
      rw [ofReal_one, add_comm]; simp only [G, HH, pp_add_one]; simp [alp]
      --> ⊢ ((↑k * I + 1) / pp (↑k * I) + ↑a1) * Ψ (↑k * I + 1) = -(2 * ((↑k * I / pp (↑k * I) + ↑a1) * Ψ (↑k * I))) + -(((↑k * I - 1) / pp (↑k * I) + ↑a2) * Ψ (↑k * I - 1)) + (↑a1 - ↑a2 + ↑lam) * Ψ (↑k * I)
      linear_combination this]
    --> ⊢ rexp (1 * u) * (-2 * (FT (fun k => G 0 (↑0 + ↑k * I)) u).re + -1 * (FT (fun k => G 1 (↑0 + ↑k * I)) u).re + (a1 - a2 + lam) * (FT (fun k => Ψ (↑k * I)) u).re) / (2 * π) = rexp u * (-(rexp (0 * u) * (FT (fun k => G 1 (↑0 + ↑k * I)) u).re / (2 * π)) - 2 * (rexp (0 * u) * (FT (fun k => G 0 (↑0 + ↑k * I)) u).re / (2 * π)) + (a1 - a2 + lam) * (fun u => (FT (fun k => Ψ (↑k * I)) u).re / (2 * π)) u)
    simp only [zero_mul, Real.exp_zero, one_mul]; /-> ⊢ rexp u * … / (2 * π) = rexp u * (-(… / (2 * π)) - 2 * (… / (2 * π)) + (a1 - a2 + lam) * ((FT (fun k => Ψ (↑k * I)) u).re / (2 * π))) -/ ring
  --> j : ℕ;  hj : j < 2;  u : ℝ
  --> ⊢ |JJ (G j) 1 u - JJ (G j) 0 u| ≤ ε * rexp (u / 2 + (1 / 2 - (1 / 2 - r)) * |u|)
  · rw [← Real.norm_eq_abs, ← norm_real, dG j hj, Real.exp_add, mul_left_comm, sub_sub_cancel]
    --> ⊢ ‖↑(rexp (u / 2)) * Circ r fun z => cexp (z * ↑u) * G j (1 / 2 + z)‖ ≤ rexp (u / 2) * (ε * rexp (r * |u|))
    exact norm_mul_le_of_le (Complex.norm_of_nonneg (Real.exp_pos _).le).le (dA j hj u).1
  --> j : ℕ;  hj : j < 2;  u : ℝ
  --> ⊢ ‖↑(JJ (G j) 1 u - JJ (G j) 0 u) - ↑(rexp u) * ∑ z ∈ S, e j z * KK (-z) u‖ ≤ ε ^ 2 * rexp (u / 2 + (1 / 2 - (1 / 2 - r)) * |u|)
  · have : Real.exp u * ∑ z ∈ S, e j z * KK (-z) u = Real.exp (u / 2) * ∑ z ∈ S, e j z * exp (z * u) := by
      simp only [Finset.mul_sum, mul_left_comm _ (e j _), KK, ofReal_exp, ← exp_add]; push_cast; /-> ⊢ ∑ x ∈ S, e j x * cexp (↑u + -(1 / 2 + -x) * ↑u) = ∑ x ∈ S, e j x * cexp (↑u / 2 + x * ↑u) -/ ring_nf
    rw [dG j hj, this, ← mul_sub, Real.exp_add, mul_left_comm, sub_sub_cancel]
    --> ⊢ ‖↑(rexp (u / 2)) * ((Circ r fun z => cexp (z * ↑u) * G j (1 / 2 + z)) - ∑ z ∈ S, e j z * cexp (z * ↑u))‖ ≤ rexp (u / 2) * (ε ^ 2 * rexp (r * |u|))
    exact norm_mul_le_of_le (Complex.norm_of_nonneg (Real.exp_pos _).le).le (dA j hj u).2
  --> z : ℂ;  hz : z ∈ S
  --> ⊢ ‖z‖ ≤ 1 / 2 ∧ 1 ≤ w z ∧ ∀ j < 2, ‖Reg (JJ (G j) 0) (JJ (G j) 1) (-z) - V j (-z)‖ ≤ w z * η
  · obtain ⟨a, b, c⟩ := hS z hz
    --> a : ‖z‖ ≤ x;  b : |z.im| ≤ y;  c : 1 ≤ w z
    exact ⟨by linarith, c, fun j hj => reg j hj (-z) (by simpa) (by simpa) ▸ dV j hj z a⟩
  --> ⊢ 2 ≤ ‖Reg (JJ (G 0) 0) (JJ (G 0) 1) 0‖
  · have := dV 0 two_pos 0 (by simpa)
    --> this : ‖(Circ r fun z => (z - -0)⁻¹ * HH Ψ a1 a2 0 (1 / 2 + z)) - V 0 (-0)‖ ≤ w 0 * η
    rw [neg_zero, ← reg 0 two_pos 0 (by simpa) (by simpa), w0, norm_sub_rev] at this
    --> this : ‖V 0 0 - Reg (JJ (G 0) 0) (JJ (G 0) 1) 0‖ ≤ 1 * η
    linarith [(norm_sub_norm_le _ _).trans this]

end TH
end

/-! The trial function of the second-order proof. Its second solution is made from the first at the mirror point `1 - s`. -/
noncomputable section
namespace TH
open Complex MeasureTheory Finset Filter Topology ComplexConjugate
open scoped Real

lemma KM_down (a c z : ℂ) : KM a c z = (c - a) * KM a (c + 1) z + a * KM (a + 1) (c + 1) z :=
  (kt_sum a c z).unique ((((kt_sum _ _ _).mul_left _).add ((kt_sum _ _ _).mul_left _)).congr_fun fun n => by
    --> ⊢ kt a c z n = (c - a) * kt a (c + 1) z n + a * kt (a + 1) (c + 1) z n
    simp only [kt, ← mul_assoc, ← mul_div_assoc, ← ph_succ']; rw [ph_succ, rg_step (c + n)]; /-> ⊢ ph a n * z ^ n / ↑n.factorial * ((c + ↑n) * rg (c + ↑n + 1)) = (c - a) * ph a n * z ^ n / ↑n.factorial * rg (c + 1 + ↑n) + ph a n * (a + ↑n) * z ^ n / ↑n.factorial * rg (c + 1 + ↑n) -/ ring_nf)

lemma KM_up (a c z : ℂ) : KM (a + 1) c z = KM a c z + z * KM (a + 1) (c + 1) z := by
  have := ((hasSum_nat_add_iff' 1).2 ((kt_sum (a + 1) c z).sub (kt_sum a c z))).unique (((kt_sum (a + 1) (c + 1) z).mul_left z).congr_fun fun n => by
    --> n : ℕ  ⊢ kt (a + 1) c z (n + 1) - kt a c z (n + 1) = z * kt (a + 1) (c + 1) z n
    simp only [kt]; rw [ph_succ' a, ph_succ, Nat.factorial_succ]
    --> ⊢ ph (a + 1) n * (a + 1 + ↑n) * z ^ (n + 1) / ↑((n + 1) * n.factorial) * rg (c + ↑(n + 1)) - a * ph (a + 1) n * z ^ (n + 1) / ↑((n + 1) * n.factorial) * rg (c + ↑(n + 1)) = z * (ph (a + 1) n * z ^ n / ↑n.factorial * rg (c + 1 + ↑n))
    have := Nat.cast_add_one_ne_zero (R := ℂ) n
    --> this : ↑n + 1 ≠ 0
    push_cast; field_simp; /-> ⊢ ph (a + 1) n * z ^ (n + 1) * rg (c + (↑n + 1)) * (a + 1 + ↑n - a) / ↑n.factorial = ph (a + 1) n * (↑n + 1) * z * z ^ n * rg (c + 1 + ↑n) / ↑n.factorial -/ ring_nf)
  --> this : KM (a + 1) c z - KM a c z - ∑ i ∈ range 1, (kt (a + 1) c z i - kt a c z i) = z * KM (a + 1) (c + 1) z
  simp [kt] at this
  --> this : KM (a + 1) c z - KM a c z = z * KM (a + 1) (c + 1) z
  linear_combination this

def GG (K : ℕ) (c : ℂ) : ℂ := Gamma (c + K) / K.factorial
def Lift (K : ℕ) : ℝ := K * Real.log K - K + 1 - Real.log K.factorial

lemma GG_bound {K : ℕ} {c : ℂ} (h : ‖c‖ + 1 ≤ K) : ‖GG K c‖ ≤ Real.exp (Lift K + c.re * Real.log K + c.re ^ 2 / K) := by
  have K0 : (0 : ℝ) < K := lt_of_lt_of_le (by positivity) h
  obtain ⟨s, hs⟩ : ∃ s, s = c.re + K := ⟨_, rfl⟩
  have s1 : 1 ≤ s := by linarith [(abs_le.1 (abs_re_le_norm c)).1]
  have s0 : 0 < s := by linarith
  have n : -1 / s < 0 := div_neg_of_neg_of_pos (by simp) s0
  have : ‖Gamma (c + K)‖ ≤ Real.exp ((s - 1) * (Real.log s - 1)) * s := by
    rw [Gamma_eq_integral (by simpa [← hs]), GammaIntegral]
    --> ⊢ ‖∫ (x : ℝ) in Set.Ioi 0, ↑(rexp (-x)) * ↑x ^ (c + ↑K - 1)‖ ≤ rexp ((s - 1) * (Real.log s - 1)) * s
    refine (norm_integral_le_of_norm_le ((integrableOn_exp_mul_Ioi n 0).const_mul (Real.exp ((s - 1) * (Real.log s - 1))))
      (ae_restrict_of_forall_mem measurableSet_Ioi fun t (ht : 0 < t) => ?_)).trans ?_
    --> t : ℝ;  ht : 0 < t
    --> ⊢ ‖↑(rexp (-t)) * ↑t ^ (c + ↑K - 1)‖ ≤ rexp ((s - 1) * (Real.log s - 1)) * rexp (-1 / s * t)
    · rw [norm_mul, Complex.norm_of_nonneg (Real.exp_pos _).le, norm_cpow_eq_rpow_re_of_pos ht, Real.rpow_def_of_pos ht, ← Real.exp_add, ← Real.exp_add]
      --> ⊢ rexp (-t + Real.log t * (c + ↑K - 1).re) ≤ rexp ((s - 1) * (Real.log s - 1) + -1 / s * t)
      have := Real.log_le_sub_one_of_pos (div_pos ht s0)
      --> this : Real.log (t / s) ≤ t / s - 1
      rw [Real.log_div ht.ne' s0.ne'] at this
      --> this : Real.log t - Real.log s ≤ t / s - 1
      simp only [Real.exp_le_exp, sub_re, add_re, natCast_re, one_re, ← hs]
      --> ⊢ -t + Real.log t * (s - 1) ≤ (s - 1) * (Real.log s - 1) + -1 / s * t
      linarith [mul_le_mul_of_nonneg_left this (sub_nonneg.2 s1), show (s - 1) * (t / s) = t + -1 / s * t by field_simp; /-> ⊢ s - 1 = s + -1 -/ ring]
    --> ⊢ ∫ (x : ℝ) in Set.Ioi 0, rexp ((s - 1) * (Real.log s - 1)) * rexp (-1 / s * x) ≤ …
    · rw [integral_const_mul, integral_exp_mul_Ioi n]; /-> ⊢ rexp ((s - 1) * (Real.log s - 1)) * (-rexp (-1 / s * 0) / (-1 / s)) ≤ rexp ((s - 1) * (Real.log s - 1)) * s -/ simp
  rw [GG, norm_div, Complex.norm_natCast]; grw [this]
  --> ⊢ rexp ((s - 1) * (Real.log s - 1)) * s / ↑K.factorial ≤ rexp (Lift K + c.re * Real.log ↑K + c.re ^ 2 / ↑K)
  rw [← Real.log_le_iff_le_exp (by positivity), Real.log_div (by positivity) (by positivity), Real.log_mul (by positivity) s0.ne', Real.log_exp, Lift]
  --> ⊢ (s - 1) * (Real.log s - 1) + Real.log s - Real.log ↑K.factorial ≤ ↑K * Real.log ↑K - ↑K + 1 - Real.log ↑K.factorial + c.re * Real.log ↑K + c.re ^ 2 / ↑K
  have := mul_le_mul_of_nonneg_left (Real.log_le_sub_one_of_pos (div_pos s0 K0)) s0.le
  --> this : s * Real.log (s / ↑K) ≤ s * (s / ↑K - 1)
  rw [Real.log_div s0.ne' K0.ne', show s * (s / K - 1) = c.re + c.re ^ 2 / K by rw [hs]; field_simp; ring] at this
  --> this : s * (Real.log s - Real.log ↑K) ≤ c.re + c.re ^ 2 / ↑K
  generalize Real.log s = l at *; subst hs; /-> l : ℝ;  s1 : 1 ≤ c.re + ↑K;  s0 : 0 < c.re + ↑K;  n : -1 / (c.re + ↑K) < 0;  this✝ : ‖Gamma (c + ↑K)‖ ≤ rexp ((c.re + ↑K - 1) * (l - 1)) * (c.re + ↑K);  this : (c.re + ↑K) * (l - Real.log ↑K) ≤ c.re + c.re ^ 2 / ↑K  ⊢ (c.re + ↑K - 1) * (l - 1) + l - Real.log ↑K.factorial ≤ … -/ linarith

variable (c : ℕ → ℕ → ℝ) (n K : ℕ) (a1 a2 lam C L : ℝ)

def VV (j : ℕ) (p s : ℂ) : ℂ :=
  GG K (2 + (a1 - a2) * p) * ((if j = 0 then s + a1 * p else 1 - s - a2 * p) * KM (1 - s - a2 * p + j) (2 + (a1 - a2) * p) (lam * p))
def Other (j : ℕ) (v : ℕ → ℂ) : ℂ := -(-1) ^ j * ((a1 - a2) * (v 0 + v 1)) - lam * v (1 - j)
def G1 (y : ℂ) : ℂ := C * exp ((y - 1 / 2) * L) * rg y
def Y3 (p s : ℂ) : ℂ := rg (s + a1 * p + 1) * rg (1 - s - a2 * p) *
  ((a2 - a1) * KM (s + a2 * p) ((a2 - a1) * p + 1) (-lam * p) - lam * (s + a2 * p) * KM (s + a2 * p + 1) ((a2 - a1) * p + 2) (-lam * p))
def CA (p : ℂ) : ℂ := Xp (c 0) n p * p * GG K (2 + (a1 - a2) * p)
def CB (p : ℂ) : ℂ := Xp (c 1) n p * C ^ 2 * exp ((a1 - a2) * p * L) * GG K (2 + (a1 - a2) * -p)
def Psi0 (s : ℂ) : ℂ := CA c n K a1 a2 (pp s) * (Y1 a1 a2 lam (pp s) s * (cos (π * s))⁻¹) +
  CB c n K a1 a2 C L (pp s) * (Y3 a1 a2 lam (pp s) s * (cos (π * s))⁻¹ * (cos (π * s))⁻¹)

lemma Y3_eq {p : ℂ} (h : p ≠ 0) (s : ℂ) :
    Y3 a1 a2 lam p s = rg (s + a1 * p + 1) * rg (1 - s - a2 * p) * KM (s + a2 * p) ((a2 - a1) * p) (-lam * p) / p := by
  rw [KM_split _ ((a2 - a1) * p), Y3, eq_div_iff h]; /-> ⊢ … * ((↑a2 - ↑a1) * KM (s + ↑a2 * p) ((↑a2 - ↑a1) * p + 1) (-↑lam * p) - ↑lam * (s + ↑a2 * p) * KM (s + ↑a2 * p + 1) ((↑a2 - ↑a1) * p + 2) (-↑lam * p)) * p = rg (s + ↑a1 * p + 1) * rg (1 - s - ↑a2 * p) * ((↑a2 - ↑a1) * p * KM (s + ↑a2 * p) ((↑a2 - ↑a1) * p + 1) (-↑lam * p) + (s + ↑a2 * p) * (-↑lam * p) * KM (s + ↑a2 * p + 1) ((↑a2 - ↑a1) * p + 2) (-↑lam * p)) -/ ring

lemma Other_le (l0 : 0 < lam) {j : ℕ} {v : ℕ → ℂ} {t : ℝ} (h : ∀ j < 2, ‖v j‖ ≤ t) : ‖Other a1 a2 lam j v‖ ≤ (2 * |a1 - a2| + lam) * t := by
  refine (norm_sub_le_of_le (norm_mul_le_of_le le_rfl (norm_mul_le_of_le le_rfl (norm_add_le_of_le (h 0 two_pos) (h 1 one_lt_two))))
    (norm_mul_le_of_le le_rfl (h _ (by omega)))).trans ?_
  --> ⊢ ‖-(-1) ^ j‖ * (‖↑a1 - ↑a2‖ * (t + t)) + ‖↑lam‖ * t ≤ (2 * |a1 - a2| + lam) * t
  rw [← ofReal_sub, norm_real]; simp [abs_of_pos l0]; /-> ⊢ |a1 - a2| * (t + t) + lam * t ≤ (2 * |a1 - a2| + lam) * t -/ linarith

lemma HH0_eq {j : ℕ} (hj : j < 2) {s : ℂ} (h : pp s ≠ 0) : HH (Psi0 c n K a1 a2 lam C L) a1 a2 j s * (pp s * cos (π * s) ^ 2) =
    pp s * cos (π * s) * Xp (c 0) n (pp s) * VV K a1 a2 lam j (pp s) s +
    G1 C L (s + a1 * pp s) * G1 C L (1 - s - a2 * pp s) * Xp (c 1) n (pp s) * Other a1 a2 lam j (VV K a1 a2 lam · (-pp s) (1 - s)) := by
  have k : cos (π * s) ≠ 0 := fun e => h (by simp [pp, e])
  have per : pp (s - j) = pp s ∧ cos (π * (s - j)) = (-1) ^ j * cos (π * s) := by interval_cases j <;> simp [pp_sub_one, mul_sub_one, cos_sub_pi]
  simp only [HH, Psi0, per.1, per.2, CA, CB, G1]
  generalize pp s = p at *; generalize cos (π * s) = k at *
  --> p : ℂ;  h : p ≠ 0;  k : k✝ ≠ 0;  per : pp (s - ↑j) = p ∧ cos (↑π * (s - ↑j)) = (-1) ^ j * k✝
  --> ⊢ (long)
  let U := KM (s + a2 * p) ((a2 - a1) * p + 2) (-lam * p)
  let W := KM (s + a2 * p + 1) ((a2 - a1) * p + 2) (-lam * p)
  have v0 : VV K a1 a2 lam 0 (-p) (1 - s) = GG K (2 + (a1 - a2) * -p) * ((1 - s - a1 * p) * U) := by simp only [VV, U, if_true]; push_cast; /-> ⊢ GG K (2 + (↑a1 - ↑a2) * -p) * ((1 - s + ↑a1 * -p) * KM (1 - (1 - s) - ↑a2 * -p + 0) (2 + (↑a1 - ↑a2) * -p) (↑lam * -p)) = GG K (2 + (↑a1 - ↑a2) * -p) * ((1 - s - ↑a1 * p) * KM (s + ↑a2 * p) ((↑a2 - ↑a1) * p + 2) (-↑lam * p)) -/ ring_nf
  have v1 : VV K a1 a2 lam 1 (-p) (1 - s) = GG K (2 + (a1 - a2) * -p) * ((s + a2 * p) * W) := by simp only [VV, W, one_ne_zero, if_false]; push_cast; /-> ⊢ GG K (2 + (↑a1 - ↑a2) * -p) * ((1 - (1 - s) - ↑a2 * -p) * KM (1 - (1 - s) - ↑a2 * -p + 1) (2 + (↑a1 - ↑a2) * -p) (↑lam * -p)) = GG K (2 + (↑a1 - ↑a2) * -p) * ((s + ↑a2 * p) * KM (s + ↑a2 * p + 1) ((↑a2 - ↑a1) * p + 2) (-↑lam * p)) -/ ring_nf
  have d := KM_down (s + a2 * p) ((a2 - a1) * p + 1) (-lam * p)
  --> d : KM (s + ↑a2 * p) ((↑a2 - ↑a1) * p + 1) (-↑lam * p) = ((↑a2 - ↑a1) * p + 1 - (s + ↑a2 * p)) * KM (s + ↑a2 * p) ((↑a2 - ↑a1) * p + 1 + 1) (-↑lam * p) + (s + ↑a2 * p) * KM (s + ↑a2 * p + 1) ((↑a2 - ↑a1) * p + 1 + 1) (-↑lam * p)
  --> ⊢ (long)
  rw [show exp ((a1 - a2) * p * L) = exp ((s + a1 * p - 1 / 2) * L) * exp ((1 - s - a2 * p - 1 / 2) * L) by rw [← exp_add]; /-> ⊢ cexp ((↑a1 - ↑a2) * p * ↑L) = cexp ((s + ↑a1 * p - 1 / 2) * ↑L + (1 - s - ↑a2 * p - 1 / 2) * ↑L) -/ ring_nf]
  interval_cases j
  --> hj : 0 < 2;  per : pp (s - ↑0) = p ∧ cos (↑π * (s - ↑0)) = (-1) ^ 0 * k✝  ⊢ (long)
  · have y : Y3 a1 a2 lam p s = rg (s + a1 * p + 1) * rg (1 - s - a2 * p) * ((a2 - a1) * ((1 - s - a1 * p) * U + (s + a2 * p) * W) - lam * (s + a2 * p) * W) := by
      simp only [Y3, d, U, W]; ring_nf
    simp only [Other, Nat.sub_zero, v0, v1]; simp only [VV, Y1, alp, Nat.cast_zero, sub_zero, add_zero, if_true, y]
    rw [rg_step (s + a1 * p)]
    generalize KM _ (2 + _) _ = A; generalize GG K (_ + _ * p) = g; generalize GG K _ = g'; generalize exp _ = e; generalize exp _ = e'
    --> A g g' e e' : ℂ  ⊢ (long)
    generalize rg _ = r; generalize rg _ = r'; field_simp; /-> r r' : ℂ  ⊢ (s + p * ↑a1) * (p * Xp (c 0) n p * g * A * k✝ + Xp (c 1) n p * ↑C ^ 2 * e * e' * g' * r * r' * ((↑a2 - ↑a1) * ((1 - s - p * ↑a1) * U + (s + p * ↑a2) * W) - (s + p * ↑a2) * W * ↑lam)) = (s + p * ↑a1) * (p * Xp (c 0) n p * g * A * k✝ + Xp (c 1) n p * ↑C ^ 2 * e * e' * g' * r * r' * (-(((1 - s - p * ↑a1) * U + (s + p * ↑a2) * W) * (↑a1 - ↑a2)) - (s + p * ↑a2) * W * ↑lam)) -/ ring
  --> hj : 1 < 2;  per : pp (s - ↑1) = p ∧ cos (↑π * (s - ↑1)) = (-1) ^ 1 * k✝  ⊢ (long)
  · have y : (s - 1 + a2 * p) * Y3 a1 a2 lam p (s - 1) = rg (s + a1 * p) * rg (1 - s - a2 * p) *
        ((a1 - a2) * ((1 - s - a1 * p) * U + (s + a2 * p) * W) - lam * (1 - s - a1 * p) * U) := by
      simp only [Y3, U, W]; rw [rg_step (1 - s - a2 * p)]
      have u := KM_up (s - 1 + a2 * p) ((a2 - a1) * p + 1) (-lam * p)
      --> u : KM (s - 1 + ↑a2 * p + 1) ((↑a2 - ↑a1) * p + 1) (-↑lam * p) = KM (s - 1 + ↑a2 * p) ((↑a2 - ↑a1) * p + 1) (-↑lam * p) + -↑lam * p * KM (s - 1 + ↑a2 * p + 1) ((↑a2 - ↑a1) * p + 1 + 1) (-↑lam * p)
      --> ⊢ (long)
      have v := KM_up (s - 1 + a2 * p) ((a2 - a1) * p) (-lam * p)
      --> v : KM (s - 1 + ↑a2 * p + 1) ((↑a2 - ↑a1) * p) (-↑lam * p) = KM (s - 1 + ↑a2 * p) ((↑a2 - ↑a1) * p) (-↑lam * p) + -↑lam * p * KM (s - 1 + ↑a2 * p + 1) ((↑a2 - ↑a1) * p + 1) (-↑lam * p)
      --> ⊢ (long)
      rw [KM_split (s - 1 + a2 * p), KM_split (s - 1 + a2 * p + 1)] at v
      --> v : (↑a2 - ↑a1) * p * … + (s - 1 + ↑a2 * p + 1) * (-↑lam * p) * KM (s - 1 + ↑a2 * p + 1 + 1) ((↑a2 - ↑a1) * p + 2) (-↑lam * p) = (↑a2 - ↑a1) * p * KM (s - 1 + ↑a2 * p) ((↑a2 - ↑a1) * p + 1) (-↑lam * p) + (s - 1 + ↑a2 * p) * (-↑lam * p) * KM (s - 1 + ↑a2 * p + 1) ((↑a2 - ↑a1) * p + 2) (-↑lam * p) + -↑lam * p * KM (s - 1 + ↑a2 * p + 1) ((↑a2 - ↑a1) * p + 1) (-↑lam * p)
      --> ⊢ (long)
      apply mul_left_cancel₀ h
      linear_combination (norm := ring_nf) rg (s + a1 * p) * (1 - s - a2 * p) * rg (1 - s - a2 * p + 1) * (v + (a1 - a2 - lam) * p * d)
    simp only [Other, Nat.sub_self, v0, v1]; simp only [VV, Y1, alp, Nat.cast_one, one_ne_zero, if_false]
    rw [show 1 - (s - 1) - a2 * p = 1 - s - a2 * p + 1 by ring]
    generalize KM _ (2 + _) _ = A; generalize GG K (_ + _ * p) = g; generalize GG K _ = g'; generalize exp _ = e; generalize exp _ = e'
    --> A g g' e e' : ℂ  ⊢ (long)
    generalize rg (s + _) = r at *; generalize rg (1 - _ - _) = r' at *
    --> r r' : ℂ;  y : … = r * r' * …  ⊢ (long)
    linear_combination (norm := (field_simp; ring)) Xp (c 1) n p * C ^ 2 * e * e' * g' * y

lemma Gr.off_axis {f : ℂ → ℂ} (h : ∀ p : ℂ, p.im ≠ 0 → DifferentiableAt ℂ f p) : Gr 0 fun s => f (pp s) := by
  obtain ⟨C, hC⟩ := ((isCompact_closedBall (0 : ℂ) 2).inter_right (t := {p : ℂ | ‖1 + (π * p) ^ 2‖ ≤ 1 / 2})
    (isClosed_le (by fun_prop) (by fun_prop))).exists_bound_of_continuousOn fun p m => (h p fun e => by
      --> p : ℂ;  m : p ∈ Metric.closedBall 0 2 ∩ {p | ‖1 + (↑π * p) ^ 2‖ ≤ 1 / 2};  e : p.im = 0  ⊢ False
      have := (re_le_norm _).trans m.2
      --> this : (1 + (↑π * p) ^ 2).re ≤ 1 / 2
      simp [sq, e] at this; linarith [mul_self_nonneg (π * p.re)]).continuousAt.continuousWithinAt
  --> C : ℝ;  hC : ∀ x ∈ Metric.closedBall 0 2 ∩ {p | ‖1 + (↑π * p) ^ 2‖ ≤ 1 / 2}, ‖f x‖ ≤ C
  refine .of_bound fun _ => ⟨C, 1, fun s h _ => ?_⟩
  --> s : ℂ;  h : 1 ≤ |s.im|;  x✝ : |s.re| ≤ x✝¹  ⊢ ‖f (pp s)‖ ≤ C * rexp (0 * |s.im|)
  have n := cos_ne_im (abs_pos.1 (one_pos.trans_le h))
  --> n : Complex.cos (↑π * s) ≠ 0
  have a := (cos_bounds (π * s)).1
  --> a : (rexp |(↑π * s).im| - 1) / 2 ≤ ‖Complex.cos (↑π * s)‖
  simp [abs_of_pos Real.pi_pos] at a
  --> a : (rexp (π * |s.im|) - 1) / 2 ≤ ‖Complex.cos (↑π * s)‖
  have b : 3 / 2 ≤ ‖Complex.cos (π * s)‖ := by nlinarith [Real.add_one_le_exp (π * |s.im|), Real.pi_gt_three]
  have e : 1 + (π * pp s) ^ 2 = (Complex.cos (π * s) ^ 2)⁻¹ := by have := pi0; rw [pp]; field_simp; /-> this : ↑π ≠ 0  ⊢ Complex.cos (↑π * s) ^ 2 + Complex.sin (↑π * s) ^ 2 = 1 -/ simp
  simpa using hC (pp s) ⟨by simpa using pp_le h, by rw [Set.mem_ofPred, e, norm_inv, norm_pow]; grw [← b]; /-> ⊢ ((3 / 2) ^ 2)⁻¹ ≤ 1 / 2 -/ norm_num⟩

lemma Gr.flip {a : ℝ} {F : ℂ → ℂ} (h : Gr a F) : Gr a fun s => F (-s) := by
  intro W b hb
  --> W b : ℝ;  hb : a < b  ⊢ (fun s => F (-s)) =O[VF W] fun s => rexp (b * |s.im|)
  obtain ⟨C, hC⟩ := (h W b hb).bound
  --> C : ℝ;  hC : ∀ᶠ (x : ℂ) in VF W, ‖F x‖ ≤ C * ‖rexp (b * |x.im|)‖
  obtain ⟨T, hT⟩ := VF_iff.1 hC
  --> T : ℝ;  hT : ∀ (s : ℂ), T ≤ |s.im| → |s.re| ≤ W → ‖F s‖ ≤ C * ‖rexp (b * |s.im|)‖
  exact .of_bound C (VF_iff.2 ⟨T, fun s h1 h2 => by simpa using hT (-s) (by simpa) (by simpa)⟩)

lemma pp_neg (s : ℂ) : pp (-s) = -pp s := by simp [pp, neg_div]

lemma pp_im {s : ℂ} (h : s.im ≠ 0) : (pp s).im ≠ 0 := fun e => by
  --> ⊢ False
  have c := cos_ne_im (s := conj s) (by simpa)
  --> c : cos (↑π * (starRingEnd ℂ) s) ≠ 0
  have := pp_sub c (cos_ne_im h)
  --> this : pp ((starRingEnd ℂ) s) - pp s = sin (↑π * ((starRingEnd ℂ) s - s)) / (↑π * cos (↑π * (starRingEnd ℂ) s) * cos (↑π * s))
  rw [← pp_conj, conj_eq_iff_im.2 e, sub_self] at this
  --> this : 0 = sin (↑π * ((starRingEnd ℂ) s - s)) / (↑π * cos (↑π * (starRingEnd ℂ) s) * cos (↑π * s))
  exact div_ne_zero (sin_ne_im (by simp; grind)) (mul_ne_zero (mul_ne_zero pi0 c) (cos_ne_im h)) this.symm

lemma GG_diff (b : ℝ) {p : ℂ} (h : p.im ≠ 0 ∨ |b| * ‖p‖ ≤ K) : DifferentiableAt ℂ (fun p => GG K (2 + b * p)) p := by
  refine .div_const ((differentiableAt_Gamma _ fun m e => ?_).comp p (f := fun p : ℂ => 2 + b * p + K) (by fun_prop)) _
  --> m : ℕ;  e : 2 + ↑b * p + ↑K = -↑m  ⊢ False
  have r := congrArg re e; have i := congrArg im e
  --> r : (2 + ↑b * p + ↑K).re = (-↑m).re;  i : (2 + ↑b * p + ↑K).im = (-↑m).im
  simp at r i
  --> r : 2 + b * p.re + ↑K = -↑m;  i : b = 0 ∨ p.im = 0
  have : |b * p.re| ≤ K := by
    rcases h with h | h
    --> h : p.im ≠ 0
    · simp [i.resolve_right h]
    --> h : |b| * ‖p‖ ≤ ↑K
    · rw [abs_mul]; /-> ⊢ |b| * |p.re| ≤ ↑K -/ grw [abs_re_le_norm, h]
  linarith [(abs_le.1 this).1, m.cast_nonneg (α := ℝ)]

lemma C_diff {p : ℂ} (h : p.im ≠ 0 ∨ |a1 - a2| * ‖p‖ ≤ K) : DifferentiableAt ℂ (CA c n K a1 a2) p ∧ DifferentiableAt ℂ (CB c n K a1 a2 C L) p := by
  have a := GG_diff K _ h
  --> a : DifferentiableAt ℂ (fun p => GG K (2 + ↑(a1 - a2) * p)) p
  have b := (GG_diff K (a1 - a2) (p := -p) (by simpa using h)).comp p differentiableAt_id.neg
  --> b : DifferentiableAt ℂ ((fun p => GG K (2 + ↑(a1 - a2) * p)) ∘ Neg.neg) p
  push_cast at a b
  --> a : DifferentiableAt ℂ (fun p => GG K (2 + (↑a1 - ↑a2) * p)) p
  --> b : DifferentiableAt ℂ ((fun p => GG K (2 + (↑a1 - ↑a2) * p)) ∘ Neg.neg) p
  exact ⟨.mul (by unfold Xp; fun_prop) a, .mul (by unfold Xp; fun_prop) b⟩

lemma Psi0_diff {s : ℂ} (h : cos (π * s) ≠ 0) (g : s.im ≠ 0 ∨ |a1 - a2| * ‖pp s‖ ≤ K) : DifferentiableAt ℂ (Psi0 c n K a1 a2 lam C L) s := by
  have d := pp_diff h
  --> d : DifferentiableAt ℂ pp s
  have an : AnalyticAt ℂ pp s := by unfold pp; exact .div (by fun_prop) (by fun_prop) (mul_ne_zero pi0 h)
  have r : Differentiable ℂ rg := differentiable_one_div_Gamma
  have k : DifferentiableAt ℂ (fun s => (cos (π * s))⁻¹) s := .inv (by fun_prop) h
  obtain ⟨x, y⟩ := C_diff c n K a1 a2 C L (g.imp pp_im id)
  --> x : DifferentiableAt ℂ (CA c n K a1 a2) (pp s);  y : DifferentiableAt ℂ (CB c n K a1 a2 C L) (pp s)
  refine ((x.comp s d).mul ((KM_diff ?_ ?_ ?_).mul k)).add ((y.comp s d).mul (((DifferentiableAt.mul ?_
    (((KM_diff ?_ ?_ ?_).const_mul _).sub (.mul ?_ (KM_diff ?_ ?_ ?_)))).mul k).mul k)) <;> fun_prop

def EE (q : ℕ → ℝ) (m : ℕ) (p : ℂ) : ℂ := ∏ k ∈ range m, (1 - p / q k)

lemma Psi2_sol (q : ℕ → ℝ) (m : ℕ) {x : ℝ}
    (h : ∀ s : ℂ, (∃ n : ℤ, |s.re - n| < 1 / 2 - x) → cos (π * s) ≠ 0 ∧ |a1 - a2| * ‖pp s‖ ≤ K ∧ ∀ k < m, pp s ≠ q k) :
    Sol2 (fun s => Psi0 c n K a1 a2 lam C L s * (EE q m (pp s))⁻¹) a1 a2 lam x := by
  have dE : ∀ p : ℂ, (∀ k < m, p ≠ q k) → DifferentiableAt ℂ (fun p => (EE q m p)⁻¹) p := fun p h =>
    .inv (by unfold EE; fun_prop) (prod_ne_zero_iff.2 fun k hk => sub_ne_zero.2 fun e => h k (mem_range.1 hk) (eq_of_div_eq_one e.symm))
  have dI := fun (p : ℂ) (h : p.im ≠ 0) => dE p fun k _ e => h (by simp [e])
  --> dI : ∀ (p : ℂ), p.im ≠ 0 → DifferentiableAt ℂ (fun p => (EE q m p)⁻¹) p
  refine ⟨fun s hs => ?_, Gr.mul0 ?_ (.off_axis dI), by simp [Psi0, Y3, CA, pp, rg], by simp [Psi0, Y3, CA, pp, rg], fun s => ?_, fun s h => ?_⟩
  --> s : ℂ;  hs : s.im ≠ 0 ∨ ∃ n, |s.re - ↑n| < 1 / 2 - x
  --> ⊢ DifferentiableAt ℂ (fun s => Psi0 c n K a1 a2 lam C L s * (EE q m (pp s))⁻¹) s
  · rcases hs with hs | hs
    --> hs : s.im ≠ 0
    · exact (Psi0_diff _ _ _ _ _ _ _ _ (cos_ne_im hs) (.inl hs)).mul ((dI _ (pp_im hs)).comp s (pp_diff (cos_ne_im hs)))
    --> hs : ∃ n, |s.re - ↑n| < 1 / 2 - x
    · obtain ⟨a, b, c⟩ := h s hs
      --> a : cos (↑π * s) ≠ 0;  b : |a1 - a2| * ‖pp s‖ ≤ ↑K;  c : ∀ k < m, pp s ≠ ↑(q k)
      --> ⊢ DifferentiableAt ℂ (fun s => Psi0 c✝ n K a1 a2 lam C L s * (EE q m (pp s))⁻¹) s
      exact (Psi0_diff _ _ _ _ _ _ _ _ a (.inr b)).mul ((dE _ c).comp s (pp_diff a))
  --> ⊢ Gr (-1 / 5) (Psi0 c n K a1 a2 lam C L)
  · have k : Gr (-π) fun s => (cos (π * s))⁻¹ := by simpa using Gr.inv_cos 0
    have y1 := Gr.KM (fun p s => 1 - s - a2 * p) (2 + (a1 - a2) * ·) (lam * ·)
    --> y1 : Gr (7 / 10) fun s => KM (1 - s - ↑a2 * pp s) (2 + (↑a1 - ↑a2) * pp s) (↑lam * pp s)
    have km : ∀ u v : ℂ, Gr (7 / 10) fun s => KM (s + a2 * pp s + u) ((a2 - a1) * pp s + v) (-lam * pp s) := fun u v =>
      (Gr.KM (fun p s => -s - a2 * p + u) (fun p => (a2 - a1) * -p + v) (lam * ·)).flip.congr fun s _ => by simp [pp_neg]
    have y2 := ((Gr.rg (fun p s => s + a1 * p + 1) 1).mul (Gr.rg (fun p s => 1 - s - a2 * p) (-1))).mul
      (((Gr.const (a2 - a1)).zmul (km 0 1)).sub (((Gr.const lam).zmul (Gr.id.add (.of_pp (a2 * ·)))).zmul (km 1 2)))
    --> y2 : Gr (π / 2 + 11 / 10 + (π / 2 + 11 / 10) + 7 / 10) fun s => rg (s + ↑a1 * pp s + 1) * rg (1 - s - ↑a2 * pp s) * ((↑a2 - ↑a1) * KM (s + ↑a2 * pp s + 0) ((↑a2 - ↑a1) * pp s + 1) (-↑lam * pp s) - ↑lam * (s + ↑a2 * pp s) * KM (s + ↑a2 * pp s + 1) ((↑a2 - ↑a1) * pp s + 2) (-↑lam * pp s))
    simp only [add_zero] at y2
    --> y2 : Gr … fun s => … * ((↑a2 - ↑a1) * KM (s + ↑a2 * pp s) ((↑a2 - ↑a1) * pp s + 1) (-↑lam * pp s) - …)
    exact .add ((Gr.off_axis fun p h => (C_diff c n K a1 a2 C L (.inl h)).1).zmul ((y1.mul k).mono (by linarith [Real.pi_gt_d2])))
      ((Gr.off_axis fun p h => (C_diff c n K a1 a2 C L (.inl h)).2).zmul (((y2.mul k).mul k).mono (by linarith [Real.pi_gt_d2])))
  --> s : ℂ
  --> ⊢ Psi0 c n K a1 a2 lam C L ((starRingEnd ℂ) s) * (EE q m (pp ((starRingEnd ℂ) s)))⁻¹ = (starRingEnd ℂ) (Psi0 c n K a1 a2 lam C L s * (EE q m (pp s))⁻¹)
  · simp [Psi0, CA, CB, GG, EE, Xp, Y1, Y3, KM_conj, rg_conj, pp_conj, ← cos_conj, ← exp_conj, ← Gamma_conj, map_ofNat]
  --> s : ℂ;  h : pp s ≠ 0
  --> ⊢ ((s + 1) / pp s + ↑a1) * (Psi0 c n K a1 a2 lam C L (s + 1) * (EE q m (pp (s + 1)))⁻¹) + (2 * s / pp s + ↑a1 + ↑a2 - ↑lam) * (Psi0 c n K a1 a2 lam C L s * (EE q m (pp s))⁻¹) + ((s - 1) / pp s + ↑a2) * (Psi0 c n K a1 a2 lam C L (s - 1) * (EE q m (pp (s - 1)))⁻¹) = 0
  · simp only [Psi0, pp_add_one, pp_sub_one, mul_sub_one, mul_add_one, cos_add_pi, cos_sub_pi, inv_neg]
    generalize pp s = p at *; generalize (cos (π * s))⁻¹ = k; generalize (EE q m p)⁻¹ = E
    --> p : ℂ;  h : p ≠ 0;  k E : ℂ
    --> ⊢ ((s + 1) / p + ↑a1) * ((CA c n K a1 a2 p * (Y1 a1 a2 lam p (s + 1) * -k) + CB c n K a1 a2 C L p * (Y3 a1 a2 lam p (s + 1) * -k * -k)) * E) + (2 * s / p + ↑a1 + ↑a2 - ↑lam) * ((CA c n K a1 a2 p * (Y1 a1 a2 lam p s * k) + CB c n K a1 a2 C L p * (Y3 a1 a2 lam p s * k * k)) * E) + ((s - 1) / p + ↑a2) * ((CA c n K a1 a2 p * (Y1 a1 a2 lam p (s - 1) * -k) + CB c n K a1 a2 C L p * (Y3 a1 a2 lam p (s - 1) * -k * -k)) * E) = 0
    have e1 : (s + 1 + a1 * p) * Y1 a1 a2 lam p (s + 1) - (2 * s + (a1 + a2 - lam) * p) * Y1 a1 a2 lam p s +
        (s - 1 + a2 * p) * Y1 a1 a2 lam p (s - 1) = 0 := by
      rw [← KM_rec (1 - s - a2 * p) (2 + (a1 - a2) * p) (lam * p)]; simp only [Y1]; ring_nf
    have e2 : (s + 1 + a1 * p) * Y3 a1 a2 lam p (s + 1) + (2 * s + (a1 + a2 - lam) * p) * Y3 a1 a2 lam p s +
        (s - 1 + a2 * p) * Y3 a1 a2 lam p (s - 1) = 0 := by
      simp only [Y3_eq _ _ _ h]
      --> ⊢ (s + 1 + ↑a1 * p) * (rg (s + 1 + ↑a1 * p + 1) * rg (1 - (s + 1) - ↑a2 * p) * KM (s + 1 + ↑a2 * p) ((↑a2 - ↑a1) * p) (-↑lam * p) / p) + (2 * s + (↑a1 + ↑a2 - ↑lam) * p) * (rg (s + ↑a1 * p + 1) * rg (1 - s - ↑a2 * p) * KM (s + ↑a2 * p) ((↑a2 - ↑a1) * p) (-↑lam * p) / p) + (s - 1 + ↑a2 * p) * (rg (s - 1 + ↑a1 * p + 1) * rg (1 - (s - 1) - ↑a2 * p) * KM (s - 1 + ↑a2 * p) ((↑a2 - ↑a1) * p) (-↑lam * p) / p) = 0
      rw [show s - 1 + a1 * p + 1 = s + a1 * p by ring, rg_step (s + a1 * p), rg_step (s + a1 * p + 1), rg_step (1 - (s + 1) - a2 * p),
        show 1 - (s + 1) - a2 * p + 1 = 1 - s - a2 * p by ring, rg_step (1 - s - a2 * p)]
      --> ⊢ (s + 1 + ↑a1 * p) * (rg (s + 1 + ↑a1 * p + 1) * ((1 - (s + 1) - ↑a2 * p) * ((1 - s - ↑a2 * p) * rg (1 - s - ↑a2 * p + 1))) * … / p) + (2 * s + (↑a1 + ↑a2 - ↑lam) * p) * ((s + ↑a1 * p + 1) * rg (s + ↑a1 * p + 1 + 1) * ((1 - s - ↑a2 * p) * rg (1 - s - ↑a2 * p + 1)) * … / p) + (s - 1 + ↑a2 * p) * ((s + ↑a1 * p) * ((s + ↑a1 * p + 1) * rg (s + ↑a1 * p + 1 + 1)) * rg (1 - (s - 1) - ↑a2 * p) * … / p) = 0
      linear_combination (norm := ring_nf)
        (s + a1 * p + 1) * rg (s + a1 * p + 2) * (1 - s - a2 * p) * rg (2 - s - a2 * p) / p * KM_rec (s + a2 * p) ((a2 - a1) * p) (-lam * p)
    linear_combination (norm := (field_simp; ring)) E / p * (-CA c n K a1 a2 p * k * e1 + CB c n K a1 a2 C L p * k ^ 2 * e2)

lemma HH0_bound {j : ℕ} (hj : j < 2) {x : ℂ} {k lo hi r t b1 b2 bc D : ℝ} (hx : ‖x‖ ≤ 1 / 2) (k0 : 0 < k) (lo0 : 0 < lo) (l0 : 0 < lam)
    (hk : k ≤ ‖cos (π * (1 / 2 + x))‖) (hlo : lo ≤ ‖pp (1 / 2 + x)‖) (hhi : ‖pp (1 / 2 + x)‖ ≤ hi) (hD : |C| ≤ D)
    (e1 : b1 = 1 + hi * |a1|) (e2 : b2 = 1 + hi * |a2|) (ec : bc = 2 + hi * |a1 - a2|) (hr : bc + 1 ≤ min r K) (hz : hi * lam ≤ r * t) (t0 : 0 < t) (t1 : t < 1) :
    ‖HH (Psi0 c n K a1 a2 lam C L) a1 a2 j (1 / 2 + x)‖ ≤
      (b1 + b2) * Real.exp (LK (b2 + 1) bc r t + Lift K + bc ^ 2 / K + 2 * (Real.log K - Real.log r)) *
      ((∑ j ∈ range n, |c 0 j| * hi ^ j) * Real.exp (hi * |(a1 - a2) * (Real.log K - Real.log r)|) / k +
      (∑ j ∈ range n, |c 1 j| * hi ^ j) * (2 * |a1 - a2| + lam) * D ^ 2 * Real.exp (LG b1 (b1 + 1) + LG b2 (b2 + 1) +
        hi * |a1 * Real.log (b1 + 1) - a2 * Real.log (b2 + 1) - (a1 - a2) * L + (a1 - a2) * (Real.log K - Real.log r)|) / (lo * k ^ 2)) := by
  have p0 := lo0.trans_le hlo
  --> p0 : 0 < ‖pp (1 / 2 + x)‖
  have c0 := k0.trans_le hk
  --> c0 : 0 < ‖cos (↑π * (1 / 2 + x))‖
  have hi0 := p0.trans_le hhi
  --> hi0 : 0 < hi
  obtain ⟨hr, hK⟩ := le_min_iff.1 hr
  --> hr : bc + 1 ≤ r;  hK : bc + 1 ≤ ↑K
  have s1 : ‖1 / 2 + x‖ ≤ 1 := (norm_add_le _ _).trans (by norm_num; linarith)
  have s2 : ‖1 - (1 / 2 + x)‖ ≤ 1 := by rw [← sub_sub]; exact (norm_sub_le _ _).trans (by norm_num; linarith)
  generalize 1 / 2 + x = s at *
  --> s : ℂ;  hk : k ≤ ‖cos (↑π * s)‖;  hlo : lo ≤ ‖pp s‖;  hhi : ‖pp s‖ ≤ hi;  p0 : 0 < ‖pp s‖
  --> c0 : 0 < ‖cos (↑π * s)‖;  s1 : ‖s‖ ≤ 1;  s2 : ‖1 - s‖ ≤ 1
  --> ⊢ ‖HH (Psi0 c n K a1 a2 lam C L) a1 a2 j s‖ ≤ …
  have pn := norm_pos_iff.1 p0; have cn := norm_pos_iff.1 c0
  --> pn : pp s ≠ 0;  cn : cos (↑π * s) ≠ 0
  rw [eq_div_of_mul_eq (mul_ne_zero pn (pow_ne_zero 2 cn)) (HH0_eq c n K a1 a2 lam C L hj pn), add_div, mul_add]
  --> ⊢ ‖pp s * cos (↑π * s) * Xp (c 0) n (pp s) * VV K a1 a2 lam j (pp s) s / (pp s * cos (↑π * s) ^ 2) + (G1 C L (s + ↑a1 * pp s) * G1 C L (1 - s - ↑a2 * pp s) * Xp (c 1) n (pp s) * Other a1 a2 lam j fun x => VV K a1 a2 lam x (-pp s) (1 - s)) / (pp s * cos (↑π * s) ^ 2)‖ ≤ … * (… / k) + (b1 + b2) * rexp (LK (b2 + 1) bc r t + Lift K + bc ^ 2 / ↑K + 2 * (Real.log ↑K - Real.log r)) * (… / (lo * k ^ 2))
  generalize pp s = p at *; generalize cos (π * s) = κ at *
  --> p : ℂ;  hlo : lo ≤ ‖p‖;  hhi : ‖p‖ ≤ hi;  p0 : 0 < ‖p‖;  pn : p ≠ 0;  κ : ℂ;  hk : k ≤ ‖κ‖
  --> c0 : 0 < ‖κ‖;  cn : κ ≠ 0
  --> ⊢ ‖p * κ * Xp (c 0) n p * VV K a1 a2 lam j p s / (p * κ ^ 2) + (G1 C L (s + ↑a1 * p) * G1 C L (1 - s - ↑a2 * p) * Xp (c 1) n p * Other a1 a2 lam j fun x => VV K a1 a2 lam x (-p) (1 - s)) / (p * κ ^ 2)‖ ≤ …
  set B := (b1 + b2) * Real.exp (LK (b2 + 1) bc r t + Lift K + bc ^ 2 / K + 2 * (Real.log K - Real.log r))
  --> ⊢ … ≤ B * … + B * …
  have b10 : 0 ≤ b1 := by rw [e1]; /-> ⊢ 0 ≤ 1 + hi * |a1| -/ positivity
  have b20 : 0 ≤ b2 := by rw [e2]; /-> ⊢ 0 ≤ 1 + hi * |a2| -/ positivity
  have mp : ∀ {p : ℂ}, ‖p‖ ≤ hi → ∀ a : ℝ, ‖a * p‖ ≤ hi * |a| := fun h a => by rw [norm_mul, norm_real, Real.norm_eq_abs, mul_comm]; /-> h : ‖p✝‖ ≤ hi;  a : ℝ  ⊢ ‖p✝‖ * |a| ≤ hi * |a| -/ gcongr
  have vv : ∀ p s : ℂ, ‖p‖ ≤ hi → ‖s‖ ≤ 1 → ‖1 - s‖ ≤ 1 → ∀ j < 2,
      ‖VV K a1 a2 lam j p s‖ ≤ B * Real.exp ((a1 - a2) * (Real.log K - Real.log r) * p.re) := by
    intro p s h s1 s2 j hj
    --> hj✝ : j✝ < 2;  s1✝ : ‖s✝‖ ≤ 1;  s2✝ : ‖1 - s✝‖ ≤ 1;  hlo : lo ≤ ‖p✝‖;  hhi : ‖p✝‖ ≤ hi;  p0 : 0 < ‖p✝‖
    --> pn : p✝ ≠ 0;  h : ‖p‖ ≤ hi
    have y1 : ‖s + a1 * p‖ ≤ b1 := e1 ▸ norm_add_le_of_le s1 (mp h _)
    have y2 : ‖1 - s - a2 * p‖ ≤ b2 := e2 ▸ norm_sub_le_of_le s2 (mp h _)
    have c1 : ‖2 + (a1 - a2) * p‖ ≤ bc := ec ▸ norm_add_le_of_le (by simp) (ofReal_sub a1 a2 ▸ mp h _)
    refine (norm_mul_le_of_le (GG_bound (by linarith)) (norm_mul_le_of_le (r₁ := b1 + b2) (by split_ifs <;> linarith)
      (KM_bound (norm_add_le_of_le y2 (show ‖(j : ℂ)‖ ≤ 1 by interval_cases j <;> simp)) c1 hr ((mp h lam).trans (by rwa [abs_of_pos l0])) t0 t1))).trans ?_
    --> ⊢ rexp (Lift K + (2 + (↑a1 - ↑a2) * p).re * Real.log ↑K + (2 + (↑a1 - ↑a2) * p).re ^ 2 / ↑K) * ((b1 + b2) * rexp (LK (b2 + 1) bc r t - (2 + (↑a1 - ↑a2) * p).re * Real.log r)) ≤ …
    rw [mul_left_comm, mul_assoc (b1 + b2), ← Real.exp_add, ← Real.exp_add, ← sq_abs]
    --> ⊢ (b1 + b2) * rexp (… + |(2 + (↑a1 - ↑a2) * p).re| ^ 2 / ↑K + …) ≤ (b1 + b2) * rexp (LK (b2 + 1) bc r t + Lift K + bc ^ 2 / ↑K + 2 * (Real.log ↑K - Real.log r) + … * p.re)
    grw [abs_re_le_norm, c1]; apply le_of_eq; congr 2; simp; /-> ⊢ Lift K + (2 + (a1 - a2) * p.re) * Real.log ↑K + bc ^ 2 / ↑K + (LK (b2 + 1) bc r t - (2 + (a1 - a2) * p.re) * Real.log r) = … + … -/ ring
  refine norm_add_le_of_le ?_ ?_
  --> ⊢ ‖p * κ * Xp (c 0) n p * VV K a1 a2 lam j p s / (p * κ ^ 2)‖ ≤ B * ((∑ j ∈ range n, |c 0 j| * hi ^ j) * rexp (hi * |(a1 - a2) * (Real.log ↑K - Real.log r)|) / k)
  · rw [show ∀ X V : ℂ, p * κ * X * V / (p * κ ^ 2) = X * V / κ from fun _ _ => by field_simp, norm_div, norm_mul]
    --> ⊢ ‖Xp (c 0) n p‖ * ‖VV K a1 a2 lam j p s‖ / ‖κ‖ ≤ …
    have := (re_le_norm _).trans (mp hhi ((a1 - a2) * (Real.log K - Real.log r)))
    --> this : (↑((a1 - a2) * (Real.log ↑K - Real.log r)) * p).re ≤ hi * |(a1 - a2) * (Real.log ↑K - Real.log r)|
    rw [re_ofReal_mul] at this
    --> this : (a1 - a2) * (Real.log ↑K - Real.log r) * p.re ≤ hi * |(a1 - a2) * (Real.log ↑K - Real.log r)|
    grw [Xp_bound _ _ hhi, vv p s hhi s1 s2 j hj, ← hk, this]; apply le_of_eq; /-> ⊢ (∑ j ∈ range n, |c 0 j| * hi ^ j) * (B * …) / k = B * ((∑ j ∈ range n, |c 0 j| * hi ^ j) * rexp (hi * |(a1 - a2) * (Real.log ↑K - Real.log r)|) / k) -/ ring
  --> ⊢ ‖(G1 C L (s + ↑a1 * p) * G1 C L (1 - s - ↑a2 * p) * Xp (c 1) n p * Other a1 a2 lam j fun x => VV K a1 a2 lam x (-p) (1 - s)) / (p * κ ^ 2)‖ ≤ B * ((∑ j ∈ range n, |c 1 j| * hi ^ j) * (2 * |a1 - a2| + lam) * D ^ 2 * rexp (LG b1 (b1 + 1) + LG b2 (b2 + 1) + hi * |a1 * Real.log (b1 + 1) - a2 * Real.log (b2 + 1) - (a1 - a2) * L + (a1 - a2) * (Real.log ↑K - Real.log r)|) / (lo * k ^ 2))
  · have g : ∀ (y : ℂ) (b : ℝ), ‖y‖ ≤ b → ‖G1 C L y‖ ≤ D * Real.exp ((y.re - 1 / 2) * L + (LG b (b + 1) - y.re * Real.log (b + 1))) := fun y b h => by
      --> y : ℂ;  b : ℝ;  h : ‖y‖ ≤ b
      --> ⊢ ‖G1 C L y‖ ≤ D * rexp ((y.re - 1 / 2) * L + (LG b (b + 1) - y.re * Real.log (b + 1)))
      rw [Real.exp_add, ← mul_assoc]
      --> ⊢ ‖G1 C L y‖ ≤ D * rexp ((y.re - 1 / 2) * L) * rexp (LG b (b + 1) - y.re * Real.log (b + 1))
      exact norm_mul_le_of_le (norm_mul_le_of_le (by simpa) (by simp [norm_exp])) (by simpa using rg_bound h le_rfl 0)
    have m := norm_mul_le_of_le (norm_mul_le_of_le (norm_mul_le_of_le (g _ b1 (e1 ▸ norm_add_le_of_le s1 (mp hhi _)))
      (g _ b2 (e2 ▸ norm_sub_le_of_le s2 (mp hhi _)))) (Xp_bound (c 1) n hhi)) (Other_le a1 a2 lam l0 (j := j) (vv (-p) (1 - s) (by simpa) s2 (by simpa)))
    rw [norm_div, norm_mul p, norm_pow, ← mul_div_assoc]
    --> ⊢ ‖… * …‖ / (‖p‖ * ‖κ‖ ^ 2) ≤ B * (… * …) / (lo * k ^ 2)
    gcongr ?_ / (?_ * ?_ ^ 2)
    --> ⊢ ‖G1 C L (s + ↑a1 * p) * G1 C L (1 - s - ↑a2 * p) * Xp (c 1) n p * Other a1 a2 lam j fun x => VV K a1 a2 lam x (-p) (1 - s)‖ ≤ B * ((∑ j ∈ range n, |c 1 j| * hi ^ j) * (2 * |a1 - a2| + lam) * D ^ 2 * rexp (LG b1 (b1 + 1) + LG b2 (b2 + 1) + hi * |a1 * Real.log (b1 + 1) - a2 * Real.log (b2 + 1) - (a1 - a2) * L + (a1 - a2) * (Real.log ↑K - Real.log r)|))
    rw [show ∀ a b c X Y : ℝ, D * Real.exp a * (D * Real.exp b) * X * (Y * (B * Real.exp c)) = B * (X * Y * D ^ 2 * Real.exp (a + b + c)) from
      fun _ _ _ _ _ => by simp only [Real.exp_add]; ring] at m
    refine m.trans ?_
    gcongr B * (_ * Real.exp ?_)
    --> ⊢ ((s + ↑a1 * p).re - 1 / 2) * L + (LG b1 (b1 + 1) - (s + ↑a1 * p).re * Real.log (b1 + 1)) + (((1 - s - ↑a2 * p).re - 1 / 2) * L + (LG b2 (b2 + 1) - (1 - s - ↑a2 * p).re * Real.log (b2 + 1))) + … * (-p).re ≤ LG b1 (b1 + 1) + LG b2 (b2 + 1) + hi * |a1 * Real.log (b1 + 1) - a2 * Real.log (b2 + 1) - (a1 - a2) * L + (a1 - a2) * (Real.log ↑K - Real.log r)|
    have := (abs_le.1 ((abs_re_le_norm _).trans (mp hhi (a1 * Real.log (b1 + 1) - a2 * Real.log (b2 + 1) - (a1 - a2) * L + (a1 - a2) * (Real.log K - Real.log r))))).1
    --> this : -(hi * |a1 * Real.log (b1 + 1) - a2 * Real.log (b2 + 1) - (a1 - a2) * L + (a1 - a2) * (Real.log ↑K - Real.log r)|) ≤ (↑(a1 * Real.log (b1 + 1) - a2 * Real.log (b2 + 1) - (a1 - a2) * L + (a1 - a2) * (Real.log ↑K - Real.log r)) * p).re
    have u1 := (re_le_norm _).trans s1; have u2 := (re_le_norm _).trans s2
    --> u1 : s.re ≤ 1;  u2 : (1 - s).re ≤ 1
    simp only [re_ofReal_mul, add_re, sub_re, one_re, neg_re] at this u2 ⊢
    --> u2 : 1 - s.re ≤ 1;  this : … ≤ … * p.re
    --> ⊢ (s.re + a1 * p.re - 1 / 2) * L + (LG b1 (b1 + 1) - (s.re + a1 * p.re) * Real.log (b1 + 1)) + ((1 - s.re - a2 * p.re - 1 / 2) * L + (LG b2 (b2 + 1) - (1 - s.re - a2 * p.re) * Real.log (b2 + 1))) + … * -p.re ≤ …
    linarith [mul_nonneg (show 0 ≤ s.re by linarith) (Real.log_nonneg (x := b1 + 1) (by linarith)),
      mul_nonneg (sub_nonneg.2 u1) (Real.log_nonneg (x := b2 + 1) (by linarith))]

lemma sin_lower {d : ℂ} {m : ℝ} (h : ∀ k : ℤ, m ≤ ‖d - k‖) : 2 * m ≤ ‖sin (π * d)‖ := by
  grw [h (round d.re)]
  --> ⊢ 2 * ‖d - ↑(round d.re)‖ ≤ ‖sin (↑π * d)‖
  have r : |(d - round d.re).re| ≤ 1 / 2 := by simpa using abs_sub_round d.re
  rw [show ‖sin (π * d)‖ = ‖sin (π * (d - round d.re))‖ by rw [mul_sub, mul_comm _ (Int.cast _), sin_antiperiodic.sub_int_mul_eq]; /-> ⊢ ‖sin (↑π * d)‖ = ‖↑↑(round d.re).negOnePow * sin (↑π * d)‖ -/ simp]
  --> ⊢ 2 * ‖d - ↑(round d.re)‖ ≤ ‖sin (↑π * (d - ↑(round d.re)))‖
  generalize d - round d.re = z at r
  --> z : ℂ;  r : |z.re| ≤ 1 / 2  ⊢ 2 * ‖z‖ ≤ ‖sin (↑π * z)‖
  have a := Real.mul_abs_le_abs_sin (x := π * z.re) (by rw [abs_mul, abs_of_pos Real.pi_pos]; /-> ⊢ π * |z.re| ≤ π / 2 -/ nlinarith [Real.pi_pos])
  --> a : 2 / π * |π * z.re| ≤ |Real.sin (π * z.re)|
  have b := Real.self_le_sinh_iff.2 (abs_nonneg (π * z.im))
  --> b : |π * z.im| ≤ Real.sinh |π * z.im|
  rw [abs_mul, abs_of_pos Real.pi_pos, ← mul_assoc, div_mul_cancel₀ _ Real.pi_ne_zero] at a
  --> a : 2 * |z.re| ≤ |Real.sin (π * z.re)|
  rw [← Real.abs_sinh, abs_mul, abs_of_pos Real.pi_pos] at b
  --> b : π * |z.im| ≤ |Real.sinh (π * z.im)|
  replace a := pow_le_pow_left₀ (by positivity) a 2
  --> a : (2 * |z.re|) ^ 2 ≤ |Real.sin (π * z.re)| ^ 2
  replace b := pow_le_pow_left₀ (by positivity) ((mul_le_mul_of_nonneg_right Real.two_le_pi (abs_nonneg _)).trans b) 2
  --> b : (2 * |z.im|) ^ 2 ≤ |Real.sinh (π * z.im)| ^ 2
  refine le_of_sq_le_sq ?_ (norm_nonneg _)
  --> ⊢ (2 * ‖z‖) ^ 2 ≤ ‖sin (↑π * z)‖ ^ 2
  rw [sin_eq, ← ofReal_sin, ← ofReal_cos, ← ofReal_sinh, ← ofReal_cosh, ← ofReal_mul, ← ofReal_mul, mul_pow, Complex.sq_norm, Complex.sq_norm, normSq_add_mul_I]
  --> ⊢ 2 ^ 2 * normSq z ≤ (Real.sin (↑π * z).re * Real.cosh (↑π * z).im) ^ 2 + (Real.cos (↑π * z).re * Real.sinh (↑π * z).im) ^ 2
  simp only [mul_pow, sq_abs, re_ofReal_mul, im_ofReal_mul, Real.cosh_sq, Real.cos_sq', normSq_apply] at a b ⊢
  --> a : 2 ^ 2 * z.re ^ 2 ≤ Real.sin (π * z.re) ^ 2;  b : 2 ^ 2 * z.im ^ 2 ≤ Real.sinh (π * z.im) ^ 2
  --> ⊢ 2 ^ 2 * (z.re * z.re + z.im * z.im) ≤ Real.sin (π * z.re) ^ 2 * (Real.sinh (π * z.im) ^ 2 + 1) + (1 - Real.sin (π * z.re) ^ 2) * Real.sinh (π * z.im) ^ 2
  linarith

lemma sin_lower' {d : ℂ} {m : ℝ} (h0 : m ≤ ‖d‖) (h1 : ‖d‖ ≤ 1 - m) : 2 * m ≤ ‖sin (π * d)‖ := sin_lower fun k => by
  --> ⊢ m ≤ ‖d - ↑k‖
  by_cases z : k = 0
  --> z : k = 0
  · simpa [z]
  --> z : ¬k = 0
  have : 1 ≤ ‖(k : ℂ)‖ := by rw [norm_intCast]; /-> ⊢ 1 ≤ |↑k| -/ exact_mod_cast Int.one_le_abs z
  rw [norm_sub_rev]; /-> ⊢ m ≤ ‖↑k - d‖ -/ linarith [norm_sub_norm_le (k : ℂ) d]

lemma cos_centre (z : ℂ) : cos (π * (1 / 2 + z)) = -sin (π * z) := by rw [← cos_add_pi_div_two]; /-> ⊢ cos (↑π * (1 / 2 + z)) = cos (↑π * z + ↑π / 2) -/ ring_nf
lemma sin_centre (z : ℂ) : sin (π * (1 / 2 + z)) = cos (π * z) := by rw [← sin_add_pi_div_two]; /-> ⊢ sin (↑π * (1 / 2 + z)) = sin (↑π * z + ↑π / 2) -/ ring_nf

lemma pp_upper {s : ℂ} {k : ℝ} (k0 : 0 < k) (h : k ≤ ‖cos (π * s)‖) : ‖pp s‖ ≤ (1 + 1 / k) / π := by
  have c := k0.trans_le h
  --> c : 0 < ‖cos (↑π * s)‖
  have : ‖sin (π * s)‖ ≤ 1 + ‖cos (π * s)‖ := le_of_sq_le_sq (by
    --> ⊢ ‖sin (↑π * s)‖ ^ 2 ≤ (1 + ‖cos (↑π * s)‖) ^ 2
    rw [← norm_pow, sin_sq]; grw [norm_sub_le]; simp; linarith) (by positivity)
  rw [pp, norm_div, norm_mul, Complex.norm_of_nonneg Real.pi_pos.le]; grw [this, h]; apply le_of_eq; field_simp; /-> ⊢ 1 + ‖cos (↑π * s)‖ = ‖cos (↑π * s)‖ + 1 -/ ring

lemma trig_five {s : ℂ} (h : |s.im| ≤ 1 / 2) : ‖cos (π * s)‖ ≤ 5 ∧ ‖sin (π * s)‖ ≤ 5 := by
  have : Real.exp (π * |s.im|) ≤ 5 := by
    rw [← Real.le_log_iff_exp_le (by norm_num), show (5 : ℝ) = 2 ^ 2 * (5 / 4) by norm_num, Real.log_mul (by norm_num) (by norm_num), Real.log_pow]
    --> ⊢ π * |s.im| ≤ ↑2 * Real.log 2 + Real.log (5 / 4)
    grw [h, ← Real.one_sub_inv_le_log_of_pos (x := 5 / 4) (by norm_num), Real.pi_lt_d2, ← Real.log_two_gt_d9]; /-> ⊢ 3.15 * (1 / 2) ≤ ↑2 * 0.6931471803 + (1 - (5 / 4)⁻¹) -/ norm_num
  rw [sin_as_cos]; /-> ⊢ ‖cos (↑π * s)‖ ≤ 5 ∧ ‖cos (↑π * (s - 1 / 2))‖ ≤ 5 -/ constructor <;> exact (cos_bounds _).2.trans (by simpa [abs_of_pos Real.pi_pos])

lemma pp_spot {q : ℝ} (h : q ≠ 0) : pp (1 / 2 + (-Real.arctan (1 / (π * q)) / π : ℝ)) = q := by
  rw [pp, sin_centre, cos_centre]; norm_cast
  --> ⊢ Real.cos (π * (-Real.arctan (1 / (π * q)) / π)) / (π * -Real.sin (π * (-Real.arctan (1 / (π * q)) / π))) = q
  rw [mul_div_cancel₀ _ Real.pi_ne_zero, Real.cos_neg, Real.sin_neg, Real.cos_arctan, Real.sin_arctan]; /-> ⊢ 1 / √(1 + (1 / (π * q)) ^ 2) / (π * - -(1 / (π * q) / √(1 + (1 / (π * q)) ^ 2))) = q -/ field_simp

end TH
end

/-! The Taylor series of the exponential of Stirling's series, and polynomial extrapolation. -/
noncomputable section
namespace TH
open Complex Finset Filter Topology Metric
open scoped Real Nat

def DD (k : ℕ) (a : ℂ) : ℂ := k ! * a⁻¹ ^ (k + 1)
def Phi (S : ℕ) (m : ℝ) (x : ℂ) : ℂ := exp (SS (2 * S) m + 8 * x * log m - SS (2 * S) (m + 8 * x))
def Lf (S : ℕ) (m : ℝ) (j : ℕ) (a : ℂ) : ℂ := (if j = 0 then log m - log a else DD (j - 1) a) + DD j a / 2 +
  ∑ n ∈ range S, bernoulli (2 * n + 2) / (2 * n + 2)! * DD (2 * n + 1 + j) a
def Tc (S : ℕ) (m : ℝ) (n : ℕ) : ℂ := iteratedDeriv n (Phi S m) 0 / n !

variable {S : ℕ} {m : ℝ} {a x : ℂ}

lemma DD_deriv (k : ℕ) (h : 0 < a.re) : HasDerivAt (DD k) (-DD (k + 1) a) a :=
  (((hasDerivAt_inv (ne_zero_of_re_pos h)).pow (k + 1)).const_mul _).congr_deriv (by simp [DD, Nat.factorial_succ]; /-> ⊢ ↑k ! * ((↑k + 1) * (a ^ k)⁻¹ * (a ^ 2)⁻¹) = (↑k + 1) * ↑k ! * (a ^ (k + 1 + 1))⁻¹ -/ ring)

lemma Lf_deriv (j : ℕ) (h : 0 < a.re) : HasDerivAt (Lf S m j) (-Lf S m (j + 1) a) a := by
  have : HasDerivAt (fun a => if j = 0 then log m - log a else DD (j - 1) a) (-DD j a) a := by
    cases j
    --> ⊢ HasDerivAt (fun a => if 0 = 0 then log ↑m - log a else DD (0 - 1) a) (-DD 0 a) a
    · simpa [DD] using (hasDerivAt_log (.inl h)).const_sub (log m)
    --> ⊢ HasDerivAt (fun a => if n✝ + 1 = 0 then log ↑m - log a else DD (n✝ + 1 - 1) a) (-DD (n✝ + 1) a) a
    · simpa using DD_deriv _ h
  exact ((this.add ((DD_deriv j h).div_const 2)).add (.fun_sum fun n _ => (DD_deriv _ h).const_mul _)).congr_deriv (by simp [Lf, add_assoc]; /-> ⊢ -DD j a + (-DD (j + 1) a / 2 + -∑ x ∈ range S, ↑(bernoulli (2 * x + 2)) / ↑(2 * x + 2)! * DD (2 * x + (1 + (j + 1))) a) = -∑ x ∈ range S, ↑(bernoulli (2 * x + 2)) / ↑(2 * x + 2)! * DD (2 * x + (1 + (j + 1))) a + (-(DD (j + 1) a / 2) + -DD j a) -/ ring)

lemma Phi_deriv (h : 0 < (m + 8 * x).re) : HasDerivAt (Phi S m) (Phi S m x * (8 * Lf S m 0 (m + 8 * x))) x := by
  have d : ∀ a : ℂ, 0 < a.re → HasDerivAt (SS (2 * S)) (log m - Lf S m 0 a) a := fun a h => by
    --> a : ℂ;  h : 0 < a.re  ⊢ HasDerivAt (SS (2 * S)) (log ↑m - Lf S m 0 a) a
    have e : SS (2 * S) = fun a => (a - 1 / 2) * log a - a + ∑ n ∈ range S, bernoulli (2 * n + 2) / (2 * n + 2)! * DD (2 * n) a := by
      ext a; rw [SS_even, mul_sum]; congr 2; ext n; rw [DD]; /-> h : 0 < a✝.re;  n : ℕ  ⊢ a⁻¹ * (… * ↑(2 * n)! * (a⁻¹ * a⁻¹) ^ n) = ↑(bernoulli (2 * n + 2)) / ↑(2 * n + 2)! * (↑(2 * n)! * a⁻¹ ^ (2 * n + 1)) -/ ring
    have := ne_zero_of_re_pos h
    --> this : a ≠ 0
    rw [e]; refine (((((hasDerivAt_id' a).sub_const _).mul (hasDerivAt_log (.inl h))).sub (hasDerivAt_id' a)).add
      (.fun_sum fun n _ => (DD_deriv _ h).const_mul _)).congr_deriv ?_
    --> ⊢ 1 * log a + (a - 1 / 2) * a⁻¹ - 1 + ∑ i ∈ range S, ↑(bernoulli (2 * i + 2)) / ↑(2 * i + 2)! * -DD (2 * i + 1) a = log ↑m - Lf S m 0 a
    simp only [Lf, mul_neg, sum_neg_distrib, add_zero, if_true]; generalize ∑ n ∈ range S, (_ : ℂ) = s
    --> s : ℂ  ⊢ 1 * log a + (a - 1 / 2) * a⁻¹ - 1 + -s = log ↑m - (log ↑m - log a + DD 0 a / 2 + s)
    simp [DD]; field_simp; /-> ⊢ log a * a * 2 + (a * 2 - 1) - a * 2 + -(a * 2 * s) = a * 2 * log ↑m - (a * 2 * (log ↑m - log a) + 1 + a * 2 * s) -/ ring
  have i := (hasDerivAt_id' x).const_mul (8 : ℂ)
  --> i : HasDerivAt (fun y => 8 * y) (8 * 1) x
  refine (((i.mul_const (log m)).const_add (SS (2 * S) m)).fun_sub ((d _ h).comp x (i.const_add _))).cexp.congr_deriv ?_
  --> ⊢ cexp (SS (2 * S) ↑m + 8 * x * log ↑m - (SS (2 * S) ∘ fun x => ↑m + 8 * x) x) * (8 * 1 * log ↑m - (log ↑m - Lf S m 0 (↑m + 8 * x)) * (8 * 1)) = Phi S m x * (8 * Lf S m 0 (↑m + 8 * x))
  simp only [Phi, Function.comp]; /-> ⊢ cexp (SS (2 * S) ↑m + 8 * x * log ↑m - SS (2 * S) (↑m + 8 * x)) * … = cexp (SS (2 * S) ↑m + 8 * x * log ↑m - SS (2 * S) (↑m + 8 * x)) * (8 * Lf S m 0 (↑m + 8 * x)) -/ ring

lemma Tc_rec (m0 : 0 < m) (n : ℕ) : Tc S m (n + 1) * (n + 1) = ∑ j ∈ range (n + 1), 8 * (-8) ^ (n - j) / (n - j)! * Lf S m (n - j) m * Tc S m j := by
  let U := {x : ℂ | 0 < (m + 8 * x).re}
  have o : IsOpen U := isOpen_lt (by fun_prop) (by fun_prop)
  have z : (0 : ℂ) ∈ U := by simpa [U]
  have dL := fun j x (h : x ∈ U) => (Lf_deriv (S := S) (m := m) j h).comp x (((hasDerivAt_id' x).const_mul (8 : ℂ)).const_add (m : ℂ))
  --> dL : ∀ (j : ℕ), ∀ x ∈ U, HasDerivAt (Lf S m j ∘ fun x => ↑m + 8 * x) (-Lf S m (j + 1) (↑m + 8 * x) * (8 * 1)) x
  have it : ∀ j, ∀ x ∈ U, iteratedDeriv j (fun x => 8 * Lf S m 0 (m + 8 * x)) x = 8 * (-8) ^ j * Lf S m j (m + 8 * x) := by
    intro j
    --> j : ℕ
    induction j with
    --> ⊢ ∀ x ∈ U, iteratedDeriv 0 (fun x => 8 * Lf S m 0 (↑m + 8 * x)) x = 8 * (-8) ^ 0 * Lf S m 0 (↑m + 8 * x)
    | zero => simp
    | succ j ih =>
      --> ih : ∀ x ∈ U, iteratedDeriv j (fun x => 8 * Lf S m 0 (↑m + 8 * x)) x = 8 * (-8) ^ j * Lf S m j (↑m + 8 * x)
      --> ⊢ ∀ x ∈ U, iteratedDeriv (j + 1) … x = 8 * (-8) ^ (j + 1) * Lf S m (j + 1) (↑m + 8 * x)
      intro x h
      --> x : ℂ;  h : x ∈ U
      rw [iteratedDeriv_succ, (((dL j x h).const_mul _).congr_of_eventuallyEq (eventually_of_mem (o.mem_nhds h) ih)).deriv]; /-> ⊢ 8 * (-8) ^ j * (-Lf S m (j + 1) (↑m + 8 * x) * (8 * 1)) = 8 * (-8) ^ (j + 1) * Lf S m (j + 1) (↑m + 8 * x) -/ ring
  have cd : ∀ f : ℂ → ℂ, (∀ x ∈ U, DifferentiableAt ℂ f x) → ContDiffAt ℂ n f 0 := fun f h =>
    (DifferentiableOn.analyticAt (fun x m => (h x m).differentiableWithinAt) (o.mem_nhds z)).contDiffAt
  rw [Tc, iteratedDeriv_succ', EventuallyEq.iteratedDeriv_eq n (eventually_of_mem (o.mem_nhds z) fun x h => (Phi_deriv h).deriv),
    iteratedDeriv_fun_mul (cd _ fun x h => (Phi_deriv h).differentiableAt) (cd _ fun x h => by exact (dL 0 x h).differentiableAt.const_mul 8), sum_div, sum_mul]
  --> ⊢ ∑ i ∈ range (n + 1), ↑(n.choose i) * iteratedDeriv i (Phi S m) 0 * iteratedDeriv (n - i) (fun x => 8 * Lf S m 0 (↑m + 8 * x)) 0 / ↑(n + 1)! * (↑n + 1) = …
  refine sum_congr rfl fun j hj => ?_
  --> j : ℕ;  hj : j ∈ range (n + 1)
  --> ⊢ ↑(n.choose j) * iteratedDeriv j (Phi S m) 0 * iteratedDeriv (n - j) … 0 / ↑(n + 1)! * (↑n + 1) = …
  have := Nat.cast_add_one_ne_zero (R := ℂ) n
  --> this : ↑n + 1 ≠ 0
  have : (n ! : ℂ) ≠ 0 := by norm_cast; /-> ⊢ ¬n ! = 0 -/ positivity
  rw [it _ _ z, Nat.cast_choose _ (mem_range_succ_iff.1 hj), Tc, Nat.factorial_succ, mul_zero, add_zero]; push_cast; /-> ⊢ ↑n ! / (↑j ! * ↑(n - j)!) * iteratedDeriv j (Phi S m) 0 * (8 * (-8) ^ (n - j) * Lf S m (n - j) ↑m) / ((↑n + 1) * ↑n !) * (↑n + 1) = … * (iteratedDeriv j (Phi S m) 0 / ↑j !) -/ field_simp

def Peak (S : ℕ) (m d : ℝ) : ℝ :=
  Real.exp (m * (d / m) ^ 2 * (2 + d / m) + 1 + 2 * ∑ j ∈ range (2 * S), |(bernoulli (j + 2) : ℝ)| * (2 / m) ^ (j + 1))

lemma Phi_le {d : ℝ} (m0 : 0 < m) (hd : d ≤ m / 2) (h : ‖8 * x‖ ≤ d) : ‖Phi S m x‖ ≤ Peak S m d := by
  have mn := ofReal_ne_zero.2 m0.ne'
  --> mn : ↑m ≠ 0
  obtain ⟨w, hw⟩ : ∃ w, 8 * x = m * w := ⟨8 * x / m, by field_simp⟩
  have nm := Complex.norm_of_nonneg m0.le
  --> nm : ‖↑m‖ = m
  have w1 : ‖w‖ ≤ d / m := by rw [le_div_iff₀' m0, ← nm, ← norm_mul, ← hw]; /-> ⊢ ‖8 * x‖ ≤ d -/ exact h
  have w2 : ‖w‖ ≤ 1 / 2 := w1.trans (by rw [div_le_iff₀ m0]; /-> ⊢ d ≤ 1 / 2 * m -/ linarith)
  have w3 : 1 / 2 ≤ ‖1 + w‖ := le_trans (by rw [norm_one]; linarith) (norm_sub_le_norm_add _ _)
  have l1 : ‖log (1 + w) - w‖ ≤ (d / m) ^ 2 := (norm_log_one_add_sub_self_le (by linarith)).trans (by
    --> ⊢ ‖w‖ ^ 2 * (1 - ‖w‖)⁻¹ / 2 ≤ (d / m) ^ 2
    rw [mul_div_assoc]; refine (mul_le_of_le_one_right (by positivity) ?_).trans (by gcongr); grw [w2]; /-> ⊢ (1 - 1 / 2)⁻¹ / 2 ≤ 1 -/ norm_num)
  have l2 : ‖log (1 + w) / 2‖ ≤ 1 := by simp; /-> ⊢ ‖log (1 + w)‖ / 2 ≤ 1 -/ linarith [norm_log_one_add_half_le_self w2]
  refine (norm_exp_le_exp_norm _).trans (Real.exp_le_exp.2 (le_trans (le_of_eq (congrArg _ ?_)) (norm_add_le_of_le (norm_add_le_of_le
    (a₁ := -(m * (w ^ 2 + (1 + w) * (log (1 + w) - w)))) ?_ l2) (a₂ := ∑ j ∈ range (2 * S),
      bernoulli (j + 2) / ((j + 1) * (j + 2)) * ((m : ℂ)⁻¹ ^ (j + 1) - (m * (1 + w))⁻¹ ^ (j + 1))) ?_)))
  --> ⊢ SS (2 * S) ↑m + 8 * x * log ↑m - SS (2 * S) (↑m + 8 * x) = -(↑m * (w ^ 2 + (1 + w) * (log (1 + w) - w))) + log (1 + w) / 2 + ∑ j ∈ range (2 * S), ↑(bernoulli (j + 2)) / ((↑j + 1) * (↑j + 2)) * ((↑m)⁻¹ ^ (j + 1) - (↑m * (1 + w))⁻¹ ^ (j + 1))
  · rw [hw, ← mul_one_add, SS, SS, log_ofReal_mul m0 (norm_pos_iff.1 (by linarith)), ofReal_log m0.le]; simp only [mul_sub, sum_sub_distrib]; ring
  --> ⊢ ‖-(↑m * (w ^ 2 + (1 + w) * (log (1 + w) - w)))‖ ≤ m * (d / m) ^ 2 * (2 + d / m)
  · rw [norm_neg]
    --> ⊢ ‖↑m * (w ^ 2 + (1 + w) * (log (1 + w) - w))‖ ≤ m * (d / m) ^ 2 * (2 + d / m)
    refine (norm_mul_le_of_le nm.le (norm_add_le_of_le (r₁ := (d / m) ^ 2) (by rw [norm_pow]; /-> ⊢ ‖w‖ ^ 2 ≤ (d / m) ^ 2 -/ gcongr)
      (norm_mul_le_of_le (norm_add_le_of_le norm_one.le w1) l1))).trans (le_of_eq (by ring))
  --> ⊢ ‖∑ j ∈ range (2 * S), ↑(bernoulli (j + 2)) / ((↑j + 1) * (↑j + 2)) * ((↑m)⁻¹ ^ (j + 1) - (↑m * (1 + w))⁻¹ ^ (j + 1))‖ ≤ 2 * ∑ j ∈ range (2 * S), |↑(bernoulli (j + 2))| * (2 / m) ^ (j + 1)
  · rw [mul_sum]; refine norm_sum_le_of_le _ fun j _ => ?_
    --> j : ℕ;  x✝ : j ∈ range (2 * S)  ⊢ ‖…‖ ≤ 2 * (|↑(bernoulli (j + 2))| * (2 / m) ^ (j + 1))
    rw [mul_left_comm, two_mul]; refine norm_mul_le_of_le ?_ (norm_sub_le_of_le ?_ ?_)
    --> ⊢ ‖↑(bernoulli (j + 2)) / ((↑j + 1) * (↑j + 2))‖ ≤ |↑(bernoulli (j + 2))|
    · rw [norm_div, norm_ratCast]; /-> ⊢ |↑(bernoulli (j + 2))| / ‖(↑j + 1) * (↑j + 2)‖ ≤ |↑(bernoulli (j + 2))| -/ exact div_le_self (abs_nonneg _) (by norm_cast; /-> ⊢ 1 ≤ (j + 1) * (j + 2) -/ nlinarith)
    --> ⊢ ‖(↑m)⁻¹ ^ (j + 1)‖ ≤ (2 / m) ^ (j + 1)
    · rw [norm_pow, norm_inv, nm, ← one_div]; gcongr; /-> ⊢ 1 ≤ 2 -/ norm_num
    --> ⊢ ‖(↑m * (1 + w))⁻¹ ^ (j + 1)‖ ≤ (2 / m) ^ (j + 1)
    · rw [norm_pow, norm_inv, norm_mul, nm]; gcongr; grw [← w3]; apply le_of_eq; /-> ⊢ (m * (1 / 2))⁻¹ = 2 / m -/ field_simp

lemma Phi_tail {d : ℝ} (d0 : 0 < d) (hd : d ≤ m / 2) (h : ‖8 * x‖ ≤ d / 2) (N : ℕ) :
    ‖Phi S m x - ∑ n ∈ range N, Tc S m n * x ^ n‖ ≤ 2 * Peak S m d * (‖8 * x‖ / d) ^ N := by
  have m0 : 0 < m := by linarith
  have df : DifferentiableOn ℂ (Phi S m) (closedBall 0 (d / 8)) := fun x h => (Phi_deriv (by
    --> h✝ : ‖8 * x✝‖ ≤ d / 2;  h : x ∈ closedBall 0 (d / 8)  ⊢ 0 < (↑m + 8 * x).re
    have := (abs_le.1 ((abs_re_le_norm x).trans (mem_closedBall_zero_iff.1 h))).1
    --> this : -(d / 8) ≤ x.re
    simp; linarith)).differentiableAt.differentiableWithinAt
  have t := (hasSum_nat_add_iff' N).2 ((hasSum_taylorSeries_on_ball (z := x) (df.mono ball_subset_closedBall) (by simp at h ⊢; linarith)).congr_fun
    (g := fun n => Tc S m n * x ^ n) fun n => by simp [Tc]; /-> n : ℕ  ⊢ iteratedDeriv n (Phi S m) 0 / ↑n ! * x ^ n = (↑n !)⁻¹ * (x ^ n * iteratedDeriv n (Phi S m) 0) -/ ring)
  --> t : HasSum (fun n => Tc S m (n + N) * x ^ (n + N)) (Phi S m x - ∑ i ∈ range N, Tc S m i * x ^ i)
  refine (t.norm_le_of_bounded (hasSum_geometric_two.mul_right (Peak S m d * (‖8 * x‖ / d) ^ N)) fun n => ?_).trans (le_of_eq (by ring))
  --> n : ℕ  ⊢ ‖Tc S m (n + N) * x ^ (n + N)‖ ≤ (1 / 2) ^ n * (Peak S m d * (‖8 * x‖ / d) ^ N)
  have P0 : 0 < Peak S m d := Real.exp_pos _
  rw [Tc, norm_mul, norm_div, Complex.norm_natCast, norm_pow]
  --> ⊢ ‖iteratedDeriv (n + N) (Phi S m) 0‖ / ↑(n + N)! * ‖x‖ ^ (n + N) ≤ …
  grw [norm_iteratedDeriv_le_of_forall_mem_sphere_norm_le _ (show 0 < d / 8 by positivity) (df.diffContOnCl_ball subset_rfl)
    fun z hz => Phi_le m0 hd (by simp at hz ⊢; linarith), ← show ‖8 * x‖ / d ≤ 1 / 2 by rw [div_le_iff₀ d0]; /-> ⊢ ‖8 * x‖ ≤ 1 / 2 * d -/ linarith]
  --> ⊢ ↑(n + N)! * Peak S m d / (d / 8) ^ (n + N) / ↑(n + N)! * ‖x‖ ^ (n + N) ≤ (‖8 * x‖ / d) ^ n * (Peak S m d * (‖8 * x‖ / d) ^ N)
  apply le_of_eq; simp [div_pow, mul_pow]; field_simp; /-> ⊢ 8 ^ (n + N) * ‖x‖ ^ (n + N) * d ^ n * d ^ N = d ^ (n + N) * 8 ^ n * ‖x‖ ^ n * 8 ^ N * ‖x‖ ^ N -/ ring

def Lag (d : ℕ) (n : ℝ) (j : ℕ) : ℝ :=
  (∏ t ∈ range (d + 1), if t = j then 1 else n - t) / ∏ t ∈ range (d + 1), if t = j then 1 else (j - t : ℝ)

def Deg (d : ℕ) (f : ℂ → ℂ) : Prop := ∃ P : Polynomial ℂ, P.natDegree ≤ d ∧ ∀ x, f x = P.eval x

namespace Deg
open Polynomial
variable {d e : ℕ} {f g : ℂ → ℂ}

lemma mono (h : Deg d f) (l : d ≤ e) : Deg e f := h.imp fun _ h => ⟨h.1.trans l, h.2⟩
lemma const (c : ℂ) : Deg 0 fun _ => c := ⟨C c, by simp⟩
lemma lin (c : ℂ) : Deg 1 fun x => c + x := ⟨X + C c, by simp, by simp [add_comm]⟩
lemma add : Deg d f → Deg d g → Deg d fun x => f x + g x := fun ⟨P, a, b⟩ ⟨Q, c, e⟩ => ⟨P + Q, natDegree_add_le_of_degree_le a c, by simp [b, e]⟩
lemma mul : Deg d f → Deg e g → Deg (d + e) fun x => f x * g x := fun ⟨P, a, b⟩ ⟨Q, c, e⟩ => ⟨P * Q, natDegree_mul_le_of_le a c, by simp [b, e]⟩
lemma shift : Deg d f → ∀ c : ℂ, Deg d fun x => f (x + c) := fun ⟨P, a, b⟩ c => ⟨P.comp (X + C c), by simpa [natDegree_comp], by simp [b]⟩

lemma conj : Deg d f → Deg d fun x => starRingEnd ℂ (f (starRingEnd ℂ x)) := fun ⟨P, a, b⟩ =>
  ⟨P.map (starRingEnd ℂ), by simpa, fun x => by simp only [b]; /-> ⊢ (starRingEnd ℂ) (eval ((starRingEnd ℂ) x) P) = eval x (Polynomial.map (starRingEnd ℂ) P) -/ rw [← eval_map_apply, Complex.conj_conj]⟩

lemma eval (h : Deg d f) (n : ℝ) {v : ℕ → ℂ} (hv : ∀ j ≤ d, v j = f j) : ∑ j ∈ range (d + 1), Lag d n j * v j = f n := by
  obtain ⟨P, a, b⟩ := h
  --> P : ℂ[X];  a : P.natDegree ≤ d;  b : ∀ (x : ℂ), f x = Polynomial.eval x P
  rw [b, Lagrange.eq_interpolate (f := P) (s := range (d + 1)) Nat.cast_injective.injOn
    (by rw [card_range]; exact degree_le_natDegree.trans_lt (by norm_cast; omega)), Lagrange.interpolate_apply, eval_finsetSum]
  --> ⊢ … = ∑ i ∈ range (d + 1), Polynomial.eval (↑n) (C (Polynomial.eval (↑i) P) * Lagrange.basis (range (d + 1)) Nat.cast i)
  refine sum_congr rfl fun j hj => ?_
  --> j : ℕ;  hj : j ∈ range (d + 1)
  --> ⊢ ↑(Lag d n j) * v j = Polynomial.eval (↑n) (C (Polynomial.eval (↑j) P) * Lagrange.basis (range (d + 1)) Nat.cast j)
  rw [hv j (mem_range_succ_iff.1 hj), b, eval_mul, eval_C, mul_comm, Lagrange.basis, eval_prod, ← filter_ne', prod_filter, Lag, ← prod_div_distrib]
  --> ⊢ Polynomial.eval (↑j) P * ↑(∏ x ∈ range (d + 1), (if x = j then 1 else n - ↑x) / if x = j then 1 else ↑j - ↑x) = Polynomial.eval (↑j) P * ∏ a ∈ range (d + 1), if a ≠ j then Polynomial.eval (↑n) (Lagrange.basisDivisor ↑j ↑a) else 1
  push_cast; congr 2; ext t; /-> t : ℕ  ⊢ ↑(if t = j then 1 else n - ↑t) / ↑(if t = j then 1 else ↑j - ↑t) = if t ≠ j then Polynomial.eval (↑n) (Lagrange.basisDivisor ↑j ↑t) else 1 -/ by_cases e : t = j <;> simp [e, Lagrange.basisDivisor, div_eq_inv_mul]

end Deg

/-- The four polynomials in `n` that describe `b` terms of Kummer's series. -/
structure Block (a c z : ℂ) (b : ℕ) (f : ℕ → ℂ → ℂ) : Prop where
  d0 : Deg b (f 0)
  d1 : Deg b (f 1)
  d2 : Deg (2 * b) (f 2)
  d3 : Deg (2 * b) (f 3)
  e0 : ∀ n, f 0 n = ph (a + n) b * z ^ b
  e1 : ∀ n, f 1 n = ph (c + n) b
  e2 : ∀ n : ℕ, ∑ j ∈ range b, kt a c z (n + j) = ph a n * z ^ n / (n + b)! * rg (c + n + b) * f 2 n
  e3 : ∀ n : ℕ, ∑ j ∈ range b, j * kt a c z (n + j) = ph a n * z ^ n / (n + b)! * rg (c + n + b) * f 3 n

def single (a c z : ℂ) (e : ℕ) (n : ℂ) : ℂ := if e = 0 then (a + n) * z else (if e = 1 then 1 else if e = 2 then 1 + n else 0) * (c + n)

def double (b : ℕ) (f : ℕ → ℂ → ℂ) (e : ℕ) (n : ℂ) : ℂ := (if e = 0 then 0 else (if e = 1 then 1 else ph (1 + (n + b)) b) * (f e n * f 1 (n + b))) +
  if e = 1 then 0 else f 0 n * if e < 3 then f e (n + b) else f 3 (n + b) + b * f 2 (n + b)

lemma fact_add (n b : ℕ) : ((n + b)! : ℂ) = n ! * ph (1 + n) b := by
  induction b with
  --> ⊢ ↑(n + 0)! = ↑n ! * ph (1 + ↑n) 0
  | zero => simp
  --> ih : ↑(n + b)! = ↑n ! * ph (1 + ↑n) b  ⊢ ↑(n + (b + 1))! = ↑n ! * ph (1 + ↑n) (b + 1)
  | succ b ih => rw [← add_assoc, Nat.factorial_succ, ph_succ]; push_cast; rw [ih]; /-> ⊢ (↑n + ↑b + 1) * (↑n ! * ph (1 + ↑n) b) = ↑n ! * (ph (1 + ↑n) b * (1 + ↑n + ↑b)) -/ ring

lemma rising_ne (n b : ℕ) : ph (1 + n) b ≠ 0 := right_ne_zero_of_mul (fact_add n b ▸ Nat.cast_ne_zero.2 (Nat.factorial_ne_zero _))

lemma Block.single (a c z : ℂ) : Block a c z 1 (single a c z) where
  d0 := (Deg.lin a).mul (.const z)
  d1 := (Deg.const 1).mul (.lin c)
  d2 := (Deg.lin 1).mul (.lin c)
  d3 := ((Deg.const 0).mul (.lin c)).mono (by omega)
  e0 n := by simp [TH.single, ph]
  e1 n := by simp [TH.single, ph]
  e2 n := by
    --> ⊢ ∑ j ∈ range 1, kt a c z (n + j) = ph a n * z ^ n / ↑(n + 1)! * rg (c + ↑n + ↑1) * TH.single a c z 2 ↑n
    have := Nat.cast_add_one_ne_zero (R := ℂ) n
    --> this : ↑n + 1 ≠ 0
    simp [TH.single, kt, Nat.factorial_succ]; rw [rg_step (c + n)]; field_simp; /-> ⊢ ph a n * z ^ n * (c + ↑n) * rg (c + ↑n + 1) * (↑n + 1) / ↑n ! = ph a n * z ^ n * (c + ↑n) * rg (c + ↑n + 1) * (1 + ↑n) / ↑n ! -/ ring
  e3 n := by simp [TH.single]

lemma Block.double {a c z : ℂ} {b : ℕ} {f : ℕ → ℂ → ℂ} (h : Block a c z b f) : Block a c z (b + b) (double b f) := by
  have r : ∀ b, Deg b fun n => ph (1 + n) b := fun b => by
    --> h : Block a c z b✝ f  ⊢ Deg b fun n => ph (1 + n) b
    induction b with
    --> h : Block a c z b f  ⊢ Deg 0 fun n => ph (1 + n) 0
    | zero => exact .const 1
    --> ih : Deg b fun n => ph (1 + n) b  ⊢ Deg (b + 1) fun n => ph (1 + n) (b + 1)
    | succ b ih => simpa only [ph_succ, add_right_comm (1 : ℂ) b] using ih.mul (.lin (1 + b))
  have k : ∀ n : ℕ, ph a n * z ^ n / (n + b)! * rg (c + n + b) =
      ph a n * z ^ n / (n + b + b)! * rg (c + n + b + b) * (ph (1 + (n + b)) b * ph (c + n + b) b) := fun n => by
    --> n : ℕ
    --> ⊢ ph a n * z ^ n / ↑(n + b)! * rg (c + ↑n + ↑b) = ph a n * z ^ n / ↑(n + b + b)! * rg (c + ↑n + ↑b + ↑b) * (ph (1 + (↑n + ↑b)) b * ph (c + ↑n + ↑b) b)
    have := rising_ne (n + b) b
    --> this : ph (1 + ↑(n + b)) b ≠ 0
    rw [fact_add (n + b), rg_shift (c + n + b) b]; push_cast at this ⊢; /-> this : ph (1 + (↑n + ↑b)) b ≠ 0  ⊢ ph a n * z ^ n / ↑(n + b)! * (ph (c + ↑n + ↑b) b * rg (c + ↑n + ↑b + ↑b)) = ph a n * z ^ n / (↑(n + b)! * ph (1 + (↑n + ↑b)) b) * rg (c + ↑n + ↑b + ↑b) * … -/ field_simp
  refine ⟨((Deg.const 0).mono (by omega)).add (h.d0.mul (h.d0.shift b)),
    (((Deg.const 1).mul (h.d1.mul (h.d1.shift b))).mono (by omega)).add ((Deg.const 0).mono (by omega)),
    ((((r b).shift b).mul (h.d2.mul (h.d1.shift b))).mono (by omega)).add ((h.d0.mul (h.d2.shift b)).mono (by omega)),
    ((((r b).shift b).mul (h.d3.mul (h.d1.shift b))).mono (by omega)).add
      ((h.d0.mul ((h.d3.shift b).add (((Deg.const b).mul (h.d2.shift b)).mono (by omega)))).mono (by omega)), fun n => ?_, fun n => ?_, fun n => ?_, fun n => ?_⟩
  --> n : ℂ  ⊢ TH.double b f 0 n = ph (a + n) (b + b) * z ^ (b + b)
  · simp [TH.double, h.e0, ph_add, add_assoc]; /-> ⊢ ph (a + n) b * z ^ b * (ph (a + (n + ↑b)) b * z ^ b) = ph (a + n) b * ph (a + (n + ↑b)) b * z ^ (b + b) -/ ring
  --> n : ℂ  ⊢ TH.double b f 1 n = ph (c + n) (b + b)
  · simp [TH.double, h.e1, ph_add, add_assoc]
  --> n : ℕ
  --> ⊢ ∑ j ∈ range (b + b), kt a c z (n + j) = ph a n * z ^ n / ↑(n + (b + b))! * rg (c + ↑n + ↑(b + b)) * TH.double b f 2 ↑n
  · simp only [sum_range_add, ← add_assoc]; rw [h.e2, h.e2, k n]; simp [TH.double, h.e0, h.e1, ph_add, add_assoc]; /-> ⊢ ph a n * z ^ n / ↑(n + (b + b))! * rg (c + (↑n + (↑b + ↑b))) * (ph (1 + (↑n + ↑b)) b * ph (c + (↑n + ↑b)) b) * f 2 ↑n + ph a n * ph (a + ↑n) b * z ^ (n + b) / ↑(n + (b + b))! * rg (c + (↑n + (↑b + ↑b))) * f 2 (↑n + ↑b) = ph a n * z ^ n / ↑(n + (b + b))! * rg (c + (↑n + (↑b + ↑b))) * (ph (1 + (↑n + ↑b)) b * (f 2 ↑n * ph (c + (↑n + ↑b)) b) + ph (a + ↑n) b * z ^ b * f 2 (↑n + ↑b)) -/ ring
  --> n : ℕ
  --> ⊢ ∑ j ∈ range (b + b), ↑j * kt a c z (n + j) = ph a n * z ^ n / ↑(n + (b + b))! * rg (c + ↑n + ↑(b + b)) * TH.double b f 3 ↑n
  · simp only [sum_range_add, ← add_assoc, Nat.cast_add, add_mul, sum_add_distrib, ← mul_sum]
    --> ⊢ ∑ j ∈ range b, ↑j * kt a c z (n + j) + ↑b * ∑ i ∈ range b, kt a c z (n + b + i) + ∑ x ∈ range b, ↑x * kt a c z (n + b + x) = ph a n * z ^ n / ↑(n + b + b)! * rg (c + ↑n + ↑b + ↑b) * TH.double b f 3 ↑n
    rw [h.e3, h.e3, h.e2, k n]; simp [TH.double, h.e0, h.e1, ph_add, add_assoc]; ring

end TH
end

/-! A wide number is a sum of four real parts plus `I` times four more. Every operation on them is an exact identity. -/
noncomputable section
namespace TH
open Finset ComplexConjugate Numerics
open Complex (I)

def cc (a b : ℝ) : ℂ := ⟨a, b⟩
local macro "⟪" f:term "⟫" : term => `(cc ($f 0) ($f 1))

@[simp] lemma cc_re (a b : ℝ) : (cc a b).re = a := rfl
@[simp] lemma cc_im (a b : ℝ) : (cc a b).im = b := rfl
lemma cc_eq (a b : ℝ) : cc a b = a + b * I := Complex.mk_eq_add_mul_I a b
@[simp] lemma pick0 (a b : ℝ) : pick a b 0 = a := rfl
@[simp] lemma pick1 (a b : ℝ) : pick a b 1 = b := rfl
lemma cc_real (a : ℝ) : cc a 0 = a := rfl
lemma cc_imag (a : ℝ) : cc 0 a = a * I := by simp [cc_eq]
lemma cc_add (a b c d : ℝ) : cc (a + c) (b + d) = cc a b + cc c d := rfl
lemma cc_sub (a b c d : ℝ) : cc (a - c) (b - d) = cc a b - cc c d := rfl
lemma cc_neg (a b : ℝ) : cc (-a) (-b) = -cc a b := rfl
lemma cc_conj (a b : ℝ) : cc a (-b) = conj (cc a b) := rfl
lemma cc_smul (r a b : ℝ) : cc (r * a) (r * b) = r * cc a b := by apply Complex.ext <;> simp
lemma cc_mul (a b c d : ℝ) : ⟪cmul a b c d⟫ = cc a b * cc c d := rfl
lemma cc_inv (a b : ℝ) : ⟪cinv a b⟫ = (cc a b)⁻¹ := by apply Complex.ext <;> simp [cinv, Complex.normSq_apply]
lemma cc_abs (a b : ℝ) : cabs a b = ‖cc a b‖ := by simp [cabs, Complex.norm_def, Complex.normSq_apply]
lemma cmul_re (a b c d : ℝ) : cmul a b c d 0 = (cc a b * cc c d).re := rfl

def cv (f : ℕ → ℕ → ℝ) : ℂ := cc (tot (f 0 0) (f 0 1) (f 0 2) (f 0 3)) (tot (f 1 0) (f 1 1) (f 1 2) (f 1 3))
def rp (z : ℂ) : ℂ := z.re
def mag (z : ℂ) : ℝ := cabs z.re z.im
@[simp] lemma mag_eq (z : ℂ) : mag z = ‖z‖ := cc_abs _ _
@[simp] lemma rp_real (x : ℝ) : rp x = x := rfl

variable {f g : ℕ → ℕ → ℝ} {a b : ℂ}

local macro "parts" : tactic =>
  `(tactic| (subst_vars; apply Complex.ext <;> simp [cv, tot, rp, zmul, wmul, wlow] <;> ring))

lemma cv_of (h : cv g = a) (e : ∀ k l, f k l = g k l) : cv f = a := by rw [funext₂ e, h]
lemma cv_ref (f : ℕ → ℕ → ℝ) : cv f = cv f := rfl
lemma cv_add (hf : cv f = a) (hg : cv g = b) : cv (fun k l => f k l + g k l) = a + b := by parts
lemma cv_sub (hf : cv f = a) (hg : cv g = b) : cv (fun k l => f k l - g k l) = a - b := by parts
lemma cv_neg (hf : cv f = a) : cv (fun k l => -f k l) = -a := by parts
lemma cv_scale (c : ℝ) (hf : cv f = a) : cv (fun k l => c * f k l) = c * a := by parts
lemma cv_lit (c : ℝ) : cv (fun k l => if k = 0 then if l = 0 then c else 0 else 0) = c := by parts
lemma cv_low (x y : ℝ) : cv (fun k l => if l = 3 then if k = 0 then x else y else 0) = cc x y := by parts
lemma cv_conj (hf : cv f = a) : cv (fun k l => if k = 0 then f 0 l else -f 1 l) = conj a := by parts
lemma cv_rot (hf : cv f = a) : cv (fun k l => if k = 0 then -f 1 l else f 0 l) = a * I := by parts

lemma cv_mul (hf : cv f = a) (hg : cv g = b) :
    cv (fun k l => zmul (f 0 0) (f 0 1) (f 0 2) (f 0 3) (f 1 0) (f 1 1) (f 1 2) (f 1 3)
      (g 0 0) (g 0 1) (g 0 2) (g 0 3) (g 1 0) (g 1 1) (g 1 2) (g 1 3) k l) = a * b := by parts

lemma cv_rmul (hf : cv f = a) (hg : cv g = b) :
    cv (fun k l => wmul (f 0 0) (f 0 1) (f 0 2) (f 0 3) (g k 0) (g k 1) (g k 2) (g k 3) l) = rp a * b := by parts

lemma cv_ite (c : Prop) [Decidable c] (hf : cv f = a) (hg : cv g = b) : cv (fun k l => if c then f k l else g k l) = if c then a else b := by
  split_ifs <;> assumption

lemma cv_sum (n : ℕ) {f : ℕ → ℕ → ℕ → ℝ} {a : ℕ → ℂ} (h : ∀ j, cv (f j) = a j) : cv (fun k l => ∑ j ∈ range n, f j k l) = ∑ j ∈ range n, a j := by
  apply Complex.ext <;> simp [← h, cv, tot, sum_add_distrib]

lemma limb3_eq (r0 r1 r2 r3 d0 d1 d2 d3 z0 z1 z2 : ℝ) :
    tot z0 z1 z2 (limb3 r0 r1 r2 r3 d0 d1 d2 d3 z0 z1 z2) = tot r0 r1 r2 r3 / tot d0 d1 d2 d3 := by
  rw [limb3, tot]; split_ifs with h
  --> h : tot d0 d1 d2 d3 = 0  ⊢ z0 + z1 + z2 + -(z0 + z1 + z2) = tot r0 r1 r2 r3 / tot d0 d1 d2 d3
  · rw [h]; /-> ⊢ z0 + z1 + z2 + -(z0 + z1 + z2) = tot r0 r1 r2 r3 / 0 -/ ring
  --> h : ¬tot d0 d1 d2 d3 = 0
  --> ⊢ z0 + z1 + z2 + (r0 - z0 * d0 + r1 - z0 * d1 - z1 * d0 + r2 - z0 * d2 - z1 * d1 - z2 * d0 + r3 - z0 * d3 - z1 * (d2 + d3) - z2 * (d1 + d2 + d3)) / tot d0 d1 d2 d3 = tot r0 r1 r2 r3 / tot d0 d1 d2 d3
  · field_simp; simp only [tot]; /-> ⊢ (z0 + z1 + z2) * (d0 + d1 + d2 + d3) + … = r0 + r1 + r2 + r3 -/ ring

lemma cv_tidy (hf : cv f = a) (hg : cv g = b) (x y z : ℕ → ℝ) :
    cv (fun k l => if l = 0 then x k else if l = 1 then y k else if l = 2 then z k else
      limb3 (f k 0) (f k 1) (f k 2) (f k 3) (g 0 0) (g 0 1) (g 0 2) (g 0 3) (x k) (y k) (z k)) = a / rp b := by
  subst_vars; /-> ⊢ … = cv f / rp (cv g) -/ apply Complex.ext <;> simp [cv, rp, limb3_eq]

lemma cv_recur (hf : cv f = a) (hg : cv g = b) :
    cv (fun k l => if k = 0 then limbs (f 0 0) (if 1 ≤ l then f 0 1 else 0) (if 2 ≤ l then f 0 2 else 0) (if 3 ≤ l then f 0 3 else 0)
      (g 0 0) (g 0 1) (g 0 2) (g 0 3) l else 0) = rp a / rp b := by
  subst_vars; apply Complex.ext <;> simp [cv, rp, limbs, limb3_eq]; /-> ⊢ tot 0 0 0 0 = 0 -/ simp [tot]

lemma cv_whole (h : cv f = a / rp (1 : ℝ)) : cv f = a := by simpa [rp] using h

end TH
end

/-! What each wide definition of `numerics.py` stands for. Written by solver/wide.py. -/
noncomputable section
namespace TH

lemma numX_def : ∀ e : ℕ, ∀ j : ℕ, cv (Numerics.numX e j) = (cv (Numerics.num ((((6 : ℕ) + ((3 : ℕ) * Numerics.nK)) + ((e * (243 : ℕ)) * Numerics.nX)) + j))) := by intro e j; have h := (cv_ref (Numerics.num ((((6 : ℕ) + ((3 : ℕ) * Numerics.nK)) + ((e * (243 : ℕ)) * Numerics.nX)) + j))); /-> e j : ℕ;  h : cv (Numerics.num (6 + 3 * Numerics.nK + e * 243 * Numerics.nX + j)) = cv (Numerics.num (6 + 3 * Numerics.nK + e * 243 * Numerics.nX + j)) -/ exact cv_of h fun k l => rfl

lemma numV_def : ∀ e : ℕ, ∀ j : ℕ, cv (Numerics.numV e j) = (cv (Numerics.num (((((6 : ℕ) + ((3 : ℕ) * Numerics.nK)) + ((486 : ℕ) * Numerics.nX)) + ((e * (32 : ℕ)) * Numerics.nV)) + j))) := by intro e j; have h := (cv_ref (Numerics.num (((((6 : ℕ) + ((3 : ℕ) * Numerics.nK)) + ((486 : ℕ) * Numerics.nX)) + ((e * (32 : ℕ)) * Numerics.nV)) + j))); /-> e j : ℕ;  h : cv (Numerics.num (6 + 3 * Numerics.nK + 486 * Numerics.nX + e * 32 * Numerics.nV + j)) = cv (Numerics.num (6 + 3 * Numerics.nK + 486 * Numerics.nX + e * 32 * Numerics.nV + j)) -/ exact cv_of h fun k l => rfl

def waveW (g m n : ℕ) (input : ℕ → ℕ → ℕ → ℝ) : ℝ :=
  Numerics.wave g m n (input 0 0 0) (input 0 0 1) (input 0 0 2) (input 0 0 3) (input 0 1 0) (input 0 1 1) (input 0 1 2) (input 0 1 3) (input 1 0 0) (input 1 0 1) (input 1 0 2) (input 1 0 3) (input 1 1 0) (input 1 1 1) (input 1 1 2) (input 1 1 3) (input 2 0 0) (input 2 0 1) (input 2 0 2) (input 2 0 3) (input 2 1 0) (input 2 1 1) (input 2 1 2) (input 2 1 3)

lemma wave_step (g m n : ℕ) (input : ℕ → ℕ → ℕ → ℝ) (Goal : ℝ → Prop) (next :
    ∀ x : ℕ → ℕ → ℕ → ℝ, (∀ e < 3, cv (x e) = cv (input e)) →
    ∀ t : ℕ → ℕ → ℝ, (cv (t) = ((cv (x (0 : ℕ))) * (cv (x (2 : ℕ)))) / rp (Complex.ofReal ((Nat.cast (n + (1 : ℕ)) : ℝ)))) →
    ∀ u : ℕ → ℕ → ℝ, (cv (u) = ((cv (t)) * (cv (x (2 : ℕ)))) / rp (Complex.ofReal ((Nat.cast (n + (2 : ℕ)) : ℝ)))) →
    ∀ v : ℕ → ℕ → ℝ, (cv (v) = ((cv (u)) * (cv (x (2 : ℕ)))) / rp (Complex.ofReal ((Nat.cast (n + (3 : ℕ)) : ℝ)))) →
    ∀ y : ℕ → ℕ → ℕ → ℝ, (∀ e : ℕ, cv (y e) = (if (e = (0 : ℕ)) then (cv (v)) else (if (e = (1 : ℕ)) then ((((cv (x (1 : ℕ))) + (cv (x (0 : ℕ)))) + (cv (t))) + (cv (u))) else (cv (x (2 : ℕ)))))) →
    Goal (if (m = (0 : ℕ)) then ((|(Complex.re (cv (x (1 : ℕ))))|) + ((2 : ℝ) * (mag (cv (x (0 : ℕ)))))) else (waveW g (m - (1 : ℕ)) (n + (3 : ℕ)) (y)))) : Goal (waveW g m n input) := by
  delta waveW; refine (congrArg Goal (Numerics.wave.eq_def ..)).mpr ?_
  extract_lets -merge x tR tL0 tL1 tL2 tL3 t uR uL0 uL1 uL2 uL3 u vR vL0 vL1 vL2 vL3 v y
  --> x : ℕ → ℕ → ℕ → ℝ;  tR : ℕ → ℕ → ℝ;  tL0 tL1 tL2 tL3 : ℕ → ℝ;  t uR : ℕ → ℕ → ℝ
  --> uL0 uL1 uL2 uL3 : ℕ → ℝ;  u vR : ℕ → ℕ → ℝ;  vL0 vL1 vL2 vL3 : ℕ → ℝ;  v : ℕ → ℕ → ℝ
  --> y : ℕ → ℕ → ℕ → ℝ  ⊢ (long)
  refine next x ?_ t ?_ u ?_ v ?_ y ?_
  --> ⊢ ∀ e < 3, cv (x e) = cv (input e)
  · intro e he; /-> e : ℕ;  he : e < 3 -/ interval_cases e <;> rfl
  --> ⊢ cv t = cv (x 0) * cv (x 2) / rp ↑↑(n + 1)
  · have h := (cv_tidy (cv_mul (cv_ref (x (0 : ℕ))) (cv_ref (x (2 : ℕ)))) (cv_lit ((Nat.cast (n + (1 : ℕ)) : ℝ))) (tL0) (tL1) (tL2)); exact cv_of h fun k l => rfl
  --> ⊢ cv u = cv t * cv (x 2) / rp ↑↑(n + 2)
  · have h := (cv_tidy (cv_mul (cv_ref (t)) (cv_ref (x (2 : ℕ)))) (cv_lit ((Nat.cast (n + (2 : ℕ)) : ℝ))) (uL0) (uL1) (uL2)); exact cv_of h fun k l => rfl
  --> ⊢ cv v = cv u * cv (x 2) / rp ↑↑(n + 3)
  · have h := (cv_tidy (cv_mul (cv_ref (u)) (cv_ref (x (2 : ℕ)))) (cv_lit ((Nat.cast (n + (3 : ℕ)) : ℝ))) (vL0) (vL1) (vL2)); exact cv_of h fun k l => rfl
  --> ⊢ ∀ (e : ℕ), cv (y e) = if e = 0 then cv v else if e = 1 then cv (x 1) + cv (x 0) + cv t + cv u else cv (x 2)
  · intro e; have h := (cv_ite (e = (0 : ℕ)) (cv_ref (v)) (cv_ite (e = (1 : ℕ)) (cv_add (cv_add (cv_add (cv_ref (x (1 : ℕ))) (cv_ref (x (0 : ℕ)))) (cv_ref (t))) (cv_ref (u))) (cv_ref (x (2 : ℕ))))); /-> e : ℕ;  h : (cv fun k l => if e = 0 then v k l else if e = 1 then x 1 k l + x 0 k l + t k l + u k l else x 2 k l) = if e = 0 then cv v else if e = 1 then cv (x 1) + cv (x 0) + cv t + cv u else cv (x 2) -/ exact cv_of h fun k l => rfl

lemma piTest_def : ∀ e : ℕ, cv (Numerics.piTest e) = (if (e = (0 : ℕ)) then (-((Complex.ofReal (1 : ℝ)) * Complex.I)) else (if (e = (1 : ℕ)) then (Complex.ofReal (0 : ℝ)) else ((cv (Numerics.num (1 : ℕ))) * Complex.I))) := by intro e; have h := (cv_ite (e = (0 : ℕ)) (cv_neg (cv_rot (cv_lit (1 : ℝ)))) (cv_ite (e = (1 : ℕ)) (cv_lit (0 : ℝ)) (cv_rot (cv_ref (Numerics.num (1 : ℕ)))))); /-> e : ℕ;  h : (cv fun k l => if e = 0 then -if k = 0 then -if 1 = 0 then if l = 0 then 1 else 0 else 0 else if 0 = 0 then if l = 0 then 1 else 0 else 0 else if e = 1 then if k = 0 then if l = 0 then 0 else 0 else 0 else if k = 0 then -Numerics.num 1 1 l else Numerics.num 1 0 l) = if e = 0 then -(↑1 * Complex.I) else if e = 1 then ↑0 else cv (Numerics.num 1) * Complex.I -/ exact cv_of h fun k l => rfl

lemma bigPi_def : cv (Numerics.bigPi) = ((cv (Numerics.num (1 : ℕ))) + (cc (Numerics.clamp (600 : ℕ) (Real.pi - (Complex.re (cv (Numerics.num (1 : ℕ))))) ((2 : ℝ) * (waveW Numerics.mW Numerics.nW (0 : ℕ) (Numerics.piTest)))) (0 : ℝ))) := by have h := (cv_add (cv_ref (Numerics.num (1 : ℕ))) (cv_low (Numerics.clamp (600 : ℕ) (Real.pi - (Complex.re (cv (Numerics.num (1 : ℕ))))) ((2 : ℝ) * (waveW Numerics.mW Numerics.nW (0 : ℕ) (Numerics.piTest)))) (0 : ℝ))); /-> h : (cv fun k l => Numerics.num 1 k l + if l = 3 then if k = 0 then Numerics.clamp 600 (Real.pi - (cv (Numerics.num 1)).re) (2 * waveW Numerics.mW Numerics.nW 0 Numerics.piTest) else 0 else 0) = cv (Numerics.num 1) + cc (Numerics.clamp 600 (Real.pi - (cv (Numerics.num 1)).re) (2 * waveW Numerics.mW Numerics.nW 0 Numerics.piTest)) 0 -/ exact cv_of h fun k l => rfl

lemma angle_def : cv (Numerics.angle) = (cv (Numerics.bigPi)) / rp (Complex.ofReal ((Nat.cast ((4 : ℕ) * Numerics.nH) : ℝ))) := by have h := (cv_tidy (cv_ref (Numerics.bigPi)) (cv_lit ((Nat.cast ((4 : ℕ) * Numerics.nH) : ℝ))) (Numerics.angleL0) (Numerics.angleL1) (Numerics.angleL2)); exact cv_of h fun k l => rfl

lemma cosTest_def : ∀ e : ℕ, cv (Numerics.cosTest e) = (if (e = (0 : ℕ)) then (Complex.ofReal (1 : ℝ)) else (if (e = (1 : ℕ)) then (-(cv (Numerics.num (2 : ℕ)))) else ((cv (Numerics.angle)) * Complex.I))) := by intro e; have h := (cv_ite (e = (0 : ℕ)) (cv_lit (1 : ℝ)) (cv_ite (e = (1 : ℕ)) (cv_neg (cv_ref (Numerics.num (2 : ℕ)))) (cv_rot (cv_ref (Numerics.angle))))); /-> e : ℕ;  h : (cv fun k l => if e = 0 then if k = 0 then if l = 0 then 1 else 0 else 0 else if e = 1 then -Numerics.num 2 k l else if k = 0 then -Numerics.angle 1 l else Numerics.angle 0 l) = if e = 0 then ↑1 else if e = 1 then -cv (Numerics.num 2) else cv Numerics.angle * Complex.I -/ exact cv_of h fun k l => rfl

lemma sinTest_def : ∀ e : ℕ, cv (Numerics.sinTest e) = (if (e = (0 : ℕ)) then (-((Complex.ofReal (1 : ℝ)) * Complex.I)) else (if (e = (1 : ℕ)) then (-(cv (Numerics.num (3 : ℕ)))) else ((cv (Numerics.angle)) * Complex.I))) := …  -- left out, as it's much like another proof

lemma turn_def : ∀ e : ℕ, cv (Numerics.turn e) = (if (e = (0 : ℕ)) then ((cv (Numerics.num (2 : ℕ))) + (cc (Numerics.clamp (600 : ℕ) ((Real.cos (Real.pi / ((Nat.cast ((4 : ℕ) * Numerics.nH) : ℝ)))) - (Complex.re (cv (Numerics.num (2 : ℕ))))) (waveW Numerics.mW Numerics.nW (0 : ℕ) (Numerics.cosTest))) (0 : ℝ))) else ((cv (Numerics.num (3 : ℕ))) + (cc (Numerics.clamp (600 : ℕ) ((Real.sin (Real.pi / ((Nat.cast ((4 : ℕ) * Numerics.nH) : ℝ)))) - (Complex.re (cv (Numerics.num (3 : ℕ))))) (waveW Numerics.mW Numerics.nW (0 : ℕ) (Numerics.sinTest))) (0 : ℝ)))) := by intro e; have h := (cv_ite (e = (0 : ℕ)) (cv_add (cv_ref (Numerics.num (2 : ℕ))) (cv_low (Numerics.clamp (600 : ℕ) ((Real.cos (Real.pi / ((Nat.cast ((4 : ℕ) * Numerics.nH) : ℝ)))) - (Complex.re (cv (Numerics.num (2 : ℕ))))) (waveW Numerics.mW Numerics.nW (0 : ℕ) (Numerics.cosTest))) (0 : ℝ))) (cv_add (cv_ref (Numerics.num (3 : ℕ))) (cv_low (Numerics.clamp (600 : ℕ) ((Real.sin (Real.pi / ((Nat.cast ((4 : ℕ) * Numerics.nH) : ℝ)))) - (Complex.re (cv (Numerics.num (3 : ℕ))))) (waveW Numerics.mW Numerics.nW (0 : ℕ) (Numerics.sinTest))) (0 : ℝ)))); /-> e : ℕ -/ exact cv_of h fun k l => rfl

lemma guess_def : ∀ i : ℕ, cv (Numerics.guess i) = (if ((Numerics.prec (Numerics.nH + i)) = (0 : ℕ)) then (cc (Numerics.spot i) (0 : ℝ)) else (cv (Numerics.num ((7 : ℕ) + ((3 : ℕ) * i))))) := by intro i; have h := (cv_ite ((Numerics.prec (Numerics.nH + i)) = (0 : ℕ)) (cv_low (Numerics.spot i) (0 : ℝ)) (cv_ref (Numerics.num ((7 : ℕ) + ((3 : ℕ) * i))))); /-> i : ℕ;  h : (cv fun k l => if Numerics.prec (Numerics.nH + i) = 0 then if l = 3 then if k = 0 then Numerics.spot i else 0 else 0 else Numerics.num (7 + 3 * i) k l) = if Numerics.prec (Numerics.nH + i) = 0 then cc (Numerics.spot i) 0 else cv (Numerics.num (7 + 3 * i)) -/ exact cv_of h fun k l => rfl

lemma guessSine_def : ∀ i : ℕ, cv (Numerics.guessSine i) = (if ((Numerics.prec (Numerics.nH + i)) = (0 : ℕ)) then (cc (Real.sin (Real.pi * (Numerics.spot i))) (0 : ℝ)) else (cv (Numerics.num ((8 : ℕ) + ((3 : ℕ) * i))))) := by intro i; have h := (cv_ite ((Numerics.prec (Numerics.nH + i)) = (0 : ℕ)) (cv_low (Real.sin (Real.pi * (Numerics.spot i))) (0 : ℝ)) (cv_ref (Numerics.num ((8 : ℕ) + ((3 : ℕ) * i))))); /-> i : ℕ;  h : (cv fun k l => if Numerics.prec (Numerics.nH + i) = 0 then if l = 3 then if k = 0 then Real.sin (Real.pi * Numerics.spot i) else 0 else 0 else Numerics.num (8 + 3 * i) k l) = if Numerics.prec (Numerics.nH + i) = 0 then cc (Real.sin (Real.pi * Numerics.spot i)) 0 else cv (Numerics.num (8 + 3 * i)) -/ exact cv_of h fun k l => rfl

lemma spotTest_def : ∀ i : ℕ, ∀ e : ℕ, cv (Numerics.spotTest i e) = (if (e = (0 : ℕ)) then ((Complex.ofReal (1 : ℝ)) - (((cv (Numerics.bigPi)) * (cv (Numerics.num ((6 : ℕ) + ((3 : ℕ) * i))))) * Complex.I)) else (if (e = (1 : ℕ)) then (Complex.ofReal (0 : ℝ)) else (((cv (Numerics.bigPi)) * (cv (Numerics.guess i))) * Complex.I))) := by intro i e; have h := (cv_whole (cv_tidy (cv_ite (e = (0 : ℕ)) (cv_sub (cv_lit (1 : ℝ)) (cv_rot (cv_mul (cv_ref (Numerics.bigPi)) (cv_ref (Numerics.num ((6 : ℕ) + ((3 : ℕ) * i))))))) (cv_ite (e = (1 : ℕ)) (cv_lit (0 : ℝ)) (cv_rot (cv_mul (cv_ref (Numerics.bigPi)) (cv_ref (Numerics.guess i)))))) (cv_lit (1 : ℝ)) (Numerics.spotTestL0 i e) (Numerics.spotTestL1 i e) (Numerics.spotTestL2 i e))); /-> i e : ℕ -/ exact cv_of h fun k l => rfl

lemma bigSpot_def : ∀ i : ℕ, cv (Numerics.bigSpot i) = ((cv (Numerics.guess i)) + (cc (Numerics.clamp (600 : ℕ) ((Numerics.spot i) - (Complex.re (cv (Numerics.guess i)))) (if ((Numerics.prec (Numerics.nH + i)) = (0 : ℕ)) then (1 : ℝ) else (waveW (Numerics.prec (Numerics.nH + i)) Numerics.nW (0 : ℕ) (Numerics.spotTest i)))) (0 : ℝ))) := by intro i; have h := (cv_add (cv_ref (Numerics.guess i)) (cv_low (Numerics.clamp (600 : ℕ) ((Numerics.spot i) - (Complex.re (cv (Numerics.guess i)))) (if ((Numerics.prec (Numerics.nH + i)) = (0 : ℕ)) then (1 : ℝ) else (waveW (Numerics.prec (Numerics.nH + i)) Numerics.nW (0 : ℕ) (Numerics.spotTest i)))) (0 : ℝ))); /-> i : ℕ -/ exact cv_of h fun k l => rfl

lemma sineTest_def : ∀ i : ℕ, ∀ e : ℕ, cv (Numerics.sineTest i e) = (if (e = (0 : ℕ)) then (-((Complex.ofReal (1 : ℝ)) * Complex.I)) else (if (e = (1 : ℕ)) then (-(cv (Numerics.guessSine i))) else (((cv (Numerics.bigPi)) * (cv (Numerics.bigSpot i))) * Complex.I))) := by intro i e; have h := (cv_whole (cv_tidy (cv_ite (e = (0 : ℕ)) (cv_neg (cv_rot (cv_lit (1 : ℝ)))) (cv_ite (e = (1 : ℕ)) (cv_neg (cv_ref (Numerics.guessSine i))) (cv_rot (cv_mul (cv_ref (Numerics.bigPi)) (cv_ref (Numerics.bigSpot i)))))) (cv_lit (1 : ℝ)) (Numerics.sineTestL0 i e) (Numerics.sineTestL1 i e) (Numerics.sineTestL2 i e))); exact cv_of h fun k l => rfl

lemma bigSine_def : ∀ i : ℕ, cv (Numerics.bigSine i) = ((cv (Numerics.guessSine i)) + (cc (Numerics.clamp (600 : ℕ) ((Real.sin (Real.pi * (Numerics.spot i))) - (Complex.re (cv (Numerics.guessSine i)))) (if ((Numerics.prec (Numerics.nH + i)) = (0 : ℕ)) then (1 : ℝ) else (waveW (Numerics.prec (Numerics.nH + i)) Numerics.nW (0 : ℕ) (Numerics.sineTest i)))) (0 : ℝ))) := by intro i; have h := (cv_add (cv_ref (Numerics.guessSine i)) (cv_low (Numerics.clamp (600 : ℕ) ((Real.sin (Real.pi * (Numerics.spot i))) - (Complex.re (cv (Numerics.guessSine i)))) (if ((Numerics.prec (Numerics.nH + i)) = (0 : ℕ)) then (1 : ℝ) else (waveW (Numerics.prec (Numerics.nH + i)) Numerics.nW (0 : ℕ) (Numerics.sineTest i)))) (0 : ℝ))); exact cv_of h fun k l => rfl

lemma step_def : ∀ j : ℕ, ∀ e : ℕ, cv (Numerics.step j e) = rp (if (j = (0 : ℕ)) then (if (e = (0 : ℕ)) then (Complex.ofReal (1 : ℝ)) else (Complex.ofReal (0 : ℝ))) else ((rp (cv (Numerics.turn (0 : ℕ))) * (cv (Numerics.step (j - (1 : ℕ)) e))) - (Complex.ofReal (Numerics.sg e) * (rp (cv (Numerics.turn (1 : ℕ))) * (cv (Numerics.step (j - (1 : ℕ)) ((1 : ℕ) - e))))))) := by intro j e; have h := (cv_whole (cv_recur (cv_ite (j = (0 : ℕ)) (cv_ite (e = (0 : ℕ)) (cv_lit (1 : ℝ)) (cv_lit (0 : ℝ))) (cv_sub (cv_rmul (cv_ref (Numerics.turn (0 : ℕ))) (cv_ref (Numerics.step (j - (1 : ℕ)) e))) (cv_scale (Numerics.sg e) (cv_rmul (cv_ref (Numerics.turn (1 : ℕ))) (cv_ref (Numerics.step (j - (1 : ℕ)) ((1 : ℕ) - e))))))) (cv_lit (1 : ℝ)))); /-> j e : ℕ -/ exact cv_of h fun k l => Numerics.step.eq_1 j e k l

lemma stride_def : ∀ j : ℕ, ∀ e : ℕ, cv (Numerics.stride j e) = rp (if (j = (0 : ℕ)) then (if (e = (0 : ℕ)) then (Complex.ofReal (1 : ℝ)) else (Complex.ofReal (0 : ℝ))) else ((rp (cv (Numerics.step (128 : ℕ) (0 : ℕ))) * (cv (Numerics.stride (j - (1 : ℕ)) e))) - (Complex.ofReal (Numerics.sg e) * (rp (cv (Numerics.step (128 : ℕ) (1 : ℕ))) * (cv (Numerics.stride (j - (1 : ℕ)) ((1 : ℕ) - e))))))) := by intro j e; have h := (cv_whole (cv_recur (cv_ite (j = (0 : ℕ)) (cv_ite (e = (0 : ℕ)) (cv_lit (1 : ℝ)) (cv_lit (0 : ℝ))) (cv_sub (cv_rmul (cv_ref (Numerics.step (128 : ℕ) (0 : ℕ))) (cv_ref (Numerics.stride (j - (1 : ℕ)) e))) (cv_scale (Numerics.sg e) (cv_rmul (cv_ref (Numerics.step (128 : ℕ) (1 : ℕ))) (cv_ref (Numerics.stride (j - (1 : ℕ)) ((1 : ℕ) - e))))))) (cv_lit (1 : ℝ)))); exact cv_of h fun k l => Numerics.stride.eq_1 j e k l

lemma rootT_def : ∀ j : ℕ, cv (Numerics.rootT j) = (((cv (Numerics.step (j % (128 : ℕ)) (0 : ℕ))) + ((cv (Numerics.step (j % (128 : ℕ)) (1 : ℕ))) * Complex.I)) * ((cv (Numerics.stride (j / (128 : ℕ)) (0 : ℕ))) + ((cv (Numerics.stride (j / (128 : ℕ)) (1 : ℕ))) * Complex.I))) := by intro j; have h := (cv_whole (cv_tidy (cv_mul (cv_add (cv_ref (Numerics.step (j % (128 : ℕ)) (0 : ℕ))) (cv_rot (cv_ref (Numerics.step (j % (128 : ℕ)) (1 : ℕ))))) (cv_add (cv_ref (Numerics.stride (j / (128 : ℕ)) (0 : ℕ))) (cv_rot (cv_ref (Numerics.stride (j / (128 : ℕ)) (1 : ℕ)))))) (cv_lit (1 : ℝ)) (Numerics.rootTL0 j) (Numerics.rootTL1 j) (Numerics.rootTL2 j))); /-> j : ℕ -/ exact cv_of h fun k l => rfl

lemma root_def : ∀ j : ℕ, cv (Numerics.root j) = (cv (Numerics.rootT j)) := by intro j; have h := (cv_ref (Numerics.rootT j)); /-> j : ℕ;  h : cv (Numerics.rootT j) = cv (Numerics.rootT j) -/ exact cv_of h fun k l => rfl

lemma expPi_def : ∀ j : ℕ, cv (Numerics.expPi j) = rp (if (j = (0 : ℕ)) then (Complex.ofReal (1 : ℝ)) else (Complex.ofReal Numerics.rad * (rp (cv (Numerics.expPi (j - (1 : ℕ)))) * (cv (Numerics.bigPi))))) / rp (Complex.ofReal ((Nat.cast (max j (1 : ℕ)) : ℝ))) := by intro j; have h := (cv_recur (cv_ite (j = (0 : ℕ)) (cv_lit (1 : ℝ)) (cv_scale Numerics.rad (cv_rmul (cv_ref (Numerics.expPi (j - (1 : ℕ)))) (cv_ref (Numerics.bigPi))))) (cv_lit ((Nat.cast (max j (1 : ℕ)) : ℝ)))); exact cv_of h fun k l => Numerics.expPi.eq_1 j k l

lemma modes_def : ∀ e : ℕ, ∀ j : ℕ, cv (Numerics.modes e j) = (if (e < (2 : ℕ)) then (cv (Numerics.numV e j)) else (cv (Numerics.expPi j))) := by intro e j; have h := (cv_ite (e < (2 : ℕ)) (cv_ref (Numerics.numV e j)) (cv_ref (Numerics.expPi j))); /-> e j : ℕ;  h : (cv fun k l => if e < 2 then Numerics.numV e j k l else Numerics.expPi j k l) = if e < 2 then cv (Numerics.numV e j) else cv (Numerics.expPi j) -/ exact cv_of h fun k l => rfl

lemma folding_def : ∀ e : ℕ, ∀ u : ℕ, ∀ b : ℕ, cv (Numerics.folding e u b) = (∑ a ∈ Finset.range Numerics.nV, (rp (cv (Numerics.modes e (((32 : ℕ) * a) + b))) * (cv (Numerics.root (((((2 : ℕ) * u) + (1 : ℕ)) * ((32 : ℕ) * a)) % ((8 : ℕ) * Numerics.nH)))))) := by intro e u b; have h := (cv_sum Numerics.nV fun a : ℕ => (cv_rmul (cv_ref (Numerics.modes e (((32 : ℕ) * a) + b))) (cv_ref (Numerics.root (((((2 : ℕ) * u) + (1 : ℕ)) * ((32 : ℕ) * a)) % ((8 : ℕ) * Numerics.nH)))))); /-> e u b : ℕ -/ exact cv_of h fun k l => rfl

lemma folded_def : ∀ e : ℕ, ∀ u : ℕ, ∀ b : ℕ, cv (Numerics.folded e u b) = (cv (Numerics.folding e u b)) := by intro e u b; have h := (cv_whole (cv_tidy (cv_ref (Numerics.folding e u b)) (cv_lit (1 : ℝ)) (Numerics.foldedL0 e u b) (Numerics.foldedL1 e u b) (Numerics.foldedL2 e u b))); exact cv_of h fun k l => rfl

lemma circling_def : ∀ e : ℕ, ∀ i : ℕ, ∀ s : ℕ, cv (Numerics.circling e i s) = (∑ b ∈ Finset.range (32 : ℕ), ((cv (Numerics.folded e (i % Numerics.nU) b)) * (cv (Numerics.root (((((2 : ℕ) * (i + ((((2 : ℕ) * s) + (e / (2 : ℕ))) * Numerics.nH))) + (1 : ℕ)) * b) % ((8 : ℕ) * Numerics.nH)))))) := by intro e i s; have h := (cv_sum (32 : ℕ) fun b : ℕ => (cv_mul (cv_ref (Numerics.folded e (i % Numerics.nU) b)) (cv_ref (Numerics.root (((((2 : ℕ) * (i + ((((2 : ℕ) * s) + (e / (2 : ℕ))) * Numerics.nH))) + (1 : ℕ)) * b) % ((8 : ℕ) * Numerics.nH)))))); /-> e i s : ℕ -/ exact cv_of h fun k l => rfl

lemma circle_def : ∀ e : ℕ, ∀ i : ℕ, ∀ s : ℕ, cv (Numerics.circle e i s) = (cv (Numerics.circling e i s)) := by intro e i s; have h := (cv_whole (cv_tidy (cv_ref (Numerics.circling e i s)) (cv_lit (1 : ℝ)) (Numerics.circleL0 e i s) (Numerics.circleL1 e i s) (Numerics.circleL2 e i s))); exact cv_of h fun k l => rfl

lemma delta_def : ∀ i : ℕ, cv (Numerics.delta i) = (if (i < Numerics.nH) then (Complex.ofReal Numerics.rad * (cv (Numerics.root (((2 : ℕ) * i) + (1 : ℕ))))) else (cv (Numerics.bigSpot (i - Numerics.nH)))) := by intro i; have h := (cv_ite (i < Numerics.nH) (cv_scale Numerics.rad (cv_ref (Numerics.root (((2 : ℕ) * i) + (1 : ℕ))))) (cv_ref (Numerics.bigSpot (i - Numerics.nH)))); /-> i : ℕ;  h : (cv fun k l => if i < Numerics.nH then Numerics.rad * Numerics.root (2 * i + 1) k l else Numerics.bigSpot (i - Numerics.nH) k l) = if i < Numerics.nH then ↑Numerics.rad * cv (Numerics.root (2 * i + 1)) else cv (Numerics.bigSpot (i - Numerics.nH)) -/ exact cv_of h fun k l => rfl

lemma phase_def : ∀ i : ℕ, ∀ s : ℕ, cv (Numerics.phase i s) = ((cv (Numerics.circle (2 : ℕ) i s)) + (cc (Numerics.clamp (600 : ℕ) (((Real.exp (-(((Numerics.sg s) * Real.pi) * (Complex.im (cv (Numerics.delta i)))))) * (Real.cos (((Numerics.sg s) * Real.pi) * (Complex.re (cv (Numerics.delta i)))))) - (Complex.re (cv (Numerics.circle (2 : ℕ) i s)))) Numerics.cutoff) (Numerics.clamp (600 : ℕ) (((Real.exp (-(((Numerics.sg s) * Real.pi) * (Complex.im (cv (Numerics.delta i)))))) * (Real.sin (((Numerics.sg s) * Real.pi) * (Complex.re (cv (Numerics.delta i)))))) - (Complex.im (cv (Numerics.circle (2 : ℕ) i s)))) Numerics.cutoff))) := by intro i s; have h := (cv_add (cv_ref (Numerics.circle (2 : ℕ) i s)) (cv_low (Numerics.clamp (600 : ℕ) (((Real.exp (-(((Numerics.sg s) * Real.pi) * (Complex.im (cv (Numerics.delta i)))))) * (Real.cos (((Numerics.sg s) * Real.pi) * (Complex.re (cv (Numerics.delta i)))))) - (Complex.re (cv (Numerics.circle (2 : ℕ) i s)))) Numerics.cutoff) (Numerics.clamp (600 : ℕ) (((Real.exp (-(((Numerics.sg s) * Real.pi) * (Complex.im (cv (Numerics.delta i)))))) * (Real.sin (((Numerics.sg s) * Real.pi) * (Complex.re (cv (Numerics.delta i)))))) - (Complex.im (cv (Numerics.circle (2 : ℕ) i s)))) Numerics.cutoff))); /-> i s : ℕ -/ exact cv_of h fun k l => rfl

lemma sine_def : ∀ i : ℕ, cv (Numerics.sine i) = (if (i < Numerics.nH) then (Complex.ofReal ((1 : ℝ) / (2 : ℝ)) * (((cv (Numerics.phase i (1 : ℕ))) - (cv (Numerics.phase i (0 : ℕ)))) * Complex.I)) else (cv (Numerics.bigSine (i - Numerics.nH)))) := by intro i; have h := (cv_ite (i < Numerics.nH) (cv_scale ((1 : ℝ) / (2 : ℝ)) (cv_rot (cv_sub (cv_ref (Numerics.phase i (1 : ℕ))) (cv_ref (Numerics.phase i (0 : ℕ)))))) (cv_ref (Numerics.bigSine (i - Numerics.nH)))); /-> i : ℕ;  h : (cv fun k l => if i < Numerics.nH then 1 / 2 * if k = 0 then -(Numerics.phase i 1 1 l - Numerics.phase i 0 1 l) else Numerics.phase i 1 0 l - Numerics.phase i 0 0 l else Numerics.bigSine (i - Numerics.nH) k l) = if i < Numerics.nH then ↑(1 / 2) * ((cv (Numerics.phase i 1) - cv (Numerics.phase i 0)) * Complex.I) else cv (Numerics.bigSine (i - Numerics.nH)) -/ exact cv_of h fun k l => rfl

lemma under_def : ∀ i : ℕ, cv (Numerics.under i) = (rp (cv (Numerics.bigPi)) * (cv (Numerics.sine i))) := by intro i; have h := (cv_whole (cv_tidy (cv_rmul (cv_ref (Numerics.bigPi)) (cv_ref (Numerics.sine i))) (cv_lit (1 : ℝ)) (Numerics.underL0 i) (Numerics.underL1 i) (Numerics.underL2 i))); exact cv_of h fun k l => rfl

lemma square_def : ∀ i : ℕ, cv (Numerics.square i) = ((cv (Numerics.under i)) * ((starRingEnd ℂ) (cv (Numerics.under i)))) := by intro i; have h := (cv_whole (cv_tidy (cv_mul (cv_ref (Numerics.under i)) (cv_conj (cv_ref (Numerics.under i)))) (cv_lit (1 : ℝ)) (Numerics.squareL0 i) (Numerics.squareL1 i) (Numerics.squareL2 i))); exact cv_of h fun k l => rfl

lemma tangent_def : ∀ i : ℕ, cv (Numerics.tangent i) = ((Complex.ofReal ((-(1 : ℝ)) / (2 : ℝ)) * ((cv (Numerics.phase i (0 : ℕ))) + (cv (Numerics.phase i (1 : ℕ))))) * ((starRingEnd ℂ) (cv (Numerics.under i)))) / rp (cv (Numerics.square i)) := by intro i; have h := (cv_tidy (cv_mul (cv_scale ((-(1 : ℝ)) / (2 : ℝ)) (cv_add (cv_ref (Numerics.phase i (0 : ℕ))) (cv_ref (Numerics.phase i (1 : ℕ))))) (cv_conj (cv_ref (Numerics.under i)))) (cv_ref (Numerics.square i)) (Numerics.tangentL0 i) (Numerics.tangentL1 i) (Numerics.tangentL2 i)); exact cv_of h fun k l => rfl

lemma node_def : ∀ i : ℕ, cv (Numerics.node i) = (if (i < Numerics.nH) then (cv (Numerics.tangent i)) else (cv (Numerics.num ((6 : ℕ) + ((3 : ℕ) * (i - Numerics.nH)))))) := by intro i; have h := (cv_ite (i < Numerics.nH) (cv_ref (Numerics.tangent i)) (cv_ref (Numerics.num ((6 : ℕ) + ((3 : ℕ) * (i - Numerics.nH)))))); /-> i : ℕ;  h : (cv fun k l => if i < Numerics.nH then Numerics.tangent i k l else Numerics.num (6 + 3 * (i - Numerics.nH)) k l) = if i < Numerics.nH then cv (Numerics.tangent i) else cv (Numerics.num (6 + 3 * (i - Numerics.nH))) -/ exact cv_of h fun k l => rfl

lemma alpha_def : ∀ e : ℕ, cv (Numerics.alpha e) = (if (e = (0 : ℕ)) then (Complex.ofReal ((((1 : ℝ)) ^ (2 : ℕ)) - (((4 : ℝ)) ^ (2 : ℕ)))) else (Complex.ofReal ((((3 : ℝ)) ^ (2 : ℕ)) - (((4 : ℝ)) ^ (2 : ℕ))))) / rp (if (e = (0 : ℕ)) then (Complex.ofReal (((4 : ℝ)) ^ (2 : ℕ))) else (Complex.ofReal (((4 : ℝ)) ^ (2 : ℕ)))) := by intro e; have h := (cv_tidy (cv_ite (e = (0 : ℕ)) (cv_lit ((((1 : ℝ)) ^ (2 : ℕ)) - (((4 : ℝ)) ^ (2 : ℕ)))) (cv_lit ((((3 : ℝ)) ^ (2 : ℕ)) - (((4 : ℝ)) ^ (2 : ℕ))))) (cv_ite (e = (0 : ℕ)) (cv_lit (((4 : ℝ)) ^ (2 : ℕ))) (cv_lit (((4 : ℝ)) ^ (2 : ℕ)))) (Numerics.alphaL0 e) (Numerics.alphaL1 e) (Numerics.alphaL2 e)); exact cv_of h fun k l => rfl

lemma beta_def : cv (Numerics.beta) = ((cv (Numerics.alpha (0 : ℕ))) - (cv (Numerics.alpha (1 : ℕ)))) := by have h := (cv_sub (cv_ref (Numerics.alpha (0 : ℕ))) (cv_ref (Numerics.alpha (1 : ℕ)))); /-> h : (cv fun k l => Numerics.alpha 0 k l - Numerics.alpha 1 k l) = cv (Numerics.alpha 0) - cv (Numerics.alpha 1) -/ exact cv_of h fun k l => rfl

lemma odd_def : ∀ i : ℕ, ∀ e : ℕ, cv (Numerics.odd i e) = (if (e = (0 : ℕ)) then ((cv (Numerics.delta i)) + ((cv (Numerics.alpha (0 : ℕ))) * (cv (Numerics.node i)))) else (if (e = (1 : ℕ)) then ((-(cv (Numerics.delta i))) - ((cv (Numerics.alpha (1 : ℕ))) * (cv (Numerics.node i)))) else (if (e = (2 : ℕ)) then ((cv (Numerics.beta)) * (cv (Numerics.node i))) else ((cv (Numerics.num (0 : ℕ))) * (cv (Numerics.node i)))))) := by intro i e; have h := (cv_whole (cv_tidy (cv_ite (e = (0 : ℕ)) (cv_add (cv_ref (Numerics.delta i)) (cv_mul (cv_ref (Numerics.alpha (0 : ℕ))) (cv_ref (Numerics.node i)))) (cv_ite (e = (1 : ℕ)) (cv_sub (cv_neg (cv_ref (Numerics.delta i))) (cv_mul (cv_ref (Numerics.alpha (1 : ℕ))) (cv_ref (Numerics.node i)))) (cv_ite (e = (2 : ℕ)) (cv_mul (cv_ref (Numerics.beta)) (cv_ref (Numerics.node i))) (cv_mul (cv_ref (Numerics.num (0 : ℕ))) (cv_ref (Numerics.node i)))))) (cv_lit (1 : ℝ)) (Numerics.oddL0 i e) (Numerics.oddL1 i e) (Numerics.oddL2 i e))); exact cv_of h fun k l => rfl

lemma par_def : ∀ i : ℕ, ∀ s : ℕ, ∀ e : ℕ, cv (Numerics.par i s e) = ((Complex.ofReal (if (e < (2 : ℕ)) then ((1 : ℝ) / (2 : ℝ)) else (if (e = (2 : ℕ)) then ((2 : ℝ)) else (0 : ℝ)))) + (Complex.ofReal (Numerics.sg s) * (cv (Numerics.odd i e)))) := by intro i s e; have h := (cv_add (cv_lit (if (e < (2 : ℕ)) then ((1 : ℝ) / (2 : ℝ)) else (if (e = (2 : ℕ)) then ((2 : ℝ)) else (0 : ℝ)))) (cv_scale (Numerics.sg s) (cv_ref (Numerics.odd i e)))); /-> i s e : ℕ;  h : (cv fun k l => (if k = 0 then if l = 0 then if e < 2 then 1 / 2 else if e = 2 then 2 else 0 else 0 else 0) + Numerics.sg s * Numerics.odd i e k l) = ↑(if e < 2 then 1 / 2 else if e = 2 then 2 else 0) + ↑(Numerics.sg s) * cv (Numerics.odd i e) -/ exact cv_of h fun k l => rfl

lemma exp6_def : ∀ j : ℕ, cv (Numerics.exp6 j) = rp (if (j = (0 : ℕ)) then (Complex.ofReal (1 : ℝ)) else (Complex.ofReal (6 : ℝ) * (cv (Numerics.exp6 (j - (1 : ℕ)))))) / rp (Complex.ofReal ((Nat.cast (max j (1 : ℕ)) : ℝ))) := by intro j; have h := (cv_recur (cv_ite (j = (0 : ℕ)) (cv_lit (1 : ℝ)) (cv_scale (6 : ℝ) (cv_ref (Numerics.exp6 (j - (1 : ℕ)))))) (cv_lit ((Nat.cast (max j (1 : ℕ)) : ℝ)))); exact cv_of h fun k l => Numerics.exp6.eq_1 j k l

lemma exp48_def : ∀ j : ℕ, cv (Numerics.exp48 j) = rp (if (j = (0 : ℕ)) then (Complex.ofReal (1 : ℝ)) else (Complex.ofReal (-(48 : ℝ)) * (cv (Numerics.exp48 (j - (1 : ℕ)))))) / rp (Complex.ofReal ((Nat.cast (max j (1 : ℕ)) : ℝ))) := …  -- left out, as it's much like another proof

lemma even_def : ∀ n : ℕ, cv (Numerics.even n) = rp (if (n = (0 : ℕ)) then (Complex.ofReal (6 : ℝ)) else ((Complex.ofReal (3 : ℝ) * (cv (Numerics.exp6 ((2 : ℕ) * n)))) - (∑ j ∈ Finset.range n, (rp (cv (Numerics.exp6 (((2 : ℕ) * (n - j)) + (1 : ℕ)))) * (cv (Numerics.even j)))))) / rp (Complex.ofReal (6 : ℝ)) := by intro n; have h := (cv_recur (cv_ite (n = (0 : ℕ)) (cv_lit (6 : ℝ)) (cv_sub (cv_scale (3 : ℝ) (cv_ref (Numerics.exp6 ((2 : ℕ) * n)))) (cv_sum n fun j : ℕ => (cv_rmul (cv_ref (Numerics.exp6 (((2 : ℕ) * (n - j)) + (1 : ℕ)))) (cv_ref (Numerics.even j)))))) (cv_lit (6 : ℝ))); /-> n : ℕ -/ exact cv_of h fun k l => Numerics.even.eq_1 n k l

lemma decay_def : ∀ j : ℕ, cv (Numerics.decay j) = rp (if (j = (0 : ℕ)) then (Complex.ofReal (6 : ℝ)) else (Complex.ofReal ((Nat.cast j : ℝ)) * (cv (Numerics.decay (j - (1 : ℕ)))))) / rp (Complex.ofReal ((6 : ℝ) * Numerics.mid)) := by intro j; have h := (cv_recur (cv_ite (j = (0 : ℕ)) (cv_lit (6 : ℝ)) (cv_scale ((Nat.cast j : ℝ)) (cv_ref (Numerics.decay (j - (1 : ℕ)))))) (cv_lit ((6 : ℝ) * Numerics.mid))); exact cv_of h fun k l => Numerics.decay.eq_1 j k l

lemma inner_def : ∀ j : ℕ, cv (Numerics.inner j) = (((if (j = (0 : ℕ)) then (Complex.ofReal (0 : ℝ)) else (cv (Numerics.decay (j - (1 : ℕ))))) + (Complex.ofReal (3 : ℝ) * (cv (Numerics.decay j)))) + (∑ n ∈ Finset.range Numerics.nS, (rp (cv (Numerics.decay ((((2 : ℕ) * n) + (1 : ℕ)) + j))) * (cv (Numerics.even (n + (1 : ℕ))))))) := by intro j; have h := (cv_add (cv_add (cv_ite (j = (0 : ℕ)) (cv_lit (0 : ℝ)) (cv_ref (Numerics.decay (j - (1 : ℕ))))) (cv_scale (3 : ℝ) (cv_ref (Numerics.decay j)))) (cv_sum Numerics.nS fun n : ℕ => (cv_rmul (cv_ref (Numerics.decay ((((2 : ℕ) * n) + (1 : ℕ)) + j))) (cv_ref (Numerics.even (n + (1 : ℕ))))))); exact cv_of h fun k l => rfl

lemma rateT_def : ∀ j : ℕ, cv (Numerics.rateT j) = (Complex.ofReal (4 : ℝ) * (rp (cv (Numerics.exp48 j)) * (cv (Numerics.inner j)))) / rp (Complex.ofReal (3 : ℝ)) := by intro j; have h := (cv_tidy (cv_scale (4 : ℝ) (cv_rmul (cv_ref (Numerics.exp48 j)) (cv_ref (Numerics.inner j)))) (cv_lit (3 : ℝ)) (Numerics.rateTL0 j) (Numerics.rateTL1 j) (Numerics.rateTL2 j)); exact cv_of h fun k l => rfl

lemma rate_def : ∀ j : ℕ, cv (Numerics.rate j) = (cv (Numerics.rateT j)) := by intro j; have h := (cv_ref (Numerics.rateT j)); /-> j : ℕ;  h : cv (Numerics.rateT j) = cv (Numerics.rateT j) -/ exact cv_of h fun k l => rfl

lemma taylor_def : ∀ n : ℕ, cv (Numerics.taylor n) = rp (if (n = (0 : ℕ)) then (Complex.ofReal (1 : ℝ)) else (∑ j ∈ Finset.range n, (rp (cv (Numerics.rate ((n - (1 : ℕ)) - j))) * (cv (Numerics.taylor j))))) / rp (Complex.ofReal ((Nat.cast (max n (1 : ℕ)) : ℝ))) := by intro n; have h := (cv_recur (cv_ite (n = (0 : ℕ)) (cv_lit (1 : ℝ)) (cv_sum n fun j : ℕ => (cv_rmul (cv_ref (Numerics.rate ((n - (1 : ℕ)) - j))) (cv_ref (Numerics.taylor j))))) (cv_lit ((Nat.cast (max n (1 : ℕ)) : ℝ)))); exact cv_of h fun k l => Numerics.taylor.eq_1 n k l

lemma linear_def : ∀ e : ℕ, ∀ j : ℕ, ∀ d : ℕ, cv (Numerics.linear e j d) = (if (e = (0 : ℕ)) then (if (j < Numerics.nK) then (if (d = (0 : ℕ)) then (Complex.ofReal Numerics.unit * ((cv (Numerics.num ((6 : ℕ) + ((3 : ℕ) * j)))) * (cv (Numerics.num ((6 : ℕ) + ((3 : ℕ) * j)))))) else (-(cv (Numerics.num ((6 : ℕ) + ((3 : ℕ) * j)))))) else (Complex.ofReal ((Nat.cast ((1 : ℕ) - d) : ℝ)))) else (if (j < Numerics.nR) then (if (d = (0 : ℕ)) then (Complex.ofReal (Numerics.unit * ((Nat.cast (j + (2 : ℕ)) : ℝ)))) else (cv (Numerics.beta))) else (Complex.ofReal ((Nat.cast ((1 : ℕ) - d) : ℝ))))) / rp (if (e = (0 : ℕ)) then (if (j < Numerics.nK) then (Complex.ofReal Numerics.unit * ((cv (Numerics.num ((6 : ℕ) + ((3 : ℕ) * j)))) * (cv (Numerics.num ((6 : ℕ) + ((3 : ℕ) * j)))))) else (Complex.ofReal (1 : ℝ))) else (if (j < Numerics.nR) then (Complex.ofReal (Numerics.unit * ((Nat.cast (j + (1 : ℕ)) : ℝ)))) else (Complex.ofReal (1 : ℝ)))) := by intro e j d; have h := (cv_tidy (cv_ite (e = (0 : ℕ)) (cv_ite (j < Numerics.nK) (cv_ite (d = (0 : ℕ)) (cv_scale Numerics.unit (cv_mul (cv_ref (Numerics.num ((6 : ℕ) + ((3 : ℕ) * j)))) (cv_ref (Numerics.num ((6 : ℕ) + ((3 : ℕ) * j)))))) (cv_neg (cv_ref (Numerics.num ((6 : ℕ) + ((3 : ℕ) * j)))))) (cv_lit ((Nat.cast ((1 : ℕ) - d) : ℝ)))) (cv_ite (j < Numerics.nR) (cv_ite (d = (0 : ℕ)) (cv_lit (Numerics.unit * ((Nat.cast (j + (2 : ℕ)) : ℝ)))) (cv_ref (Numerics.beta))) (cv_lit ((Nat.cast ((1 : ℕ) - d) : ℝ))))) (cv_ite (e = (0 : ℕ)) (cv_ite (j < Numerics.nK) (cv_scale Numerics.unit (cv_mul (cv_ref (Numerics.num ((6 : ℕ) + ((3 : ℕ) * j)))) (cv_ref (Numerics.num ((6 : ℕ) + ((3 : ℕ) * j)))))) (cv_lit (1 : ℝ))) (cv_ite (j < Numerics.nR) (cv_lit (Numerics.unit * ((Nat.cast (j + (1 : ℕ)) : ℝ)))) (cv_lit (1 : ℝ)))) (Numerics.linearL0 e j d) (Numerics.linearL1 e j d) (Numerics.linearL2 e j d)); /-> e j d : ℕ -/ exact cv_of h fun k l => rfl

lemma tree_def : ∀ t : ℕ, ∀ e : ℕ, ∀ n : ℕ, cv (Numerics.tree t e n) = rp (if (t = (0 : ℕ)) then (cv (Numerics.linear e (n / (2 : ℕ)) (n % (2 : ℕ)))) else (∑ d ∈ Finset.range ((n % ((2 : ℕ) * ((2 : ℕ) ^ t))) + (1 : ℕ)), (if ((d < ((2 : ℕ) ^ t)) ∧ (((n % ((2 : ℕ) * ((2 : ℕ) ^ t))) - d) < ((2 : ℕ) ^ t))) then (rp (cv (Numerics.tree (t - (1 : ℕ)) e ((((2 : ℕ) * (n / ((2 : ℕ) * ((2 : ℕ) ^ t)))) * ((2 : ℕ) ^ t)) + d))) * (cv (Numerics.tree (t - (1 : ℕ)) e (((((2 : ℕ) * (n / ((2 : ℕ) * ((2 : ℕ) ^ t)))) + (1 : ℕ)) * ((2 : ℕ) ^ t)) + ((n % ((2 : ℕ) * ((2 : ℕ) ^ t))) - d))))) else (Complex.ofReal (0 : ℝ))))) := by intro t e n; have h := (cv_whole (cv_recur (cv_ite (t = (0 : ℕ)) (cv_ref (Numerics.linear e (n / (2 : ℕ)) (n % (2 : ℕ)))) (cv_sum ((n % ((2 : ℕ) * ((2 : ℕ) ^ t))) + (1 : ℕ)) fun d : ℕ => (cv_ite ((d < ((2 : ℕ) ^ t)) ∧ (((n % ((2 : ℕ) * ((2 : ℕ) ^ t))) - d) < ((2 : ℕ) ^ t))) (cv_rmul (cv_ref (Numerics.tree (t - (1 : ℕ)) e ((((2 : ℕ) * (n / ((2 : ℕ) * ((2 : ℕ) ^ t)))) * ((2 : ℕ) ^ t)) + d))) (cv_ref (Numerics.tree (t - (1 : ℕ)) e (((((2 : ℕ) * (n / ((2 : ℕ) * ((2 : ℕ) ^ t)))) + (1 : ℕ)) * ((2 : ℕ) ^ t)) + ((n % ((2 : ℕ) * ((2 : ℕ) ^ t))) - d))))) (cv_lit (0 : ℝ))))) (cv_lit (1 : ℝ)))); /-> t e n : ℕ -/ exact cv_of h fun k l => Numerics.tree.eq_1 t e n k l

lemma cf_def : ∀ f : ℕ, ∀ j : ℕ, cv (Numerics.cf f j) = (if (j < ((243 : ℕ) * (Numerics.length f))) then (if (f < (2 : ℕ)) then (cv (Numerics.taylor j)) else (if (f < (4 : ℕ)) then (cv (Numerics.numX (f - (2 : ℕ)) j)) else (if (j < ((2 : ℕ) * ((2 : ℕ) ^ Numerics.nT))) then (cv (Numerics.tree Numerics.nT (f - (4 : ℕ)) j)) else (Complex.ofReal (0 : ℝ))))) else (Complex.ofReal (0 : ℝ))) := by intro f j; have h := (cv_ite (j < ((243 : ℕ) * (Numerics.length f))) (cv_ite (f < (2 : ℕ)) (cv_ref (Numerics.taylor j)) (cv_ite (f < (4 : ℕ)) (cv_ref (Numerics.numX (f - (2 : ℕ)) j)) (cv_ite (j < ((2 : ℕ) * ((2 : ℕ) ^ Numerics.nT))) (cv_ref (Numerics.tree Numerics.nT (f - (4 : ℕ)) j)) (cv_lit (0 : ℝ))))) (cv_lit (0 : ℝ))); /-> f j : ℕ -/ exact cv_of h fun k l => rfl

lemma lead_def : ∀ i : ℕ, ∀ s : ℕ, cv (Numerics.lead i s) = ((cv (Numerics.par i s (1 : ℕ))) * (cv (Numerics.par i s (3 : ℕ)))) := by intro i s; have h := (cv_whole (cv_tidy (cv_mul (cv_ref (Numerics.par i s (1 : ℕ))) (cv_ref (Numerics.par i s (3 : ℕ)))) (cv_lit (1 : ℝ)) (Numerics.leadL0 i s) (Numerics.leadL1 i s) (Numerics.leadL2 i s))); exact cv_of h fun k l => rfl

lemma ext1_def : ∀ i : ℕ, ∀ s : ℕ, ∀ e : ℕ, ∀ n : ℕ, cv (Numerics.ext1 i s e n) = (if (e = (0 : ℕ)) then ((cv (Numerics.lead i s)) + (Complex.ofReal ((Nat.cast n : ℝ)) * (cv (Numerics.par i s (3 : ℕ))))) else (Complex.ofReal (if (e = (1 : ℕ)) then (1 : ℝ) else (if (e = (2 : ℕ)) then ((Nat.cast (n + (1 : ℕ)) : ℝ)) else (0 : ℝ))) * ((cv (Numerics.par i s (2 : ℕ))) + (Complex.ofReal ((Nat.cast n : ℝ)))))) := by intro i s e n; have h := (cv_ite (e = (0 : ℕ)) (cv_add (cv_ref (Numerics.lead i s)) (cv_scale ((Nat.cast n : ℝ)) (cv_ref (Numerics.par i s (3 : ℕ))))) (cv_scale (if (e = (1 : ℕ)) then (1 : ℝ) else (if (e = (2 : ℕ)) then ((Nat.cast (n + (1 : ℕ)) : ℝ)) else (0 : ℝ))) (cv_add (cv_ref (Numerics.par i s (2 : ℕ))) (cv_lit ((Nat.cast n : ℝ)))))); /-> i s e n : ℕ;  h : (cv fun k l => if e = 0 then Numerics.lead i s k l + ↑n * Numerics.par i s 3 k l else (if e = 1 then 1 else if e = 2 then ↑(n + 1) else 0) * (Numerics.par i s 2 k l + if k = 0 then if l = 0 then ↑n else 0 else 0)) = if e = 0 then cv (Numerics.lead i s) + ↑↑n * cv (Numerics.par i s 3) else ↑(if e = 1 then 1 else if e = 2 then ↑(n + 1) else 0) * (cv (Numerics.par i s 2) + ↑↑n) -/ exact cv_of h fun k l => rfl

lemma blk2_def : ∀ i : ℕ, ∀ s : ℕ, ∀ e : ℕ, ∀ n : ℕ, cv (Numerics.blk2 i s e n) = (if (n ≤ (Numerics.degree e (2 : ℕ))) then ((if (e = (0 : ℕ)) then (Complex.ofReal (0 : ℝ)) else (Complex.ofReal (if (e = (1 : ℕ)) then (1 : ℝ) else (Numerics.rising (n + (1 : ℕ)) (1 : ℕ))) * ((cv (Numerics.ext1 i s e n)) * (cv (Numerics.ext1 i s (1 : ℕ) (n + (1 : ℕ))))))) + (if (e = (1 : ℕ)) then (Complex.ofReal (0 : ℝ)) else ((cv (Numerics.ext1 i s (0 : ℕ) n)) * (if (e < (3 : ℕ)) then (cv (Numerics.ext1 i s e (n + (1 : ℕ)))) else ((cv (Numerics.ext1 i s (3 : ℕ) (n + (1 : ℕ)))) + (Complex.ofReal (1 : ℝ) * (cv (Numerics.ext1 i s (2 : ℕ) (n + (1 : ℕ)))))))))) else (Complex.ofReal (0 : ℝ))) := by intro i s e n; have h := (cv_whole (cv_tidy (cv_ite (n ≤ (Numerics.degree e (2 : ℕ))) (cv_add (cv_ite (e = (0 : ℕ)) (cv_lit (0 : ℝ)) (cv_scale (if (e = (1 : ℕ)) then (1 : ℝ) else (Numerics.rising (n + (1 : ℕ)) (1 : ℕ))) (cv_mul (cv_ref (Numerics.ext1 i s e n)) (cv_ref (Numerics.ext1 i s (1 : ℕ) (n + (1 : ℕ))))))) (cv_ite (e = (1 : ℕ)) (cv_lit (0 : ℝ)) (cv_mul (cv_ref (Numerics.ext1 i s (0 : ℕ) n)) (cv_ite (e < (3 : ℕ)) (cv_ref (Numerics.ext1 i s e (n + (1 : ℕ)))) (cv_add (cv_ref (Numerics.ext1 i s (3 : ℕ) (n + (1 : ℕ)))) (cv_scale (1 : ℝ) (cv_ref (Numerics.ext1 i s (2 : ℕ) (n + (1 : ℕ)))))))))) (cv_lit (0 : ℝ))) (cv_lit (1 : ℝ)) (Numerics.blk2L0 i s e n) (Numerics.blk2L1 i s e n) (Numerics.blk2L2 i s e n))); /-> i s e n : ℕ -/ exact cv_of h fun k l => rfl

lemma ext2_def : ∀ i : ℕ, ∀ s : ℕ, ∀ e : ℕ, ∀ n : ℕ, cv (Numerics.ext2 i s e n) = (∑ j ∈ Finset.range ((Numerics.degree e (2 : ℕ)) + (1 : ℕ)), (Complex.ofReal (Numerics.near (Numerics.degree e (2 : ℕ)) n j) * (cv (Numerics.blk2 i s e j)))) := by intro i s e n; have h := (cv_sum ((Numerics.degree e (2 : ℕ)) + (1 : ℕ)) fun j : ℕ => (cv_scale (Numerics.near (Numerics.degree e (2 : ℕ)) n j) (cv_ref (Numerics.blk2 i s e j)))); /-> i s e n : ℕ;  h : (cv fun k l => ∑ j ∈ Finset.range (Numerics.degree e 2 + 1), Numerics.near (Numerics.degree e 2) n j * Numerics.blk2 i s e j k l) = ∑ j ∈ Finset.range (Numerics.degree e 2 + 1), ↑(Numerics.near (Numerics.degree e 2) n j) * cv (Numerics.blk2 i s e j) -/ exact cv_of h fun k l => rfl

lemma blk4_def : ∀ i : ℕ, ∀ s : ℕ, ∀ e : ℕ, ∀ n : ℕ, cv (Numerics.blk4 i s e n) = (if (n ≤ (Numerics.degree e (4 : ℕ))) then ((if (e = (0 : ℕ)) then (Complex.ofReal (0 : ℝ)) else (Complex.ofReal (if (e = (1 : ℕ)) then (1 : ℝ) else (Numerics.rising (n + (2 : ℕ)) (2 : ℕ))) * ((cv (Numerics.ext2 i s e n)) * (cv (Numerics.ext2 i s (1 : ℕ) (n + (2 : ℕ))))))) + (if (e = (1 : ℕ)) then (Complex.ofReal (0 : ℝ)) else ((cv (Numerics.ext2 i s (0 : ℕ) n)) * (if (e < (3 : ℕ)) then (cv (Numerics.ext2 i s e (n + (2 : ℕ)))) else ((cv (Numerics.ext2 i s (3 : ℕ) (n + (2 : ℕ)))) + (Complex.ofReal (2 : ℝ) * (cv (Numerics.ext2 i s (2 : ℕ) (n + (2 : ℕ)))))))))) else (Complex.ofReal (0 : ℝ))) := …  -- left out, as it's much like another proof

lemma ext4_def : ∀ i : ℕ, ∀ s : ℕ, ∀ e : ℕ, ∀ n : ℕ, cv (Numerics.ext4 i s e n) = (∑ j ∈ Finset.range ((Numerics.degree e (4 : ℕ)) + (1 : ℕ)), (Complex.ofReal (Numerics.near (Numerics.degree e (4 : ℕ)) n j) * (cv (Numerics.blk4 i s e j)))) := …  -- left out, as it's much like another proof

lemma blk8_def : ∀ i : ℕ, ∀ s : ℕ, ∀ e : ℕ, ∀ n : ℕ, cv (Numerics.blk8 i s e n) = (if (n ≤ (Numerics.degree e (8 : ℕ))) then ((if (e = (0 : ℕ)) then (Complex.ofReal (0 : ℝ)) else (Complex.ofReal (if (e = (1 : ℕ)) then (1 : ℝ) else (Numerics.rising (n + (4 : ℕ)) (4 : ℕ))) * ((cv (Numerics.ext4 i s e n)) * (cv (Numerics.ext4 i s (1 : ℕ) (n + (4 : ℕ))))))) + (if (e = (1 : ℕ)) then (Complex.ofReal (0 : ℝ)) else ((cv (Numerics.ext4 i s (0 : ℕ) n)) * (if (e < (3 : ℕ)) then (cv (Numerics.ext4 i s e (n + (4 : ℕ)))) else ((cv (Numerics.ext4 i s (3 : ℕ) (n + (4 : ℕ)))) + (Complex.ofReal (4 : ℝ) * (cv (Numerics.ext4 i s (2 : ℕ) (n + (4 : ℕ)))))))))) else (Complex.ofReal (0 : ℝ))) := …  -- left out, as it's much like another proof

lemma ext8_def : ∀ i : ℕ, ∀ s : ℕ, ∀ e : ℕ, ∀ n : ℕ, cv (Numerics.ext8 i s e n) = (∑ j ∈ Finset.range ((Numerics.degree e (8 : ℕ)) + (1 : ℕ)), (Complex.ofReal (Numerics.near (Numerics.degree e (8 : ℕ)) (n + ((8 : ℕ) * e)) j) * (cv (Numerics.blk8 i s e j)))) := by intro i s e n; have h := (cv_sum ((Numerics.degree e (8 : ℕ)) + (1 : ℕ)) fun j : ℕ => (cv_scale (Numerics.near (Numerics.degree e (8 : ℕ)) (n + ((8 : ℕ) * e)) j) (cv_ref (Numerics.blk8 i s e j)))); /-> i s e n : ℕ;  h : (cv fun k l => ∑ j ∈ Finset.range (Numerics.degree e 8 + 1), Numerics.near (Numerics.degree e 8) (n + 8 * e) j * Numerics.blk8 i s e j k l) = ∑ j ∈ Finset.range (Numerics.degree e 8 + 1), ↑(Numerics.near (Numerics.degree e 8) (n + 8 * e) j) * cv (Numerics.blk8 i s e j) -/ exact cv_of h fun k l => rfl

lemma joined_def : ∀ i : ℕ, ∀ s : ℕ, ∀ e : ℕ, ∀ n : ℕ, cv (Numerics.joined i s e n) = ((cv (Numerics.ext8 i s e n)) * ((starRingEnd ℂ) (cv (Numerics.ext8 i s (1 : ℕ) n)))) := by intro i s e n; have h := (cv_whole (cv_tidy (cv_mul (cv_ref (Numerics.ext8 i s e n)) (cv_conj (cv_ref (Numerics.ext8 i s (1 : ℕ) n)))) (cv_lit (1 : ℝ)) (Numerics.joinedL0 i s e n) (Numerics.joinedL1 i s e n) (Numerics.joinedL2 i s e n))); exact cv_of h fun k l => rfl

def finishW (i : ℕ) (input : ℕ → ℕ → ℕ → ℝ) : ℝ :=
  Numerics.finish i (input 0 0 0) (input 0 0 1) (input 0 0 2) (input 0 0 3) (input 0 1 0) (input 0 1 1) (input 0 1 2) (input 0 1 3) (input 1 0 0) (input 1 0 1) (input 1 0 2) (input 1 0 3) (input 1 1 0) (input 1 1 1) (input 1 1 2) (input 1 1 3) (input 2 0 0) (input 2 0 1) (input 2 0 2) (input 2 0 3) (input 2 1 0) (input 2 1 1) (input 2 1 2) (input 2 1 3) (input 3 0 0) (input 3 0 1) (input 3 0 2) (input 3 0 3) (input 3 1 0) (input 3 1 1) (input 3 1 2) (input 3 1 3) (input 4 0 0) (input 4 0 1) (input 4 0 2) (input 4 0 3) (input 4 1 0) (input 4 1 1) (input 4 1 2) (input 4 1 3) (input 5 0 0) (input 5 0 1) (input 5 0 2) (input 5 0 3) (input 5 1 0) (input 5 1 1) (input 5 1 2) (input 5 1 3)

lemma finish_step (i : ℕ) (input : ℕ → ℕ → ℕ → ℝ) (Goal : ℝ → Prop) (next :
    ∀ x : ℕ → ℕ → ℕ → ℝ, (∀ e < 6, cv (x e) = cv (input e)) →
    ∀ base : ℕ → ℕ → ℕ → ℝ, (∀ e : ℕ, cv (base e) = (if (e < (2 : ℕ)) then (Complex.ofReal ((1 : ℝ) / (8 : ℝ)) * (cv (Numerics.odd i e))) else (Complex.ofReal Numerics.unit * (cv (Numerics.node i))))) →
    ∀ A0 : ℕ → ℕ → ℕ → ℕ → ℝ, (∀ e : ℕ, ∀ j : ℕ, cv (A0 e j) = (if (j = (0 : ℕ)) then (Complex.ofReal (1 : ℝ)) else (cv (base e)))) →
    ∀ A0a : ℕ → ℕ → ℕ → ℕ → ℝ, (∀ e : ℕ, ∀ j : ℕ, cv (A0a e j) = (if (j ≤ (1 : ℕ)) then (cv (A0 e j)) else ((cv (A0 e (1 : ℕ))) * (cv (A0 e (j - (1 : ℕ))))))) →
    ∀ A0b : ℕ → ℕ → ℕ → ℕ → ℝ, (∀ e : ℕ, ∀ j : ℕ, cv (A0b e j) = ((cv (A0 e (1 : ℕ))) * (cv (A0a e (j + (1 : ℕ)))))) →
    ∀ A1 : ℕ → ℕ → ℕ → ℕ → ℝ, (∀ e : ℕ, ∀ j : ℕ, cv (A1 e j) = (if (j ≤ (1 : ℕ)) then (cv (A0 e j)) else (cv (A0b e ((j - (1 : ℕ)) - (1 : ℕ)))))) →
    ∀ A1a : ℕ → ℕ → ℕ → ℕ → ℝ, (∀ e : ℕ, ∀ j : ℕ, cv (A1a e j) = (if (j ≤ (3 : ℕ)) then (cv (A1 e j)) else ((cv (A1 e (3 : ℕ))) * (cv (A1 e (j - (3 : ℕ))))))) →
    ∀ A1b : ℕ → ℕ → ℕ → ℕ → ℝ, (∀ e : ℕ, ∀ j : ℕ, cv (A1b e j) = ((cv (A1 e (3 : ℕ))) * (cv (A1a e (j + (1 : ℕ)))))) →
    ∀ A2 : ℕ → ℕ → ℕ → ℕ → ℝ, (∀ e : ℕ, ∀ j : ℕ, cv (A2 e j) = (if (j ≤ (3 : ℕ)) then (cv (A1 e j)) else (cv (A1b e ((j - (3 : ℕ)) - (1 : ℕ)))))) →
    ∀ A2a : ℕ → ℕ → ℕ → ℕ → ℝ, (∀ e : ℕ, ∀ j : ℕ, cv (A2a e j) = (if (j ≤ (9 : ℕ)) then (cv (A2 e j)) else ((cv (A2 e (9 : ℕ))) * (cv (A2 e (j - (9 : ℕ))))))) →
    ∀ A2b : ℕ → ℕ → ℕ → ℕ → ℝ, (∀ e : ℕ, ∀ j : ℕ, cv (A2b e j) = ((cv (A2 e (9 : ℕ))) * (cv (A2a e (j + (1 : ℕ)))))) →
    ∀ A3 : ℕ → ℕ → ℕ → ℕ → ℝ, (∀ e : ℕ, ∀ j : ℕ, cv (A3 e j) = (if (j ≤ (9 : ℕ)) then (cv (A2 e j)) else (cv (A2b e ((j - (9 : ℕ)) - (1 : ℕ)))))) →
    ∀ B0 : ℕ → ℕ → ℕ → ℕ → ℝ, (∀ e : ℕ, ∀ j : ℕ, cv (B0 e j) = (if (j = (0 : ℕ)) then (Complex.ofReal (1 : ℝ)) else (cv (A3 e (27 : ℕ))))) →
    ∀ B0a : ℕ → ℕ → ℕ → ℕ → ℝ, (∀ e : ℕ, ∀ j : ℕ, cv (B0a e j) = (if (j ≤ (1 : ℕ)) then (cv (B0 e j)) else ((cv (B0 e (1 : ℕ))) * (cv (B0 e (j - (1 : ℕ))))))) →
    ∀ B0b : ℕ → ℕ → ℕ → ℕ → ℝ, (∀ e : ℕ, ∀ j : ℕ, cv (B0b e j) = ((cv (B0 e (1 : ℕ))) * (cv (B0a e (j + (1 : ℕ)))))) →
    ∀ B1 : ℕ → ℕ → ℕ → ℕ → ℝ, (∀ e : ℕ, ∀ j : ℕ, cv (B1 e j) = (if (j ≤ (1 : ℕ)) then (cv (B0 e j)) else (cv (B0b e ((j - (1 : ℕ)) - (1 : ℕ)))))) →
    ∀ B1a : ℕ → ℕ → ℕ → ℕ → ℝ, (∀ e : ℕ, ∀ j : ℕ, cv (B1a e j) = (if (j ≤ (3 : ℕ)) then (cv (B1 e j)) else ((cv (B1 e (3 : ℕ))) * (cv (B1 e (j - (3 : ℕ))))))) →
    ∀ B1b : ℕ → ℕ → ℕ → ℕ → ℝ, (∀ e : ℕ, ∀ j : ℕ, cv (B1b e j) = ((cv (B1 e (3 : ℕ))) * (cv (B1a e (j + (1 : ℕ)))))) →
    ∀ B2 : ℕ → ℕ → ℕ → ℕ → ℝ, (∀ e : ℕ, ∀ j : ℕ, cv (B2 e j) = (if (j ≤ (3 : ℕ)) then (cv (B1 e j)) else (cv (B1b e ((j - (3 : ℕ)) - (1 : ℕ)))))) →
    ∀ C0 : ℕ → ℕ → ℕ → ℕ → ℝ, (∀ e : ℕ, ∀ j : ℕ, cv (C0 e j) = (if (j = (0 : ℕ)) then (Complex.ofReal (1 : ℝ)) else (cv (B2 e (9 : ℕ))))) →
    ∀ C0a : ℕ → ℕ → ℕ → ℕ → ℝ, (∀ e : ℕ, ∀ j : ℕ, cv (C0a e j) = (if (j ≤ (1 : ℕ)) then (cv (C0 e j)) else ((cv (C0 e (1 : ℕ))) * (cv (C0 e (j - (1 : ℕ))))))) →
    ∀ C0b : ℕ → ℕ → ℕ → ℕ → ℝ, (∀ e : ℕ, ∀ j : ℕ, cv (C0b e j) = ((cv (C0 e (1 : ℕ))) * (cv (C0a e (j + (1 : ℕ)))))) →
    ∀ C1 : ℕ → ℕ → ℕ → ℕ → ℝ, (∀ e : ℕ, ∀ j : ℕ, cv (C1 e j) = (if (j ≤ (1 : ℕ)) then (cv (C0 e j)) else (cv (C0b e ((j - (1 : ℕ)) - (1 : ℕ)))))) →
    ∀ C1a : ℕ → ℕ → ℕ → ℕ → ℝ, (∀ e : ℕ, ∀ j : ℕ, cv (C1a e j) = (if (j ≤ (3 : ℕ)) then (cv (C1 e j)) else ((cv (C1 e (3 : ℕ))) * (cv (C1 e (j - (3 : ℕ))))))) →
    ∀ C1b : ℕ → ℕ → ℕ → ℕ → ℝ, (∀ e : ℕ, ∀ j : ℕ, cv (C1b e j) = ((cv (C1 e (3 : ℕ))) * (cv (C1a e (j + (1 : ℕ)))))) →
    ∀ C2 : ℕ → ℕ → ℕ → ℕ → ℝ, (∀ e : ℕ, ∀ j : ℕ, cv (C2 e j) = (if (j ≤ (3 : ℕ)) then (cv (C1 e j)) else (cv (C1b e ((j - (3 : ℕ)) - (1 : ℕ)))))) →
    ∀ pw : ℕ → ℕ → ℕ → ℕ → ℝ, (∀ e : ℕ, ∀ j : ℕ, cv (pw e j) = ((cv (A3 e (j % (27 : ℕ)))) * (cv (B2 e (j / (27 : ℕ)))))) →
    ∀ giant : ℕ → ℕ → ℕ → ℕ → ℝ, (∀ e : ℕ, ∀ a : ℕ, cv (giant e a) = ((cv (C2 e (a / (2 : ℕ)))) * (cv (C2 e (a - (a / (2 : ℕ))))))) →
    ∀ piece : ℕ → ℕ → ℕ → ℕ → ℕ → ℝ, (∀ f : ℕ, ∀ a : ℕ, ∀ h : ℕ, cv (piece f a h) = (if (a < (Numerics.length f)) then (∑ j ∈ Finset.range ((122 : ℕ) - h), (rp (cv (Numerics.cf f (((243 : ℕ) * a) + (((2 : ℕ) * j) + h)))) * (cv (pw (min f (2 : ℕ)) (((2 : ℕ) * j) + h))))) else (Complex.ofReal (0 : ℝ)))) →
    ∀ term : ℕ → ℕ → ℕ → ℕ → ℕ → ℝ, (∀ f : ℕ, ∀ a : ℕ, ∀ h : ℕ, cv (term f a h) = ((cv (piece f a h)) * (cv (giant (min f (2 : ℕ)) a)))) →
    ∀ poly : ℕ → ℕ → ℕ → ℕ → ℝ, (∀ f : ℕ, ∀ s : ℕ, cv (poly f s) = (∑ a ∈ Finset.range (Numerics.length f), (Complex.ofReal (Numerics.sg (s * a)) * ((cv (term f a (0 : ℕ))) + (Complex.ofReal (Numerics.sg s) * (cv (term f a (1 : ℕ)))))))) →
    ∀ half : ℕ → ℕ → ℕ → ℕ → ℕ → ℝ, (∀ a : ℕ, ∀ e : ℕ, ∀ h : ℕ, cv (half a e h) = (∑ j ∈ Finset.range (122 : ℕ), (Complex.ofReal (Numerics.pc a (243 : ℕ) (((2 : ℕ) * j) + h)) * (cv (pw e (((2 : ℕ) * j) + h)))))) →
    ∀ t0 : ℕ → ℕ → ℕ → ℕ → ℝ, (∀ s : ℕ, ∀ a : ℕ, cv (t0 s a) = (if (a < ((2 : ℕ) * Numerics.nG)) then ((cv (half (a / (2 : ℕ)) (a % (2 : ℕ)) (0 : ℕ))) + (Complex.ofReal (Numerics.sg s) * (cv (half (a / (2 : ℕ)) (a % (2 : ℕ)) (1 : ℕ))))) else (Complex.ofReal (1 : ℝ)))) →
    ∀ u0 : ℕ → ℕ → ℕ → ℕ → ℝ, (∀ s : ℕ, ∀ a : ℕ, cv (u0 s a) = ((cv (t0 s ((3 : ℕ) * a))) * (cv (t0 s (((3 : ℕ) * a) + (1 : ℕ)))))) →
    ∀ t1 : ℕ → ℕ → ℕ → ℕ → ℝ, (∀ s : ℕ, ∀ a : ℕ, cv (t1 s a) = ((cv (u0 s a)) * (cv (t0 s (((3 : ℕ) * a) + (2 : ℕ)))))) →
    ∀ u1 : ℕ → ℕ → ℕ → ℕ → ℝ, (∀ s : ℕ, ∀ a : ℕ, cv (u1 s a) = ((cv (t1 s ((3 : ℕ) * a))) * (cv (t1 s (((3 : ℕ) * a) + (1 : ℕ)))))) →
    ∀ t2 : ℕ → ℕ → ℕ → ℕ → ℝ, (∀ s : ℕ, ∀ a : ℕ, cv (t2 s a) = ((cv (u1 s a)) * (cv (t1 s (((3 : ℕ) * a) + (2 : ℕ)))))) →
    ∀ u2 : ℕ → ℕ → ℕ → ℕ → ℝ, (∀ s : ℕ, ∀ a : ℕ, cv (u2 s a) = ((cv (t2 s ((3 : ℕ) * a))) * (cv (t2 s (((3 : ℕ) * a) + (1 : ℕ)))))) →
    ∀ t3 : ℕ → ℕ → ℕ → ℕ → ℝ, (∀ s : ℕ, ∀ a : ℕ, cv (t3 s a) = ((cv (u2 s a)) * (cv (t2 s (((3 : ℕ) * a) + (2 : ℕ)))))) →
    ∀ u3 : ℕ → ℕ → ℕ → ℕ → ℝ, (∀ s : ℕ, ∀ a : ℕ, cv (u3 s a) = ((cv (t3 s ((3 : ℕ) * a))) * (cv (t3 s (((3 : ℕ) * a) + (1 : ℕ)))))) →
    ∀ t4 : ℕ → ℕ → ℕ → ℕ → ℝ, (∀ s : ℕ, ∀ a : ℕ, cv (t4 s a) = ((cv (u3 s a)) * (cv (t3 s (((3 : ℕ) * a) + (2 : ℕ)))))) →
    ∀ sums : ℕ → ℕ → ℕ → ℝ, (∀ e : ℕ, cv (sums e) = (cv (x (e + (2 : ℕ))))) →
    ∀ vec : ℕ → ℕ → ℕ → ℕ → ℝ, (∀ s : ℕ, ∀ j : ℕ, cv (vec s j) = (((cv (Numerics.par i s j)) * (cv (sums s))) + (Complex.ofReal ((Nat.cast j : ℝ)) * (cv (sums (s + (2 : ℕ))))))) →
    ∀ sol : ℕ → ℕ → ℕ → ℕ → ℝ, (∀ s : ℕ, ∀ j : ℕ, cv (sol s j) = (if (i < Numerics.nH) then ((cv (poly (5 : ℕ) s)) * (cv (vec s j))) else (cv (vec s j)))) →
    ∀ other : ℕ → ℕ → ℕ → ℕ → ℝ, (∀ s : ℕ, ∀ j : ℕ, cv (other s j) = ((Complex.ofReal (-(Numerics.sg j)) * ((cv (Numerics.beta)) * ((cv (sol ((1 : ℕ) - s) (0 : ℕ))) + (cv (sol ((1 : ℕ) - s) (1 : ℕ)))))) - ((cv (Numerics.num (0 : ℕ))) * (cv (sol ((1 : ℕ) - s) ((1 : ℕ) - j)))))) →
    ∀ both : ℕ → ℕ → ℕ → ℝ, (∀ s : ℕ, cv (both s) = ((cv (poly (0 : ℕ) s)) * (cv (poly (1 : ℕ) s)))) →
    ∀ gammas : ℕ → ℕ → ℕ → ℝ, (∀ s : ℕ, cv (gammas s) = ((cv (t4 s (0 : ℕ))) * (cv (both s)))) →
    ∀ pcos : ℕ → ℕ → ℝ, (cv (pcos) = (-((cv (Numerics.node i)) * (cv (Numerics.sine i))))) →
    ∀ pcos2 : ℕ → ℕ → ℝ, (cv (pcos2) = ((cv (pcos)) * (cv (Numerics.sine i)))) →
    ∀ co : ℕ → ℕ → ℕ → ℕ → ℝ, (∀ s : ℕ, ∀ e : ℕ, cv (co s e) = (if (e = (0 : ℕ)) then ((cv (pcos)) * (cv (poly (2 : ℕ) s))) else (if (e = (1 : ℕ)) then ((cv (gammas s)) * (cv (poly (3 : ℕ) s))) else (Complex.ofReal (-(Numerics.sg s)) * ((cv (pcos2)) * (cv (poly (4 : ℕ) s))))))) →
    ∀ gap : ℕ → ℕ → ℕ → ℕ → ℝ, (∀ s : ℕ, ∀ j : ℕ, cv (gap s j) = ((((cv (co s (0 : ℕ))) * (cv (sol s j))) + ((cv (co s (1 : ℕ))) * (cv (other s j)))) - (if (i < Numerics.nH) then ((cv (co s (2 : ℕ))) * (cv (Numerics.circle j i s))) else (Complex.ofReal (0 : ℝ))))) →
    Goal ((if (i < Numerics.nH) then (2 : ℝ) else ((1 : ℝ))) * (∑ s ∈ Finset.range (if (i < Numerics.nH) then (2 : ℕ) else (1 : ℕ)), (Numerics.judge i s (Numerics.weight i s (Complex.re (cv (co s (2 : ℕ)))) (Complex.im (cv (co s (2 : ℕ)))) (0 : ℕ)) (Numerics.weight i s (Complex.re (cv (co s (2 : ℕ)))) (Complex.im (cv (co s (2 : ℕ)))) (1 : ℕ)) (Complex.re (cv (gap s (0 : ℕ)))) (Complex.im (cv (gap s (0 : ℕ)))) (Complex.re (cv (gap s (1 : ℕ)))) (Complex.im (cv (gap s (1 : ℕ)))) (Numerics.miss i s (mag (cv (co s (0 : ℕ)))) (mag (cv (poly (3 : ℕ) s))) (mag (cv (t4 s (0 : ℕ)))) (mag (cv (poly (0 : ℕ) s))) (mag (cv (poly (1 : ℕ) s))) ((mag (cv (other s (0 : ℕ)))) + (mag (cv (other s (1 : ℕ)))))))))) : Goal (finishW i input) := by
  delta finishW Numerics.finish
  extract_lets -merge x base A0 A0a A0bR A0bL0 A0bL1 A0bL2 A0bL3 A0b A1 A1a A1bR A1bL0 A1bL1 A1bL2 A1bL3 A1b A2 A2a A2bR A2bL0 A2bL1 A2bL2 A2bL3 A2b A3 B0 B0a B0bR B0bL0 B0bL1 B0bL2 B0bL3 B0b B1 B1a B1bR B1bL0 B1bL1 B1bL2 B1bL3 B1b B2 C0 C0a C0bR C0bL0 C0bL1 C0bL2 C0bL3 C0b C1 C1a C1bR C1bL0 C1bL1 C1bL2 C1bL3 C1b C2 pw giant pieceR pieceL0 pieceL1 pieceL2 pieceL3 piece term polyR polyL0 polyL1 polyL2 polyL3 poly half t0R t0L0 t0L1 t0L2 t0L3 t0 u0 t1R t1L0 t1L1 t1L2 t1L3 t1 u1 t2R t2L0 t2L1 t2L2 t2L3 t2 u2 t3R t3L0 t3L1 t3L2 t3L3 t3 u3 t4R t4L0 t4L1 t4L2 t4L3 t4 sumsR sumsL0 sumsL1 sumsL2 sumsL3 sums vec solR solL0 solL1 solL2 solL3 sol other both gammasR gammasL0 gammasL1 gammasL2 gammasL3 gammas pcosR pcosL0 pcosL1 pcosL2 pcosL3 pcos pcos2 coR coL0 coL1 coL2 coL3 co gap
  --> x base : ℕ → ℕ → ℕ → ℝ;  A0 A0a A0bR : ℕ → ℕ → ℕ → ℕ → ℝ;  A0bL0 A0bL1 A0bL2 A0bL3 : ℕ → ℕ → ℕ → ℝ
  --> A0b A1 A1a A1bR : ℕ → ℕ → ℕ → ℕ → ℝ;  A1bL0 A1bL1 A1bL2 A1bL3 : ℕ → ℕ → ℕ → ℝ
  --> A1b A2 A2a A2bR : ℕ → ℕ → ℕ → ℕ → ℝ;  A2bL0 A2bL1 A2bL2 A2bL3 : ℕ → ℕ → ℕ → ℝ
  --> A2b A3 B0 B0a B0bR : ℕ → ℕ → ℕ → ℕ → ℝ;  B0bL0 B0bL1 B0bL2 B0bL3 : ℕ → ℕ → ℕ → ℝ
  --> B0b B1 B1a B1bR : ℕ → ℕ → ℕ → ℕ → ℝ;  B1bL0 B1bL1 B1bL2 B1bL3 : ℕ → ℕ → ℕ → ℝ
  --> B1b B2 C0 C0a C0bR : ℕ → ℕ → ℕ → ℕ → ℝ;  C0bL0 C0bL1 C0bL2 C0bL3 : ℕ → ℕ → ℕ → ℝ
  --> C0b C1 C1a C1bR : ℕ → ℕ → ℕ → ℕ → ℝ;  C1bL0 C1bL1 C1bL2 C1bL3 : ℕ → ℕ → ℕ → ℝ
  --> C1b C2 pw giant : ℕ → ℕ → ℕ → ℕ → ℝ;  pieceR : ℕ → ℕ → ℕ → ℕ → ℕ → ℝ
  --> pieceL0 pieceL1 pieceL2 pieceL3 : ℕ → ℕ → ℕ → ℕ → ℝ;  piece term : ℕ → ℕ → ℕ → ℕ → ℕ → ℝ
  --> polyR : ℕ → ℕ → ℕ → ℕ → ℝ;  polyL0 polyL1 polyL2 polyL3 : ℕ → ℕ → ℕ → ℝ;  poly : ℕ → ℕ → ℕ → ℕ → ℝ
  --> half : ℕ → ℕ → ℕ → ℕ → ℕ → ℝ;  t0R : ℕ → ℕ → ℕ → ℕ → ℝ;  t0L0 t0L1 t0L2 t0L3 : ℕ → ℕ → ℕ → ℝ
  --> t0 u0 t1R : ℕ → ℕ → ℕ → ℕ → ℝ;  t1L0 t1L1 t1L2 t1L3 : ℕ → ℕ → ℕ → ℝ;  t1 u1 t2R : ℕ → ℕ → ℕ → ℕ → ℝ
  --> t2L0 t2L1 t2L2 t2L3 : ℕ → ℕ → ℕ → ℝ;  t2 u2 t3R : ℕ → ℕ → ℕ → ℕ → ℝ
  --> t3L0 t3L1 t3L2 t3L3 : ℕ → ℕ → ℕ → ℝ;  t3 u3 t4R : ℕ → ℕ → ℕ → ℕ → ℝ
  --> t4L0 t4L1 t4L2 t4L3 : ℕ → ℕ → ℕ → ℝ;  t4 : ℕ → ℕ → ℕ → ℕ → ℝ;  sumsR : ℕ → ℕ → ℕ → ℝ
  --> sumsL0 sumsL1 sumsL2 sumsL3 : ℕ → ℕ → ℝ;  sums : ℕ → ℕ → ℕ → ℝ;  vec solR : ℕ → ℕ → ℕ → ℕ → ℝ
  --> solL0 solL1 solL2 solL3 : ℕ → ℕ → ℕ → ℝ;  sol other : ℕ → ℕ → ℕ → ℕ → ℝ;  both gammasR : ℕ → ℕ → ℕ → ℝ
  --> gammasL0 gammasL1 gammasL2 gammasL3 : ℕ → ℕ → ℝ;  gammas : ℕ → ℕ → ℕ → ℝ;  pcosR : ℕ → ℕ → ℝ
  --> pcosL0 pcosL1 pcosL2 pcosL3 : ℕ → ℝ;  pcos pcos2 : ℕ → ℕ → ℝ;  coR : ℕ → ℕ → ℕ → ℕ → ℝ
  --> coL0 coL1 coL2 coL3 : ℕ → ℕ → ℕ → ℝ;  co gap : ℕ → ℕ → ℕ → ℕ → ℝ  ⊢ (long)
  refine next x ?_ base ?_ A0 ?_ A0a ?_ A0b ?_ A1 ?_ A1a ?_ A1b ?_ A2 ?_ A2a ?_ A2b ?_ A3 ?_ B0 ?_ B0a ?_ B0b ?_ B1 ?_ B1a ?_ B1b ?_ B2 ?_ C0 ?_ C0a ?_ C0b ?_ C1 ?_ C1a ?_ C1b ?_ C2 ?_ pw ?_ giant ?_ piece ?_ term ?_ poly ?_ half ?_ t0 ?_ u0 ?_ t1 ?_ u1 ?_ t2 ?_ u2 ?_ t3 ?_ u3 ?_ t4 ?_ sums ?_ vec ?_ sol ?_ other ?_ both ?_ gammas ?_ pcos ?_ pcos2 ?_ co ?_ gap ?_
  --> ⊢ ∀ e < 6, cv (x e) = cv (input e)
  · intro e he; /-> e : ℕ;  he : e < 6 -/ interval_cases e <;> rfl
  --> ⊢ ∀ (e : ℕ), cv (base e) = if e < 2 then ↑(1 / 8) * cv (Numerics.odd i e) else ↑Numerics.unit * cv (Numerics.node i)
  · intro e; have h := (cv_ite (e < (2 : ℕ)) (cv_scale ((1 : ℝ) / (8 : ℝ)) (cv_ref (Numerics.odd i e))) (cv_scale Numerics.unit (cv_ref (Numerics.node i)))); /-> e : ℕ;  h : (cv fun k l => if e < 2 then 1 / 8 * Numerics.odd i e k l else Numerics.unit * Numerics.node i k l) = if e < 2 then ↑(1 / 8) * cv (Numerics.odd i e) else ↑Numerics.unit * cv (Numerics.node i) -/ exact cv_of h fun k l => rfl
  --> ⊢ ∀ (e j : ℕ), cv (A0 e j) = if j = 0 then ↑1 else cv (base e)
  · intro e j; have h := (cv_ite (j = (0 : ℕ)) (cv_lit (1 : ℝ)) (cv_ref (base e))); /-> e j : ℕ;  h : (cv fun k l => if j = 0 then if k = 0 then if l = 0 then 1 else 0 else 0 else base e k l) = if j = 0 then ↑1 else cv (base e) -/ exact cv_of h fun k l => rfl
  --> ⊢ ∀ (e j : ℕ), cv (A0a e j) = if j ≤ 1 then cv (A0 e j) else cv (A0 e 1) * cv (A0 e (j - 1))
  · intro e j; have h := (cv_ite (j ≤ (1 : ℕ)) (cv_ref (A0 e j)) (cv_mul (cv_ref (A0 e (1 : ℕ))) (cv_ref (A0 e (j - (1 : ℕ)))))); /-> e j : ℕ;  h : (cv fun k l => if j ≤ 1 then A0 e j k l else Numerics.zmul (A0 e 1 0 0) (A0 e 1 0 1) (A0 e 1 0 2) (A0 e 1 0 3) (A0 e 1 1 0) (A0 e 1 1 1) (A0 e 1 1 2) (A0 e 1 1 3) (A0 e (j - 1) 0 0) (A0 e (j - 1) 0 1) (A0 e (j - 1) 0 2) (A0 e (j - 1) 0 3) (A0 e (j - 1) 1 0) (A0 e (j - 1) 1 1) (A0 e (j - 1) 1 2) (A0 e (j - 1) 1 3) k l) = if j ≤ 1 then cv (A0 e j) else cv (A0 e 1) * cv (A0 e (j - 1)) -/ exact cv_of h fun k l => rfl
  --> ⊢ ∀ (e j : ℕ), cv (A0b e j) = cv (A0 e 1) * cv (A0a e (j + 1))
  · intro e j; have h := (cv_whole (cv_tidy (cv_mul (cv_ref (A0 e (1 : ℕ))) (cv_ref (A0a e (j + (1 : ℕ))))) (cv_lit (1 : ℝ)) (A0bL0 e j) (A0bL1 e j) (A0bL2 e j))); /-> e j : ℕ -/ exact cv_of h fun k l => rfl
  --> ⊢ ∀ (e j : ℕ), cv (A1 e j) = if j ≤ 1 then cv (A0 e j) else cv (A0b e (j - 1 - 1))
  · intro e j; have h := (cv_ite (j ≤ (1 : ℕ)) (cv_ref (A0 e j)) (cv_ref (A0b e ((j - (1 : ℕ)) - (1 : ℕ))))); /-> e j : ℕ;  h : (cv fun k l => if j ≤ 1 then A0 e j k l else A0b e (j - 1 - 1) k l) = if j ≤ 1 then cv (A0 e j) else cv (A0b e (j - 1 - 1)) -/ exact cv_of h fun k l => rfl
  --> ⊢ ∀ (e j : ℕ), cv (A1a e j) = if j ≤ 3 then cv (A1 e j) else cv (A1 e 3) * cv (A1 e (j - 3))
  · intro e j; have h := (cv_ite (j ≤ (3 : ℕ)) (cv_ref (A1 e j)) (cv_mul (cv_ref (A1 e (3 : ℕ))) (cv_ref (A1 e (j - (3 : ℕ)))))); /-> e j : ℕ;  h : (cv fun k l => if j ≤ 3 then A1 e j k l else Numerics.zmul (A1 e 3 0 0) (A1 e 3 0 1) (A1 e 3 0 2) (A1 e 3 0 3) (A1 e 3 1 0) (A1 e 3 1 1) (A1 e 3 1 2) (A1 e 3 1 3) (A1 e (j - 3) 0 0) (A1 e (j - 3) 0 1) (A1 e (j - 3) 0 2) (A1 e (j - 3) 0 3) (A1 e (j - 3) 1 0) (A1 e (j - 3) 1 1) (A1 e (j - 3) 1 2) (A1 e (j - 3) 1 3) k l) = if j ≤ 3 then cv (A1 e j) else cv (A1 e 3) * cv (A1 e (j - 3)) -/ exact cv_of h fun k l => rfl
  --> ⊢ ∀ (e j : ℕ), cv (A1b e j) = cv (A1 e 3) * cv (A1a e (j + 1))
  · intro e j; have h := (cv_whole (cv_tidy (cv_mul (cv_ref (A1 e (3 : ℕ))) (cv_ref (A1a e (j + (1 : ℕ))))) (cv_lit (1 : ℝ)) (A1bL0 e j) (A1bL1 e j) (A1bL2 e j))); exact cv_of h fun k l => rfl
  --> ⊢ ∀ (e j : ℕ), cv (A2 e j) = if j ≤ 3 then cv (A1 e j) else cv (A1b e (j - 3 - 1))
  · intro e j; have h := (cv_ite (j ≤ (3 : ℕ)) (cv_ref (A1 e j)) (cv_ref (A1b e ((j - (3 : ℕ)) - (1 : ℕ))))); /-> e j : ℕ;  h : (cv fun k l => if j ≤ 3 then A1 e j k l else A1b e (j - 3 - 1) k l) = if j ≤ 3 then cv (A1 e j) else cv (A1b e (j - 3 - 1)) -/ exact cv_of h fun k l => rfl
  --> ⊢ ∀ (e j : ℕ), cv (A2a e j) = if j ≤ 9 then cv (A2 e j) else cv (A2 e 9) * cv (A2 e (j - 9))
  · intro e j; have h := (cv_ite (j ≤ (9 : ℕ)) (cv_ref (A2 e j)) (cv_mul (cv_ref (A2 e (9 : ℕ))) (cv_ref (A2 e (j - (9 : ℕ)))))); /-> e j : ℕ;  h : (cv fun k l => if j ≤ 9 then A2 e j k l else Numerics.zmul (A2 e 9 0 0) (A2 e 9 0 1) (A2 e 9 0 2) (A2 e 9 0 3) (A2 e 9 1 0) (A2 e 9 1 1) (A2 e 9 1 2) (A2 e 9 1 3) (A2 e (j - 9) 0 0) (A2 e (j - 9) 0 1) (A2 e (j - 9) 0 2) (A2 e (j - 9) 0 3) (A2 e (j - 9) 1 0) (A2 e (j - 9) 1 1) (A2 e (j - 9) 1 2) (A2 e (j - 9) 1 3) k l) = if j ≤ 9 then cv (A2 e j) else cv (A2 e 9) * cv (A2 e (j - 9)) -/ exact cv_of h fun k l => rfl
  --> ⊢ ∀ (e j : ℕ), cv (A2b e j) = cv (A2 e 9) * cv (A2a e (j + 1))
  · intro e j; have h := (cv_whole (cv_tidy (cv_mul (cv_ref (A2 e (9 : ℕ))) (cv_ref (A2a e (j + (1 : ℕ))))) (cv_lit (1 : ℝ)) (A2bL0 e j) (A2bL1 e j) (A2bL2 e j))); exact cv_of h fun k l => rfl
  --> ⊢ ∀ (e j : ℕ), cv (A3 e j) = if j ≤ 9 then cv (A2 e j) else cv (A2b e (j - 9 - 1))
  · intro e j; have h := (cv_ite (j ≤ (9 : ℕ)) (cv_ref (A2 e j)) (cv_ref (A2b e ((j - (9 : ℕ)) - (1 : ℕ))))); /-> e j : ℕ;  h : (cv fun k l => if j ≤ 9 then A2 e j k l else A2b e (j - 9 - 1) k l) = if j ≤ 9 then cv (A2 e j) else cv (A2b e (j - 9 - 1)) -/ exact cv_of h fun k l => rfl
  --> ⊢ ∀ (e j : ℕ), cv (B0 e j) = if j = 0 then ↑1 else cv (A3 e 27)
  · intro e j; have h := (cv_ite (j = (0 : ℕ)) (cv_lit (1 : ℝ)) (cv_ref (A3 e (27 : ℕ)))); /-> e j : ℕ;  h : (cv fun k l => if j = 0 then if k = 0 then if l = 0 then 1 else 0 else 0 else A3 e 27 k l) = if j = 0 then ↑1 else cv (A3 e 27) -/ exact cv_of h fun k l => rfl
  --> ⊢ ∀ (e j : ℕ), cv (B0a e j) = if j ≤ 1 then cv (B0 e j) else cv (B0 e 1) * cv (B0 e (j - 1))
  · intro e j; have h := (cv_ite (j ≤ (1 : ℕ)) (cv_ref (B0 e j)) (cv_mul (cv_ref (B0 e (1 : ℕ))) (cv_ref (B0 e (j - (1 : ℕ)))))); /-> e j : ℕ;  h : (cv fun k l => if j ≤ 1 then B0 e j k l else Numerics.zmul (B0 e 1 0 0) (B0 e 1 0 1) (B0 e 1 0 2) (B0 e 1 0 3) (B0 e 1 1 0) (B0 e 1 1 1) (B0 e 1 1 2) (B0 e 1 1 3) (B0 e (j - 1) 0 0) (B0 e (j - 1) 0 1) (B0 e (j - 1) 0 2) (B0 e (j - 1) 0 3) (B0 e (j - 1) 1 0) (B0 e (j - 1) 1 1) (B0 e (j - 1) 1 2) (B0 e (j - 1) 1 3) k l) = if j ≤ 1 then cv (B0 e j) else cv (B0 e 1) * cv (B0 e (j - 1)) -/ exact cv_of h fun k l => rfl
  --> ⊢ ∀ (e j : ℕ), cv (B0b e j) = cv (B0 e 1) * cv (B0a e (j + 1))
  · intro e j; have h := (cv_whole (cv_tidy (cv_mul (cv_ref (B0 e (1 : ℕ))) (cv_ref (B0a e (j + (1 : ℕ))))) (cv_lit (1 : ℝ)) (B0bL0 e j) (B0bL1 e j) (B0bL2 e j))); exact cv_of h fun k l => rfl
  --> ⊢ ∀ (e j : ℕ), cv (B1 e j) = if j ≤ 1 then cv (B0 e j) else cv (B0b e (j - 1 - 1))
  · intro e j; have h := (cv_ite (j ≤ (1 : ℕ)) (cv_ref (B0 e j)) (cv_ref (B0b e ((j - (1 : ℕ)) - (1 : ℕ))))); /-> e j : ℕ;  h : (cv fun k l => if j ≤ 1 then B0 e j k l else B0b e (j - 1 - 1) k l) = if j ≤ 1 then cv (B0 e j) else cv (B0b e (j - 1 - 1)) -/ exact cv_of h fun k l => rfl
  --> ⊢ ∀ (e j : ℕ), cv (B1a e j) = if j ≤ 3 then cv (B1 e j) else cv (B1 e 3) * cv (B1 e (j - 3))
  · intro e j; have h := (cv_ite (j ≤ (3 : ℕ)) (cv_ref (B1 e j)) (cv_mul (cv_ref (B1 e (3 : ℕ))) (cv_ref (B1 e (j - (3 : ℕ)))))); /-> e j : ℕ;  h : (cv fun k l => if j ≤ 3 then B1 e j k l else Numerics.zmul (B1 e 3 0 0) (B1 e 3 0 1) (B1 e 3 0 2) (B1 e 3 0 3) (B1 e 3 1 0) (B1 e 3 1 1) (B1 e 3 1 2) (B1 e 3 1 3) (B1 e (j - 3) 0 0) (B1 e (j - 3) 0 1) (B1 e (j - 3) 0 2) (B1 e (j - 3) 0 3) (B1 e (j - 3) 1 0) (B1 e (j - 3) 1 1) (B1 e (j - 3) 1 2) (B1 e (j - 3) 1 3) k l) = if j ≤ 3 then cv (B1 e j) else cv (B1 e 3) * cv (B1 e (j - 3)) -/ exact cv_of h fun k l => rfl
  --> ⊢ ∀ (e j : ℕ), cv (B1b e j) = cv (B1 e 3) * cv (B1a e (j + 1))
  · intro e j; have h := (cv_whole (cv_tidy (cv_mul (cv_ref (B1 e (3 : ℕ))) (cv_ref (B1a e (j + (1 : ℕ))))) (cv_lit (1 : ℝ)) (B1bL0 e j) (B1bL1 e j) (B1bL2 e j))); exact cv_of h fun k l => rfl
  --> ⊢ ∀ (e j : ℕ), cv (B2 e j) = if j ≤ 3 then cv (B1 e j) else cv (B1b e (j - 3 - 1))
  · intro e j; have h := (cv_ite (j ≤ (3 : ℕ)) (cv_ref (B1 e j)) (cv_ref (B1b e ((j - (3 : ℕ)) - (1 : ℕ))))); /-> e j : ℕ;  h : (cv fun k l => if j ≤ 3 then B1 e j k l else B1b e (j - 3 - 1) k l) = if j ≤ 3 then cv (B1 e j) else cv (B1b e (j - 3 - 1)) -/ exact cv_of h fun k l => rfl
  --> ⊢ ∀ (e j : ℕ), cv (C0 e j) = if j = 0 then ↑1 else cv (B2 e 9)
  · intro e j; have h := (cv_ite (j = (0 : ℕ)) (cv_lit (1 : ℝ)) (cv_ref (B2 e (9 : ℕ)))); /-> e j : ℕ;  h : (cv fun k l => if j = 0 then if k = 0 then if l = 0 then 1 else 0 else 0 else B2 e 9 k l) = if j = 0 then ↑1 else cv (B2 e 9) -/ exact cv_of h fun k l => rfl
  --> ⊢ ∀ (e j : ℕ), cv (C0a e j) = if j ≤ 1 then cv (C0 e j) else cv (C0 e 1) * cv (C0 e (j - 1))
  · intro e j; have h := (cv_ite (j ≤ (1 : ℕ)) (cv_ref (C0 e j)) (cv_mul (cv_ref (C0 e (1 : ℕ))) (cv_ref (C0 e (j - (1 : ℕ)))))); /-> e j : ℕ;  h : (cv fun k l => if j ≤ 1 then C0 e j k l else Numerics.zmul (C0 e 1 0 0) (C0 e 1 0 1) (C0 e 1 0 2) (C0 e 1 0 3) (C0 e 1 1 0) (C0 e 1 1 1) (C0 e 1 1 2) (C0 e 1 1 3) (C0 e (j - 1) 0 0) (C0 e (j - 1) 0 1) (C0 e (j - 1) 0 2) (C0 e (j - 1) 0 3) (C0 e (j - 1) 1 0) (C0 e (j - 1) 1 1) (C0 e (j - 1) 1 2) (C0 e (j - 1) 1 3) k l) = if j ≤ 1 then cv (C0 e j) else cv (C0 e 1) * cv (C0 e (j - 1)) -/ exact cv_of h fun k l => rfl
  --> ⊢ ∀ (e j : ℕ), cv (C0b e j) = cv (C0 e 1) * cv (C0a e (j + 1))
  · intro e j; have h := (cv_whole (cv_tidy (cv_mul (cv_ref (C0 e (1 : ℕ))) (cv_ref (C0a e (j + (1 : ℕ))))) (cv_lit (1 : ℝ)) (C0bL0 e j) (C0bL1 e j) (C0bL2 e j))); exact cv_of h fun k l => rfl
  --> ⊢ ∀ (e j : ℕ), cv (C1 e j) = if j ≤ 1 then cv (C0 e j) else cv (C0b e (j - 1 - 1))
  · intro e j; have h := (cv_ite (j ≤ (1 : ℕ)) (cv_ref (C0 e j)) (cv_ref (C0b e ((j - (1 : ℕ)) - (1 : ℕ))))); /-> e j : ℕ;  h : (cv fun k l => if j ≤ 1 then C0 e j k l else C0b e (j - 1 - 1) k l) = if j ≤ 1 then cv (C0 e j) else cv (C0b e (j - 1 - 1)) -/ exact cv_of h fun k l => rfl
  --> ⊢ ∀ (e j : ℕ), cv (C1a e j) = if j ≤ 3 then cv (C1 e j) else cv (C1 e 3) * cv (C1 e (j - 3))
  · intro e j; have h := (cv_ite (j ≤ (3 : ℕ)) (cv_ref (C1 e j)) (cv_mul (cv_ref (C1 e (3 : ℕ))) (cv_ref (C1 e (j - (3 : ℕ)))))); /-> e j : ℕ;  h : (cv fun k l => if j ≤ 3 then C1 e j k l else Numerics.zmul (C1 e 3 0 0) (C1 e 3 0 1) (C1 e 3 0 2) (C1 e 3 0 3) (C1 e 3 1 0) (C1 e 3 1 1) (C1 e 3 1 2) (C1 e 3 1 3) (C1 e (j - 3) 0 0) (C1 e (j - 3) 0 1) (C1 e (j - 3) 0 2) (C1 e (j - 3) 0 3) (C1 e (j - 3) 1 0) (C1 e (j - 3) 1 1) (C1 e (j - 3) 1 2) (C1 e (j - 3) 1 3) k l) = if j ≤ 3 then cv (C1 e j) else cv (C1 e 3) * cv (C1 e (j - 3)) -/ exact cv_of h fun k l => rfl
  --> ⊢ ∀ (e j : ℕ), cv (C1b e j) = cv (C1 e 3) * cv (C1a e (j + 1))
  · intro e j; have h := (cv_whole (cv_tidy (cv_mul (cv_ref (C1 e (3 : ℕ))) (cv_ref (C1a e (j + (1 : ℕ))))) (cv_lit (1 : ℝ)) (C1bL0 e j) (C1bL1 e j) (C1bL2 e j))); exact cv_of h fun k l => rfl
  --> ⊢ ∀ (e j : ℕ), cv (C2 e j) = if j ≤ 3 then cv (C1 e j) else cv (C1b e (j - 3 - 1))
  · intro e j; have h := (cv_ite (j ≤ (3 : ℕ)) (cv_ref (C1 e j)) (cv_ref (C1b e ((j - (3 : ℕ)) - (1 : ℕ))))); /-> e j : ℕ;  h : (cv fun k l => if j ≤ 3 then C1 e j k l else C1b e (j - 3 - 1) k l) = if j ≤ 3 then cv (C1 e j) else cv (C1b e (j - 3 - 1)) -/ exact cv_of h fun k l => rfl
  --> ⊢ ∀ (e j : ℕ), cv (pw e j) = cv (A3 e (j % 27)) * cv (B2 e (j / 27))
  · intro e j; have h := (cv_mul (cv_ref (A3 e (j % (27 : ℕ)))) (cv_ref (B2 e (j / (27 : ℕ))))); /-> e j : ℕ;  h : (cv fun k l => Numerics.zmul (A3 e (j % 27) 0 0) (A3 e (j % 27) 0 1) (A3 e (j % 27) 0 2) (A3 e (j % 27) 0 3) (A3 e (j % 27) 1 0) (A3 e (j % 27) 1 1) (A3 e (j % 27) 1 2) (A3 e (j % 27) 1 3) (B2 e (j / 27) 0 0) (B2 e (j / 27) 0 1) (B2 e (j / 27) 0 2) (B2 e (j / 27) 0 3) (B2 e (j / 27) 1 0) (B2 e (j / 27) 1 1) (B2 e (j / 27) 1 2) (B2 e (j / 27) 1 3) k l) = cv (A3 e (j % 27)) * cv (B2 e (j / 27)) -/ exact cv_of h fun k l => rfl
  --> ⊢ ∀ (e a : ℕ), cv (giant e a) = cv (C2 e (a / 2)) * cv (C2 e (a - a / 2))
  · intro e a; have h := (cv_mul (cv_ref (C2 e (a / (2 : ℕ)))) (cv_ref (C2 e (a - (a / (2 : ℕ)))))); exact cv_of h fun k l => rfl
  --> ⊢ ∀ (f a h : ℕ), cv (piece f a h) = if a < Numerics.length f then ∑ j ∈ Finset.range (122 - h), rp (cv (Numerics.cf f (243 * a + (2 * j + h)))) * cv (pw (min f 2) (2 * j + h)) else ↑0
  · intro f a h; have h := (cv_whole (cv_tidy (cv_ite (a < (Numerics.length f)) (cv_sum ((122 : ℕ) - h) fun j : ℕ => (cv_rmul (cv_ref (Numerics.cf f (((243 : ℕ) * a) + (((2 : ℕ) * j) + h)))) (cv_ref (pw (min f (2 : ℕ)) (((2 : ℕ) * j) + h))))) (cv_lit (0 : ℝ))) (cv_lit (1 : ℝ)) (pieceL0 f a h) (pieceL1 f a h) (pieceL2 f a h))); /-> f a : ℕ  ⊢ cv (piece f a h✝) = if a < Numerics.length f then ∑ j ∈ Finset.range (122 - h✝), rp (cv (Numerics.cf f (243 * a + (2 * j + h✝)))) * cv (pw (min f 2) (2 * j + h✝)) else ↑0 -/ exact cv_of h fun k l => rfl
  --> ⊢ ∀ (f a h : ℕ), cv (term f a h) = cv (piece f a h) * cv (giant (min f 2) a)
  · intro f a h; have h := (cv_mul (cv_ref (piece f a h)) (cv_ref (giant (min f (2 : ℕ)) a))); /-> f a : ℕ  ⊢ cv (term f a h✝) = cv (piece f a h✝) * cv (giant (min f 2) a) -/ exact cv_of h fun k l => rfl
  --> ⊢ ∀ (f s : ℕ), cv (poly f s) = ∑ a ∈ Finset.range (Numerics.length f), ↑(Numerics.sg (s * a)) * (cv (term f a 0) + ↑(Numerics.sg s) * cv (term f a 1))
  · intro f s; have h := (cv_whole (cv_tidy (cv_sum (Numerics.length f) fun a : ℕ => (cv_scale (Numerics.sg (s * a)) (cv_add (cv_ref (term f a (0 : ℕ))) (cv_scale (Numerics.sg s) (cv_ref (term f a (1 : ℕ))))))) (cv_lit (1 : ℝ)) (polyL0 f s) (polyL1 f s) (polyL2 f s))); /-> f s : ℕ -/ exact cv_of h fun k l => rfl
  --> ⊢ ∀ (a e h : ℕ), cv (half a e h) = ∑ j ∈ Finset.range 122, ↑(Numerics.pc a 243 (2 * j + h)) * cv (pw e (2 * j + h))
  · intro a e h; have h := (cv_sum (122 : ℕ) fun j : ℕ => (cv_scale (Numerics.pc a (243 : ℕ) (((2 : ℕ) * j) + h)) (cv_ref (pw e (((2 : ℕ) * j) + h))))); /-> a e : ℕ;  h : (cv fun k l => ∑ j ∈ Finset.range 122, Numerics.pc a 243 (2 * j + h✝) * pw e (2 * j + h✝) k l) = ∑ j ∈ Finset.range 122, ↑(Numerics.pc a 243 (2 * j + h✝)) * cv (pw e (2 * j + h✝))  ⊢ cv (half a e h✝) = ∑ j ∈ Finset.range 122, ↑(Numerics.pc a 243 (2 * j + h✝)) * cv (pw e (2 * j + h✝)) -/ exact cv_of h fun k l => rfl
  --> ⊢ ∀ (s a : ℕ), cv (t0 s a) = if a < 2 * Numerics.nG then cv (half (a / 2) (a % 2) 0) + ↑(Numerics.sg s) * cv (half (a / 2) (a % 2) 1) else ↑1
  · intro s a; have h := (cv_whole (cv_tidy (cv_ite (a < ((2 : ℕ) * Numerics.nG)) (cv_add (cv_ref (half (a / (2 : ℕ)) (a % (2 : ℕ)) (0 : ℕ))) (cv_scale (Numerics.sg s) (cv_ref (half (a / (2 : ℕ)) (a % (2 : ℕ)) (1 : ℕ))))) (cv_lit (1 : ℝ))) (cv_lit (1 : ℝ)) (t0L0 s a) (t0L1 s a) (t0L2 s a))); /-> s a : ℕ -/ exact cv_of h fun k l => rfl
  --> ⊢ ∀ (s a : ℕ), cv (u0 s a) = cv (t0 s (3 * a)) * cv (t0 s (3 * a + 1))
  · intro s a; have h := (cv_mul (cv_ref (t0 s ((3 : ℕ) * a))) (cv_ref (t0 s (((3 : ℕ) * a) + (1 : ℕ))))); exact cv_of h fun k l => rfl
  --> ⊢ ∀ (s a : ℕ), cv (t1 s a) = cv (u0 s a) * cv (t0 s (3 * a + 2))
  · intro s a; have h := (cv_whole (cv_tidy (cv_mul (cv_ref (u0 s a)) (cv_ref (t0 s (((3 : ℕ) * a) + (2 : ℕ))))) (cv_lit (1 : ℝ)) (t1L0 s a) (t1L1 s a) (t1L2 s a))); exact cv_of h fun k l => rfl
  --> ⊢ ∀ (s a : ℕ), cv (u1 s a) = cv (t1 s (3 * a)) * cv (t1 s (3 * a + 1))
  · intro s a; have h := (cv_mul (cv_ref (t1 s ((3 : ℕ) * a))) (cv_ref (t1 s (((3 : ℕ) * a) + (1 : ℕ))))); exact cv_of h fun k l => rfl
  --> ⊢ ∀ (s a : ℕ), cv (t2 s a) = cv (u1 s a) * cv (t1 s (3 * a + 2))
  · intro s a; have h := (cv_whole (cv_tidy (cv_mul (cv_ref (u1 s a)) (cv_ref (t1 s (((3 : ℕ) * a) + (2 : ℕ))))) (cv_lit (1 : ℝ)) (t2L0 s a) (t2L1 s a) (t2L2 s a))); exact cv_of h fun k l => rfl
  --> ⊢ ∀ (s a : ℕ), cv (u2 s a) = cv (t2 s (3 * a)) * cv (t2 s (3 * a + 1))
  · intro s a; have h := (cv_mul (cv_ref (t2 s ((3 : ℕ) * a))) (cv_ref (t2 s (((3 : ℕ) * a) + (1 : ℕ))))); exact cv_of h fun k l => rfl
  --> ⊢ ∀ (s a : ℕ), cv (t3 s a) = cv (u2 s a) * cv (t2 s (3 * a + 2))
  · intro s a; have h := (cv_whole (cv_tidy (cv_mul (cv_ref (u2 s a)) (cv_ref (t2 s (((3 : ℕ) * a) + (2 : ℕ))))) (cv_lit (1 : ℝ)) (t3L0 s a) (t3L1 s a) (t3L2 s a))); exact cv_of h fun k l => rfl
  --> ⊢ ∀ (s a : ℕ), cv (u3 s a) = cv (t3 s (3 * a)) * cv (t3 s (3 * a + 1))
  · intro s a; have h := (cv_mul (cv_ref (t3 s ((3 : ℕ) * a))) (cv_ref (t3 s (((3 : ℕ) * a) + (1 : ℕ))))); exact cv_of h fun k l => rfl
  --> ⊢ ∀ (s a : ℕ), cv (t4 s a) = cv (u3 s a) * cv (t3 s (3 * a + 2))
  · intro s a; have h := (cv_whole (cv_tidy (cv_mul (cv_ref (u3 s a)) (cv_ref (t3 s (((3 : ℕ) * a) + (2 : ℕ))))) (cv_lit (1 : ℝ)) (t4L0 s a) (t4L1 s a) (t4L2 s a))); exact cv_of h fun k l => rfl
  --> ⊢ ∀ (e : ℕ), cv (sums e) = cv (x (e + 2))
  · intro e; have h := (cv_whole (cv_tidy (cv_ref (x (e + (2 : ℕ)))) (cv_lit (1 : ℝ)) (sumsL0 e) (sumsL1 e) (sumsL2 e))); exact cv_of h fun k l => rfl
  --> ⊢ ∀ (s j : ℕ), cv (vec s j) = cv (Numerics.par i s j) * cv (sums s) + ↑↑j * cv (sums (s + 2))
  · intro s j; have h := (cv_add (cv_mul (cv_ref (Numerics.par i s j)) (cv_ref (sums s))) (cv_scale ((Nat.cast j : ℝ)) (cv_ref (sums (s + (2 : ℕ)))))); /-> s j : ℕ -/ exact cv_of h fun k l => rfl
  --> ⊢ ∀ (s j : ℕ), cv (sol s j) = if i < Numerics.nH then cv (poly 5 s) * cv (vec s j) else cv (vec s j)
  · intro s j; have h := (cv_whole (cv_tidy (cv_ite (i < Numerics.nH) (cv_mul (cv_ref (poly (5 : ℕ) s)) (cv_ref (vec s j))) (cv_ref (vec s j))) (cv_lit (1 : ℝ)) (solL0 s j) (solL1 s j) (solL2 s j))); exact cv_of h fun k l => rfl
  --> ⊢ ∀ (s j : ℕ), cv (other s j) = ↑(-Numerics.sg j) * (cv Numerics.beta * (cv (sol (1 - s) 0) + cv (sol (1 - s) 1))) - cv (Numerics.num 0) * cv (sol (1 - s) (1 - j))
  · intro s j; have h := (cv_sub (cv_scale (-(Numerics.sg j)) (cv_mul (cv_ref (Numerics.beta)) (cv_add (cv_ref (sol ((1 : ℕ) - s) (0 : ℕ))) (cv_ref (sol ((1 : ℕ) - s) (1 : ℕ)))))) (cv_mul (cv_ref (Numerics.num (0 : ℕ))) (cv_ref (sol ((1 : ℕ) - s) ((1 : ℕ) - j))))); exact cv_of h fun k l => rfl
  --> ⊢ ∀ (s : ℕ), cv (both s) = cv (poly 0 s) * cv (poly 1 s)
  · intro s; have h := (cv_mul (cv_ref (poly (0 : ℕ) s)) (cv_ref (poly (1 : ℕ) s))); /-> s : ℕ;  h : (cv fun k l => Numerics.zmul (poly 0 s 0 0) (poly 0 s 0 1) (poly 0 s 0 2) (poly 0 s 0 3) (poly 0 s 1 0) (poly 0 s 1 1) (poly 0 s 1 2) (poly 0 s 1 3) (poly 1 s 0 0) (poly 1 s 0 1) (poly 1 s 0 2) (poly 1 s 0 3) (poly 1 s 1 0) (poly 1 s 1 1) (poly 1 s 1 2) (poly 1 s 1 3) k l) = cv (poly 0 s) * cv (poly 1 s) -/ exact cv_of h fun k l => rfl
  --> ⊢ ∀ (s : ℕ), cv (gammas s) = cv (t4 s 0) * cv (both s)
  · intro s; have h := (cv_whole (cv_tidy (cv_mul (cv_ref (t4 s (0 : ℕ))) (cv_ref (both s))) (cv_lit (1 : ℝ)) (gammasL0 s) (gammasL1 s) (gammasL2 s))); /-> s : ℕ -/ exact cv_of h fun k l => rfl
  --> ⊢ cv pcos = -(cv (Numerics.node i) * cv (Numerics.sine i))
  · have h := (cv_whole (cv_tidy (cv_neg (cv_mul (cv_ref (Numerics.node i)) (cv_ref (Numerics.sine i)))) (cv_lit (1 : ℝ)) (pcosL0) (pcosL1) (pcosL2))); exact cv_of h fun k l => rfl
  --> ⊢ cv pcos2 = cv pcos * cv (Numerics.sine i)
  · have h := (cv_mul (cv_ref (pcos)) (cv_ref (Numerics.sine i))); /-> h : (cv fun k l => Numerics.zmul (pcos 0 0) (pcos 0 1) (pcos 0 2) (pcos 0 3) (pcos 1 0) (pcos 1 1) (pcos 1 2) (pcos 1 3) (Numerics.sine i 0 0) (Numerics.sine i 0 1) (Numerics.sine i 0 2) (Numerics.sine i 0 3) (Numerics.sine i 1 0) (Numerics.sine i 1 1) (Numerics.sine i 1 2) (Numerics.sine i 1 3) k l) = cv pcos * cv (Numerics.sine i) -/ exact cv_of h fun k l => rfl
  --> ⊢ ∀ (s e : ℕ), cv (co s e) = if e = 0 then cv pcos * cv (poly 2 s) else if e = 1 then cv (gammas s) * cv (poly 3 s) else ↑(-Numerics.sg s) * (cv pcos2 * cv (poly 4 s))
  · intro s e; have h := (cv_whole (cv_tidy (cv_ite (e = (0 : ℕ)) (cv_mul (cv_ref (pcos)) (cv_ref (poly (2 : ℕ) s))) (cv_ite (e = (1 : ℕ)) (cv_mul (cv_ref (gammas s)) (cv_ref (poly (3 : ℕ) s))) (cv_scale (-(Numerics.sg s)) (cv_mul (cv_ref (pcos2)) (cv_ref (poly (4 : ℕ) s)))))) (cv_lit (1 : ℝ)) (coL0 s e) (coL1 s e) (coL2 s e))); /-> s e : ℕ -/ exact cv_of h fun k l => rfl
  --> ⊢ ∀ (s j : ℕ), cv (gap s j) = cv (co s 0) * cv (sol s j) + cv (co s 1) * cv (other s j) - if i < Numerics.nH then cv (co s 2) * cv (Numerics.circle j i s) else ↑0
  · intro s j; have h := (cv_sub (cv_add (cv_mul (cv_ref (co s (0 : ℕ))) (cv_ref (sol s j))) (cv_mul (cv_ref (co s (1 : ℕ))) (cv_ref (other s j)))) (cv_ite (i < Numerics.nH) (cv_mul (cv_ref (co s (2 : ℕ))) (cv_ref (Numerics.circle j i s))) (cv_lit (0 : ℝ)))); exact cv_of h fun k l => rfl

def chainW (i m a : ℕ) (input : ℕ → ℕ → ℕ → ℝ) : ℝ :=
  Numerics.chain i m a (input 0 0 0) (input 0 0 1) (input 0 0 2) (input 0 0 3) (input 0 1 0) (input 0 1 1) (input 0 1 2) (input 0 1 3) (input 1 0 0) (input 1 0 1) (input 1 0 2) (input 1 0 3) (input 1 1 0) (input 1 1 1) (input 1 1 2) (input 1 1 3) (input 2 0 0) (input 2 0 1) (input 2 0 2) (input 2 0 3) (input 2 1 0) (input 2 1 1) (input 2 1 2) (input 2 1 3) (input 3 0 0) (input 3 0 1) (input 3 0 2) (input 3 0 3) (input 3 1 0) (input 3 1 1) (input 3 1 2) (input 3 1 3) (input 4 0 0) (input 4 0 1) (input 4 0 2) (input 4 0 3) (input 4 1 0) (input 4 1 1) (input 4 1 2) (input 4 1 3) (input 5 0 0) (input 5 0 1) (input 5 0 2) (input 5 0 3) (input 5 1 0) (input 5 1 1) (input 5 1 2) (input 5 1 3)

lemma chain_step (i m a : ℕ) (input : ℕ → ℕ → ℕ → ℝ) (Goal : ℝ → Prop) (next :
    ∀ x : ℕ → ℕ → ℕ → ℝ, (∀ e < 6, cv (x e) = cv (input e)) →
    ∀ v : ℕ → ℕ → ℕ → ℕ → ℝ, (∀ s : ℕ, ∀ e : ℕ, cv (v s e) = (if (a < (Numerics.size (13 : ℕ))) then (∑ j ∈ Finset.range (17 : ℕ), (if (e < (2 : ℕ)) then (Complex.ofReal (Numerics.distant a e j) * (cv (Numerics.joined i s e j))) else (Complex.ofReal (Numerics.distant a (0 : ℕ) j) * (cv (Numerics.blk8 i s e j))))) else (cc (Numerics.late i a s e (0 : ℕ)) (Numerics.late i a s e (1 : ℕ))))) →
    ∀ d : ℕ → ℕ → ℕ → ℝ, (∀ s : ℕ, cv (d s) = (Complex.ofReal (Numerics.rising ((8 : ℕ) * a) (8 : ℕ)) * (cv (v s (1 : ℕ))))) →
    ∀ w : ℕ → ℕ → ℕ → ℝ, (∀ s : ℕ, cv (w s) = ((cv (v s (3 : ℕ))) + (Complex.ofReal ((Nat.cast ((8 : ℕ) * a) : ℝ)) * (cv (v s (2 : ℕ)))))) →
    ∀ u : ℕ → ℕ → ℕ → ℝ, (∀ s : ℕ, cv (u s) = (cv (x s)) / rp (cv (d s))) →
    ∀ y : ℕ → ℕ → ℕ → ℝ, (∀ e : ℕ, cv (y e) = (if (e < (2 : ℕ)) then ((cv (u e)) * (cv (v e (0 : ℕ)))) else ((cv (x e)) + (if (e < (4 : ℕ)) then ((cv (u (e - (2 : ℕ)))) * (cv (v (e - (2 : ℕ)) (2 : ℕ)))) else ((cv (u (e - (4 : ℕ)))) * (cv (w (e - (4 : ℕ))))))))) →
    Goal (if (m = (0 : ℕ)) then (finishW i (x)) else (chainW i (m - (1 : ℕ)) (a + (1 : ℕ)) (y)))) : Goal (chainW i m a input) := by
  delta chainW; refine (congrArg Goal (Numerics.chain.eq_def ..)).mpr ?_
  extract_lets -merge x v d w uR uL0 uL1 uL2 uL3 u y
  --> x : ℕ → ℕ → ℕ → ℝ;  v : ℕ → ℕ → ℕ → ℕ → ℝ;  d w uR : ℕ → ℕ → ℕ → ℝ;  uL0 uL1 uL2 uL3 : ℕ → ℕ → ℝ
  --> u y : ℕ → ℕ → ℕ → ℝ  ⊢ (long)
  refine next x ?_ v ?_ d ?_ w ?_ u ?_ y ?_
  --> ⊢ ∀ e < 6, cv (x e) = cv (input e)
  · intro e he; interval_cases e <;> rfl
  --> ⊢ ∀ (s e : ℕ), cv (v s e) = if a < Numerics.size 13 then ∑ j ∈ Finset.range 17, if e < 2 then ↑(Numerics.distant a e j) * cv (Numerics.joined i s e j) else ↑(Numerics.distant a 0 j) * cv (Numerics.blk8 i s e j) else cc (Numerics.late i a s e 0) (Numerics.late i a s e 1)
  · intro s e; have h := (cv_ite (a < (Numerics.size (13 : ℕ))) (cv_sum (17 : ℕ) fun j : ℕ => (cv_ite (e < (2 : ℕ)) (cv_scale (Numerics.distant a e j) (cv_ref (Numerics.joined i s e j))) (cv_scale (Numerics.distant a (0 : ℕ) j) (cv_ref (Numerics.blk8 i s e j))))) (cv_low (Numerics.late i a s e (0 : ℕ)) (Numerics.late i a s e (1 : ℕ)))); exact cv_of h fun k l => rfl
  --> ⊢ ∀ (s : ℕ), cv (d s) = ↑(Numerics.rising (8 * a) 8) * cv (v s 1)
  · intro s; have h := (cv_scale (Numerics.rising ((8 : ℕ) * a) (8 : ℕ)) (cv_ref (v s (1 : ℕ)))); /-> s : ℕ;  h : (cv fun k l => Numerics.rising (8 * a) 8 * v s 1 k l) = ↑(Numerics.rising (8 * a) 8) * cv (v s 1) -/ exact cv_of h fun k l => rfl
  --> ⊢ ∀ (s : ℕ), cv (w s) = cv (v s 3) + ↑↑(8 * a) * cv (v s 2)
  · intro s; have h := (cv_add (cv_ref (v s (3 : ℕ))) (cv_scale ((Nat.cast ((8 : ℕ) * a) : ℝ)) (cv_ref (v s (2 : ℕ))))); /-> s : ℕ;  h : (cv fun k l => v s 3 k l + ↑(8 * a) * v s 2 k l) = cv (v s 3) + ↑↑(8 * a) * cv (v s 2) -/ exact cv_of h fun k l => rfl
  --> ⊢ ∀ (s : ℕ), cv (u s) = cv (x s) / rp (cv (d s))
  · intro s; have h := (cv_tidy (cv_ref (x s)) (cv_ref (d s)) (uL0 s) (uL1 s) (uL2 s)); /-> s : ℕ;  h : (cv fun k l => if l = 0 then uL0 s k else if l = 1 then uL1 s k else if l = 2 then uL2 s k else Numerics.limb3 (x s k 0) (x s k 1) (x s k 2) (x s k 3) (d s 0 0) (d s 0 1) (d s 0 2) (d s 0 3) (uL0 s k) (uL1 s k) (uL2 s k)) = cv (x s) / rp (cv (d s)) -/ exact cv_of h fun k l => rfl
  --> ⊢ ∀ (e : ℕ), cv (y e) = if e < 2 then cv (u e) * cv (v e 0) else cv (x e) + if e < 4 then cv (u (e - 2)) * cv (v (e - 2) 2) else cv (u (e - 4)) * cv (w (e - 4))
  · intro e; have h := (cv_ite (e < (2 : ℕ)) (cv_mul (cv_ref (u e)) (cv_ref (v e (0 : ℕ)))) (cv_add (cv_ref (x e)) (cv_ite (e < (4 : ℕ)) (cv_mul (cv_ref (u (e - (2 : ℕ)))) (cv_ref (v (e - (2 : ℕ)) (2 : ℕ)))) (cv_mul (cv_ref (u (e - (4 : ℕ)))) (cv_ref (w (e - (4 : ℕ)))))))); exact cv_of h fun k l => rfl

def openingW (i m n : ℕ) (input : ℕ → ℕ → ℕ → ℝ) : ℝ :=
  Numerics.opening i m n (input 0 0 0) (input 0 0 1) (input 0 0 2) (input 0 0 3) (input 0 1 0) (input 0 1 1) (input 0 1 2) (input 0 1 3) (input 1 0 0) (input 1 0 1) (input 1 0 2) (input 1 0 3) (input 1 1 0) (input 1 1 1) (input 1 1 2) (input 1 1 3) (input 2 0 0) (input 2 0 1) (input 2 0 2) (input 2 0 3) (input 2 1 0) (input 2 1 1) (input 2 1 2) (input 2 1 3) (input 3 0 0) (input 3 0 1) (input 3 0 2) (input 3 0 3) (input 3 1 0) (input 3 1 1) (input 3 1 2) (input 3 1 3) (input 4 0 0) (input 4 0 1) (input 4 0 2) (input 4 0 3) (input 4 1 0) (input 4 1 1) (input 4 1 2) (input 4 1 3) (input 5 0 0) (input 5 0 1) (input 5 0 2) (input 5 0 3) (input 5 1 0) (input 5 1 1) (input 5 1 2) (input 5 1 3)

lemma opening_step (i m n : ℕ) (input : ℕ → ℕ → ℕ → ℝ) (Goal : ℝ → Prop) (next :
    ∀ x : ℕ → ℕ → ℕ → ℝ, (∀ e < 6, cv (x e) = cv (input e)) →
    ∀ w : ℕ → ℕ → ℕ → ℝ, (∀ e : ℕ, cv (w e) = (if (e < (2 : ℕ)) then ((cv (x e)) * ((cv (Numerics.lead i e)) + (Complex.ofReal ((Nat.cast n : ℝ)) * (cv (Numerics.par i e (3 : ℕ)))))) else (Complex.ofReal ((Nat.cast (n + (1 : ℕ)) : ℝ)) * (((cv (x e)) + (Complex.ofReal (if (e < (4 : ℕ)) then (1 : ℝ) else ((Nat.cast n : ℝ))) * (cv (x (e % (2 : ℕ)))))) * ((cv (Numerics.par i (e % (2 : ℕ)) (2 : ℕ))) + (Complex.ofReal ((Nat.cast n : ℝ)))))))) →
    ∀ y : ℕ → ℕ → ℕ → ℝ, (∀ e : ℕ, cv (y e) = (cv (w e)) / rp (Complex.ofReal (((Nat.cast (n + (1 : ℕ)) : ℝ)) ^ (2 : ℕ)))) →
    ∀ q : ℕ → ℕ → ℕ → ℝ, (∀ s : ℕ, cv (q s) = (if (m = (0 : ℕ)) then (∑ j ∈ Finset.range (9 : ℕ), (Complex.ofReal (Numerics.lagrange (8 : ℕ) (Nat.cast n : ℝ) j) * (cv (Numerics.blk8 i s (1 : ℕ) j)))) else (Complex.ofReal (0 : ℝ)))) →
    ∀ z : ℕ → ℕ → ℕ → ℝ, (∀ e : ℕ, cv (z e) = (if (e < (2 : ℕ)) then ((cv (x e)) * ((starRingEnd ℂ) (cv (q e)))) else (cv (x e)))) →
    Goal (if (m = (0 : ℕ)) then (chainW i ((Numerics.blocks i) - (Numerics.first i)) (Numerics.first i) (z)) else (openingW i (m - (1 : ℕ)) (n + (1 : ℕ)) (y)))) : Goal (openingW i m n input) := by
  delta openingW; refine (congrArg Goal (Numerics.opening.eq_def ..)).mpr ?_
  extract_lets -merge x w yR yL0 yL1 yL2 yL3 y q z
  --> x w yR : ℕ → ℕ → ℕ → ℝ;  yL0 yL1 yL2 yL3 : ℕ → ℕ → ℝ;  y q z : ℕ → ℕ → ℕ → ℝ  ⊢ (long)
  refine next x ?_ w ?_ y ?_ q ?_ z ?_
  --> ⊢ ∀ e < 6, cv (x e) = cv (input e)
  · intro e he; interval_cases e <;> rfl
  --> ⊢ ∀ (e : ℕ), cv (w e) = if e < 2 then cv (x e) * (cv (Numerics.lead i e) + ↑↑n * cv (Numerics.par i e 3)) else ↑↑(n + 1) * ((cv (x e) + ↑(if e < 4 then 1 else ↑n) * cv (x (e % 2))) * (cv (Numerics.par i (e % 2) 2) + ↑↑n))
  · intro e; have h := (cv_ite (e < (2 : ℕ)) (cv_mul (cv_ref (x e)) (cv_add (cv_ref (Numerics.lead i e)) (cv_scale ((Nat.cast n : ℝ)) (cv_ref (Numerics.par i e (3 : ℕ)))))) (cv_scale ((Nat.cast (n + (1 : ℕ)) : ℝ)) (cv_mul (cv_add (cv_ref (x e)) (cv_scale (if (e < (4 : ℕ)) then (1 : ℝ) else ((Nat.cast n : ℝ))) (cv_ref (x (e % (2 : ℕ)))))) (cv_add (cv_ref (Numerics.par i (e % (2 : ℕ)) (2 : ℕ))) (cv_lit ((Nat.cast n : ℝ))))))); exact cv_of h fun k l => rfl
  --> ⊢ ∀ (e : ℕ), cv (y e) = cv (w e) / rp ↑(↑(n + 1) ^ 2)
  · intro e; have h := (cv_tidy (cv_ref (w e)) (cv_lit (((Nat.cast (n + (1 : ℕ)) : ℝ)) ^ (2 : ℕ))) (yL0 e) (yL1 e) (yL2 e)); exact cv_of h fun k l => rfl
  --> ⊢ ∀ (s : ℕ), cv (q s) = if m = 0 then ∑ j ∈ Finset.range 9, ↑(Numerics.lagrange 8 (↑n) j) * cv (Numerics.blk8 i s 1 j) else ↑0
  · intro s; have h := (cv_ite (m = (0 : ℕ)) (cv_sum (9 : ℕ) fun j : ℕ => (cv_scale (Numerics.lagrange (8 : ℕ) (Nat.cast n : ℝ) j) (cv_ref (Numerics.blk8 i s (1 : ℕ) j)))) (cv_lit (0 : ℝ))); /-> s : ℕ;  h : (cv fun k l => if m = 0 then ∑ j ∈ Finset.range 9, Numerics.lagrange 8 (↑n) j * Numerics.blk8 i s 1 j k l else if k = 0 then if l = 0 then 0 else 0 else 0) = if m = 0 then ∑ j ∈ Finset.range 9, ↑(Numerics.lagrange 8 (↑n) j) * cv (Numerics.blk8 i s 1 j) else ↑0 -/ exact cv_of h fun k l => rfl
  --> ⊢ ∀ (e : ℕ), cv (z e) = if e < 2 then cv (x e) * (starRingEnd ℂ) (cv (q e)) else cv (x e)
  · intro e; have h := (cv_ite (e < (2 : ℕ)) (cv_mul (cv_ref (x e)) (cv_conj (cv_ref (q e)))) (cv_ref (x e))); exact cv_of h fun k l => rfl

lemma initial_def : ∀ e : ℕ, cv (Numerics.initial e) = (if (e < (2 : ℕ)) then (Complex.ofReal (1 : ℝ)) else (Complex.ofReal (0 : ℝ))) := by intro e; have h := (cv_ite (e < (2 : ℕ)) (cv_lit (1 : ℝ)) (cv_lit (0 : ℝ))); /-> e : ℕ;  h : (cv fun k l => if e < 2 then if k = 0 then if l = 0 then 1 else 0 else 0 else if k = 0 then if l = 0 then 0 else 0 else 0) = if e < 2 then ↑1 else ↑0 -/ exact cv_of h fun k l => rfl

lemma claimed_def : ∀ j : ℕ, cv (Numerics.claimed j) = rp ((Complex.ofReal (Numerics.chunk j)) + (if (j = (0 : ℕ)) then (Complex.ofReal (0 : ℝ)) else (cv (Numerics.claimed (j - (1 : ℕ)))))) / rp (Complex.ofReal (100000000000000000000000…(1001 characters) : ℝ)) := by intro j; have h := (cv_recur (cv_add (cv_lit (Numerics.chunk j)) (cv_ite (j = (0 : ℕ)) (cv_lit (0 : ℝ)) (cv_ref (Numerics.claimed (j - (1 : ℕ)))))) (cv_lit (100000000000000000000000…(1001 characters) : ℝ))); exact cv_of h fun k l => Numerics.claimed.eq_1 j k l

lemma offset_def : cv (Numerics.offset) = ((cv (Numerics.num (0 : ℕ))) - ((Complex.ofReal (2 : ℝ)) + (cv (Numerics.claimed (9 : ℕ))))) := by have h := (cv_sub (cv_ref (Numerics.num (0 : ℕ))) (cv_add (cv_lit (2 : ℝ)) (cv_ref (Numerics.claimed (9 : ℕ))))); /-> h : (cv fun k l => Numerics.num 0 k l - ((if k = 0 then if l = 0 then 2 else 0 else 0) + Numerics.claimed 9 k l)) = cv (Numerics.num 0) - (↑2 + cv (Numerics.claimed 9)) -/ exact cv_of h fun k l => rfl

end TH
end

/-! The constants, the nodes, and the regular part at the nodes. -/
noncomputable section
namespace TH
open Finset ComplexConjugate Numerics
open Complex (I ofReal_ne_zero)
open scoped Real Nat

def Cg : ℝ := (∏ a ∈ range nG, 1 / (2 : ℝ) ^ drop a) * √(2 * π) *
  Real.exp ((mid - 1 / 2) * Real.log mid - mid + ∑ j ∈ range (2 * nS), bern (j + 2) / ((j + 1) * (j + 2)) * (1 / mid) ^ (j + 1))

/-- The assertions of `numerics.py` about the trial function, in their order there. -/
structure Good : Prop where
  in0 : 0 < rIn
  in1 : rIn < 1 / 4
  inr : rIn < rad
  rmax : rad ≤ rMax
  out1 : rOut < 1 / 2
  out0 : 0 < rOut
  co0 : 0 < corner
  co1 : corner < π / 2
  cox : rMax < rOut * Real.cos corner
  coy : rad < rOut * Real.sin corner
  U0 : 0 < nU
  V0 : 0 < nV
  S0 : 0 < nS
  unit0 : 0 < unit
  W20 : 20 ≤ nW
  G40 : nG ≤ 40
  KT : nK ≤ 2 ^ nT
  RT : nR ≤ 2 ^ nT
  big : |al1 - al2| * ((1 + 1 / (2 * rIn)) / π) + 1 ≤ nR
  cin : 2 + pHi * |al1 - al2| + 1 ≤ min rhoIn nR ∧ pHi * lam ≤ rhoIn * thetaIn ∧ 0 < thetaIn ∧ thetaIn < 1
  cout : 2 + pOut * |al1 - al2| + 1 ≤ min rhoOut nR ∧ pOut * lam ≤ rhoOut * (1 / 2)
  pol : ∀ i < nK, 0 < |pole i| ∧ |pole i| < pLo ∧ rIn < |spot i| ∧ |spot i| ≤ rMax
  sizes : 1 ≤ sizeIn ∧ 1 ≤ sizeOut
  slo : ∀ i < nK, 0 < |Numerics.slope i|
  pi1 : |π - (cv (num 1)).re| ≤ 1
  gue : ∀ i < nK, |spot i - (cv (guess i)).re| ≤ 1 / 2 ∧ |Real.sin (π * spot i) - (cv (guessSine i)).re| ≤ 1
  sti : eta ≤ 1 / 10 ∧ 2 ≤ far ∧ 0 < disc ∧ disc ≤ mid / 2
  mov : ∀ i < nH + nK, ∀ e < 2, far + mag (cv (odd i e)) ≤ mid ∧ mag (cv (odd i e)) ≤ disc / 2
  len : ∀ f < 6, length f ≤ 18
  cg : Cg ≤ tune 14
  blk : ∀ i < nH + nK, ∀ s < 2, first i ≤ blocks i ∧ mag (cv (par i s 2)) + 1 ≤ min ((8 * blocks i : ℕ) : ℝ) nR ∧
    mag (cv (par i s 3)) ≤ (8 * blocks i : ℕ) * ratio (mag (cv (par i s 1)) + 1) (8 * blocks i) ∧ (nH ≤ i ∨ 0 < |(cv (par i s 2)).im|)
  lam0 : 0 < lam

variable {i s e j : ℕ}

lemma Good.R0 (g : Good) : 0 < rad := g.in0.trans g.inr
lemma Good.H0 (g : Good) : 0 < nH := Nat.mul_pos (by omega) g.U0
lemma Good.xr (g : Good) : rMax < rOut := g.cox.trans_le (mul_le_of_le_one_right g.out0.le (Real.cos_le_one _))

lemma clamp_eq {e t : ℝ} (h : |e| ≤ t) (m : ℕ) : clamp m e t = e := by
  induction m with
  --> ⊢ clamp 0 e t = e
  | zero => rw [clamp]; /-> ⊢ (if 0 = 0 then e else clamp (0 - 1) (max (-t) (min t e)) t) = e -/ rfl
  --> ih : clamp m e t = e  ⊢ clamp (m + 1) e t = e
  | succ m ih => rw [clamp, min_eq_right (abs_le.1 h).2, max_eq_right (abs_le.1 h).1]; /-> ⊢ (if m + 1 = 0 then e else clamp (m + 1 - 1) e t) = e -/ exact ih

lemma snap {a : ℂ} {x t : ℝ} (r : a.im = 0) (h : |x - a.re| ≤ t) : a + cc (clamp 600 (x - a.re) t) 0 = x := by
  rw [clamp_eq h]; /-> ⊢ a + cc (x - a.re) 0 = ↑x -/ apply Complex.ext <;> simp [r]

@[simp] lemma num_im (i : ℕ) : (cv (num i)).im = 0 := by simp [cv, num, tot]
lemma as_real {a : ℂ} (h : a.im = 0) : a = a.re := Complex.ext rfl h
lemma lam_eq : cv (num 0) = lam := as_real (num_im _)
lemma pole_eq (i : ℕ) : cv (num (6 + 3 * i)) = pole i := as_real (num_im _)

lemma wave_le (g : Good) (p : ℕ) (x : ℕ → ℕ → ℕ → ℝ) {θ : ℝ} (h : |θ| ≤ 10) (e : cv (x 2) = θ * I) :
    |(cv (x 0)).re * Real.cos θ - (cv (x 0)).im * Real.sin θ + (cv (x 1)).re| ≤ waveW p nW 0 x := by
  have : ∀ (t s z : ℂ) m n x, ‖z‖ ≤ 10 → 20 ≤ n + m → cv (x 0) = t * (z ^ n / n !) → cv (x 1) = s + t * ∑ l ∈ range n, z ^ l / l ! → cv (x 2) = z →
      |(t * Complex.exp z + s).re| ≤ waveW p m n x := by
    intro t s z m
    --> t s z : ℂ;  m : ℕ  ⊢ ∀ (n : ℕ) (x : ℕ → ℕ → ℕ → ℝ), …
    induction m <;> intro n x hz hn e0 e1 e2 <;> refine wave_step _ _ _ _ (_ ≤ ·) fun x hx t1 h1 t2 h2 t3 h3 y hy => ?_
    --> e : cv (x✝¹ 2) = ↑θ * I;  n : ℕ;  hz : ‖z‖ ≤ 10;  hn : 20 ≤ n + 0
    --> e0 : cv (x✝ 0) = t * (z ^ n / ↑n !);  e1 : cv (x✝ 1) = s + t * ∑ l ∈ range n, z ^ l / ↑l !
    --> e2 : cv (x✝ 2) = z;  hx : ∀ e < 3, cv (x e) = cv (x✝ e);  t1 : ℕ → ℕ → ℝ
    --> h1 : cv t1 = cv (x 0) * cv (x 2) / rp ↑↑(n + 1);  t2 : ℕ → ℕ → ℝ
    --> h2 : cv t2 = cv t1 * cv (x 2) / rp ↑↑(n + 2);  t3 : ℕ → ℕ → ℝ
    --> h3 : cv t3 = cv t2 * cv (x 2) / rp ↑↑(n + 3);  y : ℕ → ℕ → ℕ → ℝ
    --> hy : ∀ (e : ℕ), cv (y e) = if e = 0 then cv t3 else if e = 1 then cv (x 1) + cv (x 0) + cv t1 + cv t2 else cv (x 2)
    --> ⊢ |(t * Complex.exp z + s).re| ≤ if 0 = 0 then |(cv (x 1)).re| + 2 * mag (cv (x 0)) else waveW p (0 - 1) (n + 3) y
    all_goals rw [← hx _ (by omega)] at e0 e1 e2
    --> e2 : cv (x 2) = z;  e1 : cv (x 1) = s + t * ∑ l ∈ range n, z ^ l / ↑l !
    --> e0 : cv (x 0) = t * (z ^ n / ↑n !)
    · have := Complex.exp_bound' (x := z) (n := n) (by grw [hz, ← show 20 ≤ n.succ by omega]; /-> ⊢ 10 / ↑20 ≤ 1 / 2 -/ norm_num)
      --> this : ‖Complex.exp z - ∑ m ∈ range n, z ^ m / ↑m !‖ ≤ ‖z‖ ^ n / ↑n ! * 2
      rw [if_pos rfl, show t * Complex.exp z + s = cv (x 1) + t * (Complex.exp z - ∑ l ∈ range n, z ^ l / l !) by rw [e1]; ring, Complex.add_re]
      --> ⊢ |(cv (x 1)).re + (t * (Complex.exp z - ∑ l ∈ range n, z ^ l / ↑l !)).re| ≤ …
      grw [abs_add_le, Complex.abs_re_le_norm (t * _), norm_mul, this]; simp [e0]; /-> ⊢ ‖t‖ * (‖z‖ ^ n / ↑n ! * 2) ≤ 2 * (‖t‖ * (‖z‖ ^ n / ↑n !)) -/ linarith
    --> a✝ : ∀ (n : ℕ) (x : ℕ → ℕ → ℕ → ℝ), ‖z‖ ≤ 10 → 20 ≤ n + n✝ → cv (x 0) = t * (z ^ n / ↑n !) → cv (x 1) = s + t * ∑ l ∈ range n, z ^ l / ↑l ! → cv (x 2) = z → |(t * Complex.exp z + s).re| ≤ waveW p n✝ n x
    --> hn : 20 ≤ n + (n✝ + 1);  e2 : cv (x 2) = z;  e1 : cv (x 1) = s + t * ∑ l ∈ range n, z ^ l / ↑l !
    --> e0 : cv (x 0) = t * (z ^ n / ↑n !)
    --> ⊢ |(t * Complex.exp z + s).re| ≤ if n✝ + 1 = 0 then … else waveW p (n✝ + 1 - 1) (n + 3) y
    · rename_i m ih _
      --> ih : ∀ (n : ℕ) (x : ℕ → ℕ → ℕ → ℝ), ‖z‖ ≤ 10 → 20 ≤ n + m → cv (x 0) = t * (z ^ n / ↑n !) → cv (x 1) = s + t * ∑ l ∈ range n, z ^ l / ↑l ! → cv (x 2) = z → |(t * Complex.exp z + s).re| ≤ waveW p m n x
      --> hn : 20 ≤ n + (m + 1)
      --> ⊢ |(t * Complex.exp z + s).re| ≤ if m + 1 = 0 then … else waveW p (m + 1 - 1) (n + 3) y
      refine ih (n + 3) y hz (by omega) ?_ ?_ ?_
      --> ⊢ cv (y 0) = t * (z ^ (n + 3) / ↑(n + 3)!)
      all_goals simp only [hy, Nat.reduceEqDiff, one_ne_zero, if_true, if_false, h1, h2, h3, rp_real, e0, e1, e2]
      --> ⊢ t * (z ^ n / ↑n !) * z / ↑↑(n + 1) * z / ↑↑(n + 2) * z / ↑↑(n + 3) = t * (z ^ (n + 3) / ↑(n + 3)!)
      all_goals simp only [sum_range_succ, Nat.factorial_succ, Nat.cast_mul, Complex.ofReal_natCast]; ring
  simpa using this (cv (x 0)) (cv (x 1)) (θ * I) nW 0 x (by simpa) (by simpa using g.W20) (by simp) (by simp) e

lemma bigPi_eq (g : Good) : cv bigPi = π := by
  rw [bigPi_def]; apply snap (num_im _)
  --> ⊢ |π - (cv (num 1)).re| ≤ 2 * waveW mW nW 0 piTest
  have h := g.pi1
  --> h : |π - (cv (num 1)).re| ≤ 1
  grw [← wave_le g mW piTest (θ := (cv (num 1)).re) (by rw [abs_le] at *; /-> h : -1 ≤ π - (cv (num 1)).re ∧ π - (cv (num 1)).re ≤ 1  ⊢ -10 ≤ (cv (num 1)).re ∧ (cv (num 1)).re ≤ 10 -/ constructor <;> linarith [Real.pi_pos, Real.pi_le_four, h.1, h.2])
    (by simpa [piTest_def] using as_real (num_im 1))]
  --> ⊢ |π - (cv (num 1)).re| ≤ 2 * |(cv (piTest 0)).re * Real.cos (cv (num 1)).re - (cv (piTest 0)).im * Real.sin (cv (num 1)).re + (cv (piTest 1)).re|
  have := Real.mul_abs_le_abs_sin (h.trans Real.one_le_pi_div_two)
  --> this : 2 / π * |π - (cv (num 1)).re| ≤ |Real.sin (π - (cv (num 1)).re)|
  rw [Real.sin_pi_sub, div_mul_eq_mul_div, div_le_iff₀ Real.pi_pos] at this
  --> this : 2 * |π - (cv (num 1)).re| ≤ |Real.sin (cv (num 1)).re| * π
  simp [piTest_def]; /-> ⊢ |π - (cv (num 1)).re| ≤ 2 * |Real.sin (cv (num 1)).re| -/ nlinarith [Real.pi_le_four, abs_nonneg (Real.sin (cv (num 1)).re)]

def ang : ℝ := π / (4 * nH : ℕ)
def ω : ℂ := Complex.exp (ang * I)

lemma turn_eq (g : Good) : cv (turn 0) = Real.cos ang ∧ cv (turn 1) = Real.sin ang := by
  have a : cv Numerics.angle = ang := by rw [angle_def, bigPi_eq g, rp_real, ang, Complex.ofReal_div]
  have b : |ang| ≤ 10 := by
    rw [ang, abs_of_nonneg (by positivity)]
    --> ⊢ π / ↑(4 * nH) ≤ 10
    exact (div_le_self Real.pi_pos.le (by have := g.H0; norm_cast; omega)).trans (by linarith [Real.pi_le_four])
  rw [turn_def, turn_def, if_pos rfl, if_neg one_ne_zero, ← ang]
  --> ⊢ cv (num 2) + cc (clamp 600 (Real.cos ang - (cv (num 2)).re) (waveW mW nW 0 cosTest)) 0 = ↑(Real.cos ang) ∧ cv (num 3) + cc (clamp 600 (Real.sin ang - (cv (num 3)).re) (waveW mW nW 0 sinTest)) 0 = ↑(Real.sin ang)
  constructor <;> refine snap (num_im _) (le_trans ?_ (wave_le g _ _ b ?_)) <;> simp [cosTest_def, sinTest_def, a, sub_eq_add_neg]

lemma rotation {f : ℕ → ℕ → ℂ} {c s : ℂ} {θ : ℝ} (cs : c = Real.cos θ ∧ s = Real.sin θ)
    (h : ∀ j e, f j e = rp (if j = 0 then if e = 0 then ((1 : ℝ) : ℂ) else (0 : ℝ) else rp c * f (j - 1) e - sg e * (rp s * f (j - 1) (1 - e)))) (j : ℕ) :
    f j 0 = Real.cos (j * θ) ∧ f j 1 = Real.sin (j * θ) := by
  induction j with
  --> ⊢ f 0 0 = ↑(Real.cos (↑0 * θ)) ∧ f 0 1 = ↑(Real.sin (↑0 * θ))
  | zero => simp [h 0, rp]
  | succ j ih =>
    --> ih : f j 0 = ↑(Real.cos (↑j * θ)) ∧ f j 1 = ↑(Real.sin (↑j * θ))
    --> ⊢ f (j + 1) 0 = ↑(Real.cos (↑(j + 1) * θ)) ∧ f (j + 1) 1 = ↑(Real.sin (↑(j + 1) * θ))
    simp only [h (j + 1), cs, Nat.succ_ne_zero, if_false, Nat.add_sub_cancel, Nat.sub_zero, Nat.sub_self, ih, rp_real, ← Complex.ofReal_mul, ← Complex.ofReal_sub, Complex.ofReal_inj]
    --> ⊢ Real.cos θ * Real.cos (↑j * θ) - sg 0 * (Real.sin θ * Real.sin (↑j * θ)) = Real.cos (↑(j + 1) * θ) ∧ Real.cos θ * Real.sin (↑j * θ) - sg 1 * (Real.sin θ * Real.cos (↑j * θ)) = Real.sin (↑(j + 1) * θ)
    simp [sg, add_one_mul, Real.cos_add, Real.sin_add]; /-> ⊢ Real.cos θ * Real.cos (↑j * θ) - Real.sin θ * Real.sin (↑j * θ) = Real.cos (↑j * θ) * Real.cos θ - Real.sin (↑j * θ) * Real.sin θ ∧ Real.cos θ * Real.sin (↑j * θ) + Real.sin θ * Real.cos (↑j * θ) = Real.sin (↑j * θ) * Real.cos θ + Real.cos (↑j * θ) * Real.sin θ -/ constructor <;> ring

lemma root_eq (g : Good) (j : ℕ) : cv (root j) = ω ^ j := by
  have a := rotation (turn_eq g) step_def
  --> a : ∀ (j : ℕ), cv (step j 0) = ↑(Real.cos (↑j * ang)) ∧ cv (step j 1) = ↑(Real.sin (↑j * ang))
  have b := rotation (a 128) stride_def
  --> b : ∀ (j : ℕ), cv (stride j 0) = ↑(Real.cos (↑j * (↑128 * ang))) ∧ cv (stride j 1) = ↑(Real.sin (↑j * (↑128 * ang)))
  simp only [root_def, rootT_def, a, b, Complex.ofReal_cos, Complex.ofReal_sin, Complex.cos_add_sin_I, ← Complex.exp_add, ω, ← Complex.exp_nat_mul]
  --> ⊢ Complex.exp (↑(↑(j % 128) * ang) * I + ↑(↑(j / 128) * (↑128 * ang)) * I) = Complex.exp (↑j * (↑ang * I))
  conv_rhs => rw [← Nat.mod_add_div j 128]
  --> ⊢ … = Complex.exp (↑(j % 128 + 128 * (j / 128)) * (↑ang * I))
  congr 1; push_cast; /-> ⊢ ↑(j % 128) * ↑ang * I + ↑(j / 128) * (128 * ↑ang) * I = (↑(j % 128) + 128 * ↑(j / 128)) * (↑ang * I) -/ ring

lemma quarter (g : Good) : ω ^ (2 * nH) = I := by
  have := g.H0.ne'
  --> this : nH ≠ 0
  rw [ω, ang, ← Complex.exp_nat_mul]; refine Eq.trans (congrArg _ ?_) Complex.exp_pi_div_two_mul_I; push_cast; field_simp; /-> ⊢ 2 ^ 2 = 4 -/ ring

lemma sum_blocks {M} [AddCommMonoid M] (b n : ℕ) (f : ℕ → M) : ∑ j ∈ range (b * n), f j = ∑ a ∈ range n, ∑ j ∈ range b, f (b * a + j) := by
  induction n with
  | zero => simp
  | succ n ih => rw [Nat.mul_succ, sum_range_add, ih, sum_range_succ]

lemma circle_eq (g : Good) (e i s : ℕ) :
    cv (circle e i s) = ∑ j ∈ range (32 * nV), rp (cv (modes e j)) * (I ^ (e / 2) * (sg s * ω ^ (2 * i + 1))) ^ j := by
  have one : ω ^ (8 * nH) = 1 := by rw [show 8 * nH = 2 * nH * 4 by ring, pow_mul, quarter g]; /-> ⊢ I ^ 4 = 1 -/ simp
  have x : I ^ (e / 2) * (sg s * ω ^ (2 * i + 1)) = ω ^ (2 * (i + (2 * s + e / 2) * nH) + 1) := by
    rw [sg]; push_cast; rw [← Complex.I_sq, ← quarter g]; /-> ⊢ (ω ^ (2 * nH)) ^ (e / 2) * (((ω ^ (2 * nH)) ^ 2) ^ s * ω ^ (2 * i + 1)) = … -/ ring
  simp only [circle_def, circling_def, folded_def, folding_def, root_eq g, ← pow_eq_pow_mod _ one, sum_mul, x]
  --> ⊢ ∑ x ∈ range 32, ∑ i_1 ∈ range nV, rp (cv (modes e (32 * i_1 + x))) * ω ^ ((2 * (i % nU) + 1) * (32 * i_1)) * ω ^ ((2 * (i + (2 * s + e / 2) * nH) + 1) * x) = ∑ x ∈ range (32 * nV), rp (cv (modes e x)) * (ω ^ (2 * (i + (2 * s + e / 2) * nH) + 1)) ^ x
  rw [sum_blocks, sum_comm]; refine sum_congr rfl fun a _ => sum_congr rfl fun b _ => ?_
  --> a : ℕ;  x✝¹ : a ∈ range nV;  b : ℕ;  x✝ : b ∈ range 32
  --> ⊢ rp (cv (modes e (32 * a + b))) * ω ^ ((2 * (i % nU) + 1) * (32 * a)) * ω ^ (… * b) = rp (cv (modes e (32 * a + b))) * … ^ (32 * a + b)
  rw [mul_assoc, ← pow_add, ← pow_mul, ← mul_one (ω ^ _), ← one_pow (M := ℂ) ((i / nU + 8 * (2 * s + e / 2)) * a), ← one, ← pow_mul, ← pow_add, nH]
  --> ⊢ rp (cv (modes e (32 * a + b))) * ω ^ ((2 * (i % nU) + 1) * (32 * a) + (2 * (i + (2 * s + e / 2) * (8 * nU)) + 1) * b + 8 * (8 * nU) * ((i / nU + 8 * (2 * s + e / 2)) * a)) = rp (cv (modes e (32 * a + b))) * ω ^ ((2 * (i + (2 * s + e / 2) * (8 * nU)) + 1) * (32 * a + b))
  congr 2; /-> ⊢ … + … = … * (32 * a + b) -/ linear_combination 64 * a * Nat.mod_add_div i nU

def Vr (j : ℕ) (z : ℂ) : ℂ := Xp (regular j) (32 * nV) (z / rad)
def ZZ (i s : ℕ) : ℂ := sg s * cv (delta i)

lemma ZZ_circle (g : Good) (h : i < nH) (s : ℕ) : ZZ i s = rad * (sg s * ω ^ (2 * i + 1)) := by rw [ZZ, delta_def, if_pos h, root_eq g]; /-> ⊢ ↑(sg s) * (↑rad * ω ^ (2 * i + 1)) = ↑rad * (↑(sg s) * ω ^ (2 * i + 1)) -/ ring

lemma circle_regular (g : Good) (h : i < nH) (hj : j < 2) (s : ℕ) : cv (circle j i s) = Vr j (ZZ i s) := by
  simp [circle_eq g, Vr, Xp, ZZ_circle g h, g.R0.ne', modes_def, hj, Nat.div_eq_of_lt hj]; /-> ⊢ ∑ x ∈ range (32 * nV), rp (cv (numV j x)) * (↑(sg s) * ω ^ (2 * i + 1)) ^ x = ∑ x ∈ range (32 * nV), ↑(regular j x) * (↑(sg s) * ω ^ (2 * i + 1)) ^ x -/ rfl

lemma norm_circle (g : Good) (h : i < nH) (s : ℕ) : ‖ZZ i s‖ = rad := by simp [ZZ_circle g h, sg, ω, g.R0.le]

lemma phase_eq (g : Good) (h : i < nH) (s : ℕ) : cv (phase i s) = Complex.exp (π * ZZ i s * I) := by
  have a : ∀ j, cv (expPi j) = ((π * rad) ^ j / j ! : ℝ) := fun j => by
    --> j : ℕ  ⊢ cv (expPi j) = ↑((π * rad) ^ j / ↑j !)
    induction j with
    --> ⊢ cv (expPi 0) = ↑((π * rad) ^ 0 / ↑0!)
    | zero => rw [expPi_def]; /-> ⊢ rp (if 0 = 0 then ↑1 else ↑rad * (rp (cv (expPi (0 - 1))) * cv bigPi)) / rp ↑↑(max 0 1) = ↑((π * rad) ^ 0 / ↑0!) -/ simp [rp]
    | succ j ih =>
      --> ih : cv (expPi j) = ↑((π * rad) ^ j / ↑j !)
      --> ⊢ cv (expPi (j + 1)) = ↑((π * rad) ^ (j + 1) / ↑(j + 1)!)
      rw [expPi_def]; simp only [Nat.succ_ne_zero, if_false, Nat.add_sub_cancel, ih, bigPi_eq g, rp_real, ← Complex.ofReal_mul, ← Complex.ofReal_div]
      --> ⊢ ↑(rad * ((π * rad) ^ j / ↑j ! * π) / ↑(max (j + 1) 1)) = ↑((π * rad) ^ (j + 1) / ↑(j + 1)!)
      congr 1; simp [Nat.factorial_succ]; field_simp; /-> ⊢ rad * π * (rad * π) ^ j = (rad * π) ^ (j + 1) -/ ring
  have n : ‖π * ZZ i s * I‖ = π * rad := by simp [norm_circle g h, Real.pi_pos.le]
  have b : ‖Complex.exp (π * ZZ i s * I) - cv (circle 2 i s)‖ ≤ cutoff := by
    have := g.R0
    --> this : 0 < rad
    convert Complex.exp_bound' (x := π * ZZ i s * I) (n := 32 * nV) (by
      --> ⊢ ‖↑π * ZZ i s * I‖ / ↑(32 * nV).succ ≤ 1 / 2
      rw [n]; grw [Real.pi_le_four, g.rmax, g.xr, g.out1, ← show 4 ≤ (32 * nV).succ by have := g.V0; omega]; norm_num) using 1
    --> ⊢ … = ‖Complex.exp (↑π * ZZ i s * I) - ∑ m ∈ range (32 * nV), (↑π * ZZ i s * I) ^ m / ↑m !‖
    · rw [circle_eq g]; congr 3; ext j; rw [modes_def, if_neg (by omega), a, rp_real, ZZ_circle g h]; push_cast; /-> j : ℕ  ⊢ (↑π * ↑rad) ^ j / ↑j ! * (I ^ 1 * (↑(sg s) * ω ^ (2 * i + 1))) ^ j = (↑π * (↑rad * (↑(sg s) * ω ^ (2 * i + 1))) * I) ^ j / ↑j ! -/ ring
    --> ⊢ cutoff = ‖↑π * ZZ i s * I‖ ^ (32 * nV) / ↑(32 * nV)! * 2
    · rw [n, cutoff]; /-> ⊢ 2 * (π * rad) ^ (32 * nV) / ↑(32 * nV)! = (π * rad) ^ (32 * nV) / ↑(32 * nV)! * 2 -/ ring
  have r := (Complex.abs_re_le_norm _).trans b
  --> r : |(Complex.exp (↑π * ZZ i s * I) - cv (circle 2 i s)).re| ≤ cutoff
  have m := (Complex.abs_im_le_norm _).trans b
  --> m : |(Complex.exp (↑π * ZZ i s * I) - cv (circle 2 i s)).im| ≤ cutoff
  have x : (π * ZZ i s * I).re = -(sg s * π * (cv (delta i)).im) ∧ (π * ZZ i s * I).im = sg s * π * (cv (delta i)).re := by
    simp [ZZ]; /-> ⊢ π * (sg s * (cv (delta i)).im) = sg s * π * (cv (delta i)).im ∧ π * (sg s * (cv (delta i)).re) = sg s * π * (cv (delta i)).re -/ constructor <;> ring
  simp only [Complex.sub_re, Complex.sub_im, Complex.exp_re, Complex.exp_im, x] at r m
  --> r : |rexp (-(sg s * π * (cv (delta i)).im)) * Real.cos (sg s * π * (cv (delta i)).re) - (cv (circle 2 i s)).re| ≤ cutoff
  --> m : |rexp (-(sg s * π * (cv (delta i)).im)) * Real.sin (sg s * π * (cv (delta i)).re) - (cv (circle 2 i s)).im| ≤ cutoff
  rw [phase_def, clamp_eq r, clamp_eq m]; /-> ⊢ cv (circle 2 i s) + cc (rexp (-(sg s * π * (cv (delta i)).im)) * Real.cos (sg s * π * (cv (delta i)).re) - (cv (circle 2 i s)).re) (rexp (-(sg s * π * (cv (delta i)).im)) * Real.sin (sg s * π * (cv (delta i)).re) - (cv (circle 2 i s)).im) = Complex.exp (↑π * ZZ i s * I) -/ apply Complex.ext <;> simp only [Complex.exp_re, Complex.exp_im, x] <;> simp

lemma Good.spot (g : Good) (h : i < nK) : |spot i| < 1 / 2 := (g.pol i h).2.2.2.trans_lt (g.xr.trans g.out1)
lemma spot_pp (g : Good) (h : i < nK) : pp (1 / 2 + spot i) = pole i := pp_spot (abs_pos.1 (g.pol i h).1)

lemma bigSpot_eq (g : Good) (h : i < nK) : cv (bigSpot i) = spot i := by
  have r : (cv (guess i)).im = 0 := by rw [guess_def]; /-> ⊢ (if prec (nH + i) = 0 then cc (spot i) 0 else cv (num (7 + 3 * i))).im = 0 -/ split_ifs <;> simp
  rw [bigSpot_def]; apply snap r
  --> ⊢ |spot i - (cv (guess i)).re| ≤ if prec (nH + i) = 0 then 1 else waveW (prec (nH + i)) nW 0 (spotTest i)
  have a := (g.gue i h).1; have b := g.spot h
  --> a : |spot i - (cv (guess i)).re| ≤ 1 / 2;  b : |spot i| < 1 / 2
  split_ifs; /-> h✝ : prec (nH + i) = 0  ⊢ |spot i - (cv (guess i)).re| ≤ 1 -/ linarith
  --> h✝ : ¬prec (nH + i) = 0  ⊢ |spot i - (cv (guess i)).re| ≤ waveW (prec (nH + i)) nW 0 (spotTest i)
  grw [← wave_le g _ (spotTest i) (θ := π * (cv (guess i)).re) (by
    --> ⊢ |π * (cv (guess i)).re| ≤ 10
    rw [abs_mul, abs_of_pos Real.pi_pos]; grw [Real.pi_le_four]; clear * - a b; grind) (by simp [spotTest_def, bigPi_eq g, ← as_real r])]
  --> ⊢ |spot i - (cv (guess i)).re| ≤ |(cv (spotTest i 0)).re * Real.cos (π * (cv (guess i)).re) - (cv (spotTest i 0)).im * Real.sin (π * (cv (guess i)).re) + (cv (spotTest i 1)).re|
  generalize (cv (guess i)).re = x at *
  --> x : ℝ;  a : |spot i - x| ≤ 1 / 2
  --> ⊢ |spot i - x| ≤ |(cv (spotTest i 0)).re * Real.cos (π * x) - (cv (spotTest i 0)).im * Real.sin (π * x) + (cv (spotTest i 1)).re|
  have q := abs_pos.1 (g.pol i h).1
  --> q : pole i ≠ 0
  have c : Real.cos (π * spot i) = -(π * pole i) * Real.sin (π * spot i) := by
    rw [spot, mul_div_cancel₀ _ Real.pi_ne_zero, Real.cos_neg, Real.sin_neg, Real.cos_arctan, Real.sin_arctan]; /-> ⊢ 1 / √(1 + (1 / (π * pole i)) ^ 2) = -(π * pole i) * -(1 / (π * pole i) / √(1 + (1 / (π * pole i)) ^ 2)) -/ field_simp
  have := Real.mul_abs_le_abs_sin (x := π * (spot i - x)) (by rw [abs_mul, abs_of_pos Real.pi_pos]; /-> ⊢ π * |spot i - x| ≤ π / 2 -/ nlinarith [Real.pi_pos])
  --> this : 2 / π * |π * (spot i - x)| ≤ |Real.sin (π * (spot i - x))|
  rw [abs_mul, abs_of_pos Real.pi_pos, ← mul_assoc, div_mul_cancel₀ _ Real.pi_ne_zero,
    show Real.sin (π * (spot i - x)) = Real.sin (π * spot i) * (Real.cos (π * x) + π * pole i * Real.sin (π * x)) by rw [mul_sub, Real.sin_sub, c]; ring, abs_mul] at this
  --> this : 2 * |spot i - x| ≤ |Real.sin (π * spot i)| * |Real.cos (π * x) + π * pole i * Real.sin (π * x)|
  grw [Real.abs_sin_le_one] at this
  --> this : 2 * |spot i - x| ≤ 1 * |Real.cos (π * x) + π * pole i * Real.sin (π * x)|
  simp [spotTest_def, bigPi_eq g, pole_eq]; /-> ⊢ |spot i - x| ≤ |Real.cos (π * x) + π * pole i * Real.sin (π * x)| -/ linarith [abs_nonneg (spot i - x)]

lemma ZZ_real (g : Good) (hi : i < nH + nK) (h : ¬i < nH) : ZZ i 0 = spot (i - nH) := by
  simp [ZZ, delta_def, h, sg, bigSpot_eq g (show i - nH < nK by omega)]

lemma sine_eq (g : Good) (hi : i < nH + nK) : cv (sine i) = Complex.sin (π * ZZ i 0) := by
  rw [sine_def]; split_ifs with h
  --> h : i < nH  ⊢ ↑(1 / 2) * ((cv (phase i 1) - cv (phase i 0)) * I) = Complex.sin (↑π * ZZ i 0)
  · simp [phase_eq g h, Complex.sin, ZZ, sg]; /-> ⊢ 2⁻¹ * ((Complex.exp (-(↑π * cv (delta i) * I)) - Complex.exp (↑π * cv (delta i) * I)) * I) = (Complex.exp (-(↑π * cv (delta i) * I)) - Complex.exp (↑π * cv (delta i) * I)) * I / 2 -/ ring
  --> h : ¬i < nH  ⊢ cv (bigSine (i - nH)) = Complex.sin (↑π * ZZ i 0)
  have k : i - nH < nK := by omega
  rw [ZZ_real g hi h, bigSine_def, snap (by rw [guessSine_def]; split_ifs <;> simp)]; /-> ⊢ ↑(Real.sin (π * spot (i - nH))) = Complex.sin (↑π * ↑(spot (i - nH))) -/ simp
  --> ⊢ |Real.sin (π * spot (i - nH)) - (cv (guessSine (i - nH))).re| ≤ if prec (nH + (i - nH)) = 0 then 1 else waveW (prec (nH + (i - nH))) nW 0 (sineTest (i - nH))
  split_ifs; /-> h✝ : prec (nH + (i - nH)) = 0  ⊢ |Real.sin (π * spot (i - nH)) - (cv (guessSine (i - nH))).re| ≤ 1 -/ exact (g.gue _ k).2
  --> h✝ : ¬prec (nH + (i - nH)) = 0
  --> ⊢ |Real.sin (π * spot (i - nH)) - (cv (guessSine (i - nH))).re| ≤ waveW (prec (nH + (i - nH))) nW 0 (sineTest (i - nH))
  grw [← wave_le g _ _ (θ := π * spot (i - nH)) (by rw [abs_mul, abs_of_pos Real.pi_pos]; grw [Real.pi_le_four, g.spot k]; /-> ⊢ 4 * (1 / 2) ≤ 10 -/ norm_num)
    (by simp [sineTest_def, bigPi_eq g, bigSpot_eq g k])]
  --> ⊢ … ≤ |(cv (sineTest (i - nH) 0)).re * Real.cos (π * spot (i - nH)) - (cv (sineTest (i - nH) 0)).im * Real.sin (π * spot (i - nH)) + (cv (sineTest (i - nH) 1)).re|
  simp [sineTest_def, sub_eq_add_neg]

lemma node_eq (g : Good) (hi : i < nH + nK) (hs : s < 2) :
    pp (1 / 2 + ZZ i s) = sg s * cv (node i) ∧ Complex.cos (π * (1 / 2 + ZZ i s)) = -sg s * cv (sine i) := by
  have : cv (node i) = pp (1 / 2 + ZZ i 0) := by
    rw [node_def]; split_ifs with h
    --> h : i < nH  ⊢ cv (tangent i) = pp (1 / 2 + ZZ i 0)
    · rw [tangent_def, square_def, Complex.mul_conj, rp_real, mul_div_assoc, div_eq_mul_inv (conj _), ← Complex.ofReal_inv, ← Complex.inv_def,
        under_def, bigPi_eq g, rp_real, sine_eq g hi, pp, sin_centre, cos_centre]
      --> ⊢ ↑(-1 / 2) * (cv (phase i 0) + cv (phase i 1)) * (↑π * Complex.sin (↑π * ZZ i 0))⁻¹ = Complex.cos (↑π * ZZ i 0) / (↑π * -Complex.sin (↑π * ZZ i 0))
      simp [phase_eq g h, Complex.cos, ZZ, sg]; /-> ⊢ -1 / 2 * (Complex.exp (↑π * cv (delta i) * I) + Complex.exp (-(↑π * cv (delta i) * I))) * ((Complex.sin (↑π * cv (delta i)))⁻¹ * (↑π)⁻¹) = (Complex.exp (↑π * cv (delta i) * I) + Complex.exp (-(↑π * cv (delta i) * I))) / 2 / -(↑π * Complex.sin (↑π * cv (delta i))) -/ ring
    --> h : ¬i < nH  ⊢ cv (num (6 + 3 * (i - nH))) = pp (1 / 2 + ZZ i 0)
    · rw [ZZ_real g hi h, spot_pp g (by omega), pole_eq]
  simp only [this, sine_eq g hi, pp, sin_centre, cos_centre]
  --> ⊢ Complex.cos (↑π * ZZ i s) / (↑π * -Complex.sin (↑π * ZZ i s)) = ↑(sg s) * (Complex.cos (↑π * ZZ i 0) / (↑π * -Complex.sin (↑π * ZZ i 0))) ∧ -Complex.sin (↑π * ZZ i s) = -↑(sg s) * Complex.sin (↑π * ZZ i 0)
  interval_cases s <;> simp [ZZ, sg, div_neg]

lemma alpha_eq : cv (alpha 0) = al1 ∧ cv (alpha 1) = al2 := by
  simp only [alpha_def, if_true, one_ne_zero, if_false, rp_real, al1, al2, m1, m2]; /-> ⊢ ↑(1 ^ 2 - 4 ^ 2) / ↑(4 ^ 2) = ↑((1 / 4) ^ 2 - 1) ∧ ↑(3 ^ 2 - 4 ^ 2) / ↑(4 ^ 2) = ↑((3 / 4) ^ 2 - 1) -/ norm_num

lemma beta_eq : cv beta = al1 - al2 := by rw [beta_def, alpha_eq.1, alpha_eq.2]

lemma par_eq (g : Good) (hi : i < nH + nK) (hs : s < 2) :
    cv (par i s 0) = 1 / 2 + ZZ i s + al1 * pp (1 / 2 + ZZ i s) ∧ cv (par i s 1) = 1 - (1 / 2 + ZZ i s) - al2 * pp (1 / 2 + ZZ i s) ∧
    cv (par i s 2) = 2 + (al1 - al2) * pp (1 / 2 + ZZ i s) ∧ cv (par i s 3) = lam * pp (1 / 2 + ZZ i s) := by
  rw [(node_eq g hi hs).1]
  --> ⊢ cv (par i s 0) = 1 / 2 + ZZ i s + ↑al1 * (↑(sg s) * cv (node i)) ∧ cv (par i s 1) = 1 - (1 / 2 + ZZ i s) - ↑al2 * (↑(sg s) * cv (node i)) ∧ cv (par i s 2) = 2 + (↑al1 - ↑al2) * (↑(sg s) * cv (node i)) ∧ cv (par i s 3) = ↑lam * (↑(sg s) * cv (node i))
  refine ⟨?_, ?_, ?_, ?_⟩ <;> simp [par_def, odd_def, alpha_eq, beta_eq, lam_eq, ZZ] <;> ring

lemma dual_eq (g : Good) (hi : i < nH + nK) (hs : s < if i < nH then 2 else 1) (hj : j < 2) : cc (dual i s j 0) (dual i s j 1) = Vr j (-ZZ i s) := by
  split_ifs at hs with h
  --> h : i < nH;  hs : s < 2
  · simp only [dual, if_pos h]
    refine (circle_regular g h hj (1 - s)).trans ?_
    --> ⊢ Vr j (ZZ i (1 - s)) = Vr j (-ZZ i s)
    interval_cases s <;> simp [ZZ, sg]
  --> h : ¬i < nH;  hs : s < 1
  have : ∀ m x y, horner j m x y = y * x ^ m + ∑ l ∈ range m, regular j l * x ^ l := fun m x => by
    --> m : ℕ;  x : ℝ  ⊢ ∀ (y : ℝ), horner j m x y = y * x ^ m + ∑ l ∈ range m, regular j l * x ^ l
    induction m with
    --> ⊢ ∀ (y : ℝ), horner j 0 x y = y * x ^ 0 + ∑ l ∈ range 0, regular j l * x ^ l
    | zero => intro y; rw [horner]; /-> y : ℝ  ⊢ (if 0 = 0 then y else horner j (0 - 1) x (y * x + regular j (0 - 1))) = … -/ simp
    --> ih : ∀ (y : ℝ), horner j m x y = y * x ^ m + ∑ l ∈ range m, regular j l * x ^ l
    --> ⊢ ∀ (y : ℝ), horner j (m + 1) x y = y * x ^ (m + 1) + ∑ l ∈ range (m + 1), regular j l * x ^ l
    | succ m ih => intro y; rw [horner]; simp [ih, sum_range_succ]; /-> y : ℝ  ⊢ (y * x + regular j m) * x ^ m + ∑ l ∈ range m, regular j l * x ^ l = y * x ^ (m + 1) + (∑ l ∈ range m, regular j l * x ^ l + regular j m * x ^ m) -/ ring
  obtain rfl : s = 0 := by omega
  --> ⊢ cc (dual i 0 j 0) (dual i 0 j 1) = Vr j (-ZZ i 0)
  simp [dual, h, cc_real, this, Vr, Xp, ZZ_real g hi h]

end TH
end

/-! The shared polynomials, and the summation of Kummer's series. -/
noncomputable section
namespace TH
open Finset ComplexConjugate Numerics
open Complex (I ofReal_ne_zero)
open scoped Real Nat

variable {i s e j : ℕ}

local macro "reals" "[" l:Lean.Parser.Tactic.simpLemma,* "]" : tactic =>
  `(tactic| (simp only [Nat.succ_ne_zero, if_false, if_true, Nat.add_sub_cancel, rp_real, ← Complex.ofReal_mul, ← Complex.ofReal_div,
    ← Complex.ofReal_sum, ← Complex.ofReal_sub, ← Complex.ofReal_add, ← apply_ite Complex.ofReal, Complex.ofReal_inj, $l,*]))

lemma mid_pos : 0 < mid := by unfold mid; /-> ⊢ 0 < ↑(243 * nG) + 1 / 2 -/ positivity

lemma exp_terms {f : ℕ → ℂ} {c : ℝ} (h : ∀ j, f j = rp (if j = 0 then ((1 : ℝ) : ℂ) else c * f (j - 1)) / rp ((max j 1 : ℕ) : ℝ)) (j : ℕ) :
    f j = (c ^ j / j ! : ℝ) := by
  induction j with
  --> ⊢ f 0 = ↑(c ^ 0 / ↑0!)
  | zero => rw [h]; /-> ⊢ rp (if 0 = 0 then ↑1 else ↑c * f (0 - 1)) / rp ↑↑(max 0 1) = ↑(c ^ 0 / ↑0!) -/ simp [rp]
  --> ih : f j = ↑(c ^ j / ↑j !)  ⊢ f (j + 1) = ↑(c ^ (j + 1) / ↑(j + 1)!)
  | succ j ih => rw [h]; reals [ih]; simp [Nat.factorial_succ]; field_simp; /-> ⊢ c * c ^ j = c ^ (j + 1) -/ ring

lemma even_eq (n : ℕ) : cv (even n) = (bernoulli (2 * n) / (2 * n)! * 6 ^ (2 * n) : ℝ) := by
  induction n using Nat.strong_induction_on with
  | _ n ih =>
    --> ih : ∀ m < n, cv (even m) = ↑(↑(bernoulli (2 * m)) / ↑(2 * m)! * 6 ^ (2 * m))
    rw [even_def, sum_congr rfl fun j hj => by rw [ih j (mem_range.1 hj)]]
    --> ⊢ rp (if n = 0 then ↑6 else ↑3 * cv (exp6 (2 * n)) - ∑ j ∈ range n, rp (cv (exp6 (2 * (n - j) + 1))) * ↑(↑(bernoulli (2 * j)) / ↑(2 * j)! * 6 ^ (2 * j))) / rp ↑6 = …
    reals [exp_terms exp6_def]
    --> ⊢ (if n = 0 then 6 else 3 * (6 ^ (2 * n) / ↑(2 * n)!) - ∑ i ∈ range n, 6 ^ (2 * (n - i) + 1) / ↑(2 * (n - i) + 1)! * (↑(bernoulli (2 * i)) / ↑(2 * i)! * 6 ^ (2 * i))) / 6 = ↑(bernoulli (2 * n)) / ↑(2 * n)! * 6 ^ (2 * n)
    rcases n with _ | n
    --> ih : ∀ m < 0, cv (even m) = ↑(↑(bernoulli (2 * m)) / ↑(2 * m)! * 6 ^ (2 * m))
    --> ⊢ (if 0 = 0 then 6 else 3 * (6 ^ (2 * 0) / ↑(2 * 0)!) - ∑ i ∈ range 0, 6 ^ (2 * (0 - i) + 1) / ↑(2 * (0 - i) + 1)! * …) / 6 = ↑(bernoulli (2 * 0)) / ↑(2 * 0)! * 6 ^ (2 * 0)
    · simp
    --> ih : ∀ m < n + 1, cv (even m) = ↑(↑(bernoulli (2 * m)) / ↑(2 * m)! * 6 ^ (2 * m))
    --> ⊢ (if n + 1 = 0 then 6 else 3 * (6 ^ (2 * (n + 1)) / ↑(2 * (n + 1))!) - ∑ i ∈ range (n + 1), 6 ^ (2 * (n + 1 - i) + 1) / ↑(2 * (n + 1 - i) + 1)! * …) / 6 = ↑(bernoulli (2 * (n + 1))) / ↑(2 * (n + 1))! * 6 ^ (2 * (n + 1))
    have o : ∀ (f : ℕ → ℝ) n, ∑ j ∈ range (2 * (n + 1) + 1), f j * bernoulli j = ∑ j ∈ range (n + 1 + 1), f (2 * j) * bernoulli (2 * j) - f 1 / 2 := fun f n => by
      --> ih : ∀ m < n✝ + 1, cv (even m) = ↑(↑(bernoulli (2 * m)) / ↑(2 * m)! * 6 ^ (2 * m));  f : ℕ → ℝ
      --> ⊢ ∑ j ∈ range (2 * (n + 1) + 1), f j * ↑(bernoulli j) = ∑ j ∈ range (n + 1 + 1), f (2 * j) * ↑(bernoulli (2 * j)) - f 1 / 2
      induction n with
      --> ih : ∀ m < n + 1, cv (even m) = ↑(↑(bernoulli (2 * m)) / ↑(2 * m)! * 6 ^ (2 * m))
      --> ⊢ ∑ j ∈ range (2 * (0 + 1) + 1), f j * ↑(bernoulli j) = ∑ j ∈ range (0 + 1 + 1), f (2 * j) * ↑(bernoulli (2 * j)) - f 1 / 2
      | zero => simp [sum_range_succ]; /-> ⊢ f 0 + f 1 * (-1 / 2) + f 2 * 6⁻¹ = f 0 + f 2 * 6⁻¹ - f 1 / 2 -/ ring
      | succ n ih =>
        --> ih : ∑ j ∈ range (2 * (n + 1) + 1), f j * ↑(bernoulli j) = ∑ j ∈ range (n + 1 + 1), f (2 * j) * ↑(bernoulli (2 * j)) - f 1 / 2
        --> ⊢ ∑ j ∈ range (2 * (n + 1 + 1) + 1), f j * ↑(bernoulli j) = ∑ j ∈ range (n + 1 + 1 + 1), f (2 * j) * ↑(bernoulli (2 * j)) - f 1 / 2
        rw [sum_range_succ _ (n + 1 + 1), show 2 * (n + 1 + 1) = 2 * (n + 1) + 1 + 1 by ring, sum_range_succ, sum_range_succ, ih,
          bernoulli_eq_zero_of_odd (odd_two_mul_add_one (n + 1)) (by omega)]; push_cast; /-> ⊢ ∑ j ∈ range (n + 1 + 1), f (2 * j) * ↑(bernoulli (2 * j)) - f 1 / 2 + f (2 * (n + 1) + 1) * 0 + f (2 * (n + 1) + 2) * ↑(bernoulli (2 * (n + 1) + 2)) = ∑ j ∈ range (n + 1 + 1), f (2 * j) * ↑(bernoulli (2 * j)) + f (2 * (n + 1) + 1 + 1) * ↑(bernoulli (2 * (n + 1) + 1 + 1)) - f 1 / 2 -/ ring
    have s := congrArg (Rat.cast (K := ℝ)) (sum_bernoulli (2 * (n + 1) + 1))
    --> s : ↑(∑ k ∈ range (2 * (n + 1) + 1), ↑((2 * (n + 1) + 1).choose k) * bernoulli k) = ↑(if 2 * (n + 1) + 1 = 1 then 1 else 0)
    rw [if_neg (by omega)] at s; push_cast at s
    --> s : ∑ x ∈ range (2 * (n + 1) + 1), ↑((2 * (n + 1) + 1).choose x) * ↑(bernoulli x) = 0
    rw [o, sum_range_succ, Nat.choose_succ_self_right, Nat.choose_one_right, sub_eq_zero] at s
    --> s : ∑ x ∈ range (n + 1), ↑((2 * (n + 1) + 1).choose (2 * x)) * ↑(bernoulli (2 * x)) + ↑(2 * (n + 1) + 1) * ↑(bernoulli (2 * (n + 1))) = ↑(2 * (n + 1) + 1) / 2
    rw [if_neg (by omega), sum_congr rfl (g := fun j => ((2 * (n + 1) + 1).choose (2 * j) * bernoulli (2 * j) : ℝ) * (6 ^ (2 * (n + 1) + 1) / (2 * (n + 1) + 1)!)),
      ← sum_mul, eq_sub_of_add_eq s, Nat.factorial_succ (2 * (n + 1))]
    --> ⊢ (… - (↑(2 * (n + 1) + 1) / 2 - ↑(2 * (n + 1) + 1) * ↑(bernoulli (2 * (n + 1)))) * (6 ^ (2 * (n + 1) + 1) / ↑((2 * (n + 1) + 1) * (2 * (n + 1))!))) / 6 = …
    · push_cast; field_simp; /-> ⊢ 3 * 6 ^ (2 * (n + 1)) * 2 - (1 - 2 * ↑(bernoulli (2 * (n + 1)))) * 6 ^ (2 * (n + 1) + 1) = 6 ^ (2 * (n + 1)) * 2 * ↑(bernoulli (2 * (n + 1))) * 6 -/ ring
    --> ⊢ ∀ x ∈ range (n + 1), 6 ^ (2 * (n + 1 - x) + 1) / ↑(2 * (n + 1 - x) + 1)! * (↑(bernoulli (2 * x)) / ↑(2 * x)! * 6 ^ (2 * x)) = ↑((2 * (n + 1) + 1).choose (2 * x)) * ↑(bernoulli (2 * x)) * (6 ^ (2 * (n + 1) + 1) / ↑(2 * (n + 1) + 1)!)
    · intro j hj; rw [mem_range] at hj
      --> j : ℕ;  hj : j < n + 1
      --> ⊢ 6 ^ (2 * (n + 1 - j) + 1) / ↑(2 * (n + 1 - j) + 1)! * (↑(bernoulli (2 * j)) / ↑(2 * j)! * 6 ^ (2 * j)) = ↑((2 * (n + 1) + 1).choose (2 * j)) * ↑(bernoulli (2 * j)) * …
      rw [show 2 * (n + 1) + 1 = 2 * j + (2 * (n + 1 - j) + 1) by omega, Nat.cast_add_choose]; field_simp; /-> ⊢ 6 ^ (2 * (n + 1 - j) + 1) * ↑(bernoulli (2 * j)) * 6 ^ (2 * j) = ↑(bernoulli (2 * j)) * 6 ^ (2 * j + (2 * (n + 1 - j) + 1)) -/ ring

lemma bern_eq (j : ℕ) : bern j = bernoulli j := by
  change (if _ then (cv (even (j / 2))).re / _ * _ else _) = _
  --> ⊢ (if j % 2 = 0 then (cv (even (j / 2))).re / 6 ^ j * ↑j ! else if j = 1 then -1 / 2 else 0) = ↑(bernoulli j)
  split_ifs with a b
  --> a : j % 2 = 0  ⊢ (cv (even (j / 2))).re / 6 ^ j * ↑j ! = ↑(bernoulli j)
  · rw [even_eq, Complex.ofReal_re, show 2 * (j / 2) = j by omega]; /-> ⊢ ↑(bernoulli j) / ↑j ! * 6 ^ j / 6 ^ j * ↑j ! = ↑(bernoulli j) -/ field_simp
  --> a : ¬j % 2 = 0;  b : j = 1  ⊢ -1 / 2 = ↑(bernoulli j)
  · simp [b]
  --> a : ¬j % 2 = 0;  b : ¬j = 1  ⊢ 0 = ↑(bernoulli j)
  · simp [bernoulli_eq_zero_of_odd (Nat.odd_iff.2 (by omega)) (show 1 < j by omega)]

lemma taylor_eq (n : ℕ) : cv (Numerics.taylor n) = Tc nS mid n ∧ (cv (Numerics.taylor n)).im = 0 := by
  have m0 := mid_pos
  --> m0 : 0 < mid
  have d : ∀ j, cv (decay j) = (j ! * mid⁻¹ ^ (j + 1) / 6 ^ j : ℝ) := fun j => by
    --> j : ℕ  ⊢ cv (decay j) = ↑(↑j ! * mid⁻¹ ^ (j + 1) / 6 ^ j)
    induction j with
    --> ⊢ cv (decay 0) = ↑(↑0! * mid⁻¹ ^ (0 + 1) / 6 ^ 0)
    | zero => rw [decay_def]; reals [pow_zero]; simp; /-> ⊢ 6 / (6 * mid) = mid⁻¹ -/ field_simp
    --> ih : cv (decay j) = ↑(↑j ! * mid⁻¹ ^ (j + 1) / 6 ^ j)
    --> ⊢ cv (decay (j + 1)) = ↑(↑(j + 1)! * mid⁻¹ ^ (j + 1 + 1) / 6 ^ (j + 1))
    | succ j ih => rw [decay_def]; reals [ih]; simp [Nat.factorial_succ]; field_simp; /-> ⊢ mid ^ (j + 1 + 1) * 6 ^ (j + 1) = mid ^ (j + 1) * 6 ^ j * 6 * mid -/ ring
  have r : ∀ j, rp (cv (rate j)) = 8 * (-8) ^ j / j ! * Lf nS mid j mid := fun j => by
    --> j : ℕ  ⊢ rp (cv (rate j)) = 8 * (-8) ^ j / ↑j ! * Lf nS mid j ↑mid
    rw [rate_def, rateT_def, TH.inner_def]; reals [d, even_eq, exp_terms exp48_def]
    --> ⊢ ↑(4 * ((-48) ^ j / ↑j ! * ((if j = 0 then 0 else ↑(j - 1)! * mid⁻¹ ^ (j - 1 + 1) / 6 ^ (j - 1)) + 3 * (↑j ! * mid⁻¹ ^ (j + 1) / 6 ^ j) + ∑ i ∈ range nS, ↑(2 * i + 1 + j)! * mid⁻¹ ^ (2 * i + 1 + j + 1) / 6 ^ (2 * i + 1 + j) * (↑(bernoulli (2 * (i + 1))) / ↑(2 * (i + 1))! * 6 ^ (2 * (i + 1))))) / 3) = …
    rw [sum_congr rfl (g := fun n => 6 / 6 ^ j * (bernoulli (2 * n + 2) / (2 * n + 2)! * ((2 * n + 1 + j)! * mid⁻¹ ^ (2 * n + 1 + j + 1))))
      fun n _ => by rw [Nat.mul_succ]; generalize mid⁻¹ = y; field_simp; ring, ← mul_sum, show (-48 : ℝ) = -8 * 6 by norm_num, mul_pow]
    --> ⊢ ↑(4 * ((-8) ^ j * 6 ^ j / ↑j ! * (… + 6 / 6 ^ j * ∑ i ∈ range nS, ↑(bernoulli (2 * i + 2)) / ↑(2 * i + 2)! * (↑(2 * i + 1 + j)! * mid⁻¹ ^ (2 * i + 1 + j + 1)))) / 3) = …
    simp only [Lf, DD]; push_cast; generalize ∑ n ∈ range nS, (_ : ℂ) = s
    --> s : ℂ
    --> ⊢ 4 * ((-8) ^ j * 6 ^ j / ↑j ! * (↑… + 3 * (↑j ! * (↑mid)⁻¹ ^ (j + 1) / 6 ^ j) + 6 / 6 ^ j * s)) / 3 = 8 * (-8) ^ j / ↑j ! * ((if j = 0 then Complex.log ↑mid - Complex.log ↑mid else ↑(j - 1)! * (↑mid)⁻¹ ^ (j - 1 + 1)) + ↑j ! * (↑mid)⁻¹ ^ (j + 1) / 2 + s)
    cases j <;> simp <;> field_simp <;> ring
  have z : ∀ n, (cv (Numerics.taylor n)).im = 0 := fun n => by rw [taylor_def, rp, rp, ← Complex.ofReal_div]; /-> ⊢ (↑((if n = 0 then ↑1 else ∑ j ∈ range n, rp (cv (rate (n - 1 - j))) * cv (taylor j)).re / (↑↑(max n 1)).re)).im = 0 -/ rfl
  refine ⟨?_, z n⟩
  --> ⊢ cv (taylor n) = Tc nS mid n
  induction n using Nat.strong_induction_on with
  | _ n ih =>
    --> ih : ∀ m < n, cv (taylor m) = Tc nS mid m
    rw [taylor_def, rp_real]
    --> ⊢ rp (if n = 0 then ↑1 else ∑ j ∈ range n, rp (cv (rate (n - 1 - j))) * cv (taylor j)) / ↑↑(max n 1) = Tc nS mid n
    rcases n with _ | n
    --> ih : ∀ m < 0, cv (taylor m) = Tc nS mid m
    --> ⊢ rp (if 0 = 0 then ↑1 else ∑ j ∈ range 0, rp (cv (rate (0 - 1 - j))) * cv (taylor j)) / ↑↑(max 0 1) = Tc nS mid 0
    · simp [rp, Tc, Phi]
    --> ih : ∀ m < n + 1, cv (taylor m) = Tc nS mid m
    --> ⊢ rp (if n + 1 = 0 then ↑1 else ∑ j ∈ range (n + 1), rp (cv (rate (n + 1 - 1 - j))) * cv (taylor j)) / ↑↑(max (n + 1) 1) = Tc nS mid (n + 1)
    rw [if_neg (by omega), rp, ← as_real (by simp [z, rp]), max_eq_left (by omega)]; push_cast
    --> ⊢ (∑ x ∈ range (n + 1), rp (cv (rate (n - x))) * cv (taylor x)) / (↑n + 1) = Tc nS mid (n + 1)
    rw [div_eq_iff (Nat.cast_add_one_ne_zero n), Tc_rec m0]
    --> ⊢ ∑ x ∈ range (n + 1), … = ∑ j ∈ range (n + 1), 8 * (-8) ^ (n - j) / ↑(n - j)! * Lf nS mid (n - j) ↑mid * Tc nS mid j
    exact sum_congr rfl fun j hj => by rw [r, ih j (mem_range.1 hj)]

def PolyF (f : ℕ) (x : ℂ) : ℂ := ∑ j ∈ range (243 * length f), rp (cv (cf f j)) * x ^ j
def Po (y : ℂ) : ℂ := ∏ a ∈ range nG, 1 / 2 ^ drop a * ph (y + (243 * a : ℕ)) 243

lemma gamma_near (g : Good) (hi : i < nH + nK) (he : e < 2) (s : ℕ) : ∃ F, G1 Cg (Real.log mid) (cv (par i s e)) = Po (cv (par i s e)) * F ∧
    ‖F - PolyF e (sg s * ((1 / 8 : ℝ) * cv (odd i e)))‖ ≤ doubt i e ‖PolyF e (sg s * ((1 / 8 : ℝ) * cv (odd i e)))‖ := by
  obtain ⟨m1, m2⟩ := g.mov i hi e he
  --> m1 : far + mag (cv (odd i e)) ≤ mid;  m2 : mag (cv (odd i e)) ≤ disc / 2
  obtain ⟨s1, s2, s3, s4⟩ := g.sti
  --> s1 : eta ≤ 1 / 10;  s2 : 2 ≤ far;  s3 : 0 < disc;  s4 : disc ≤ mid / 2
  have y : cv (par i s e) = 1 / 2 + 8 * (sg s * ((1 / 8 : ℝ) * cv (odd i e))) := by rw [par_def, if_pos he]; push_cast; /-> ⊢ 1 / 2 + ↑(sg s) * cv (odd i e) = 1 / 2 + 8 * (↑(sg s) * (1 / 8 * cv (odd i e))) -/ ring
  have n : mag (cv (odd i e)) = ‖8 * (sg s * ((1 / 8 : ℝ) * cv (odd i e)))‖ := by simp [sg]
  change ∃ F, _ ∧ _ ≤ _ + 4 * peak * (mag (cv (odd i e)) / disc) ^ _
  --> ⊢ ∃ F, … ∧ … ≤ 2 * eta * … + 4 * peak * (mag (cv (odd i e)) / disc) ^ (243 * nF)
  generalize sg s * ((1 / 8 : ℝ) * cv (odd i e)) = x at *
  --> x : ℂ;  y : cv (par i s e) = 1 / 2 + 8 * x;  n : mag (cv (odd i e)) = ‖8 * x‖
  --> ⊢ ∃ F, … ∧ ‖F - PolyF e x‖ ≤ 2 * eta * ‖PolyF e x‖ + …
  rw [n] at m1 m2 ⊢
  --> m2 : ‖8 * x‖ ≤ disc / 2;  m1 : far + ‖8 * x‖ ≤ mid
  --> ⊢ ∃ F, … ∧ ‖F - PolyF e x‖ ≤ 2 * eta * ‖PolyF e x‖ + 4 * peak * (‖8 * x‖ / disc) ^ (243 * nF)
  obtain ⟨ε, b, h⟩ := stirling_series (J := 2 * nS) (a := mid + 8 * x) (Nat.mul_pos two_pos g.S0) s2
    (by rw [Complex.add_re, Complex.ofReal_re]; /-> ⊢ far ≤ mid + (8 * x).re -/ linarith [(abs_le.1 (Complex.abs_re_le_norm (8 * x))).1])
  --> ε : ℂ;  b : ‖ε‖ ≤ Bmax (2 * nS + 1) * far ^ 2 / far ^ (2 * nS + 1)
  --> h : rg (↑mid + 8 * x) = ↑(1 / √(2 * π)) * Complex.exp (-SS (2 * nS) (↑mid + 8 * x)) * Complex.exp ε
  replace b : ‖ε‖ ≤ eta := b.trans (by simp [eta, Bmax, bern_eq])
  refine ⟨Phi nS mid x * Complex.exp ε, ?_, ?_⟩
  --> ⊢ G1 Cg (Real.log mid) (cv (par i s e)) = Po (cv (par i s e)) * (Phi nS mid x * Complex.exp ε)
  · have p : ∀ y n, ∏ a ∈ range n, ph (y + (243 * a : ℕ)) 243 = ph y (243 * n) := fun y n => by
      --> y : ℂ;  n : ℕ  ⊢ ∏ a ∈ range n, ph (y + ↑(243 * a)) 243 = ph y (243 * n)
      induction n with
      --> n : mag (cv (odd i e)) = ‖8 * x‖  ⊢ ∏ a ∈ range 0, ph (y + ↑(243 * a)) 243 = ph y (243 * 0)
      | zero => simp
      --> ih : ∏ a ∈ range n, ph (y + ↑(243 * a)) 243 = ph y (243 * n)
      --> ⊢ ∏ a ∈ range (n + 1), ph (y + ↑(243 * a)) 243 = ph y (243 * (n + 1))
      | succ n ih => rw [prod_range_succ, ih, Nat.mul_succ, ph_add y]
    have c : (Cg : ℂ) = (∏ a ∈ range nG, 1 / 2 ^ drop a) * √(2 * π) * Complex.exp (SS (2 * nS) mid) := by
      simp only [Cg, SS, bern_eq]; push_cast [Complex.ofReal_log mid_pos.le]; /-> ⊢ (∏ x ∈ range nG, 1 / 2 ^ drop x) * ↑√(2 * π) * Complex.exp ((↑mid - 1 / 2) * Complex.log ↑mid - ↑mid + ∑ x ∈ range (2 * nS), ↑(bernoulli (x + 2)) / ((↑x + 1) * (↑x + 2)) * (1 / ↑mid) ^ (x + 1)) = … * Complex.exp ((↑mid - 1 / 2) * Complex.log ↑mid - ↑mid + ∑ m ∈ range (2 * nS), ↑(bernoulli (m + 2)) / ((↑m + 1) * (↑m + 2)) * (↑mid)⁻¹ ^ (m + 1)) -/ simp only [one_div]
    have s0 : (√(2 * π) : ℂ) ≠ 0 := ofReal_ne_zero.2 (by positivity)
    rw [G1, Po, prod_mul_distrib, p, rg_shift _ (243 * nG), show cv (par i s e) + (243 * nG : ℕ) = mid + 8 * x by rw [y, mid]; push_cast; /-> ⊢ 1 / 2 + 8 * x + 243 * ↑nG = 243 * ↑nG + 1 / 2 + 8 * x -/ ring,
      h, c, y, add_sub_cancel_left, Phi, Complex.exp_sub, Complex.exp_add, Complex.exp_neg, Complex.ofReal_log mid_pos.le, Complex.ofReal_div]
    generalize ph _ _ = u; generalize ∏ a ∈ range nG, (_ : ℂ) = v; push_cast; /-> u v : ℂ  ⊢ v * ↑√(2 * π) * Complex.exp (SS (2 * nS) ↑mid) * Complex.exp (8 * x * Complex.log ↑mid) * (u * (1 / ↑√(2 * π) * (Complex.exp (SS (2 * nS) (↑mid + 8 * x)))⁻¹ * Complex.exp ε)) = v * u * (Complex.exp (SS (2 * nS) ↑mid) * Complex.exp (8 * x * Complex.log ↑mid) / Complex.exp (SS (2 * nS) (↑mid + 8 * x)) * Complex.exp ε) -/ field_simp
  --> ⊢ ‖Phi nS mid x * Complex.exp ε - PolyF e x‖ ≤ 2 * eta * ‖PolyF e x‖ + 4 * peak * (‖8 * x‖ / disc) ^ (243 * nF)
  · have t := Phi_tail (S := nS) s3 s4 m2 (243 * nF)
    --> t : ‖Phi nS mid x - ∑ n ∈ range (243 * nF), Tc nS mid n * x ^ n‖ ≤ 2 * Peak nS mid disc * (‖8 * x‖ / disc) ^ (243 * nF)
    rw [show ∑ n ∈ range (243 * nF), Tc nS mid n * x ^ n = PolyF e x from sum_congr (by simp [length, he]) fun j hj => by
      --> j : ℕ;  hj : j ∈ range (243 * length e)  ⊢ Tc nS mid j * x ^ j = rp (cv (cf e j)) * x ^ j
      rw [cf_def, if_pos (mem_range.1 hj), if_pos he, rp, ← as_real (taylor_eq j).2, (taylor_eq j).1],
      show Peak nS mid disc = peak by simp only [Peak, peak, bern_eq]] at t
    --> t : ‖Phi nS mid x - PolyF e x‖ ≤ 2 * peak * (‖8 * x‖ / disc) ^ (243 * nF)
    have a := Complex.norm_exp_sub_one_le (x := ε) (by linarith)
    --> a : ‖Complex.exp ε - 1‖ ≤ 2 * ‖ε‖
    refine le_trans (le_of_eq (congrArg _ (by ring))) ((norm_add_le_of_le (norm_mul_le_of_le (a.trans (show _ ≤ 2 * eta by linarith)) (le_refl ‖PolyF e x‖))
      (norm_mul_le_of_le t (show ‖Complex.exp ε‖ ≤ 2 by linarith [norm_one (α := ℂ) ▸ norm_sub_norm_le (Complex.exp ε) 1]))).trans (le_of_eq (by ring)))

lemma numerator_eq (g : Good) (he : e < 2) (p : ℂ) : PolyF (e + 2) (unit * p) = Xp (coef e) (243 * nX) p :=
  sum_congr (by interval_cases e <;> rfl) fun j hj => by
    --> ⊢ rp (cv (cf (e + 2) j)) * (↑unit * p) ^ j = ↑(coef e j) * p ^ j
    have := g.unit0
    --> this : 0 < unit
    rw [cf_def, if_pos (by interval_cases e <;> exact mem_range.1 hj), if_neg (by omega), if_pos (by omega), coef, mul_pow, ← mul_assoc]; push_cast; /-> ⊢ rp (cv (numX e j)) * ↑unit ^ j * p ^ j = ↑(tot (numX e j 0 0) (numX e j 0 1) (numX e j 0 2) (numX e j 0 3)) * ↑unit ^ j * p ^ j -/ rfl

open Polynomial in
lemma tree_eq (e : ℕ) (x : ℂ) : PolyF (e + 4) x = ∏ k ∈ range (2 ^ nT), (rp (cv (linear e k 1)) * x + rp (cv (linear e k 0))) := by
  let P : ℕ → ℕ → ℝ[X] := fun t a => ∏ k ∈ range (2 ^ t), (C (cv (linear e (a * 2 ^ t + k) 1)).re * X + C (cv (linear e (a * 2 ^ t + k) 0)).re)
  have dg : ∀ t a, (P t a).natDegree ≤ 2 ^ t := fun t a => (natDegree_prod_le _ _).trans ((sum_le_sum fun _ _ => natDegree_linear_le).trans (by simp))
  have z : ∀ t a d, ¬d < 2 * 2 ^ t → (P t a).coeff d = 0 := fun t a d h => coeff_eq_zero_of_natDegree_lt (by have := dg t a; have := Nat.two_pow_pos t; /-> t a d : ℕ;  h : ¬d < 2 * 2 ^ t;  this✝ : (P t a).natDegree ≤ 2 ^ t;  this : 0 < 2 ^ t  ⊢ (P t a).natDegree < d -/ omega)
  have T : ∀ t a d, d < 2 * 2 ^ t → cv (tree t e (a * (2 * 2 ^ t) + d)) = (P t a).coeff d := fun t => by
    --> t : ℕ  ⊢ ∀ (a d : ℕ), d < 2 * 2 ^ t → cv (tree t e (a * (2 * 2 ^ t) + d)) = ↑((P t a).coeff d)
    induction t <;> intro a d h <;> rw [tree_def, Nat.mul_add_mod_of_lt h, show (a * (2 * 2 ^ _) + d) / (2 * 2 ^ _) = a by
      rw [mul_comm, Nat.mul_add_div (by omega), Nat.div_eq_of_lt h]; rfl]
    --> a d : ℕ;  h : d < 2 * 2 ^ 0
    --> ⊢ rp (if 0 = 0 then cv (linear e ((a * (2 * 2 ^ 0) + d) / 2) ((a * (2 * 2 ^ 0) + d) % 2)) else ∑ d_1 ∈ range (d + 1), if d_1 < 2 ^ 0 ∧ d - d_1 < 2 ^ 0 then rp (cv (tree (0 - 1) e (2 * a * 2 ^ 0 + d_1))) * cv (tree (0 - 1) e ((2 * a + 1) * 2 ^ 0 + (d - d_1))) else ↑0) = ↑((P 0 a).coeff d)
    · norm_num at h; /-> h : d ≤ 1 -/ interval_cases d <;> simp [P, rp, show (a * 2 + 1) / 2 = a by omega]
    --> a✝ : ∀ (a d : ℕ), d < 2 * 2 ^ n✝ → cv (tree n✝ e (a * (2 * 2 ^ n✝) + d)) = ↑((P n✝ a).coeff d)
    --> a d : ℕ;  h : d < 2 * 2 ^ (n✝ + 1)
    --> ⊢ rp (if n✝ + 1 = 0 then cv (linear e ((a * (2 * 2 ^ (n✝ + 1)) + d) / 2) ((a * (2 * 2 ^ (n✝ + 1)) + d) % 2)) else ∑ d_1 ∈ range (d + 1), if d_1 < 2 ^ (n✝ + 1) ∧ d - d_1 < 2 ^ (n✝ + 1) then rp (cv (tree (n✝ + 1 - 1) e (2 * a * 2 ^ (n✝ + 1) + d_1))) * cv (tree (n✝ + 1 - 1) e ((2 * a + 1) * 2 ^ (n✝ + 1) + (d - d_1))) else ↑0) = ↑((P (n✝ + 1) a).coeff d)
    rename_i t ih
    --> ih : ∀ (a d : ℕ), d < 2 * 2 ^ t → cv (tree t e (a * (2 * 2 ^ t) + d)) = ↑((P t a).coeff d)
    --> h : d < 2 * 2 ^ (t + 1)
    --> ⊢ rp (if t + 1 = 0 then cv (linear e ((a * (2 * 2 ^ (t + 1)) + d) / 2) ((a * (2 * 2 ^ (t + 1)) + d) % 2)) else ∑ d_1 ∈ range (d + 1), if d_1 < 2 ^ (t + 1) ∧ d - d_1 < 2 ^ (t + 1) then rp (cv (tree (t + 1 - 1) e (2 * a * 2 ^ (t + 1) + d_1))) * cv (tree (t + 1 - 1) e ((2 * a + 1) * 2 ^ (t + 1) + (d - d_1))) else ↑0) = ↑((P (t + 1) a).coeff d)
    rw [if_neg (by omega), sum_congr rfl (g := fun l => (((P t (2 * a)).coeff l * (P t (2 * a + 1)).coeff (d - l) : ℝ) : ℂ)), ← Complex.ofReal_sum, rp_real,
      ← Nat.sum_antidiagonal_eq_sum_range_succ (fun l k => (P t (2 * a)).coeff l * (P t (2 * a + 1)).coeff k), ← coeff_mul]
    --> ⊢ ↑((P t (2 * a) * P t (2 * a + 1)).coeff d) = ↑((P (t + 1) a).coeff d)
    · congr 2; simp only [P]; rw [Nat.two_pow_succ, prod_range_add]; congr 2 <;> ext1 k <;> ring_nf
    --> ⊢ ∀ x ∈ range (d + 1), (if x < 2 ^ (t + 1) ∧ d - x < 2 ^ (t + 1) then rp (cv (tree (t + 1 - 1) e (2 * a * 2 ^ (t + 1) + x))) * cv (tree (t + 1 - 1) e ((2 * a + 1) * 2 ^ (t + 1) + (d - x))) else ↑0) = ↑((P t (2 * a)).coeff x * (P t (2 * a + 1)).coeff (d - x))
    · intro l _; rw [Nat.add_sub_cancel, _root_.pow_succ']; split_ifs with c
      --> l : ℕ;  a✝ : l ∈ range (d + 1);  c : l < 2 * 2 ^ t ∧ d - l < 2 * 2 ^ t
      --> ⊢ rp (cv (tree t e (2 * a * (2 * 2 ^ t) + l))) * cv (tree t e ((2 * a + 1) * (2 * 2 ^ t) + (d - l))) = ↑((P t (2 * a)).coeff l * (P t (2 * a + 1)).coeff (d - l))
      · simp [ih, c]
      --> l : ℕ;  a✝ : l ∈ range (d + 1);  c : ¬(l < 2 * 2 ^ t ∧ d - l < 2 * 2 ^ t)
      --> ⊢ ↑0 = ↑((P t (2 * a)).coeff l * (P t (2 * a + 1)).coeff (d - l))
      · rcases not_and_or.1 c with c | c <;> simp [z t _ _ c]
  trans (P nT 0).eval₂ Complex.ofRealHom x
  --> ⊢ PolyF (e + 4) x = eval₂ Complex.ofRealHom x (P nT 0)
  · rw [eval₂_eq_sum_range' _ (n := 243 * length (e + 4)) ((dg _ _).trans_lt (by simp [length]; /-> ⊢ 2 ^ nT < 243 * (2 ^ nT / 243 + 1) -/ omega))]
    --> ⊢ PolyF (e + 4) x = ∑ i ∈ range (243 * length (e + 4)), Complex.ofRealHom ((P nT 0).coeff i) * x ^ i
    refine sum_congr rfl fun j hj => ?_
    --> j : ℕ;  hj : j ∈ range (243 * length (e + 4))
    --> ⊢ rp (cv (cf (e + 4) j)) * x ^ j = Complex.ofRealHom ((P nT 0).coeff j) * x ^ j
    rw [cf_def, if_pos (mem_range.1 hj), if_neg (by omega), if_neg (by omega)]; split_ifs with c
    --> c : j < 2 * 2 ^ nT
    --> ⊢ rp (cv (tree nT (e + 4 - 4) j)) * x ^ j = Complex.ofRealHom ((P nT 0).coeff j) * x ^ j
    · have := T nT 0 j c; simp at this; /-> this : cv (tree nT e j) = ↑((P nT 0).coeff j) -/ simp [this]
    --> c : ¬j < 2 * 2 ^ nT  ⊢ rp ↑0 * x ^ j = Complex.ofRealHom ((P nT 0).coeff j) * x ^ j
    · simp [z _ _ _ c, rp]
  --> ⊢ eval₂ Complex.ofRealHom x (P nT 0) = …
  · simp [P, eval₂_finsetProd, rp]

lemma prod_pad {n m : ℕ} (h : n ≤ m) (f : ℕ → ℂ) : (∏ k ∈ range m, if k < n then f k else 1) = ∏ k ∈ range n, f k := by
  rw [← prod_filter]; congr 1; ext; simp; /-> ⊢ a✝ < n → a✝ < m -/ omega

lemma denominator_eq (g : Good) (p : ℂ) : PolyF 4 (unit * p) = EE pole nK p := by
  rw [tree_eq 0, EE, ← prod_pad g.KT]; congr 1; ext k
  --> k : ℕ
  --> ⊢ rp (cv (linear 0 k 1)) * (↑unit * p) + rp (cv (linear 0 k 0)) = if k < nK then 1 - p / ↑(pole k) else 1
  have u := ofReal_ne_zero.2 g.unit0.ne'
  --> u : ↑unit ≠ 0
  simp only [linear_def, pole_eq, ← Complex.ofReal_neg]; reals [one_ne_zero]; split_ifs with h
  --> h : k < nK
  --> ⊢ ↑(-pole k / (unit * (pole k * pole k))) * (↑unit * p) + ↑(unit * (pole k * pole k) / (unit * (pole k * pole k))) = 1 - p / ↑(pole k)
  · have := ofReal_ne_zero.2 (abs_pos.1 (g.pol k h).1); push_cast; field_simp; /-> this : ↑(pole k) ≠ 0  ⊢ -p + ↑(pole k) = ↑(pole k) - p -/ ring
  --> h : ¬k < nK  ⊢ ↑(↑(1 - 1) / 1) * (↑unit * p) + ↑(↑(1 - 0) / 1) = 1
  · simp

lemma regulator_eq (g : Good) (p : ℂ) : PolyF 5 (unit * p) = ph (2 + (al1 - al2) * p) nR / nR ! := by
  rw [tree_eq 1, ph, ← prod_range_add_one_eq_factorial, Nat.cast_prod, ← prod_div_distrib, ← prod_pad g.RT]; congr 1; ext k
  --> k : ℕ
  --> ⊢ rp (cv (linear 1 k 1)) * (↑unit * p) + rp (cv (linear 1 k 0)) = if k < nR then (2 + (↑al1 - ↑al2) * p + ↑k) / ↑(k + 1) else 1
  have u := ofReal_ne_zero.2 g.unit0.ne'
  --> u : ↑unit ≠ 0
  simp only [linear_def, beta_eq]; reals [one_ne_zero]; split_ifs with h
  --> h : k < nR
  --> ⊢ ↑((al1 - al2) / (unit * ↑(k + 1))) * (↑unit * p) + ↑(unit * ↑(k + 2) / (unit * ↑(k + 1))) = (2 + ↑(al1 - al2) * p + ↑k) / ↑(k + 1)
  · push_cast; field_simp; /-> ⊢ (↑al1 - ↑al2) * p + (↑k + 2) = 2 + (↑al1 - ↑al2) * p + ↑k -/ ring
  --> h : ¬k < nR  ⊢ ↑(↑(1 - 1) / 1) * (↑unit * p) + ↑(↑(1 - 0) / 1) = 1
  · simp

open Polynomial in
lemma pc_eq (a n : ℕ) (x : ℂ) : ∑ j ∈ range (n + 1), pc a n j * x ^ j = 1 / 2 ^ drop a * ph (1 / 2 + 8 * x + (243 * a : ℕ)) n := by
  have : ∀ m j, (pc a m j : ℂ) = (C (1 / 2 ^ drop a) * ∏ l ∈ range m, (C 8 * X + C ((243 * a + l : ℕ) + 1 / 2 : ℂ))).coeff j := fun m => by
    --> m : ℕ
    --> ⊢ ∀ (j : ℕ), ↑(pc a m j) = (C (1 / 2 ^ drop a) * ∏ l ∈ range m, (C 8 * X + C (↑(243 * a + l) + 1 / 2))).coeff j
    induction m with
    --> ⊢ ∀ (j : ℕ), ↑(pc a 0 j) = (C (1 / 2 ^ drop a) * ∏ l ∈ range 0, (C 8 * X + C (↑(243 * a + l) + 1 / 2))).coeff j
    | zero => intro j; rw [pc]; /-> j : ℕ  ⊢ ↑(if 0 = 0 then if j = 0 then 1 / 2 ^ drop a else 0 else (↑(243 * a + (0 - 1)) + 1 / 2) * pc a (0 - 1) j + if j = 0 then 0 else 8 * pc a (0 - 1) (j - 1)) = … -/ simp [coeff_C, apply_ite Complex.ofReal]
    | succ m ih =>
      --> ih : ∀ (j : ℕ), ↑(pc a m j) = (C (1 / 2 ^ drop a) * ∏ l ∈ range m, (C 8 * X + C (↑(243 * a + l) + 1 / 2))).coeff j
      --> ⊢ ∀ (j : ℕ), ↑(pc a (m + 1) j) = (C (1 / 2 ^ drop a) * ∏ l ∈ range (m + 1), …).coeff j
      intro j
      --> j : ℕ
      rw [pc, prod_range_succ, ← mul_assoc, mul_add, coeff_add, coeff_mul_C, ← ih, ← mul_assoc]
      --> ⊢ ↑(if m + 1 = 0 then if j = 0 then 1 / 2 ^ drop a else 0 else (↑(243 * a + (m + 1 - 1)) + 1 / 2) * pc a (m + 1 - 1) j + if j = 0 then 0 else 8 * pc a (m + 1 - 1) (j - 1)) = ((C (1 / 2 ^ drop a) * ∏ x ∈ range m, (C 8 * X + C (↑(243 * a + x) + 1 / 2))) * C 8 * X).coeff j + ↑(pc a m j) * (↑(243 * a + m) + 1 / 2)
      cases j
      --> ⊢ ↑(if m + 1 = 0 then if 0 = 0 then 1 / 2 ^ drop a else 0 else (↑(243 * a + (m + 1 - 1)) + 1 / 2) * pc a (m + 1 - 1) 0 + if 0 = 0 then 0 else 8 * pc a (m + 1 - 1) (0 - 1)) = … 0 + ↑(pc a m 0) * (↑(243 * a + m) + 1 / 2)
      · simp; /-> ⊢ (243 * ↑a + ↑m + 2⁻¹) * ↑(pc a m 0) = ↑(pc a m 0) * (243 * ↑a + ↑m + 2⁻¹) -/ ring
      --> ⊢ ↑(if m + 1 = 0 then if n✝ + 1 = 0 then 1 / 2 ^ drop a else 0 else (↑(243 * a + (m + 1 - 1)) + 1 / 2) * pc a (m + 1 - 1) (n✝ + 1) + if n✝ + 1 = 0 then 0 else 8 * pc a (m + 1 - 1) (n✝ + 1 - 1)) = … (n✝ + 1) + ↑(pc a m (n✝ + 1)) * (↑(243 * a + m) + 1 / 2)
      · rw [coeff_mul_X, coeff_mul_C, ← ih]; simp; /-> ⊢ (243 * ↑a + ↑m + 2⁻¹) * ↑(pc a m (n✝ + 1)) + 8 * ↑(pc a m n✝) = ↑(pc a m n✝) * 8 + ↑(pc a m (n✝ + 1)) * (243 * ↑a + ↑m + 2⁻¹) -/ ring
  simp only [this]
  --> ⊢ ∑ x_1 ∈ range (n + 1), (C (1 / 2 ^ drop a) * ∏ l ∈ range n, (C 8 * X + C (↑(243 * a + l) + 1 / 2))).coeff x_1 * x ^ x_1 = …
  rw [← eval_eq_sum_range' (((natDegree_C_mul_le _ _).trans ((natDegree_prod_le _ _).trans (sum_le_sum fun _ _ => natDegree_linear_le))).trans_lt (by simp)),
    eval_mul, eval_C, eval_prod, ph]
  --> ⊢ 1 / 2 ^ drop a * ∏ j ∈ range n, eval x (C 8 * X + C (↑(243 * a + j) + 1 / 2)) = 1 / 2 ^ drop a * ∏ j ∈ range n, (1 / 2 + 8 * x + ↑(243 * a) + ↑j)
  congr 2; ext l; simp; /-> l : ℕ  ⊢ 8 * x + (243 * ↑a + ↑l + 2⁻¹) = 2⁻¹ + 8 * x + 243 * ↑a + ↑l -/ ring

def Bl (i s : ℕ) : ℕ → ℂ → ℂ := double 4 (double 2 (double 1 (single (cv (par i s 1)) (cv (par i s 2)) (cv (par i s 3)))))

lemma Bl_block (i s : ℕ) : Block (cv (par i s 1)) (cv (par i s 2)) (cv (par i s 3)) 8 (Bl i s) := (Block.single _ _ _).double.double.double

lemma rising_eq (n b : ℕ) : rising n b = ph (1 + n) b := by simp [rising, ph, add_comm]

lemma blk_eq (i s : ℕ) : (∀ e < 4, ∀ n ≤ degree e 8, cv (blk8 i s e n) = Bl i s e n) ∧ ∀ e < 4, ∀ n, cv (ext8 i s e n) = Bl i s e (n + 8 * e : ℕ) := by
  have up : ∀ {b : ℕ} {f : ℕ → ℂ → ℂ} {x y : ℕ → ℕ → ℂ} {r : ℝ}, (∀ e < 4, ∀ n, x e n = f e n) → (∀ e n, y e n = if n ≤ degree e (b + b) then
      (if e = 0 then ((0 : ℝ) : ℂ) else (if e = 1 then 1 else rising (n + b) b : ℝ) * (x e n * x 1 (n + b))) +
      (if e = 1 then ((0 : ℝ) : ℂ) else x 0 n * if e < 3 then x e (n + b) else x 3 (n + b) + r * x 2 (n + b)) else (0 : ℝ)) → r = b →
      ∀ e < 4, ∀ n ≤ degree e (b + b), y e n = double b f e n := by
    intro b f x y r hx hy hr e he n hn
    --> b : ℕ;  f : ℕ → ℂ → ℂ;  x y : ℕ → ℕ → ℂ;  r : ℝ;  hx : ∀ e < 4, ∀ (n : ℕ), x e n = f e ↑n
    --> hy : ∀ (e n : ℕ), y e n = if n ≤ degree e (b + b) then (if e = 0 then ↑0 else ↑(if e = 1 then 1 else rising (n + b) b) * (x e n * x 1 (n + b))) + if e = 1 then ↑0 else x 0 n * if e < 3 then x e (n + b) else x 3 (n + b) + ↑r * x 2 (n + b) else ↑0
    --> hr : r = ↑b;  e : ℕ;  he : e < 4;  n : ℕ;  hn : n ≤ degree e (b + b)
    rw [hy, if_pos hn]; /-> ⊢ ((if e = 0 then ↑0 else ↑(if e = 1 then 1 else rising (n + b) b) * (x e n * x 1 (n + b))) + if e = 1 then ↑0 else x 0 n * if e < 3 then x e (n + b) else x 3 (n + b) + ↑r * x 2 (n + b)) = double b f e ↑n -/ simp [hx, he, double, apply_ite Complex.ofReal, rising_eq, hr]
  have ex : ∀ {a c z b f} {y : ℕ → ℕ → ℂ}, Block a c z b f → (∀ e < 4, ∀ n ≤ degree e b, y e n = f e n) →
      ∀ e < 4, ∀ n : ℕ, ∑ j ∈ range (degree e b + 1), near (degree e b) n j * y e j = f e n := by
    intro a c z b f y B h e he n
    --> a c z : ℂ;  b : ℕ;  f : ℕ → ℂ → ℂ;  y : ℕ → ℕ → ℂ;  B : Block a c z b f
    --> h : ∀ e < 4, ∀ n ≤ degree e b, y e n = f e ↑n;  e : ℕ;  he : e < 4;  n : ℕ
    refine Deg.eval ?_ n (h e he)
    --> ⊢ Deg (degree e b) (f e)
    interval_cases e; /-> he : 0 < 4  ⊢ Deg (degree 0 b) (f 0) -/ exacts [B.d0, B.d1, B.d2, B.d3]
  have B := Block.single (cv (par i s 1)) (cv (par i s 2)) (cv (par i s 3))
  --> B : Block (cv (par i s 1)) (cv (par i s 2)) (cv (par i s 3)) 1 (single (cv (par i s 1)) (cv (par i s 2)) (cv (par i s 3)))
  have b2 := up (b := 1) (x := fun e n => cv (ext1 i s e n)) (f := single (cv (par i s 1)) (cv (par i s 2)) (cv (par i s 3)))
    (fun e he n => by interval_cases e <;> simp [ext1_def, lead_def, single, add_mul, add_comm]) (blk2_def i s) (by simp)
  --> b2 : ∀ e < 4, ∀ n ≤ degree e (1 + 1), cv (blk2 i s e n) = double 1 (single (cv (par i s 1)) (cv (par i s 2)) (cv (par i s 3))) e ↑n
  have b4 := up (b := 2) (fun e he n => (ext2_def i s e n).trans (ex B.double b2 e he n)) (blk4_def i s) (by simp)
  --> b4 : ∀ e < 4, ∀ n ≤ degree e (2 + 2), cv (blk4 i s e n) = double 2 (double 1 (single (cv (par i s 1)) (cv (par i s 2)) (cv (par i s 3)))) e ↑n
  have b8 := up (b := 4) (fun e he n => (ext4_def i s e n).trans (ex B.double.double b4 e he n)) (blk8_def i s) (by simp)
  --> b8 : ∀ e < 4, ∀ n ≤ degree e (4 + 4), cv (blk8 i s e n) = double 4 (double (1 + 1) (double 1 (single (cv (par i s 1)) (cv (par i s 2)) (cv (par i s 3))))) e ↑n
  exact ⟨b8, fun e he n => (ext8_def i s e n).trans (ex (Bl_block i s) b8 e he _)⟩

def KT (i s : ℕ) : ℕ → ℂ := kt (cv (par i s 1)) (cv (par i s 2)) (cv (par i s 3))
def Cn (i s n : ℕ) : ℂ := n ! * rg (cv (par i s 2) + n)
def Sums (i k n : ℕ) (x : ℕ → ℕ → ℕ → ℝ) : Prop :=
  ∀ s < 2, Cn i s k * cv (x (s + 2)) = ∑ l ∈ range n, KT i s l ∧ Cn i s k * cv (x (s + 4)) = ∑ l ∈ range n, l * KT i s l

lemma chain_eq (k : ℕ) (ne : ∀ s < 2, ∀ n : ℕ, k ≤ n → cv (par i s 2) + n ≠ 0) (m a : ℕ) (x : ℕ → ℕ → ℕ → ℝ) (ha : k ≤ 8 * a) (h : Sums i k (8 * a) x)
    (h' : ∀ s < 2, Cn i s k * cv (x s) = KT i s (8 * a) * conj (Bl i s 1 (8 * a : ℕ))) : ∃ y, Sums i k (8 * (a + m)) y ∧ chainW i m a x = finishW i y := by
  induction m generalizing a x <;> refine chain_step _ _ _ _ (fun r => ∃ y, Sums _ _ _ y ∧ r = finishW i y) fun x hx v hv d hd w hw u hu y hy => ?_
  --> h : Sums i k (8 * a) x✝
  --> h' : ∀ s < 2, Cn i s k * cv (x✝ s) = KT i s (8 * a) * (starRingEnd ℂ) (Bl i s 1 ↑(8 * a))
  --> hx : ∀ e < 6, cv (x e) = cv (x✝ e);  v : ℕ → ℕ → ℕ → ℕ → ℝ
  --> hv : ∀ (s e : ℕ), cv (v s e) = if a < size 13 then ∑ j ∈ range 17, if e < 2 then ↑(distant a e j) * cv (joined i s e j) else ↑(distant a 0 j) * cv (blk8 i s e j) else cc (late i a s e 0) (late i a s e 1)
  --> d : ℕ → ℕ → ℕ → ℝ;  hd : ∀ (s : ℕ), cv (d s) = ↑(rising (8 * a) 8) * cv (v s 1);  w : ℕ → ℕ → ℕ → ℝ
  --> hw : ∀ (s : ℕ), cv (w s) = cv (v s 3) + ↑↑(8 * a) * cv (v s 2);  u : ℕ → ℕ → ℕ → ℝ
  --> hu : ∀ (s : ℕ), cv (u s) = cv (x s) / rp (cv (d s));  y : ℕ → ℕ → ℕ → ℝ
  --> hy : ∀ (e : ℕ), cv (y e) = if e < 2 then cv (u e) * cv (v e 0) else cv (x e) + if e < 4 then cv (u (e - 2)) * cv (v (e - 2) 2) else cv (u (e - 4)) * cv (w (e - 4))
  --> ⊢ ∃ y_1, Sums i k (8 * (a + 0)) y_1 ∧ (if 0 = 0 then finishW i x else chainW i (0 - 1) (a + 1) y) = finishW i y_1
  · exact ⟨x, fun s hs => by rw [hx _ (by omega), hx _ (by omega)]; exact h s hs, rfl⟩
  --> a✝ : ∀ (a : ℕ) (x : ℕ → ℕ → ℕ → ℝ), k ≤ 8 * a → Sums i k (8 * a) x → (∀ s < 2, Cn i s k * cv (x s) = KT i s (8 * a) * (starRingEnd ℂ) (Bl i s 1 ↑(8 * a))) → ∃ y, Sums i k (8 * (a + n✝)) y ∧ chainW i n✝ a x = finishW i y
  --> h : Sums i k (8 * a) x✝
  --> h' : ∀ s < 2, Cn i s k * cv (x✝ s) = KT i s (8 * a) * (starRingEnd ℂ) (Bl i s 1 ↑(8 * a))
  --> hx : ∀ e < 6, cv (x e) = cv (x✝ e);  v : ℕ → ℕ → ℕ → ℕ → ℝ
  --> hv : ∀ (s e : ℕ), cv (v s e) = if a < size 13 then ∑ j ∈ range 17, if e < 2 then ↑(distant a e j) * cv (joined i s e j) else ↑(distant a 0 j) * cv (blk8 i s e j) else cc (late i a s e 0) (late i a s e 1)
  --> d : ℕ → ℕ → ℕ → ℝ;  hd : ∀ (s : ℕ), cv (d s) = ↑(rising (8 * a) 8) * cv (v s 1);  w : ℕ → ℕ → ℕ → ℝ
  --> hw : ∀ (s : ℕ), cv (w s) = cv (v s 3) + ↑↑(8 * a) * cv (v s 2);  u : ℕ → ℕ → ℕ → ℝ
  --> hu : ∀ (s : ℕ), cv (u s) = cv (x s) / rp (cv (d s));  y : ℕ → ℕ → ℕ → ℝ
  --> hy : ∀ (e : ℕ), cv (y e) = if e < 2 then cv (u e) * cv (v e 0) else cv (x e) + if e < 4 then cv (u (e - 2)) * cv (v (e - 2) 2) else cv (u (e - 4)) * cv (w (e - 4))
  --> ⊢ ∃ y_1, Sums i k (8 * (a + (n✝ + 1))) y_1 ∧ (if n✝ + 1 = 0 then finishW i x else chainW i (n✝ + 1 - 1) (a + 1) y) = finishW i y_1
  rename_i m ih _
  --> ih : ∀ (a : ℕ) (x : ℕ → ℕ → ℕ → ℝ), k ≤ 8 * a → Sums i k (8 * a) x → (∀ s < 2, Cn i s k * cv (x s) = KT i s (8 * a) * (starRingEnd ℂ) (Bl i s 1 ↑(8 * a))) → ∃ y, Sums i k (8 * (a + m)) y ∧ chainW i m a x = finishW i y
  --> ⊢ ∃ y_1, Sums i k (8 * (a + (m + 1))) y_1 ∧ (if m + 1 = 0 then finishW i x else chainW i (m + 1 - 1) (a + 1) y) = finishW i y_1
  have late : ∀ s e, cc (late i a s e 0) (late i a s e 1) =
      ∑ j ∈ range 17, if e < 2 then distant a e j * cv (joined i s e j) else distant a 0 j * cv (blk8 i s e j) := fun s e => by
    --> s e : ℕ
    --> ⊢ cc (late i a s e 0) (late i a s e 1) = ∑ j ∈ range 17, if e < 2 then ↑(distant a e j) * cv (joined i s e j) else ↑(distant a 0 j) * cv (blk8 i s e j)
    by_cases h : e < 2 <;> apply Complex.ext <;> simp [late, flat, h, cv]
  simp only [late, ite_self] at hv
  --> hv : ∀ (s e : ℕ), cv (v s e) = …
  have key : ∀ s < 2, (∀ e, 2 ≤ e → e < 4 → cv (v s e) = Bl i s e (8 * a : ℕ)) ∧ cv (v s 0) = Bl i s 0 (8 * a : ℕ) * conj (Bl i s 1 (8 * a + 8 : ℕ)) ∧
      Cn i s k * cv (u s) = ph (cv (par i s 1)) (8 * a) * cv (par i s 3) ^ (8 * a) / (8 * a + 8)! * rg (cv (par i s 2) + (8 * a : ℕ) + (8 : ℕ)) := by
    intro s hs
    --> s : ℕ;  hs : s < 2
    have B := Bl_block i s
    --> B : Block (cv (par i s 1)) (cv (par i s 2)) (cv (par i s 3)) 8 (Bl i s)
    have J : ∀ e < 2, cv (v s e) = Bl i s e (8 * a : ℕ) * conj (Bl i s 1 ((8 * a : ℕ) - 8 * e + 8)) := fun e he => by
      --> e : ℕ;  he : e < 2
      --> ⊢ cv (v s e) = Bl i s e ↑(8 * a) * (starRingEnd ℂ) (Bl i s 1 (↑(8 * a) - 8 * ↑e + 8))
      simp only [hv, if_pos he]
      --> ⊢ ∑ x ∈ range 17, ↑(distant a e x) * cv (joined i s e x) = …
      refine (((show Deg 8 (Bl i s e) by interval_cases e; exacts [B.d0, B.d1]).shift (8 * e)).mul (B.d1.shift 8).conj |>.eval _ fun j _ => ?_).trans ?_
      --> h : Sums i k (8 * a) x✝¹
      --> h' : ∀ s < 2, Cn i s k * cv (x✝¹ s) = KT i s (8 * a) * (starRingEnd ℂ) (Bl i s 1 ↑(8 * a))
      --> hx : ∀ e < 6, cv (x e) = cv (x✝¹ e);  j : ℕ;  x✝ : j ≤ 8 + 8
      --> ⊢ cv (joined i s e j) = Bl i s e (↑j + 8 * ↑e) * (starRingEnd ℂ) (Bl i s 1 ((starRingEnd ℂ) ↑j + 8))
      · simp [joined_def, (blk_eq i s).2, show e < 4 by omega]
      --> ⊢ Bl i s e (↑(↑(8 * a) - 8 * ↑e) + 8 * ↑e) * (starRingEnd ℂ) (Bl i s 1 ((starRingEnd ℂ) ↑(↑(8 * a) - 8 * ↑e) + 8)) = …
      · simp [map_ofNat]
    refine ⟨fun e l he => ?_, by simpa using J 0 two_pos, ?_⟩
    --> e : ℕ;  l : 2 ≤ e;  he : e < 4  ⊢ cv (v s e) = Bl i s e ↑(8 * a)
    · simp only [hv, if_neg l.not_gt]
      --> ⊢ ∑ x ∈ range 17, ↑(distant a 0 x) * cv (blk8 i s e x) = Bl i s e ↑(8 * a)
      exact Deg.eval (d := 16) (by interval_cases e; exacts [B.d2, B.d3]) _ (fun j hj => (blk_eq i s).1 e he j (by interval_cases e <;> exact hj)) |>.trans (by simp)
    --> ⊢ Cn i s k * cv (u s) = ph (cv (par i s 1)) (8 * a) * cv (par i s 3) ^ (8 * a) / ↑(8 * a + 8)! * rg (cv (par i s 2) + ↑(8 * a) + ↑8)
    have q : Bl i s 1 (8 * a : ℕ) ≠ 0 := B.e1 _ ▸ prod_ne_zero_iff.2 fun j _ => by simpa [add_assoc] using ne s hs (8 * a + j) (by omega)
    have q' := (map_ne_zero (starRingEnd ℂ)).2 q
    --> q' : (starRingEnd ℂ) (Bl i s 1 ↑(8 * a)) ≠ 0
    rw [hu, hd, J 1 one_lt_two, Nat.cast_one, mul_one, sub_add_cancel, Complex.mul_conj, ← Complex.ofReal_mul, rp_real, Complex.ofReal_mul, ← Complex.mul_conj,
      ← mul_div_assoc, hx _ (by omega), h' s hs, rising_eq, fact_add, KT, kt, rg_shift _ 8, ← B.e1]
    --> ⊢ … / ↑(8 * a)! * (Bl i s 1 ↑(8 * a) * rg (cv (par i s 2) + ↑(8 * a) + ↑8)) * (starRingEnd ℂ) (Bl i s 1 ↑(8 * a)) / (ph (1 + ↑(8 * a)) 8 * (Bl i s 1 ↑(8 * a) * (starRingEnd ℂ) (Bl i s 1 ↑(8 * a)))) = ph (cv (par i s 1)) (8 * a) * cv (par i s 3) ^ (8 * a) / (↑(8 * a)! * ph (1 + ↑(8 * a)) 8) * rg (cv (par i s 2) + ↑(8 * a) + ↑8)
    field_simp
  rw [if_neg (by omega), show a + (m + 1) = a + 1 + m by ring]
  --> ⊢ ∃ y_1, Sums i k (8 * (a + 1 + m)) y_1 ∧ chainW i (m + 1 - 1) (a + 1) y = finishW i y_1
  refine ih _ _ (by omega) (fun s hs => ?_) fun s hs => ?_ <;> obtain ⟨k1, k2, k3⟩ := key s hs
  --> s : ℕ;  hs : s < 2;  k1 : ∀ (e : ℕ), 2 ≤ e → e < 4 → cv (v s e) = Bl i s e ↑(8 * a)
  --> k2 : cv (v s 0) = Bl i s 0 ↑(8 * a) * (starRingEnd ℂ) (Bl i s 1 ↑(8 * a + 8))
  --> k3 : Cn i s k * cv (u s) = ph (cv (par i s 1)) (8 * a) * cv (par i s 3) ^ (8 * a) / ↑(8 * a + 8)! * rg (cv (par i s 2) + ↑(8 * a) + ↑8)
  --> ⊢ Cn i s k * cv (y (s + 2)) = ∑ l ∈ range (8 * (a + 1)), KT i s l ∧ Cn i s k * cv (y (s + 4)) = ∑ l ∈ range (8 * (a + 1)), ↑l * KT i s l
  · simp only [hy, show ¬s + 2 < 2 by omega, show ¬s + 4 < 2 by omega, show s + 2 < 4 by omega, show ¬s + 4 < 4 by omega, if_true, if_false, Nat.add_sub_cancel]
    --> ⊢ Cn i s k * (cv (x (s + 2)) + cv (u s) * cv (v s 2)) = ∑ l ∈ range (8 * (a + 1)), KT i s l ∧ Cn i s k * (cv (x (s + 4)) + cv (u s) * cv (w s)) = …
    rw [hx _ (by omega), hx _ (by omega), mul_add, mul_add (Cn _ _ _), (h s hs).1, (h s hs).2, ← mul_assoc, ← mul_assoc, k3, hw, k1 2 le_rfl (by omega),
      k1 3 (by omega) (by omega), Nat.mul_succ, sum_range_add, sum_range_add]
    simp only [Nat.cast_add, add_mul, sum_add_distrib, ← mul_sum, KT, (Bl_block i s).e2, (Bl_block i s).e3, true_and]; push_cast; ring
  --> s : ℕ;  hs : s < 2;  k1 : ∀ (e : ℕ), 2 ≤ e → e < 4 → cv (v s e) = Bl i s e ↑(8 * a)
  --> k2 : cv (v s 0) = Bl i s 0 ↑(8 * a) * (starRingEnd ℂ) (Bl i s 1 ↑(8 * a + 8))
  --> k3 : Cn i s k * cv (u s) = ph (cv (par i s 1)) (8 * a) * cv (par i s 3) ^ (8 * a) / ↑(8 * a + 8)! * rg (cv (par i s 2) + ↑(8 * a) + ↑8)
  --> ⊢ Cn i s k * cv (y s) = KT i s (8 * (a + 1)) * (starRingEnd ℂ) (Bl i s 1 ↑(8 * (a + 1)))
  · rw [hy, if_pos hs, ← mul_assoc, k3, k2, (Bl_block i s).e0, KT, kt, Nat.mul_succ, ph_add _ (8 * a)]; push_cast; /-> ⊢ ph (cv (par i s 1)) (8 * a) * cv (par i s 3) ^ (8 * a) / ↑(8 * a + 8)! * rg (cv (par i s 2) + 8 * ↑a + 8) * (ph (cv (par i s 1) + 8 * ↑a) 8 * cv (par i s 3) ^ 8 * (starRingEnd ℂ) (Bl i s 1 (8 * ↑a + 8))) = ph (cv (par i s 1)) (8 * a) * ph (cv (par i s 1) + 8 * ↑a) 8 * cv (par i s 3) ^ (8 * a + 8) / ↑(8 * a + 8)! * rg (cv (par i s 2) + (8 * ↑a + 8)) * (starRingEnd ℂ) (Bl i s 1 (8 * ↑a + 8)) -/ ring_nf

lemma opening_eq (g : Good) (hi : i < nH + nK) : ∃ y, Sums i (8 * first i) (8 * blocks i) y ∧ openingW i (8 * first i) 0 initial = finishW i y := by
  suffices ∀ m n x, n + m = 8 * first i → Sums i n n x → (∀ s < 2, cv (x s) = ph (cv (par i s 1)) n * cv (par i s 3) ^ n / n ! ^ 2) →
      ∃ y, Sums i (8 * first i) (8 * blocks i) y ∧ openingW i m n x = finishW i y from
    this _ _ _ (by simp) (fun s _ => by simp [initial_def]) fun s hs => by simp [initial_def, hs]
  --> ⊢ ∀ (m n : ℕ) (x : ℕ → ℕ → ℕ → ℝ), n + m = 8 * first i → Sums i n n x → (∀ s < 2, cv (x s) = ph (cv (par i s 1)) n * cv (par i s 3) ^ n / ↑n ! ^ 2) → ∃ y, … ∧ openingW i m n x = finishW i y
  intro m
  --> m : ℕ  ⊢ ∀ (n : ℕ) (x : ℕ → ℕ → ℕ → ℝ), …
  induction m <;> intro n x e h h' <;> refine opening_step _ _ _ _ (fun r => ∃ y, Sums _ _ _ y ∧ r = finishW i y) fun x hx w hw y hy q hq z hz => ?_
  --> n : ℕ;  x✝ : ℕ → ℕ → ℕ → ℝ;  e : n + 0 = 8 * first i;  h : Sums i n n x✝
  --> h' : ∀ s < 2, cv (x✝ s) = ph (cv (par i s 1)) n * cv (par i s 3) ^ n / ↑n ! ^ 2;  x : ℕ → ℕ → ℕ → ℝ
  --> hx : ∀ e < 6, cv (x e) = cv (x✝ e);  w : ℕ → ℕ → ℕ → ℝ
  --> hw : ∀ (e : ℕ), cv (w e) = if e < 2 then cv (x e) * (cv (lead i e) + ↑↑n * cv (par i e 3)) else ↑↑(n + 1) * ((cv (x e) + ↑(if e < 4 then 1 else ↑n) * cv (x (e % 2))) * (cv (par i (e % 2) 2) + ↑↑n))
  --> y : ℕ → ℕ → ℕ → ℝ;  hy : ∀ (e : ℕ), cv (y e) = cv (w e) / rp ↑(↑(n + 1) ^ 2);  q : ℕ → ℕ → ℕ → ℝ
  --> hq : ∀ (s : ℕ), cv (q s) = if 0 = 0 then ∑ j ∈ range 9, ↑(lagrange 8 (↑n) j) * cv (blk8 i s 1 j) else ↑0
  --> z : ℕ → ℕ → ℕ → ℝ
  --> hz : ∀ (e : ℕ), cv (z e) = if e < 2 then cv (x e) * (starRingEnd ℂ) (cv (q e)) else cv (x e)
  --> ⊢ ∃ y_1, Sums i (8 * first i) (8 * blocks i) y_1 ∧ (if 0 = 0 then chainW i (blocks i - first i) (first i) z else openingW i (0 - 1) (n + 1) y) = finishW i y_1
  · obtain rfl : n = 8 * first i := e
    --> ⊢ ∃ y_1, … ∧ (if 0 = 0 then … else openingW i (0 - 1) (8 * first i + 1) y) = finishW i y_1
    have := chain_eq (i := i) (8 * first i) (fun s hs n hn e => ?_) (blocks i - first i) _ z le_rfl (fun s hs => ?_) fun s hs => ?_
    --> this : ∃ y, Sums i (8 * first i) (8 * (first i + (blocks i - first i))) y ∧ chainW i (blocks i - first i) (first i) z = finishW i y
    · rwa [Nat.add_sub_cancel' (g.blk i hi 0 two_pos).1] at this
    --> s : ℕ;  hs : s < 2;  hn : 8 * first i ≤ n;  e : cv (par i s 2) + ↑n = 0  ⊢ False
    · obtain ⟨-, a, -, b | b⟩ := g.blk i hi s hs <;> rw [eq_neg_of_add_eq_zero_left e] at *
      --> e : -↑n + ↑n = 0;  a : mag (-↑n) + 1 ≤ min ↑(8 * blocks i) ↑nR;  b : nH ≤ i
      · rw [first, if_neg b.not_gt, ← nR] at hn
        --> hn : nR ≤ n
        have := (le_min_iff.1 a).2; simp at this; norm_cast at this; /-> this : n + 1 ≤ nR -/ omega
      --> e : -↑n + ↑n = 0;  a : mag (-↑n) + 1 ≤ min ↑(8 * blocks i) ↑nR;  b : 0 < |(-↑n).im|
      · simp at b
    --> s : ℕ;  hs : s < 2
    --> ⊢ Cn i s (8 * first i) * cv (z (s + 2)) = ∑ l ∈ range (8 * first i), KT i s l ∧ Cn i s (8 * first i) * cv (z (s + 4)) = ∑ l ∈ range (8 * first i), ↑l * KT i s l
    · rw [hz, hz, if_neg (by omega), if_neg (by omega), hx _ (by omega), hx _ (by omega)]; /-> ⊢ Cn i s (8 * first i) * cv (x✝ (s + 2)) = ∑ l ∈ range (8 * first i), KT i s l ∧ Cn i s (8 * first i) * cv (x✝ (s + 4)) = … -/ exact h s hs
    --> s : ℕ;  hs : s < 2
    --> ⊢ Cn i s (8 * first i) * cv (z s) = KT i s (8 * first i) * (starRingEnd ℂ) (Bl i s 1 ↑(8 * first i))
    · have : cv (q s) = Bl i s 1 (8 * first i : ℕ) := (hq s).trans ((Bl_block i s).d1.eval _ ((blk_eq i s).1 1 (by omega)))
      rw [hz, if_pos hs, hx _ (by omega), h' s hs, this, Cn, KT, kt]; /-> ⊢ ↑(8 * first i)! * rg (cv (par i s 2) + ↑(8 * first i)) * (ph (cv (par i s 1)) (8 * first i) * cv (par i s 3) ^ (8 * first i) / ↑(8 * first i)! ^ 2 * …) = ph (cv (par i s 1)) (8 * first i) * cv (par i s 3) ^ (8 * first i) / ↑(8 * first i)! * rg (cv (par i s 2) + ↑(8 * first i)) * (starRingEnd ℂ) (Bl i s 1 ↑(8 * first i)) -/ field_simp
  --> a✝ : ∀ (n : ℕ) (x : ℕ → ℕ → ℕ → ℝ), n + n✝ = 8 * first i → Sums i n n x → (∀ s < 2, cv (x s) = ph (cv (par i s 1)) n * cv (par i s 3) ^ n / ↑n ! ^ 2) → ∃ y, Sums i (8 * first i) (8 * blocks i) y ∧ openingW i n✝ n x = finishW i y
  --> n : ℕ;  x✝ : ℕ → ℕ → ℕ → ℝ;  e : n + (n✝ + 1) = 8 * first i;  h : Sums i n n x✝
  --> h' : ∀ s < 2, cv (x✝ s) = ph (cv (par i s 1)) n * cv (par i s 3) ^ n / ↑n ! ^ 2;  x : ℕ → ℕ → ℕ → ℝ
  --> hx : ∀ e < 6, cv (x e) = cv (x✝ e);  w : ℕ → ℕ → ℕ → ℝ
  --> hw : ∀ (e : ℕ), cv (w e) = if e < 2 then cv (x e) * (cv (lead i e) + ↑↑n * cv (par i e 3)) else ↑↑(n + 1) * ((cv (x e) + ↑(if e < 4 then 1 else ↑n) * cv (x (e % 2))) * (cv (par i (e % 2) 2) + ↑↑n))
  --> y : ℕ → ℕ → ℕ → ℝ;  hy : ∀ (e : ℕ), cv (y e) = cv (w e) / rp ↑(↑(n + 1) ^ 2);  q : ℕ → ℕ → ℕ → ℝ
  --> hq : ∀ (s : ℕ), cv (q s) = if n✝ + 1 = 0 then ∑ j ∈ range 9, ↑(lagrange 8 (↑n) j) * cv (blk8 i s 1 j) else ↑0
  --> z : ℕ → ℕ → ℕ → ℝ
  --> hz : ∀ (e : ℕ), cv (z e) = if e < 2 then cv (x e) * (starRingEnd ℂ) (cv (q e)) else cv (x e)
  --> ⊢ ∃ y_1, Sums i (8 * first i) (8 * blocks i) y_1 ∧ (if n✝ + 1 = 0 then chainW i (blocks i - first i) (first i) z else openingW i (n✝ + 1 - 1) (n + 1) y) = finishW i y_1
  rename_i m ih _
  --> ih : ∀ (n : ℕ) (x : ℕ → ℕ → ℕ → ℝ), n + m = 8 * first i → Sums i n n x → (∀ s < 2, cv (x s) = ph (cv (par i s 1)) n * cv (par i s 3) ^ n / ↑n ! ^ 2) → ∃ y, Sums i (8 * first i) (8 * blocks i) y ∧ openingW i m n x = finishW i y
  --> e : n + (m + 1) = 8 * first i
  --> hq : ∀ (s : ℕ), cv (q s) = if m + 1 = 0 then ∑ j ∈ range 9, ↑(lagrange 8 (↑n) j) * cv (blk8 i s 1 j) else ↑0
  --> ⊢ ∃ y_1, … ∧ (if m + 1 = 0 then … else openingW i (m + 1 - 1) (n + 1) y) = finishW i y_1
  have n0 := Nat.cast_add_one_ne_zero (R := ℂ) n
  --> n0 : ↑n + 1 ≠ 0
  have f0 := (Nat.cast_ne_zero (R := ℂ)).2 n.factorial_ne_zero
  --> f0 : ↑n ! ≠ 0
  refine ih _ _ (by omega) (fun s hs => ?_) fun s hs => ?_
  --> s : ℕ;  hs : s < 2
  --> ⊢ Cn i s (n + 1) * cv (y (s + 2)) = ∑ l ∈ range (n + 1), KT i s l ∧ Cn i s (n + 1) * cv (y (s + 4)) = ∑ l ∈ range (n + 1), ↑l * KT i s l
  · rw [sum_range_succ, sum_range_succ, ← (h s hs).1, ← (h s hs).2]
    --> ⊢ Cn i s (n + 1) * cv (y (s + 2)) = Cn i s n * cv (x✝ (s + 2)) + KT i s n ∧ Cn i s (n + 1) * cv (y (s + 4)) = Cn i s n * cv (x✝ (s + 4)) + ↑n * KT i s n
    simp only [hy, hw, rp_real, show ¬s + 2 < 2 by omega, show ¬s + 4 < 2 by omega, show s + 2 < 4 by omega, show ¬s + 4 < 4 by omega, if_true, if_false,
      show (s + 2) % 2 = s by omega, show (s + 4) % 2 = s by omega, hx s (by omega), hx (s + 2) (by omega), hx (s + 4) (by omega), h' s hs, Cn, KT, kt, Nat.factorial_succ]
    rw [rg_step (_ + n), add_assoc _ (n : ℂ)]; push_cast; constructor <;> field_simp
  --> s : ℕ;  hs : s < 2
  --> ⊢ cv (y s) = ph (cv (par i s 1)) (n + 1) * cv (par i s 3) ^ (n + 1) / ↑(n + 1)! ^ 2
  · rw [hy, hw, rp_real, if_pos hs, hx _ (by omega), h' s hs, lead_def, ph_succ, Nat.factorial_succ]; push_cast; field_simp; /-> ⊢ ph (cv (par i s 1)) n * cv (par i s 3) ^ n * cv (par i s 3) * (cv (par i s 1) + ↑n) = ph (cv (par i s 1)) n * (cv (par i s 1) + ↑n) * cv (par i s 3) ^ (n + 1) -/ ring

end TH
end

/-! The residues at the nodes, and the Rayleigh quotient. -/
noncomputable section
namespace TH
open Finset ComplexConjugate Numerics
open Complex (I ofReal_ne_zero)
open scoped Real Nat

variable {i s e j : ℕ} {z : ℂ}

def Ψ0 := Psi0 coef (243 * nX) nR al1 al2 lam Cg (Real.log mid)
def Hz (j : ℕ) (z : ℂ) : ℂ := HH Ψ0 al1 al2 j (1 / 2 + z)
def Ez (z : ℂ) : ℂ := EE pole nK (pp (1 / 2 + z))
def Ring (z : ℂ) : ℂ := z ^ (2 * (2 * nH)) + rad ^ (2 * (2 * nH))
def ez (j : ℕ) (z : ℂ) : ℂ := (Hz j z - Ez z * Vr j z) * z ^ (2 * (2 * nH)) / deriv (fun z => Ez z * Ring z) z
def Share (z : ℂ) : ℝ := (∑ j ∈ range 2, ez j z * Test (al1 - al2) lam j (Vr · (-z))).re

lemma Ring_real (g : Good) (h : z.im = 0) : Ring z ≠ 0 := by
  rw [as_real h, Ring]; norm_cast; /-> ⊢ ¬z.re ^ (2 * (2 * nH)) + rad ^ (2 * (2 * nH)) = 0 -/ exact (add_pos_of_nonneg_of_pos ((even_two_mul _).pow_nonneg _) (pow_pos g.R0 _)).ne'

lemma spot_trig (g : Good) (h : i < nK) : Complex.sin (π * (1 / 2 + spot i)) ≠ 0 ∧ Complex.cos (π * (1 / 2 + spot i)) ≠ 0 :=
  trig_node (by simpa using g.spot h) (ofReal_ne_zero.2 (abs_pos.1 (g.in0.trans (g.pol i h).2.2.1)))

lemma Ez_ne (g : Good) (h : ‖z‖ < 1 / 2) (z0 : z ≠ 0) (n : ∀ k < nK, z ≠ spot k) : Ez z ≠ 0 := by
  rw [Ez, EE, prod_ne_zero_iff]; intro k hk; rw [sub_ne_zero]; intro e
  --> k : ℕ;  hk : k ∈ range nK;  e : 1 = pp (1 / 2 + z) / ↑(pole k)  ⊢ False
  rw [mem_range] at hk
  --> hk : k < nK
  refine pp_ne (trig_node h z0).2 (spot_trig g hk).2 ?_ (by simpa using n k hk) (by rw [spot_pp g hk, eq_of_div_eq_one e.symm, sub_self])
  --> ⊢ |(1 / 2 + z).re - (1 / 2 + ↑(spot k)).re| < 1
  simp; /-> ⊢ |z.re - spot k| < 1 -/ linarith [abs_sub z.re (spot k), Complex.abs_re_le_norm z, g.spot hk]

lemma on_ring (g : Good) (h : Ring z = 0) : ‖z‖ = rad ∧ Ez z ≠ 0 ∧ deriv (fun z => Ez z * Ring z) z ≠ 0 ∧
    ∀ j, ez j z = z / (4 * nH) * ((Hz j z - Ez z * Vr j z) / Ez z) := by
  have H0 := g.H0.ne'
  --> H0 : nH ≠ 0
  have n : ‖z‖ = rad := (pow_left_inj₀ (norm_nonneg _) g.R0.le (n := 2 * (2 * nH)) (by omega)).1
    (by simpa [abs_of_pos g.R0] using congrArg norm (eq_neg_of_add_eq_zero_left h))
  have z0 := norm_pos_iff.1 (n ▸ g.R0)
  --> z0 : z ≠ 0
  have l : ‖z‖ < 1 / 2 := by linarith [g.rmax, g.xr, g.out1]
  have E := Ez_ne g l z0 fun k _ e => Ring_real g (by simp [e]) h
  --> E : Ez z ≠ 0
  have d : DifferentiableAt ℂ Ez z := DifferentiableAt.comp (g := EE pole nK) z (by unfold EE; fun_prop) ((pp_diff (trig_node l z0).2).comp z (by fun_prop))
  have : deriv (fun z => Ez z * Ring z) z = Ez z * (4 * nH) * z ^ (2 * (2 * nH)) / z := by
    rw [(d.hasDerivAt.fun_mul (d := Ring) ((hasDerivAt_pow _ z).add_const _)).deriv, h, pow_sub₀ _ z0 (by omega)]; push_cast; /-> ⊢ deriv Ez z * 0 + Ez z * (2 * (2 * ↑nH) * (z ^ (2 * (2 * nH)) * (z ^ 1)⁻¹)) = … -/ ring
  exact ⟨n, E, by simp [this, E, z0, H0], fun j => by rw [ez, this]; /-> j : ℕ  ⊢ (Hz j z - Ez z * Vr j z) * z ^ (2 * (2 * nH)) / (Ez z * (4 * ↑nH) * z ^ (2 * (2 * nH)) / z) = … -/ field_simp⟩

lemma on_spot (g : Good) (h : i < nK) : Ez (spot i) = 0 ∧ deriv (fun z => Ez z * Ring z) (spot i) ≠ 0 ∧ ∀ j, ez j (spot i) =
    (-1 / (Numerics.slope i * (1 + (rad / spot i) ^ (4 * nH))) : ℝ) * (Hz j (spot i) * (pp (1 / 2 + spot i) * Complex.cos (π * (1 / 2 + spot i)) ^ 2)) := by
  have q := ofReal_ne_zero.2 (abs_pos.1 (g.pol i h).1)
  --> q : ↑(pole i) ≠ 0
  have sl := ofReal_ne_zero.2 (abs_pos.1 (g.slo i h))
  --> sl : ↑(Numerics.slope i) ≠ 0
  have z0 := ofReal_ne_zero.2 (abs_pos.1 (g.in0.trans (g.pol i h).2.2.1))
  --> z0 : ↑(spot i) ≠ 0
  have c := (spot_trig g h).2
  --> c : Complex.cos (↑π * (1 / 2 + ↑(spot i))) ≠ 0
  have R := Ring_real g (z := spot i) rfl
  --> R : Ring ↑(spot i) ≠ 0
  have E : Ez (spot i) = 0 := prod_eq_zero (mem_range.2 h) (by rw [spot_pp g h, div_self q, sub_self])
  have dp : ∀ s, Complex.cos (π * s) ≠ 0 → HasDerivAt pp (Complex.cos (π * s) ^ 2)⁻¹ s := fun s c => by
    --> s : ℂ;  c : Complex.cos (↑π * s) ≠ 0  ⊢ HasDerivAt pp (Complex.cos (↑π * s) ^ 2)⁻¹ s
    have i := (hasDerivAt_id' s).const_mul (π : ℂ); have := pi0
    --> h : i✝ < nK;  q : ↑(pole i✝) ≠ 0;  sl : ↑(Numerics.slope i✝) ≠ 0;  z0 : ↑(spot i✝) ≠ 0
    --> c✝ : Complex.cos (↑π * (1 / 2 + ↑(spot i✝))) ≠ 0;  R : Ring ↑(spot i✝) ≠ 0;  E : Ez ↑(spot i✝) = 0
    --> i : HasDerivAt (fun y => ↑π * y) (↑π * 1) s;  this : ↑π ≠ 0
    refine (i.csin.div (i.ccos.const_mul (π : ℂ)) (mul_ne_zero pi0 c)).congr_deriv ?_
    --> ⊢ (Complex.cos (↑π * s) * (↑π * 1) * (↑π * Complex.cos (↑π * s)) - Complex.sin (↑π * s) * (↑π * (-Complex.sin (↑π * s) * (↑π * 1)))) / (↑π * Complex.cos (↑π * s)) ^ 2 = (Complex.cos (↑π * s) ^ 2)⁻¹
    field_simp; /-> ⊢ Complex.cos (↑π * s) ^ 2 - -Complex.sin (↑π * s) ^ 2 = 1 -/ simp
  have dE : HasDerivAt (EE pole nK) (-Numerics.slope i / pole i) (pp (1 / 2 + spot i)) := by
    rw [spot_pp g h, show EE pole nK = fun p : ℂ => (1 - p / pole i) * ∏ k ∈ (range nK).erase i, (1 - p / pole k) from
      funext fun p => (mul_prod_erase _ _ (mem_range.2 h)).symm]
    --> ⊢ HasDerivAt (fun p => (1 - p / ↑(pole i)) * ∏ k ∈ (range nK).erase i, (1 - p / ↑(pole k))) (-↑(Numerics.slope i) / ↑(pole i)) ↑(pole i)
    refine ((((hasDerivAt_id' _).div_const _).const_sub _).fun_mul (DifferentiableAt.hasDerivAt (by fun_prop))).congr_deriv ?_
    --> ⊢ -(1 / ↑(pole i)) * ∏ k ∈ (range nK).erase i, (1 - ↑(pole i) / ↑(pole k)) + (1 - ↑(pole i) / ↑(pole i)) * deriv (fun i_1 => ∏ k ∈ (range nK).erase i, (1 - i_1 / ↑(pole k))) ↑(pole i) = -↑(Numerics.slope i) / ↑(pole i)
    rw [div_self q, sub_self, zero_mul, ← filter_ne', prod_filter]; simp [Numerics.slope, apply_ite Complex.ofReal]; /-> ⊢ -((↑(pole i))⁻¹ * ∏ x ∈ range nK, if x = i then 1 else 1 - ↑(pole i) / ↑(pole x)) = (-∏ x ∈ range nK, if x = i then 1 else 1 - ↑(pole i) / ↑(pole x)) / ↑(pole i) -/ ring
  have : deriv (fun z => Ez z * Ring z) (spot i) = -Numerics.slope i / pole i * (Complex.cos (π * (1 / 2 + spot i)) ^ 2)⁻¹ * Ring (spot i) := by
    rw [(HasDerivAt.fun_mul (c := Ez) (d := Ring) ((dE.comp _ (dp _ c)).comp_const_add _ _) ((hasDerivAt_pow _ _).add_const _)).deriv, E]; /-> ⊢ … + 0 * (↑(2 * (2 * nH)) * ↑(spot i) ^ (2 * (2 * nH) - 1)) = -↑(Numerics.slope i) / ↑(pole i) * (Complex.cos (↑π * (1 / 2 + ↑(spot i))) ^ 2)⁻¹ * Ring ↑(spot i) -/ ring
  refine ⟨E, this ▸ mul_ne_zero (mul_ne_zero (by simp [sl, q]) (inv_ne_zero (pow_ne_zero _ c))) R, fun j => ?_⟩
  --> j : ℕ
  rw [ez, this, E, spot_pp g h]; push_cast
  --> ⊢ (Hz j ↑(spot i) - 0 * Vr j ↑(spot i)) * ↑(spot i) ^ (2 * (2 * nH)) / (-↑(Numerics.slope i) / ↑(pole i) * (… ^ 2)⁻¹ * Ring ↑(spot i)) = -1 / (↑(Numerics.slope i) * (1 + (↑rad / ↑(spot i)) ^ (4 * nH))) * (Hz j ↑(spot i) * (↑(pole i) * Complex.cos (↑π * (1 / 2 + ↑(spot i))) ^ 2))
  rw [show 4 * nH = 2 * (2 * nH) by ring, div_pow, one_add_div (pow_ne_zero _ z0), ← Ring]
  --> ⊢ … = -1 / (↑(Numerics.slope i) * (Ring ↑(spot i) / ↑(spot i) ^ (2 * (2 * nH)))) * …
  generalize Complex.cos _ = k at *; field_simp; /-> k : ℂ;  c : k ≠ 0;  this : deriv (fun z => Ez z * Ring z) ↑(spot i) = -↑(Numerics.slope i) / ↑(pole i) * (k ^ 2)⁻¹ * Ring ↑(spot i)  ⊢ -(Hz j ↑(spot i) - 0 * Vr j ↑(spot i)) = -Hz j ↑(spot i) -/ ring

def NN (i : ℕ) : ℂ := if i < 4 * nH then rad * ω ^ (2 * i + 1) else spot (i - 4 * nH)
def Nodes : Finset ℂ := (range (4 * nH + nK)).image NN

lemma primitive (g : Good) : IsPrimitiveRoot ω (8 * nH) := by
  convert Complex.isPrimitiveRoot_exp (8 * nH) (by have := g.H0; /-> this : 0 < nH  ⊢ 8 * nH ≠ 0 -/ omega)
  --> ⊢ ω = Complex.exp (2 * ↑π * I / ↑(8 * nH))
  rw [ω, ang]; congr 1; push_cast; /-> ⊢ ↑π / (4 * ↑nH) * I = 2 * ↑π * I / (8 * ↑nH) -/ ring

lemma half_turn (g : Good) : ω ^ (2 * (2 * nH)) = -1 := by rw [pow_mul', quarter g, Complex.I_sq]

lemma Ring_node (g : Good) (i : ℕ) : Ring (rad * ω ^ (2 * i + 1)) = 0 := by
  rw [Ring, mul_pow, pow_right_comm ω, half_turn g]; /-> ⊢ ↑rad ^ (2 * (2 * nH)) * (-1) ^ (2 * i + 1) + ↑rad ^ (2 * (2 * nH)) = 0 -/ simp [pow_succ]

lemma ZZ_ring (g : Good) (h : i < nH) (s : ℕ) : ZZ i s = rad * ω ^ (2 * (2 * nH * s + i) + 1) := by
  rw [ZZ_circle g h, sg]; push_cast; rw [← half_turn g]; /-> ⊢ ↑rad * ((ω ^ (2 * (2 * nH))) ^ s * ω ^ (2 * i + 1)) = ↑rad * ω ^ (2 * (2 * nH * s + i) + 1) -/ ring

def Orbit (f : ℕ → ℕ → ℝ) : ℝ := ∑ i ∈ range (nH + nK), (if i < nH then 2 else 1) * ∑ s ∈ range (if i < nH then 2 else 1), f i s

lemma Orbit_mono {f h : ℕ → ℕ → ℝ} (l : ∀ i < nH + nK, ∀ s < if i < nH then 2 else 1, f i s ≤ h i s) : Orbit f ≤ Orbit h :=
  sum_le_sum fun i hi => mul_le_mul_of_nonneg_left (sum_le_sum fun s hs => l i (mem_range.1 hi) s (mem_range.1 hs)) (by positivity)

lemma Orbit_add (f : ℕ → ℕ → ℝ) (c : ℝ) : (Orbit fun i s => f i s + c) = Orbit f + (4 * nH + nK : ℕ) * c := by
  simp only [Orbit, sum_add_distrib, mul_add]; congr 1
  --> ⊢ ∑ x ∈ range (nH + nK), (if x < nH then 2 else 1) * ∑ x ∈ range (if x < nH then 2 else 1), c = ↑(4 * nH + nK) * c
  rw [sum_range_add, sum_congr rfl fun i hi => by rw [if_pos (mem_range.1 hi), if_pos (mem_range.1 hi)]]; simp; /-> ⊢ ↑nH * (2 * (2 * c)) + ↑nK * c = (4 * ↑nH + ↑nK) * c -/ ring

lemma sum_nodes (g : Good) {f : ℂ → ℝ} (sy : ∀ z, Ring z = 0 → f (conj z) = f z) : ∑ z ∈ Nodes, f z = Orbit fun i s => f (ZZ i s) := by
  have mix : ∀ i k, rad * ω ^ (2 * i + 1) ≠ spot k := fun i k e => Ring_real g (by rw [e]; rfl) (Ring_node g i)
  rw [Nodes, sum_image, Orbit, sum_range_add, sum_range_add]
  --> ⊢ ∑ x ∈ range (4 * nH), f (NN x) + ∑ x ∈ range nK, f (NN (4 * nH + x)) = ∑ x ∈ range nH, (if x < nH then 2 else 1) * ∑ s ∈ range (if x < nH then 2 else 1), f (ZZ x s) + ∑ x ∈ range nK, (if nH + x < nH then 2 else 1) * ∑ s ∈ range (if nH + x < nH then 2 else 1), f (ZZ (nH + x) s)
  · congr 1
    --> ⊢ ∑ x ∈ range (4 * nH), f (NN x) = …
    · have r : ∀ a b k : ℕ, a + b + 1 = 4 * nH → f (rad * ω ^ (2 * a + 1)) = f (rad * ω ^ (2 * b + 1)) := fun a b _ h => by
        --> a b x✝ : ℕ;  h : a + b + 1 = 4 * nH  ⊢ f (↑rad * ω ^ (2 * a + 1)) = f (↑rad * ω ^ (2 * b + 1))
        rw [← sy _ (Ring_node g a), map_mul, Complex.conj_ofReal, ← Complex.inv_eq_conj (by simp [ω]), inv_eq_of_mul_eq_one_right]
        --> ⊢ ω ^ (2 * a + 1) * ω ^ (2 * b + 1) = 1
        rw [← pow_add, ← (primitive g).pow_eq_one]; congr 1; /-> ⊢ 2 * a + 1 + (2 * b + 1) = 8 * nH -/ omega
      rw [sum_congr rfl fun i hi => by rw [NN, if_pos (mem_range.1 hi)], show 4 * nH = nH + nH + nH + nH by ring]
      --> ⊢ ∑ i ∈ range (nH + nH + nH + nH), f (↑rad * ω ^ (2 * i + 1)) = …
      simp only [sum_range_add]
      --> ⊢ ∑ i ∈ range nH, f (↑rad * ω ^ (2 * i + 1)) + ∑ x ∈ range nH, f (↑rad * ω ^ (2 * (nH + x) + 1)) + ∑ x ∈ range nH, f (↑rad * ω ^ (2 * (nH + nH + x) + 1)) + ∑ x ∈ range nH, f (↑rad * ω ^ (2 * (nH + nH + nH + x) + 1)) = …
      rw [← sum_range_reflect fun i => f (rad * ω ^ (2 * (nH + i) + 1)), ← sum_range_reflect fun i => f (rad * ω ^ (2 * (nH + nH + nH + i) + 1))]
      --> ⊢ … + ∑ j ∈ range nH, f (↑rad * ω ^ (2 * (nH + (nH - 1 - j)) + 1)) + … + ∑ j ∈ range nH, f (↑rad * ω ^ (2 * (nH + nH + nH + (nH - 1 - j)) + 1)) = …
      simp only [← sum_add_distrib]; refine sum_congr rfl fun i hi => ?_
      --> i : ℕ;  hi : i ∈ range nH
      --> ⊢ f (↑rad * ω ^ (2 * i + 1)) + f (↑rad * ω ^ (2 * (nH + (nH - 1 - i)) + 1)) + f (↑rad * ω ^ (2 * (nH + nH + i) + 1)) + f (↑rad * ω ^ (2 * (nH + nH + nH + (nH - 1 - i)) + 1)) = (if i < nH then 2 else 1) * ∑ s ∈ range (if i < nH then 2 else 1), f (ZZ i s)
      rw [mem_range] at hi
      --> hi : i < nH
      rw [r (nH + (nH - 1 - i)) (nH + nH + i) 0 (by omega), r (nH + nH + nH + (nH - 1 - i)) i 0 (by omega)]
      --> ⊢ f (↑rad * ω ^ (2 * i + 1)) + … + f (↑rad * ω ^ (2 * (nH + nH + i) + 1)) + f (↑rad * ω ^ (2 * i + 1)) = …
      simp [hi, sum_range_succ, ZZ_ring g hi, two_mul nH]; /-> ⊢ … = 2 * (f (↑rad * ω ^ (2 * i + 1)) + f (↑rad * ω ^ (2 * (nH + nH + i) + 1))) -/ ring
    --> ⊢ ∑ x ∈ range nK, f (NN (4 * nH + x)) = …
    · refine sum_congr rfl fun i hi => ?_
      --> i : ℕ;  hi : i ∈ range nK
      --> ⊢ f (NN (4 * nH + i)) = (if nH + i < nH then 2 else 1) * ∑ s ∈ range (if nH + i < nH then 2 else 1), f (ZZ (nH + i) s)
      simp [NN, ZZ_real g (i := nH + i) (by simpa using hi) (by omega)]
  --> ⊢ Set.InjOn NN ↑(range (4 * nH + nK))
  · intro i hi j hj e
    --> i : ℕ;  hi : i ∈ ↑(range (4 * nH + nK));  j : ℕ;  hj : j ∈ ↑(range (4 * nH + nK));  e : NN i = NN j
    --> ⊢ i = j
    simp only [coe_range, Set.mem_Iio, NN] at hi hj e
    --> e : (if i < 4 * nH then ↑rad * ω ^ (2 * i + 1) else ↑(spot (i - 4 * nH))) = if j < 4 * nH then ↑rad * ω ^ (2 * j + 1) else ↑(spot (j - 4 * nH))
    --> hi : i < 4 * nH + nK;  hj : j < 4 * nH + nK
    split_ifs at e with a b b
    --> a : i < 4 * nH;  b : j < 4 * nH;  e : ↑rad * ω ^ (2 * i + 1) = ↑rad * ω ^ (2 * j + 1)
    · have := (primitive g).pow_inj (by omega) (by omega) (mul_left_cancel₀ (ofReal_ne_zero.2 g.R0.ne') e); /-> this : 2 * i + 1 = 2 * j + 1 -/ omega
    --> a : i < 4 * nH;  b : ¬j < 4 * nH;  e : ↑rad * ω ^ (2 * i + 1) = ↑(spot (j - 4 * nH))
    · exact absurd e (mix _ _)
    --> a : ¬i < 4 * nH;  b : j < 4 * nH;  e : ↑(spot (i - 4 * nH)) = ↑rad * ω ^ (2 * j + 1)
    · exact absurd e.symm (mix _ _)
    --> a : ¬i < 4 * nH;  b : ¬j < 4 * nH;  e : ↑(spot (i - 4 * nH)) = ↑(spot (j - 4 * nH))
    · have p := spot_pp g (show i - 4 * nH < nK by omega)
      --> p : pp (1 / 2 + ↑(spot (i - 4 * nH))) = ↑(pole (i - 4 * nH))
      rw [e, spot_pp g (by omega), Complex.ofReal_inj] at p
      --> p : pole (j - 4 * nH) = pole (i - 4 * nH)
      by_contra n
      --> n : ¬i = j  ⊢ False
      exact abs_pos.1 (g.slo (i - 4 * nH) (by omega)) (prod_eq_zero (i := j - 4 * nH) (mem_range.2 (by omega))
        (by rw [if_neg (by omega), p, div_self (abs_pos.1 (g.pol _ (by omega)).1), sub_self]))

lemma kummer_near (g : Good) (hi : i < nH + nK) (hs : s < 2) (hj : j < 2) {x} (h : Sums i (8 * first i) (8 * blocks i) x) :
    ‖VV nR al1 al2 lam j (pp (1 / 2 + ZZ i s)) (1 / 2 + ZZ i s) -
      (if i < nH then ph (cv (par i s 2)) nR / nR ! else 1) * (cv (par i s j) * cv (x (s + 2)) + j * cv (x (s + 4)))‖ ≤ Numerics.tail i s := by
  obtain ⟨p0, p1, p2, p3⟩ := par_eq g hi hs
  --> p0 : cv (par i s 0) = 1 / 2 + ZZ i s + ↑al1 * pp (1 / 2 + ZZ i s)
  --> p1 : cv (par i s 1) = 1 - (1 / 2 + ZZ i s) - ↑al2 * pp (1 / 2 + ZZ i s)
  --> p2 : cv (par i s 2) = 2 + (↑al1 - ↑al2) * pp (1 / 2 + ZZ i s)
  --> p3 : cv (par i s 3) = ↑lam * pp (1 / 2 + ZZ i s)
  obtain ⟨-, l1, l2, -⟩ := g.blk i hi s hs
  --> l1 : mag (cv (par i s 2)) + 1 ≤ min ↑(8 * blocks i) ↑nR
  --> l2 : mag (cv (par i s 3)) ≤ ↑(8 * blocks i) * ratio (mag (cv (par i s 1)) + 1) (8 * blocks i)
  obtain ⟨h1, h2⟩ := h s hs
  --> h1 : Cn i s (8 * first i) * cv (x (s + 2)) = ∑ l ∈ range (8 * blocks i), KT i s l
  --> h2 : Cn i s (8 * first i) * cv (x (s + 4)) = ∑ l ∈ range (8 * blocks i), ↑l * KT i s l
  change _ ≤ (mag (cv (par i s 0)) + mag (cv (par i s 1))) * rest (mag (cv (par i s 1)) + 1) (mag (cv (par i s 2))) (cv (par i s 2)).re (mag (cv (par i s 3))) _
  --> ⊢ … ≤ (mag (cv (par i s 0)) + mag (cv (par i s 1))) * rest (mag (cv (par i s 1)) + 1) (mag (cv (par i s 2))) (cv (par i s 2)).re (mag (cv (par i s 3))) (8 * blocks i)
  simp only [mag_eq, le_min_iff] at l1 l2 ⊢
  --> l1 : ‖cv (par i s 2)‖ + 1 ≤ ↑(8 * blocks i) ∧ ‖cv (par i s 2)‖ + 1 ≤ ↑nR
  --> l2 : ‖cv (par i s 3)‖ ≤ ↑(8 * blocks i) * ratio (‖cv (par i s 1)‖ + 1) (8 * blocks i)
  --> ⊢ … ≤ (‖cv (par i s 0)‖ + ‖cv (par i s 1)‖) * rest (‖cv (par i s 1)‖ + 1) ‖cv (par i s 2)‖ (cv (par i s 2)).re ‖cv (par i s 3)‖ (8 * blocks i)
  have G : Complex.Gamma (cv (par i s 2) + nR) ≠ 0 :=
    Complex.Gamma_ne_zero_of_re_pos (by simp; /-> ⊢ 0 < (cv (par i s 2)).re + ↑nR -/ linarith [(abs_le.1 (Complex.abs_re_le_norm (cv (par i s 2)))).1, l1.2])
  have o : (if i < nH then ph (cv (par i s 2)) nR / nR ! else 1) = GG nR (cv (par i s 2)) * Cn i s (8 * first i) := by
    rw [first, GG, Cn]; split_ifs
    --> h✝ : i < nH
    --> ⊢ ph (cv (par i s 2)) nR / ↑nR ! = Complex.Gamma (cv (par i s 2) + ↑nR) / ↑nR ! * (↑(8 * 0)! * rg (cv (par i s 2) + ↑(8 * 0)))
    · simp; rw [rg_shift _ nR, rg]; /-> ⊢ ph (cv (par i s 2)) nR / ↑nR ! = … * (ph (cv (par i s 2)) nR * (Complex.Gamma (cv (par i s 2) + ↑nR))⁻¹) -/ field_simp
    --> h✝ : ¬i < nH
    --> ⊢ 1 = Complex.Gamma (cv (par i s 2) + ↑nR) / ↑nR ! * (↑(8 * size 8)! * rg (cv (par i s 2) + ↑(8 * size 8)))
    · have := nR.factorial_ne_zero; rw [← nR, rg]; /-> this : nR ! ≠ 0  ⊢ 1 = Complex.Gamma (cv (par i s 2) + ↑nR) / ↑nR ! * (↑nR ! * (Complex.Gamma (cv (par i s 2) + ↑nR))⁻¹) -/ field_simp
  have t : cv (par i s j) * ∑ l ∈ range (8 * blocks i), KT i s l + j * ∑ l ∈ range (8 * blocks i), l * KT i s l =
      cv (par i s j) * ∑ l ∈ range (8 * blocks i), kt (cv (par i s 1) + j) (cv (par i s 2)) (cv (par i s 3)) l := by
    interval_cases j; /-> hj : 0 < 2  ⊢ cv (par i s 0) * … + ↑0 * … = cv (par i s 0) * ∑ l ∈ range (8 * blocks i), kt (cv (par i s 1) + ↑0) (cv (par i s 2)) (cv (par i s 3)) l -/ simp [KT]
    --> hj : 1 < 2
    --> ⊢ cv (par i s 1) * … + ↑1 * … = cv (par i s 1) * ∑ l ∈ range (8 * blocks i), kt (cv (par i s 1) + ↑1) (cv (par i s 2)) (cv (par i s 3)) l
    simp only [mul_sum, ← sum_add_distrib, Nat.cast_one, KT, kt, ← mul_assoc, ← mul_div_assoc, ← ph_succ', ph_succ]; congr 1; ext l; /-> l : ℕ  ⊢ cv (par i s 1) * ph (cv (par i s 1)) l * cv (par i s 3) ^ l / ↑l ! * rg (cv (par i s 2) + ↑l) + 1 * ↑l * ph (cv (par i s 1)) l * cv (par i s 3) ^ l / ↑l ! * rg (cv (par i s 2) + ↑l) = ph (cv (par i s 1)) l * (cv (par i s 1) + ↑l) * cv (par i s 3) ^ l / ↑l ! * rg (cv (par i s 2) + ↑l) -/ ring
  have N0 : (0 : ℝ) < (8 * blocks i : ℕ) := lt_of_lt_of_le (by positivity) l1.1
  rw [VV, ← p0, ← p1, ← p2, ← p3, o, mul_assoc, mul_add, mul_left_comm (Cn _ _ _), mul_left_comm (Cn _ _ _), h1, h2, t,
    show (if j = 0 then cv (par i s 0) else cv (par i s 1)) = cv (par i s j) by interval_cases j <;> rfl, ← mul_sub, ← mul_sub, mul_left_comm]
  --> ⊢ ‖cv (par i s j) * (GG nR (cv (par i s 2)) * (KM (cv (par i s 1) + ↑j) (cv (par i s 2)) (cv (par i s 3)) - ∑ l ∈ range (8 * blocks i), kt (cv (par i s 1) + ↑j) (cv (par i s 2)) (cv (par i s 3)) l))‖ ≤ …
  exact norm_mul_le_of_le (by interval_cases j <;> simp) (norm_mul_le_of_le (GG_bound l1.2)
    (KM_tail (norm_add_le_of_le le_rfl (by interval_cases j <;> simp)) le_rfl l1.1 l2 (by unfold ratio; /-> ⊢ 0 < ↑(8 * blocks i) / (↑(8 * blocks i) + (‖cv (par i s 1)‖ + 1) + 2) -/ positivity)
      ((div_lt_one (by positivity)).2 (by linarith [norm_nonneg (cv (par i s 1))])) _))

/-- What the value `J` of `judge` says about the node `z`. -/
def Verdict (z : ℂ) (J : ℝ) : Prop :=
  -1 ≤ J ∧ (J < (4 * nH + nK + 2 : ℕ) → (∀ j < 2, ‖ez j z‖ * wgt rad (2 * nH) z ≤ most) ∧ |Share z - J| ≤ slack)

lemma judge_eq (g : Good) (hi : i < nH + nK) (hs : s < if i < nH then 2 else 1) {u v m : ℝ} {a b : ℕ → ℂ}
    (e : ∀ j < 2, ez j (ZZ i s) = cc u v * b j) (h : ∀ j < 2, ‖b j - a j‖ ≤ m) :
    Verdict (ZZ i s) (judge i s u v (a 0).re (a 0).im (a 1).re (a 1).im m) := by
  have t : ∀ j < 2, cc (test i s j 0) (test i s j 1) = Test (al1 - al2) lam j (Vr · (-ZZ i s)) := fun j hj => by
    --> j : ℕ;  hj : j < 2
    --> ⊢ cc (test i s j 0) (test i s j 1) = Test (al1 - al2) lam j fun x => Vr x (-ZZ i s)
    simp only [test, cc_add, cc_smul, dual_eq g hi hs hj, dual_eq g hi hs two_pos, dual_eq g hi hs one_lt_two, Test, sg]; push_cast; /-> ⊢ -(-1) ^ j / ↑lam * Vr j (-ZZ i s) + (↑al1 - ↑al2) / ↑lam ^ 2 * (Vr 0 (-ZZ i s) + Vr 1 (-ZZ i s)) = -(-1) ^ j / ↑lam * Vr j (-ZZ i s) + (↑al1 - ↑al2) / ↑lam ^ 2 * (Vr 0 (-ZZ i s) + Vr 1 (-ZZ i s)) -/ rfl
  have w : (if i < nH then 1 else max (|spot (i - nH)| / rad) (rad / |spot (i - nH)|) ^ (2 * nH)) = wgt rad (2 * nH) (ZZ i s) := by
    split_ifs with c
    --> c : i < nH  ⊢ 1 = wgt rad (2 * nH) (ZZ i s)
    · simp [wgt, norm_circle g c, g.R0.ne']
    --> c : ¬i < nH
    --> ⊢ max (|spot (i - nH)| / rad) (rad / |spot (i - nH)|) ^ (2 * nH) = wgt rad (2 * nH) (ZZ i s)
    · obtain rfl : s = 0 := by simpa [c] using hs
      --> ⊢ max (|spot (i - nH)| / rad) (rad / |spot (i - nH)|) ^ (2 * nH) = wgt rad (2 * nH) (ZZ i 0)
      rw [wgt, ZZ_real g hi c, Complex.norm_real, Real.norm_eq_abs, max_eq_right (a := 1)]
      --> ⊢ 1 ≤ max (|spot (i - nH)| / rad) (rad / |spot (i - nH)|)
      rw [le_max_iff, one_le_div g.R0, one_le_div (g.in0.trans (g.pol _ (by omega)).2.2.1)]; /-> ⊢ rad ≤ |spot (i - nH)| ∨ |spot (i - nH)| ≤ rad -/ exact le_total _ _
  have η : ∀ z : ℂ, cc z.re z.im = z := fun _ => rfl
  have r : ∀ a b c d x y, cmul (cmul a b c d 0) (cmul a b c d 1) x y 0 = (cc a b * cc c d * cc x y).re := fun _ _ _ _ _ _ => rfl
  simp only [judge, w, r, cc_abs, η, t 0 two_pos, t 1 one_lt_two]
  split_ifs with c
  swap; /-> c : ¬(‖cc u v‖ * (‖a 0‖ + ‖a 1‖ + m) * wgt rad (2 * nH) (ZZ i s) ≤ most ∧ ‖cc u v‖ * m * (‖Test (al1 - al2) lam 0 fun x => Vr x (-ZZ i s)‖ + ‖Test (al1 - al2) lam 1 fun x => Vr x (-ZZ i s)‖) ≤ slack ∧ -1 ≤ (cc u v * a 0 * Test (al1 - al2) lam 0 fun x => Vr x (-ZZ i s)).re + (cc u v * a 1 * Test (al1 - al2) lam 1 fun x => Vr x (-ZZ i s)).re)  ⊢ Verdict (ZZ i s) ↑(4 * nH + nK + 2) -/ exact ⟨le_trans (by norm_num) (Nat.cast_nonneg _), fun h => absurd h (lt_irrefl _)⟩
  --> c : ‖cc u v‖ * (‖a 0‖ + ‖a 1‖ + m) * wgt rad (2 * nH) (ZZ i s) ≤ most ∧ ‖cc u v‖ * m * (‖Test (al1 - al2) lam 0 fun x => Vr x (-ZZ i s)‖ + ‖Test (al1 - al2) lam 1 fun x => Vr x (-ZZ i s)‖) ≤ slack ∧ -1 ≤ (cc u v * a 0 * Test (al1 - al2) lam 0 fun x => Vr x (-ZZ i s)).re + (cc u v * a 1 * Test (al1 - al2) lam 1 fun x => Vr x (-ZZ i s)).re
  --> ⊢ Verdict (ZZ i s) ((cc u v * a 0 * Test (al1 - al2) lam 0 fun x => Vr x (-ZZ i s)).re + (cc u v * a 1 * Test (al1 - al2) lam 1 fun x => Vr x (-ZZ i s)).re)
  refine ⟨c.2.2, fun _ => ⟨fun j hj => le_trans ?_ c.1, le_trans ?_ c.2.1⟩⟩
  --> x✝ : (cc u v * a 0 * Test (al1 - al2) lam 0 fun x => Vr x (-ZZ i s)).re + (cc u v * a 1 * Test (al1 - al2) lam 1 fun x => Vr x (-ZZ i s)).re < ↑(4 * nH + nK + 2)
  --> j : ℕ;  hj : j < 2
  --> ⊢ ‖ez j (ZZ i s)‖ * wgt rad (2 * nH) (ZZ i s) ≤ ‖cc u v‖ * (‖a 0‖ + ‖a 1‖ + m) * wgt rad (2 * nH) (ZZ i s)
  · have := one_le_wgt rad (2 * nH) (ZZ i s)
    --> this : 1 ≤ wgt rad (2 * nH) (ZZ i s)
    rw [e j hj, norm_mul]; gcongr
    --> ⊢ ‖b j‖ ≤ ‖a 0‖ + ‖a 1‖ + m
    have := (norm_sub_norm_le _ _).trans (h j hj)
    --> this : ‖b j‖ - ‖a j‖ ≤ m
    interval_cases j <;> linarith [norm_nonneg (a 0), norm_nonneg (a 1)]
  --> x✝ : (cc u v * a 0 * Test (al1 - al2) lam 0 fun x => Vr x (-ZZ i s)).re + (cc u v * a 1 * Test (al1 - al2) lam 1 fun x => Vr x (-ZZ i s)).re < ↑(4 * nH + nK + 2)
  --> ⊢ |Share (ZZ i s) - …| ≤ ‖cc u v‖ * m * (‖Test (al1 - al2) lam 0 fun x => Vr x (-ZZ i s)‖ + ‖Test (al1 - al2) lam 1 fun x => Vr x (-ZZ i s)‖)
  · rw [Share, sum_range_succ, sum_range_one, e 0 two_pos, e 1 one_lt_two, ← Complex.add_re, ← Complex.sub_re, add_sub_add_comm, mul_add]
    --> ⊢ |(((cc u v * b 0 * …) - cc u v * a 0 * …) + ((cc u v * b 1 * …) - cc u v * a 1 * Test (al1 - al2) lam 1 fun x => Vr x (-ZZ i s))).re| ≤ ‖cc u v‖ * m * ‖Test (al1 - al2) lam 0 fun x => Vr x (-ZZ i s)‖ + ‖cc u v‖ * m * ‖Test (al1 - al2) lam 1 fun x => Vr x (-ZZ i s)‖
    simp only [← sub_mul, ← mul_sub]
    --> ⊢ |((cc u v * (b 0 - a 0) * …) + cc u v * (b 1 - a 1) * …).re| ≤ …
    exact (Complex.abs_re_le_norm _).trans (norm_add_le_of_le (norm_mul_le_of_le (norm_mul_le_of_le le_rfl (h 0 two_pos)) le_rfl)
      (norm_mul_le_of_le (norm_mul_le_of_le le_rfl (h 1 one_lt_two)) le_rfl))

lemma triple {J : ℕ} {x : ℂ} {A L N B : ℕ → ℂ} (h : ∀ j ≤ J, A j = x ^ j) (hL : ∀ j, L j = if j ≤ J then A j else A J * A (j - J))
    (hN : ∀ j, N j = A J * L (j + 1)) (hB : ∀ j, B j = if j ≤ J then A j else N (j - J - 1)) : ∀ j ≤ 3 * J, B j = x ^ j := by
  intro j hj; rw [hB, hN, hL]; /-> j : ℕ;  hj : j ≤ 3 * J  ⊢ (if j ≤ J then A j else A J * if j - J - 1 + 1 ≤ J then A (j - J - 1 + 1) else A J * A (j - J - 1 + 1 - J)) = x ^ j -/ split_ifs <;> simp (disch := omega) only [h, ← pow_add] <;> congr 1 <;> omega

lemma third {t u v : ℕ → ℂ} (hu : ∀ a, u a = t (3 * a) * t (3 * a + 1)) (hv : ∀ a, v a = u a * t (3 * a + 2)) (n : ℕ) :
    ∏ a ∈ range n, v a = ∏ a ∈ range (3 * n), t a := by
  induction n with
  --> ⊢ ∏ a ∈ range 0, v a = ∏ a ∈ range (3 * 0), t a
  | zero => simp
  --> ih : ∏ a ∈ range n, v a = ∏ a ∈ range (3 * n), t a
  --> ⊢ ∏ a ∈ range (n + 1), v a = ∏ a ∈ range (3 * (n + 1)), t a
  | succ n ih => rw [prod_range_succ, ih, hv, hu]; /-> ⊢ (∏ a ∈ range (3 * n), t a) * (t (3 * n) * t (3 * n + 1) * t (3 * n + 2)) = ∏ a ∈ range (3 * (n + 1)), t a -/ simp [Nat.mul_succ, prod_range_succ, mul_assoc]

lemma parity (c : ℕ → ℂ) {p : ℕ → ℂ} {x : ℂ} (s n : ℕ) (h : ∀ j < n, p j = x ^ j) :
    ∑ j ∈ range ((n + 1) / 2), c (2 * j + 0) * p (2 * j + 0) + sg s * ∑ j ∈ range (n / 2), c (2 * j + 1) * p (2 * j + 1) = ∑ j ∈ range n, c j * (sg s * x) ^ j := by
  have q : ∀ k, (sg s : ℂ) ^ (2 * k) = 1 := fun k => by simp [sg, pow_right_comm _ s]
  induction n with
  --> h : ∀ j < 0, p j = x ^ j
  --> ⊢ ∑ j ∈ range ((0 + 1) / 2), c (2 * j + 0) * p (2 * j + 0) + ↑(sg s) * ∑ j ∈ range (0 / 2), c (2 * j + 1) * p (2 * j + 1) = ∑ j ∈ range 0, c j * (↑(sg s) * x) ^ j
  | zero => simp
  | succ n ih =>
    --> ih : (∀ j < n, p j = x ^ j) → ∑ j ∈ range ((n + 1) / 2), c (2 * j + 0) * p (2 * j + 0) + ↑(sg s) * ∑ j ∈ range (n / 2), c (2 * j + 1) * p (2 * j + 1) = ∑ j ∈ range n, c j * (↑(sg s) * x) ^ j
    --> h : ∀ j < n + 1, p j = x ^ j
    --> ⊢ ∑ j ∈ range ((n + 1 + 1) / 2), c (2 * j + 0) * p (2 * j + 0) + ↑(sg s) * ∑ j ∈ range ((n + 1) / 2), c (2 * j + 1) * p (2 * j + 1) = ∑ j ∈ range (n + 1), c j * (↑(sg s) * x) ^ j
    rw [sum_range_succ _ n, ← ih fun j _ => h j (by omega), mul_pow, ← h n (by omega)]
    --> ⊢ … = ∑ j ∈ range ((n + 1) / 2), c (2 * j + 0) * p (2 * j + 0) + ↑(sg s) * ∑ j ∈ range (n / 2), c (2 * j + 1) * p (2 * j + 1) + c n * (↑(sg s) ^ n * p n)
    obtain ⟨k, rfl | rfl⟩ := n.even_or_odd'
    --> k : ℕ
    --> ih : (∀ j < 2 * k, p j = x ^ j) → ∑ j ∈ range ((2 * k + 1) / 2), c (2 * j + 0) * p (2 * j + 0) + ↑(sg s) * ∑ j ∈ range (2 * k / 2), c (2 * j + 1) * p (2 * j + 1) = ∑ j ∈ range (2 * k), c j * (↑(sg s) * x) ^ j
    --> h : ∀ j < 2 * k + 1, p j = x ^ j
    --> ⊢ ∑ j ∈ range ((2 * k + 1 + 1) / 2), c (2 * j + 0) * p (2 * j + 0) + ↑(sg s) * ∑ j ∈ range ((2 * k + 1) / 2), c (2 * j + 1) * p (2 * j + 1) = ∑ j ∈ range ((2 * k + 1) / 2), c (2 * j + 0) * p (2 * j + 0) + ↑(sg s) * ∑ j ∈ range (2 * k / 2), c (2 * j + 1) * p (2 * j + 1) + c (2 * k) * (↑(sg s) ^ (2 * k) * p (2 * k))
    · rw [show (2 * k + 1 + 1) / 2 = k + 1 by omega, show (2 * k + 1) / 2 = k by omega, show 2 * k / 2 = k by omega, sum_range_succ, q, add_zero]; /-> ⊢ ∑ x ∈ range k, c (2 * x + 0) * p (2 * x + 0) + c (2 * k) * p (2 * k) + ↑(sg s) * ∑ j ∈ range k, c (2 * j + 1) * p (2 * j + 1) = ∑ j ∈ range k, c (2 * j + 0) * p (2 * j + 0) + ↑(sg s) * ∑ j ∈ range k, c (2 * j + 1) * p (2 * j + 1) + c (2 * k) * (1 * p (2 * k)) -/ ring
    --> k : ℕ
    --> ih : (∀ j < 2 * k + 1, p j = x ^ j) → ∑ j ∈ range ((2 * k + 1 + 1) / 2), c (2 * j + 0) * p (2 * j + 0) + ↑(sg s) * ∑ j ∈ range ((2 * k + 1) / 2), c (2 * j + 1) * p (2 * j + 1) = ∑ j ∈ range (2 * k + 1), c j * (↑(sg s) * x) ^ j
    --> h : ∀ j < 2 * k + 1 + 1, p j = x ^ j
    --> ⊢ ∑ j ∈ range ((2 * k + 1 + 1 + 1) / 2), c (2 * j + 0) * p (2 * j + 0) + ↑(sg s) * ∑ j ∈ range ((2 * k + 1 + 1) / 2), c (2 * j + 1) * p (2 * j + 1) = ∑ j ∈ range ((2 * k + 1 + 1) / 2), c (2 * j + 0) * p (2 * j + 0) + ↑(sg s) * ∑ j ∈ range ((2 * k + 1) / 2), c (2 * j + 1) * p (2 * j + 1) + c (2 * k + 1) * (↑(sg s) ^ (2 * k + 1) * p (2 * k + 1))
    · rw [show (2 * k + 1 + 1 + 1) / 2 = k + 1 by omega, show (2 * k + 1 + 1) / 2 = k + 1 by omega, show (2 * k + 1) / 2 = k by omega, pow_succ, q]
      --> ⊢ ∑ j ∈ range (k + 1), c (2 * j + 0) * p (2 * j + 0) + ↑(sg s) * ∑ j ∈ range (k + 1), c (2 * j + 1) * p (2 * j + 1) = ∑ j ∈ range (k + 1), c (2 * j + 0) * p (2 * j + 0) + ↑(sg s) * ∑ j ∈ range k, c (2 * j + 1) * p (2 * j + 1) + c (2 * k + 1) * (1 * ↑(sg s) * p (2 * k + 1))
      simp only [sum_range_succ]; /-> ⊢ ∑ j ∈ range k, c (2 * j + 0) * p (2 * j + 0) + c (2 * k + 0) * p (2 * k + 0) + ↑(sg s) * (… + c (2 * k + 1) * p (2 * k + 1)) = ∑ j ∈ range k, c (2 * j + 0) * p (2 * j + 0) + c (2 * k + 0) * p (2 * k + 0) + ↑(sg s) * ∑ j ∈ range k, c (2 * j + 1) * p (2 * j + 1) + … -/ ring

set_option maxHeartbeats 2000000 in
lemma finish_eq (g : Good) (hi : i < nH + nK) {y} (h : Sums i (8 * first i) (8 * blocks i) y) : ∃ J : ℕ → ℝ,
    finishW i y = (if i < nH then 2 else 1) * ∑ s ∈ range (if i < nH then 2 else 1), J s ∧ ∀ s < if i < nH then 2 else 1, Verdict (ZZ i s) (J s) := by
  apply finish_step i y fun r => ∃ J : ℕ → ℝ, r = _ * ∑ s ∈ _, J s ∧ ∀ s < _, Verdict (ZZ i s) (J s)
  intro x hx base hb A0 a0 _ a1 _ a2 _ a3 _ a4 _ a5 _ a6 _ a7 _ a8 A3 a9 B0 b0 _ b1 _ b2 _ b3 _ b4 _ b5 B2 b6 C0 c0 _ c1 _ c2 _ c3 _ c4 _ c5 C2 c6
    pw hpw giant hg piece hpi term hte poly hpo half hha t0 e0 _ e1 t1 e2 _ e3 t2 e4 _ e5 t3 e6 _ e7 t4 e8 sums hsu vec hve sol hso other hot both hbo gammas hga
    pcos hpc pcos2 hp2 co hco gap hgap
  --> x : ℕ → ℕ → ℕ → ℝ;  hx : ∀ e < 6, cv (x e) = cv (y e);  base : ℕ → ℕ → ℕ → ℝ
  --> hb : ∀ (e : ℕ), cv (base e) = if e < 2 then ↑(1 / 8) * cv (odd i e) else ↑unit * cv (node i)
  --> A0 : ℕ → ℕ → ℕ → ℕ → ℝ;  a0 : ∀ (e j : ℕ), cv (A0 e j) = if j = 0 then ↑1 else cv (base e)
  --> A0a✝ : ℕ → ℕ → ℕ → ℕ → ℝ
  --> a1 : ∀ (e j : ℕ), cv (A0a✝ e j) = if j ≤ 1 then cv (A0 e j) else cv (A0 e 1) * cv (A0 e (j - 1))
  --> A0b✝ : ℕ → ℕ → ℕ → ℕ → ℝ;  a2 : ∀ (e j : ℕ), cv (A0b✝ e j) = cv (A0 e 1) * cv (A0a✝ e (j + 1))
  --> A1✝ : ℕ → ℕ → ℕ → ℕ → ℝ
  --> a3 : ∀ (e j : ℕ), cv (A1✝ e j) = if j ≤ 1 then cv (A0 e j) else cv (A0b✝ e (j - 1 - 1))
  --> A1a✝ : ℕ → ℕ → ℕ → ℕ → ℝ
  --> a4 : ∀ (e j : ℕ), cv (A1a✝ e j) = if j ≤ 3 then cv (A1✝ e j) else cv (A1✝ e 3) * cv (A1✝ e (j - 3))
  --> A1b✝ : ℕ → ℕ → ℕ → ℕ → ℝ;  a5 : ∀ (e j : ℕ), cv (A1b✝ e j) = cv (A1✝ e 3) * cv (A1a✝ e (j + 1))
  --> A2✝ : ℕ → ℕ → ℕ → ℕ → ℝ
  --> a6 : ∀ (e j : ℕ), cv (A2✝ e j) = if j ≤ 3 then cv (A1✝ e j) else cv (A1b✝ e (j - 3 - 1))
  --> A2a✝ : ℕ → ℕ → ℕ → ℕ → ℝ
  --> a7 : ∀ (e j : ℕ), cv (A2a✝ e j) = if j ≤ 9 then cv (A2✝ e j) else cv (A2✝ e 9) * cv (A2✝ e (j - 9))
  --> A2b✝ : ℕ → ℕ → ℕ → ℕ → ℝ;  a8 : ∀ (e j : ℕ), cv (A2b✝ e j) = cv (A2✝ e 9) * cv (A2a✝ e (j + 1))
  --> A3 : ℕ → ℕ → ℕ → ℕ → ℝ
  --> a9 : ∀ (e j : ℕ), cv (A3 e j) = if j ≤ 9 then cv (A2✝ e j) else cv (A2b✝ e (j - 9 - 1))
  --> B0 : ℕ → ℕ → ℕ → ℕ → ℝ;  b0 : ∀ (e j : ℕ), cv (B0 e j) = if j = 0 then ↑1 else cv (A3 e 27)
  --> B0a✝ : ℕ → ℕ → ℕ → ℕ → ℝ
  --> b1 : ∀ (e j : ℕ), cv (B0a✝ e j) = if j ≤ 1 then cv (B0 e j) else cv (B0 e 1) * cv (B0 e (j - 1))
  --> B0b✝ : ℕ → ℕ → ℕ → ℕ → ℝ;  b2 : ∀ (e j : ℕ), cv (B0b✝ e j) = cv (B0 e 1) * cv (B0a✝ e (j + 1))
  --> B1✝ : ℕ → ℕ → ℕ → ℕ → ℝ
  --> b3 : ∀ (e j : ℕ), cv (B1✝ e j) = if j ≤ 1 then cv (B0 e j) else cv (B0b✝ e (j - 1 - 1))
  --> B1a✝ : ℕ → ℕ → ℕ → ℕ → ℝ
  --> b4 : ∀ (e j : ℕ), cv (B1a✝ e j) = if j ≤ 3 then cv (B1✝ e j) else cv (B1✝ e 3) * cv (B1✝ e (j - 3))
  --> B1b✝ : ℕ → ℕ → ℕ → ℕ → ℝ;  b5 : ∀ (e j : ℕ), cv (B1b✝ e j) = cv (B1✝ e 3) * cv (B1a✝ e (j + 1))
  --> B2 : ℕ → ℕ → ℕ → ℕ → ℝ
  --> b6 : ∀ (e j : ℕ), cv (B2 e j) = if j ≤ 3 then cv (B1✝ e j) else cv (B1b✝ e (j - 3 - 1))
  --> C0 : ℕ → ℕ → ℕ → ℕ → ℝ;  c0 : ∀ (e j : ℕ), cv (C0 e j) = if j = 0 then ↑1 else cv (B2 e 9)
  --> C0a✝ : ℕ → ℕ → ℕ → ℕ → ℝ
  --> c1 : ∀ (e j : ℕ), cv (C0a✝ e j) = if j ≤ 1 then cv (C0 e j) else cv (C0 e 1) * cv (C0 e (j - 1))
  --> C0b✝ : ℕ → ℕ → ℕ → ℕ → ℝ;  c2 : ∀ (e j : ℕ), cv (C0b✝ e j) = cv (C0 e 1) * cv (C0a✝ e (j + 1))
  --> C1✝ : ℕ → ℕ → ℕ → ℕ → ℝ
  --> c3 : ∀ (e j : ℕ), cv (C1✝ e j) = if j ≤ 1 then cv (C0 e j) else cv (C0b✝ e (j - 1 - 1))
  --> C1a✝ : ℕ → ℕ → ℕ → ℕ → ℝ
  --> c4 : ∀ (e j : ℕ), cv (C1a✝ e j) = if j ≤ 3 then cv (C1✝ e j) else cv (C1✝ e 3) * cv (C1✝ e (j - 3))
  --> C1b✝ : ℕ → ℕ → ℕ → ℕ → ℝ;  c5 : ∀ (e j : ℕ), cv (C1b✝ e j) = cv (C1✝ e 3) * cv (C1a✝ e (j + 1))
  --> C2 : ℕ → ℕ → ℕ → ℕ → ℝ
  --> c6 : ∀ (e j : ℕ), cv (C2 e j) = if j ≤ 3 then cv (C1✝ e j) else cv (C1b✝ e (j - 3 - 1))
  --> pw : ℕ → ℕ → ℕ → ℕ → ℝ;  hpw : ∀ (e j : ℕ), cv (pw e j) = cv (A3 e (j % 27)) * cv (B2 e (j / 27))
  --> giant : ℕ → ℕ → ℕ → ℕ → ℝ
  --> hg : ∀ (e a : ℕ), cv (giant e a) = cv (C2 e (a / 2)) * cv (C2 e (a - a / 2))
  --> piece : ℕ → ℕ → ℕ → ℕ → ℕ → ℝ
  --> hpi : ∀ (f a h : ℕ), cv (piece f a h) = if a < length f then ∑ j ∈ range (122 - h), rp (cv (cf f (243 * a + (2 * j + h)))) * cv (pw (min f 2) (2 * j + h)) else ↑0
  --> term : ℕ → ℕ → ℕ → ℕ → ℕ → ℝ
  --> hte : ∀ (f a h : ℕ), cv (term f a h) = cv (piece f a h) * cv (giant (min f 2) a)
  --> poly : ℕ → ℕ → ℕ → ℕ → ℝ
  --> hpo : ∀ (f s : ℕ), cv (poly f s) = ∑ a ∈ range (length f), ↑(sg (s * a)) * (cv (term f a 0) + ↑(sg s) * cv (term f a 1))
  --> half : ℕ → ℕ → ℕ → ℕ → ℕ → ℝ
  --> hha : ∀ (a e h : ℕ), cv (half a e h) = ∑ j ∈ range 122, ↑(pc a 243 (2 * j + h)) * cv (pw e (2 * j + h))
  --> t0 : ℕ → ℕ → ℕ → ℕ → ℝ
  --> e0 : ∀ (s a : ℕ), cv (t0 s a) = if a < 2 * nG then cv (half (a / 2) (a % 2) 0) + ↑(sg s) * cv (half (a / 2) (a % 2) 1) else ↑1
  --> u0✝ : ℕ → ℕ → ℕ → ℕ → ℝ;  e1 : ∀ (s a : ℕ), cv (u0✝ s a) = cv (t0 s (3 * a)) * cv (t0 s (3 * a + 1))
  --> t1 : ℕ → ℕ → ℕ → ℕ → ℝ;  e2 : ∀ (s a : ℕ), cv (t1 s a) = cv (u0✝ s a) * cv (t0 s (3 * a + 2))
  --> u1✝ : ℕ → ℕ → ℕ → ℕ → ℝ;  e3 : ∀ (s a : ℕ), cv (u1✝ s a) = cv (t1 s (3 * a)) * cv (t1 s (3 * a + 1))
  --> t2 : ℕ → ℕ → ℕ → ℕ → ℝ;  e4 : ∀ (s a : ℕ), cv (t2 s a) = cv (u1✝ s a) * cv (t1 s (3 * a + 2))
  --> u2✝ : ℕ → ℕ → ℕ → ℕ → ℝ;  e5 : ∀ (s a : ℕ), cv (u2✝ s a) = cv (t2 s (3 * a)) * cv (t2 s (3 * a + 1))
  --> t3 : ℕ → ℕ → ℕ → ℕ → ℝ;  e6 : ∀ (s a : ℕ), cv (t3 s a) = cv (u2✝ s a) * cv (t2 s (3 * a + 2))
  --> u3✝ : ℕ → ℕ → ℕ → ℕ → ℝ;  e7 : ∀ (s a : ℕ), cv (u3✝ s a) = cv (t3 s (3 * a)) * cv (t3 s (3 * a + 1))
  --> t4 : ℕ → ℕ → ℕ → ℕ → ℝ;  e8 : ∀ (s a : ℕ), cv (t4 s a) = cv (u3✝ s a) * cv (t3 s (3 * a + 2))
  --> sums : ℕ → ℕ → ℕ → ℝ;  hsu : ∀ (e : ℕ), cv (sums e) = cv (x (e + 2));  vec : ℕ → ℕ → ℕ → ℕ → ℝ
  --> hve : ∀ (s j : ℕ), cv (vec s j) = cv (par i s j) * cv (sums s) + ↑↑j * cv (sums (s + 2))
  --> sol : ℕ → ℕ → ℕ → ℕ → ℝ
  --> hso : ∀ (s j : ℕ), cv (sol s j) = if i < nH then cv (poly 5 s) * cv (vec s j) else cv (vec s j)
  --> other : ℕ → ℕ → ℕ → ℕ → ℝ
  --> hot : ∀ (s j : ℕ), cv (other s j) = ↑(-sg j) * (cv beta * (cv (sol (1 - s) 0) + cv (sol (1 - s) 1))) - cv (num 0) * cv (sol (1 - s) (1 - j))
  --> both : ℕ → ℕ → ℕ → ℝ;  hbo : ∀ (s : ℕ), cv (both s) = cv (poly 0 s) * cv (poly 1 s)
  --> gammas : ℕ → ℕ → ℕ → ℝ;  hga : ∀ (s : ℕ), cv (gammas s) = cv (t4 s 0) * cv (both s);  pcos : ℕ → ℕ → ℝ
  --> hpc : cv pcos = -(cv (node i) * cv (sine i));  pcos2 : ℕ → ℕ → ℝ
  --> hp2 : cv pcos2 = cv pcos * cv (sine i);  co : ℕ → ℕ → ℕ → ℕ → ℝ
  --> hco : ∀ (s e : ℕ), cv (co s e) = if e = 0 then cv pcos * cv (poly 2 s) else if e = 1 then cv (gammas s) * cv (poly 3 s) else ↑(-sg s) * (cv pcos2 * cv (poly 4 s))
  --> gap : ℕ → ℕ → ℕ → ℕ → ℝ
  --> hgap : ∀ (s j : ℕ), cv (gap s j) = cv (co s 0) * cv (sol s j) + cv (co s 1) * cv (other s j) - if i < nH then cv (co s 2) * cv (circle j i s) else ↑0
  --> ⊢ (long)
  refine ⟨_, rfl, fun s hs' => ?_⟩
  --> s : ℕ;  hs' : s < if i < nH then 2 else 1
  --> ⊢ Verdict (ZZ i s) (judge i s (weight i s (cv (co s 2)).re (cv (co s 2)).im 0) (weight i s (cv (co s 2)).re (cv (co s 2)).im 1) (cv (gap s 0)).re (cv (gap s 0)).im (cv (gap s 1)).re (cv (gap s 1)).im (miss i s (mag (cv (co s 0))) (mag (cv (poly 3 s))) (mag (cv (t4 s 0))) (mag (cv (poly 0 s))) (mag (cv (poly 1 s))) (mag (cv (other s 0)) + mag (cv (other s 1)))))
  have hs : s < 2 := by split_ifs at hs' <;> omega
  have A : ∀ e, ∀ j ≤ 27, cv (A3 e j) = cv (base e) ^ j := fun e => triple (J := 9) (triple (J := 3) (triple (J := 1) (A := fun j => cv (A0 e j))
    (fun j hj => by interval_cases j <;> simp [a0]) (a1 e) (a2 e) (a3 e)) (a4 e) (a5 e) (a6 e)) (a7 e) (a8 e) (a9 e)
  have B : ∀ e, ∀ j ≤ 9, cv (B2 e j) = (cv (base e) ^ 27) ^ j := fun e => triple (J := 3) (triple (J := 1) (A := fun j => cv (B0 e j))
    (fun j hj => by interval_cases j <;> simp [b0, A]) (b1 e) (b2 e) (b3 e)) (b4 e) (b5 e) (b6 e)
  have C : ∀ e, ∀ j ≤ 9, cv (C2 e j) = ((cv (base e) ^ 27) ^ 9) ^ j := fun e => triple (J := 3) (triple (J := 1) (A := fun j => cv (C0 e j))
    (fun j hj => by interval_cases j <;> simp [c0, B]) (c1 e) (c2 e) (c3 e)) (c4 e) (c5 e) (c6 e)
  have PW : ∀ e, ∀ j < 244, cv (pw e j) = cv (base e) ^ j := fun e j hj => by
    --> e j : ℕ;  hj : j < 244  ⊢ cv (pw e j) = cv (base e) ^ j
    rw [hpw, A _ _ (by omega), B _ _ (by omega), ← pow_mul, ← pow_add, Nat.mod_add_div]
  have PO : ∀ f < 6, ∀ s, cv (poly f s) = PolyF f (sg s * cv (base (min f 2))) := fun f hf s => by
    --> hs' : s✝ < if i < nH then 2 else 1;  hs : s✝ < 2;  f : ℕ;  hf : f < 6
    --> ⊢ cv (poly f s) = PolyF f (↑(sg s) * cv (base (min f 2)))
    rw [hpo, PolyF, sum_blocks]; refine sum_congr rfl fun a ha => ?_
    --> a : ℕ;  ha : a ∈ range (length f)
    --> ⊢ ↑(sg (s * a)) * (cv (term f a 0) + ↑(sg s) * cv (term f a 1)) = ∑ j ∈ range 243, rp (cv (cf f (243 * a + j))) * (↑(sg s) * cv (base (min f 2))) ^ (243 * a + j)
    rw [mem_range] at ha; have := g.len f hf
    --> ha : a < length f;  this : length f ≤ 18
    rw [hte, hte, ← mul_assoc (sg s : ℂ), ← add_mul, hpi, hpi, if_pos ha, if_pos ha,
      parity (fun j => rp (cv (cf f (243 * a + j)))) s 243 fun j _ => PW (min f 2) j (by omega),
      hg, C _ _ (by omega), C _ _ (by omega), ← pow_add, Nat.add_sub_cancel' (by omega), sum_mul, mul_sum]
    --> ⊢ ∑ i ∈ range 243, ↑(sg (s * a)) * (rp (cv (cf f (243 * a + i))) * (↑(sg s) * cv (base (min f 2))) ^ i * ((cv (base (min f 2)) ^ 27) ^ 9) ^ a) = …
    refine sum_congr rfl fun j _ => ?_
    --> j : ℕ;  x✝ : j ∈ range 243
    --> ⊢ ↑(sg (s * a)) * (rp (cv (cf f (243 * a + j))) * (↑(sg s) * cv (base (min f 2))) ^ j * …) = …
    rw [pow_add, mul_pow _ _ (243 * a), show (sg s : ℂ) ^ (243 * a) = sg (s * a) by simp [sg, pow_mul, pow_right_comm _ s 243]; norm_num]; /-> ⊢ … = rp (cv (cf f (243 * a + j))) * (↑(sg (s * a)) * cv (base (min f 2)) ^ (243 * a) * (↑(sg s) * cv (base (min f 2))) ^ j) -/ ring
  have T4 : cv (t4 s 0) = Po (cv (par i s 0)) * Po (cv (par i s 1)) := by
    have T := (third (t := fun a => cv (t3 s a)) (e7 s) (e8 s) 1).trans ((third (t := fun a => cv (t2 s a)) (e5 s) (e6 s) _).trans
      ((third (t := fun a => cv (t1 s a)) (e3 s) (e4 s) _).trans (third (t := fun a => cv (t0 s a)) (e1 s) (e2 s) _)))
    --> T : ∏ a ∈ range 1, cv (t4 s a) = ∏ a ∈ range (3 * (3 * (3 * (3 * 1)))), cv (t0 s a)
    have H : ∀ a, ∀ e < 2, cv (half a e 0) + sg s * cv (half a e 1) = 1 / 2 ^ drop a * ph (cv (par i s e) + (243 * a : ℕ)) 243 := fun a e he => by
      --> a e : ℕ;  he : e < 2
      --> ⊢ cv (half a e 0) + ↑(sg s) * cv (half a e 1) = 1 / 2 ^ drop a * ph (cv (par i s e) + ↑(243 * a)) 243
      rw [hha, hha, parity (fun j => pc a 243 j) s 244 (PW e), pc_eq a 243, hb, par_def, if_pos he, if_pos he]; congr 2; push_cast; /-> ⊢ 1 / 2 + 8 * (↑(sg s) * (1 / 8 * cv (odd i e))) + 243 * ↑a = 1 / 2 + ↑(sg s) * cv (odd i e) + 243 * ↑a -/ ring
    rw [prod_range_one] at T
    --> T : cv (t4 s 0) = ∏ a ∈ range (3 * (3 * (3 * (3 * 1)))), cv (t0 s a)
    rw [T, prod_congr rfl fun a _ => (e0 s a).trans (by rw [Complex.ofReal_one]), prod_pad (by have := g.G40; omega), Po, Po, ← prod_mul_distrib]
    --> ⊢ ∏ k ∈ range (2 * nG), (cv (half (k / 2) (k % 2) 0) + ↑(sg s) * cv (half (k / 2) (k % 2) 1)) = ∏ x ∈ range nG, 1 / 2 ^ drop x * ph (cv (par i s 0) + ↑(243 * x)) 243 * (1 / 2 ^ drop x * ph (cv (par i s 1) + ↑(243 * x)) 243)
    generalize nG = n
    --> n : ℕ  ⊢ ∏ k ∈ range (2 * n), … = ∏ x ∈ range n, …
    induction n with
    --> ⊢ ∏ k ∈ range (2 * 0), … = ∏ x ∈ range 0, …
    | zero => rfl
    | succ n ih =>
      --> ih : ∏ k ∈ range (2 * n), (cv (half (k / 2) (k % 2) 0) + ↑(sg s) * cv (half (k / 2) (k % 2) 1)) = ∏ x ∈ range n, 1 / 2 ^ drop x * ph (cv (par i s 0) + ↑(243 * x)) 243 * (1 / 2 ^ drop x * ph (cv (par i s 1) + ↑(243 * x)) 243)
      --> ⊢ ∏ k ∈ range (2 * (n + 1)), … = ∏ x ∈ range (n + 1), …
      rw [Nat.mul_succ, prod_range_succ, prod_range_succ, prod_range_succ, ih, H _ _ (by omega), H _ _ (by omega), mul_assoc,
        show 2 * n / 2 = n by omega, show (2 * n + 1) / 2 = n by omega, show 2 * n % 2 = 0 by omega, show (2 * n + 1) % 2 = 1 by omega]
  clear a0 a1 a2 a3 a4 a5 a6 a7 a8 a9 b0 b1 b2 b3 b4 b5 b6 c0 c1 c2 c3 c4 c5 c6 e0 e1 e2 e3 e4 e5 e6 e7 e8 hpw hg hpi hte hpo hha A B C PW
  have PP : ∀ f, 2 ≤ f → f < 6 → ∀ s < 2, cv (poly f s) = PolyF f (unit * pp (1 / 2 + ZZ i s)) := fun f l hf s hs => by
    --> hs' : s✝ < if i < nH then 2 else 1;  hs✝ : s✝ < 2
    --> T4 : cv (t4 s✝ 0) = Po (cv (par i s✝ 0)) * Po (cv (par i s✝ 1));  f : ℕ;  l : 2 ≤ f;  hf : f < 6
    --> ⊢ cv (poly f s) = PolyF f (↑unit * pp (1 / 2 + ZZ i s))
    rw [PO f hf, min_eq_right l, hb, if_neg (by omega), (node_eq g hi hs).1, mul_left_comm]
  have SO : ∀ s < 2, ∀ j < 2, ‖VV nR al1 al2 lam j (pp (1 / 2 + ZZ i s)) (1 / 2 + ZZ i s) - cv (sol s j)‖ ≤ Numerics.tail i s := fun s hs j hj => by
    --> hs' : s✝ < if i < nH then 2 else 1;  hs✝ : s✝ < 2
    --> T4 : cv (t4 s✝ 0) = Po (cv (par i s✝ 0)) * Po (cv (par i s✝ 1));  j : ℕ;  hj : j < 2
    --> ⊢ ‖VV nR al1 al2 lam j (pp (1 / 2 + ZZ i s)) (1 / 2 + ZZ i s) - cv (sol s j)‖ ≤ tail i s
    convert kummer_near g hi hs hj h using 3
    --> ⊢ cv (sol s j) = (if i < nH then ph (cv (par i s 2)) nR / ↑nR ! else 1) * (cv (par i s j) * cv (y (s + 2)) + ↑j * cv (y (s + 4)))
    rw [hso, hve, hsu, hsu, hx _ (by omega), hx _ (by omega), PP 5 (by omega) (by omega) s hs, regulator_eq g, (par_eq g hi hs).2.2.1]
    --> ⊢ (if i < nH then ph (2 + (↑al1 - ↑al2) * pp (1 / 2 + ZZ i s)) nR / ↑nR ! * (cv (par i s j) * cv (y (s + 2)) + ↑↑j * cv (y (s + 2 + 2))) else cv (par i s j) * cv (y (s + 2)) + ↑↑j * cv (y (s + 2 + 2))) = (if i < nH then ph (2 + (↑al1 - ↑al2) * pp (1 / 2 + ZZ i s)) nR / ↑nR ! else 1) * …
    split_ifs <;> simp
  have OT : ∀ j, ‖Other al1 al2 lam j (VV nR al1 al2 lam · (-pp (1 / 2 + ZZ i s)) (1 - (1 / 2 + ZZ i s))) - cv (other s j)‖ ≤
      (2 * |al1 - al2| + lam) * Numerics.tail i (1 - s) := fun j => by
    --> j : ℕ
    --> ⊢ ‖(Other al1 al2 lam j fun x => VV nR al1 al2 lam x (-pp (1 / 2 + ZZ i s)) (1 - (1 / 2 + ZZ i s))) - cv (other s j)‖ ≤ (2 * |al1 - al2| + lam) * tail i (1 - s)
    convert Other_le al1 al2 lam g.lam0 (j := j) (SO (1 - s) (by omega)) using 2
    --> ⊢ … = Other al1 al2 lam j fun j => VV nR al1 al2 lam j (pp (1 / 2 + ZZ i (1 - s))) (1 / 2 + ZZ i (1 - s)) - cv (sol (1 - s) j)
    have f : (sg (1 - s) : ℂ) = -sg s := by interval_cases s <;> simp [sg]
    rw [(node_eq g hi (show 1 - s < 2 by omega)).1, (node_eq g hi hs).1, hot, beta_eq, lam_eq, f, neg_mul,
      show 1 / 2 + ZZ i (1 - s) = 1 - (1 / 2 + ZZ i s) by simp only [ZZ, f]; /-> ⊢ 1 / 2 + -↑(sg s) * cv (delta i) = 1 - (1 / 2 + ↑(sg s) * cv (delta i)) -/ ring]
    --> ⊢ (Other al1 al2 lam j fun x => VV nR al1 al2 lam x (-(↑(sg s) * cv (node i))) (1 - (1 / 2 + ZZ i s))) - (↑(-sg j) * ((↑al1 - ↑al2) * (cv (sol (1 - s) 0) + cv (sol (1 - s) 1))) - ↑lam * cv (sol (1 - s) (1 - j))) = Other al1 al2 lam j fun j => VV nR al1 al2 lam j (-(↑(sg s) * cv (node i))) (1 - (1 / 2 + ZZ i s)) - cv (sol (1 - s) j)
    simp only [Other, sg]; push_cast; ring
  obtain ⟨F0, f0, d0⟩ := gamma_near g hi two_pos s
  --> F0 : ℂ;  f0 : G1 Cg (Real.log mid) (cv (par i s 0)) = Po (cv (par i s 0)) * F0
  --> d0 : ‖F0 - PolyF 0 (↑(sg s) * (↑(1 / 8) * cv (odd i 0)))‖ ≤ doubt i 0 ‖PolyF 0 (↑(sg s) * (↑(1 / 8) * cv (odd i 0)))‖
  obtain ⟨F1, f1, d1⟩ := gamma_near g hi one_lt_two s
  --> F1 : ℂ;  f1 : G1 Cg (Real.log mid) (cv (par i s 1)) = Po (cv (par i s 1)) * F1
  --> d1 : ‖F1 - PolyF 1 (↑(sg s) * (↑(1 / 8) * cv (odd i 1)))‖ ≤ doubt i 1 ‖PolyF 1 (↑(sg s) * (↑(1 / 8) * cv (odd i 1)))‖
  have PF : ∀ f < 2, PolyF f (sg s * ((1 / 8 : ℝ) * cv (odd i f))) = cv (poly f s) := fun f hf => by rw [PO f (by omega), min_eq_left hf.le, hb, if_pos hf]
  rw [PF _ (by omega)] at d0 d1
  --> d0 : ‖F0 - cv (poly 0 s)‖ ≤ doubt i 0 ‖cv (poly 0 s)‖
  --> d1 : ‖F1 - cv (poly 1 s)‖ ≤ doubt i 1 ‖cv (poly 1 s)‖
  have GA : ‖G1 Cg (Real.log mid) (cv (par i s 0)) * G1 Cg (Real.log mid) (cv (par i s 1)) - cv (gammas s)‖ ≤ ‖cv (t4 s 0)‖ *
      (‖cv (poly 0 s)‖ * doubt i 1 ‖cv (poly 1 s)‖ + doubt i 0 ‖cv (poly 0 s)‖ * (‖cv (poly 1 s)‖ + doubt i 1 ‖cv (poly 1 s)‖)) := by
    refine le_trans (le_of_eq (congrArg _ ?_)) (norm_mul_le_of_le le_rfl (norm_add_le_of_le (norm_mul_le_of_le le_rfl d1) (norm_mul_le_of_le d0 (norm_add_le_of_le le_rfl d1))))
    --> ⊢ … = cv (t4 s 0) * (cv (poly 0 s) * (F1 - cv (poly 1 s)) + (F0 - cv (poly 0 s)) * (cv (poly 1 s) + (F1 - cv (poly 1 s))))
    rw [f0, f1, hga, hbo, T4]; /-> ⊢ Po (cv (par i s 0)) * F0 * (Po (cv (par i s 1)) * F1) - Po (cv (par i s 0)) * Po (cv (par i s 1)) * (cv (poly 0 s) * cv (poly 1 s)) = Po (cv (par i s 0)) * Po (cv (par i s 1)) * … -/ ring
  have tr : Complex.sin (π * (1 / 2 + ZZ i s)) ≠ 0 ∧ Complex.cos (π * (1 / 2 + ZZ i s)) ≠ 0 := by
    split_ifs at hs' with c
    --> c : i < nH;  hs' : s < 2
    · exact trig_node (by linarith [norm_circle g c s, g.rmax, g.xr, g.out1]) (norm_pos_iff.1 (norm_circle g c s ▸ g.R0))
    --> c : ¬i < nH;  hs' : s < 1
    · obtain rfl : s = 0 := by omega
      --> ⊢ Complex.sin (↑π * (1 / 2 + ZZ i 0)) ≠ 0 ∧ Complex.cos (↑π * (1 / 2 + ZZ i 0)) ≠ 0
      exact ZZ_real g hi c ▸ spot_trig g (by omega)
  have p0 : pp (1 / 2 + ZZ i s) ≠ 0 := div_ne_zero tr.1 (mul_ne_zero pi0 tr.2)
  have PC : cv pcos = pp (1 / 2 + ZZ i s) * Complex.cos (π * (1 / 2 + ZZ i s)) := by
    rw [hpc, (node_eq g hi hs).1, (node_eq g hi hs).2]; /-> ⊢ -(cv (node i) * cv (sine i)) = ↑(sg s) * cv (node i) * (-↑(sg s) * cv (sine i)) -/ interval_cases s <;> simp [sg]
  refine judge_eq g hi hs' (a := fun j => cv (gap s j)) (b := fun j => Hz j (ZZ i s) * (pp (1 / 2 + ZZ i s) * Complex.cos (π * (1 / 2 + ZZ i s)) ^ 2) -
    if i < nH then cv (co s 2) * cv (circle j i s) else (0 : ℝ)) (fun j hj => ?_) fun j hj => ?_
  --> j : ℕ;  hj : j < 2
  --> ⊢ ez j (ZZ i s) = cc … … * (Hz j (ZZ i s) * (pp (1 / 2 + ZZ i s) * Complex.cos (↑π * (1 / 2 + ZZ i s)) ^ 2) - if i < nH then cv (co s 2) * cv (circle j i s) else ↑0)
  · split_ifs at hs' ⊢ with c
    --> c : i < nH;  hs' : s < 2  ⊢ ez j (ZZ i s) = … * (… - cv (co s 2) * cv (circle j i s))
    · obtain ⟨-, E, -, e⟩ := on_ring g (ZZ_ring g c s ▸ Ring_node g _)
      --> E : Ez (ZZ i s) ≠ 0
      --> e : ∀ (j : ℕ), ez j (ZZ i s) = ZZ i s / (4 * ↑nH) * ((Hz j (ZZ i s) - Ez (ZZ i s) * Vr j (ZZ i s)) / Ez (ZZ i s))
      have C2 : cv (co s 2) = pp (1 / 2 + ZZ i s) * Complex.cos (π * (1 / 2 + ZZ i s)) ^ 2 * Ez (ZZ i s) := by
        rw [hco, if_neg (by omega), if_neg (by omega), hp2, PC, PP 4 (by omega) (by omega) s hs, denominator_eq g, Ez, (node_eq g hi hs).2]; push_cast; /-> ⊢ -↑(sg s) * (pp (1 / 2 + ZZ i s) * (-↑(sg s) * cv (sine i)) * cv (sine i) * EE pole nK (pp (1 / 2 + ZZ i s))) = pp (1 / 2 + ZZ i s) * (-↑(sg s) * cv (sine i)) ^ 2 * EE pole nK (pp (1 / 2 + ZZ i s)) -/ ring
      simp only [weight, if_pos c, cc_smul, cc_mul, cc_inv]
      --> ⊢ ez j (ZZ i s) = ↑(sg s / ↑(4 * nH)) * (cc (tot (delta i 0 0) (delta i 0 1) (delta i 0 2) (delta i 0 3)) (tot (delta i 1 0) (delta i 1 1) (delta i 1 2) (delta i 1 3)) * (cc (cv (co s 2)).re (cv (co s 2)).im)⁻¹) * …
      change _ = _ * (cv (delta i) * (cv (co s 2))⁻¹) * _
      --> ⊢ ez j (ZZ i s) = ↑(sg s / ↑(4 * nH)) * (cv (delta i) * (cv (co s 2))⁻¹) * …
      rw [e, C2, circle_regular g c hj]; nth_rw 1 [ZZ]
      --> ⊢ ↑(sg s) * cv (delta i) / (4 * ↑nH) * ((Hz j (ZZ i s) - Ez (ZZ i s) * Vr j (ZZ i s)) / Ez (ZZ i s)) = ↑(sg s / ↑(4 * nH)) * (cv (delta i) * (pp (1 / 2 + ZZ i s) * … * Ez (ZZ i s))⁻¹) * (Hz j (ZZ i s) * (pp (1 / 2 + ZZ i s) * Complex.cos (↑π * (1 / 2 + ZZ i s)) ^ 2) - pp (1 / 2 + ZZ i s) * Complex.cos (↑π * (1 / 2 + ZZ i s)) ^ 2 * Ez (ZZ i s) * Vr j (ZZ i s))
      have k := tr.2; generalize Complex.cos _ = κ at k ⊢; generalize pp _ = p at p0 ⊢; push_cast; /-> κ : ℂ;  k : κ ≠ 0;  p : ℂ;  p0 : p ≠ 0  ⊢ … = ↑(sg s) / (4 * ↑nH) * (cv (delta i) * (p * κ ^ 2 * Ez (ZZ i s))⁻¹) * (Hz j (ZZ i s) * (p * κ ^ 2) - p * κ ^ 2 * Ez (ZZ i s) * Vr j (ZZ i s)) -/ field_simp
    --> c : ¬i < nH;  hs' : s < 1  ⊢ ez j (ZZ i s) = … * (… - ↑0)
    · obtain rfl : s = 0 := by omega
      --> ⊢ ez j (ZZ i 0) = cc (weight i 0 (cv (co 0 2)).re (cv (co 0 2)).im 0) (weight i 0 (cv (co 0 2)).re (cv (co 0 2)).im 1) * (Hz j (ZZ i 0) * (pp (1 / 2 + ZZ i 0) * Complex.cos (↑π * (1 / 2 + ZZ i 0)) ^ 2) - ↑0)
      rw [ZZ_real g hi c, (on_spot g (by omega)).2.2]; /-> ⊢ ↑(-1 / (Numerics.slope (i - nH) * (1 + (rad / spot (i - nH)) ^ (4 * nH)))) * (Hz j ↑(spot (i - nH)) * (pp (1 / 2 + ↑(spot (i - nH))) * Complex.cos (↑π * (1 / 2 + ↑(spot (i - nH)))) ^ 2)) = … * (Hz j ↑(spot (i - nH)) * (pp (1 / 2 + ↑(spot (i - nH))) * Complex.cos (↑π * (1 / 2 + ↑(spot (i - nH)))) ^ 2) - ↑0) -/ simp only [weight, if_neg c, pick0, pick1, cc_real, Complex.ofReal_zero, sub_zero]
  --> j : ℕ;  hj : j < 2
  --> ⊢ ‖(Hz j (ZZ i s) * (pp (1 / 2 + ZZ i s) * Complex.cos (↑π * (1 / 2 + ZZ i s)) ^ 2) - if i < nH then cv (co s 2) * cv (circle j i s) else ↑0) - cv (gap s j)‖ ≤ miss i s (mag (cv (co s 0))) (mag (cv (poly 3 s))) (mag (cv (t4 s 0))) (mag (cv (poly 0 s))) (mag (cv (poly 1 s))) …
  · simp only [mag_eq, miss]
    have o : ‖cv (other s j)‖ ≤ ‖cv (other s 0)‖ + ‖cv (other s 1)‖ := by interval_cases j <;> simp
    have m : ‖cv (gammas s)‖ ≤ ‖cv (t4 s 0)‖ * (‖cv (poly 0 s)‖ * ‖cv (poly 1 s)‖) := by simp [hga, hbo]
    refine le_trans (le_of_eq (congrArg _ ?_)) (norm_add_le_of_le (norm_mul_le_of_le le_rfl (SO s hs j hj))
      (norm_mul_le_of_le le_rfl (norm_add_le_of_le (norm_mul_le_of_le o GA) (norm_mul_le_of_le (OT j) (norm_add_le_of_le m GA)))))
    rw [hgap, Hz, Ψ0, HH0_eq _ _ _ _ _ _ _ _ hj p0, hco s 0, hco s 1, if_pos rfl, if_neg one_ne_zero, if_pos rfl, PC, PP 2 (by omega) (by omega) s hs,
      PP 3 (by omega) (by omega) s hs, numerator_eq g two_pos, numerator_eq g one_lt_two, (par_eq g hi hs).1, (par_eq g hi hs).2.1]; ring

lemma Good.far_off (g : Good) {s : ℂ} (h : ∀ k : ℤ, rIn ≤ ‖s - 1 / 2 - k‖) : Complex.cos (π * s) ≠ 0 ∧ |al1 - al2| * ‖pp s‖ ≤ nR := by
  have := sin_lower h
  --> this : 2 * rIn ≤ ‖Complex.sin (↑π * (s - 1 / 2))‖
  rw [← norm_neg, ← cos_centre, add_sub_cancel] at this
  --> this : 2 * rIn ≤ ‖Complex.cos (↑π * s)‖
  have p := mul_pos two_pos g.in0
  --> p : 0 < 2 * rIn
  exact ⟨norm_pos_iff.1 (p.trans_le this), by grw [pp_upper p this]; /-> ⊢ |al1 - al2| * ((1 + 1 / (2 * rIn)) / π) ≤ ↑nR -/ linarith [g.big]⟩

lemma Good.sol (g : Good) : Sol2 (fun s => Ψ0 s * (EE pole nK (pp s))⁻¹) al1 al2 lam rMax := Psi2_sol _ _ _ _ _ _ _ _ _ _ fun s ⟨n, h⟩ => by
  --> ⊢ Complex.cos (↑π * s) ≠ 0 ∧ |al1 - al2| * ‖pp s‖ ≤ ↑nR ∧ ∀ k < nK, pp s ≠ ↑(pole k)
  have f : ∀ k : ℤ, rMax < |s.re - 1 / 2 - k| := fun k => by
    --> k : ℤ  ⊢ rMax < |s.re - 1 / 2 - ↑k|
    rw [abs_lt] at h; rw [lt_abs]
    --> h : -(1 / 2 - rMax) < s.re - ↑n ∧ s.re - ↑n < 1 / 2 - rMax
    --> ⊢ rMax < s.re - 1 / 2 - ↑k ∨ rMax < -(s.re - 1 / 2 - ↑k)
    rcases le_or_gt n k with l | l
    --> l : n ≤ k
    · right; /-> ⊢ rMax < -(s.re - 1 / 2 - ↑k) -/ linarith [h.2, Int.cast_le (R := ℝ).2 l]
    --> l : k < n
    · left; /-> ⊢ rMax < s.re - 1 / 2 - ↑k -/ linarith [h.1, show (k + 1 : ℝ) ≤ n by exact_mod_cast l]
  obtain ⟨a, b⟩ := g.far_off (s := s) fun k => le_trans (by simpa using (g.inr.le.trans g.rmax).trans (f k).le) (Complex.abs_re_le_norm _)
  --> a : Complex.cos (↑π * s) ≠ 0;  b : |al1 - al2| * ‖pp s‖ ≤ ↑nR
  refine ⟨a, b, fun k hk => ?_⟩
  --> k : ℕ;  hk : k < nK
  rw [← spot_pp g hk, ← sub_ne_zero, pp_sub a (spot_trig g hk).2]
  --> ⊢ Complex.sin (↑π * (s - (1 / 2 + ↑(Numerics.spot k)))) / (↑π * Complex.cos (↑π * s) * Complex.cos (↑π * (1 / 2 + ↑(Numerics.spot k)))) ≠ 0
  refine div_ne_zero (sin_ne fun m e => (f m).not_ge ?_) (mul_ne_zero (mul_ne_zero pi0 a) (spot_trig g hk).2)
  --> m : ℤ;  e : s - (1 / 2 + ↑(Numerics.spot k)) = ↑m  ⊢ |s.re - 1 / 2 - ↑m| ≤ rMax
  have := congrArg Complex.re e; norm_num at this
  --> this : s.re - (1 / 2 + Numerics.spot k) = ↑m
  rw [show s.re - 1 / 2 - m = Numerics.spot k by linarith]; /-> ⊢ |Numerics.spot k| ≤ rMax -/ exact (g.pol k hk).2.2.2

lemma size_le (g : Good) (hj : j < 2) {k lo hi r t : ℝ} {d : ℕ → ℝ} (hz : ‖z‖ ≤ 1 / 2) (k0 : 0 < k) (lo0 : 0 < lo)
    (hk : k ≤ ‖Complex.cos (π * (1 / 2 + z))‖) (hlo : lo ≤ ‖pp (1 / 2 + z)‖) (hhi : ‖pp (1 / 2 + z)‖ ≤ hi)
    (c : 2 + hi * |al1 - al2| + 1 ≤ min r nR ∧ hi * lam ≤ r * t ∧ 0 < t ∧ t < 1) (hd : ∀ i < nK, 0 < d i ∧ d i ≤ ‖pp (1 / 2 + z) - pole i‖) :
    ‖Hz j z / Ez z - Vr j z‖ ≤ Numerics.bound k lo hi r t / ∏ i ∈ range nK, d i / |pole i| + extent (‖z‖ / rad) := by
  refine norm_sub_le_of_le ?_ ((Xp_bound _ _ (P := ‖z‖ / rad) (by simp [abs_of_pos g.R0])).trans ?_)
  --> ⊢ ‖Hz j z / Ez z‖ ≤ bound k lo hi r t / ∏ i ∈ range nK, d i / |pole i|
  · have b : ‖Hz j z‖ ≤ Numerics.bound k lo hi r t := HH0_bound _ _ _ _ _ _ _ _ hj hz k0 lo0 g.lam0 hk hlo hhi
      ((abs_of_nonneg (by unfold Cg; positivity)).le.trans g.cg) rfl rfl rfl c.1 c.2.1 c.2.2.1 c.2.2.2
    have p := fun i hi => div_pos (hd i (mem_range.1 hi)).1 (g.pol i (mem_range.1 hi)).1
    --> p : ∀ i ∈ range nK, 0 < d i / |pole i|
    rw [norm_div, Ez, EE, norm_prod]
    --> ⊢ ‖Hz j z‖ / ∏ b ∈ range nK, ‖1 - pp (1 / 2 + z) / ↑(pole b)‖ ≤ …
    refine div_le_div₀ ((norm_nonneg _).trans b) b (prod_pos p) (prod_le_prod (fun i hi => (p i hi).le) fun i hi => ?_)
    --> hhi : ‖pp (1 / 2 + z)‖ ≤ hi✝
    --> c : 2 + hi✝ * |al1 - al2| + 1 ≤ min r ↑nR ∧ hi✝ * lam ≤ r * t ∧ 0 < t ∧ t < 1
    --> b : ‖Hz j z‖ ≤ bound k lo hi✝ r t;  i : ℕ;  hi : i ∈ range nK
    --> ⊢ d i / |pole i| ≤ ‖1 - pp (1 / 2 + z) / ↑(pole i)‖
    rw [mem_range] at hi
    --> hi : i < nK
    rw [one_sub_div (ofReal_ne_zero.2 (abs_pos.1 (g.pol i hi).1)), norm_div, norm_sub_rev, Complex.norm_real, Real.norm_eq_abs]; /-> ⊢ d i / |pole i| ≤ ‖pp (1 / 2 + z) - ↑(pole i)‖ / |pole i| -/ grw [(hd i hi).2]
  --> ⊢ ∑ j_1 ∈ range (32 * nV), |regular j j_1| * (‖z‖ / rad) ^ j_1 ≤ extent (‖z‖ / rad)
  · have := g.R0
    --> this : 0 < rad
    interval_cases j
    --> hj : 0 < 2  ⊢ ∑ j ∈ range (32 * nV), |regular 0 j| * (‖z‖ / rad) ^ j ≤ extent (‖z‖ / rad)
    exacts [le_add_of_nonneg_right (by positivity), le_add_of_nonneg_left (by positivity)]

set_option maxHeartbeats 2000000 in
theorem second_order (g : Good) (e1 : m1 = quarkMass) (e2 : m2 = antiquarkMass) (t1 : total ≤ 1) (sm : 12 * eps ≤ edge)
    (nd : 2 + eps * ((2 * nH : ℕ) / rad + 1 / (rOut - rMax)) ≤ |regular 0 0|) {k : ℝ} (k0 : 0 < k) :
    Temple lam (quotient + (eps * force / edge) ^ 2 / k) k := by
  have R0 := g.R0; have xr := g.xr; have o1 := g.out1; have rm := g.rmax; have H0 := g.H0; have o0 := g.out0
  --> R0 : 0 < rad;  xr : rMax < rOut;  o1 : rOut < 1 / 2;  rm : rad ≤ rMax;  H0 : 0 < nH;  o0 : 0 < rOut
  have : ∀ i, ∃ J : ℕ → ℝ, i < nH + nK → openingW i (8 * first i) 0 initial = (if i < nH then 2 else 1) * ∑ s ∈ range (if i < nH then 2 else 1), J s ∧
      ∀ s < if i < nH then 2 else 1, Verdict (ZZ i s) (J s) := fun i => by
    --> i : ℕ
    --> ⊢ ∃ J, i < nH + nK → openingW i (8 * first i) 0 initial = (if i < nH then 2 else 1) * ∑ s ∈ range (if i < nH then 2 else 1), J s ∧ ∀ s < if i < nH then 2 else 1, Verdict (ZZ i s) (J s)
    by_cases hi : i < nH + nK
    --> hi : i < nH + nK
    · obtain ⟨y, a, b⟩ := opening_eq g hi
      --> y : ℕ → ℕ → ℕ → ℝ;  a : Sums i (8 * first i) (8 * blocks i) y
      --> b : openingW i (8 * first i) 0 initial = finishW i y
      exact (finish_eq g hi a).imp fun J h _ => b ▸ h
    --> hi : ¬i < nH + nK
    · exact ⟨0, fun h => absurd h hi⟩
  choose J hJ using this
  --> J : ℕ → ℕ → ℝ
  --> hJ : ∀ i < nH + nK, openingW i (8 * first i) 0 initial = (if i < nH then 2 else 1) * ∑ s ∈ range (if i < nH then 2 else 1), J i s ∧ ∀ s < if i < nH then 2 else 1, Verdict (ZZ i s) (J i s)
  have tot : total = Orbit J := sum_congr rfl fun i hi => (hJ i (mem_range.1 hi)).1
  have ok := fun i hi s hs => ((hJ i hi).2 s hs).2 (by
    --> i : ℕ;  hi : i < nH + nK;  s : ℕ;  hs : s < if i < nH then 2 else 1  ⊢ J i s < ↑(4 * nH + nK + 2)
    have p : ∀ i ∈ range (nH + nK), ∀ s ∈ range (if i < nH then 2 else 1), 0 ≤ J i s + 1 := fun i hi s hs => by
      --> hi✝ : i✝ < nH + nK;  hs✝ : s✝ < if i✝ < nH then 2 else 1;  hi : i ∈ range (nH + nK)
      --> hs : s ∈ range (if i < nH then 2 else 1)  ⊢ 0 ≤ J i s + 1
      linarith [((hJ i (mem_range.1 hi)).2 s (mem_range.1 hs)).1]
    have : J i s + 1 ≤ Orbit fun i s => J i s + 1 := le_trans ((single_le_sum (p i (mem_range.2 hi)) (mem_range.2 hs)).trans
      (le_mul_of_one_le_left (sum_nonneg (p i (mem_range.2 hi))) (by split_ifs <;> norm_num)))
      (single_le_sum (fun i hi => mul_nonneg (by positivity) (sum_nonneg (p i hi))) (mem_range.2 hi))
    rw [Orbit_add] at this; push_cast at this ⊢; /-> this : J i s + 1 ≤ Orbit J + (4 * ↑nH + ↑nK) * 1  ⊢ J i s < 4 * ↑nH + ↑nK + 2 -/ linarith)
  --> ok : ∀ i < nH + nK, ∀ s < if i < nH then 2 else 1, (∀ j < 2, ‖ez j (ZZ i s)‖ * wgt rad (2 * nH) (ZZ i s) ≤ most) ∧ |Share (ZZ i s) - J i s| ≤ slack
  have HE : ∀ j < 2, ∀ z, HH (fun s => Ψ0 s * (EE pole nK (pp s))⁻¹) al1 al2 j (1 / 2 + z) = Hz j z / Ez z := fun j hj z => by
    --> j : ℕ;  hj : j < 2;  z : ℂ
    --> ⊢ HH (fun s => Ψ0 s * (EE pole nK (pp s))⁻¹) al1 al2 j (1 / 2 + z) = Hz j z / Ez z
    interval_cases j <;> simp only [HH, Hz, Ez, Nat.cast_zero, Nat.cast_one, sub_zero, pp_sub_one] <;> ring
  have sy : ∀ j < 2, ∀ z, Ring z = 0 → ez j (conj z) = conj (ez j z) := fun j hj z h => by
    --> j : ℕ;  hj : j < 2;  z : ℂ;  h : Ring z = 0  ⊢ ez j ((starRingEnd ℂ) z) = (starRingEnd ℂ) (ez j z)
    obtain ⟨-, a, -, b⟩ := on_ring g h
    --> a : Ez z ≠ 0;  b : ∀ (j : ℕ), ez j z = z / (4 * ↑nH) * ((Hz j z - Ez z * Vr j z) / Ez z)
    obtain ⟨-, c, -, d⟩ := on_ring g (z := conj z) (by simpa [Ring] using congrArg conj h)
    --> c : Ez ((starRingEnd ℂ) z) ≠ 0
    --> d : ∀ (j : ℕ), ez j ((starRingEnd ℂ) z) = (starRingEnd ℂ) z / (4 * ↑nH) * ((Hz j ((starRingEnd ℂ) z) - Ez ((starRingEnd ℂ) z) * Vr j ((starRingEnd ℂ) z)) / Ez ((starRingEnd ℂ) z))
    rw [b, d, sub_div, sub_div, mul_div_cancel_left₀ _ a, mul_div_cancel_left₀ _ c, ← HE j hj, ← HE j hj]
    --> ⊢ (starRingEnd ℂ) z / (4 * ↑nH) * (HH (fun s => Ψ0 s * (EE pole nK (pp s))⁻¹) al1 al2 j (1 / 2 + (starRingEnd ℂ) z) - Vr j ((starRingEnd ℂ) z)) = (starRingEnd ℂ) (z / (4 * ↑nH) * (HH (fun s => Ψ0 s * (EE pole nK (pp s))⁻¹) al1 al2 j (1 / 2 + z) - Vr j z))
    simp [← HH_conj (Ψ := fun s => Ψ0 s * (EE pole nK (pp s))⁻¹) g.sol.symm, Vr, Xp, map_ofNat]
  have hS : ∀ z ∈ Nodes, (rIn < ‖z‖ ∧ ‖z‖ ≤ rMax ∧ Ez z * Ring z = 0 ∧ deriv (fun z => Ez z * Ring z) z ≠ 0) ∧ |z.im| ≤ rad := by
    simp only [Nodes, forall_mem_image, mem_range, NN]; intro i hi; split_ifs with c
    --> i : ℕ;  hi : i < 4 * nH + nK;  c : i < 4 * nH
    --> ⊢ (rIn < ‖↑rad * ω ^ (2 * i + 1)‖ ∧ ‖↑rad * ω ^ (2 * i + 1)‖ ≤ rMax ∧ Ez (↑rad * ω ^ (2 * i + 1)) * Ring (↑rad * ω ^ (2 * i + 1)) = 0 ∧ deriv (fun z => Ez z * Ring z) (↑rad * ω ^ (2 * i + 1)) ≠ 0) ∧ |(↑rad * ω ^ (2 * i + 1)).im| ≤ rad
    · obtain ⟨a, -, b, -⟩ := on_ring g (Ring_node g i)
      --> a : ‖↑rad * ω ^ (2 * i + 1)‖ = rad;  b : deriv (fun z => Ez z * Ring z) (↑rad * ω ^ (2 * i + 1)) ≠ 0
      exact ⟨⟨g.inr.trans_eq a.symm, a.le.trans rm, by rw [Ring_node g, mul_zero], b⟩, (Complex.abs_im_le_norm _).trans a.le⟩
    --> i : ℕ;  hi : i < 4 * nH + nK;  c : ¬i < 4 * nH
    --> ⊢ (rIn < ‖↑(spot (i - 4 * nH))‖ ∧ ‖↑(spot (i - 4 * nH))‖ ≤ rMax ∧ Ez ↑(spot (i - 4 * nH)) * Ring ↑(spot (i - 4 * nH)) = 0 ∧ deriv (fun z => Ez z * Ring z) ↑(spot (i - 4 * nH)) ≠ 0) ∧ |(↑(spot (i - 4 * nH))).im| ≤ rad
    · have k : i - 4 * nH < nK := by omega
      obtain ⟨a, b, -⟩ := on_spot g k
      --> a : Ez ↑(spot (i - 4 * nH)) = 0;  b : deriv (fun z => Ez z * Ring z) ↑(spot (i - 4 * nH)) ≠ 0
      rw [Complex.norm_real]; /-> ⊢ (rIn < ‖spot (i - 4 * nH)‖ ∧ ‖spot (i - 4 * nH)‖ ≤ rMax ∧ …) ∧ |(↑(spot (i - 4 * nH))).im| ≤ rad -/ exact ⟨⟨(g.pol _ k).2.2.1, (g.pol _ k).2.2.2, by rw [a, zero_mul], b⟩, by simpa using R0.le⟩
  have Q := fun j (hj : j < 2) => quadrature (H := Hz j) (E := Ez) (V := Vr j) (e := ez j) (S := Nodes) (n := 2 * nH) (ε := eps) (by omega) g.in0 g.inr rm xr (by linarith)
    (fun z a b => by
      --> j : ℕ;  hj : j < 2;  z : ℂ;  a : rIn ≤ ‖z‖;  b : ‖z‖ ≤ rOut
      --> ⊢ AnalyticAt ℂ (Hz j) z ∧ AnalyticAt ℂ Ez z ∧ (z ∉ Nodes → Ez z * (z ^ (2 * (2 * nH)) + ↑rad ^ (2 * (2 * nH))) ≠ 0)
      have z0 := norm_pos_iff.1 (g.in0.trans_le a)
      --> z0 : z ≠ 0
      have l := b.trans_lt o1
      --> l : ‖z‖ < 1 / 2
      obtain ⟨sn, cn⟩ := trig_node l z0
      --> sn : Complex.sin (↑π * (1 / 2 + z)) ≠ 0;  cn : Complex.cos (↑π * (1 / 2 + z)) ≠ 0
      have ap : AnalyticAt ℂ (fun z => pp (1 / 2 + z)) z := by unfold pp; /-> ⊢ AnalyticAt ℂ (fun z => Complex.sin (↑π * (1 / 2 + z)) / (↑π * Complex.cos (↑π * (1 / 2 + z)))) z -/ exact .div (by fun_prop) (by fun_prop) (mul_ne_zero pi0 cn)
      refine ⟨.mul (.add (.div (by fun_prop) ap (div_ne_zero sn (mul_ne_zero pi0 cn))) analyticAt_const) ?_,
        AnalyticAt.comp (g := EE pole nK) (Differentiable.analyticAt (by unfold EE; fun_prop) _) ap, fun n => ?_⟩
      --> ⊢ AnalyticAt ℂ (fun z => Ψ0 (1 / 2 + z - ↑j)) z
      · have s := sin_lower' a (by linarith)
        --> s : 2 * rIn ≤ ‖Complex.sin (↑π * z)‖
        rw [← norm_neg, ← cos_centre] at s
        --> s : 2 * rIn ≤ ‖Complex.cos (↑π * (1 / 2 + z))‖
        have lt : |al1 - al2| * ‖pp (1 / 2 + z)‖ < nR := by grw [pp_upper (mul_pos two_pos g.in0) s]; /-> ⊢ |al1 - al2| * ((1 + 1 / (2 * rIn)) / π) < ↑nR -/ linarith [g.big]
        rw [Complex.analyticAt_iff_eventually_differentiableAt]
        --> ⊢ ∀ᶠ (z : ℂ) in nhds z, DifferentiableAt ℂ (fun z => Ψ0 (1 / 2 + z - ↑j)) z
        filter_upwards [(continuousAt_const.mul ap.continuousAt.norm).eventually (eventually_le_nhds lt),
          ContinuousAt.eventually_ne (g := fun z => Complex.cos (π * (1 / 2 + z))) (by fun_prop) cn] with z h c
        --> a : rIn ≤ ‖z✝‖;  b : ‖z✝‖ ≤ rOut;  z0 : z✝ ≠ 0;  l : ‖z✝‖ < 1 / 2
        --> sn : Complex.sin (↑π * (1 / 2 + z✝)) ≠ 0;  cn : Complex.cos (↑π * (1 / 2 + z✝)) ≠ 0
        --> ap : AnalyticAt ℂ (fun z => pp (1 / 2 + z)) z✝;  s : 2 * rIn ≤ ‖Complex.cos (↑π * (1 / 2 + z✝))‖
        --> lt : |al1 - al2| * ‖pp (1 / 2 + z✝)‖ < ↑nR
        --> h : ((fun x => |al1 - al2|) * fun x => ‖pp (1 / 2 + x)‖) z ≤ ↑nR
        --> c : Complex.cos (↑π * (1 / 2 + z)) ≠ 0
        refine DifferentiableAt.comp (g := Ψ0) z (Psi0_diff _ _ _ _ _ _ _ _ ?_ (.inr ?_)) (by fun_prop)
        --> ⊢ Complex.cos (↑π * (1 / 2 + z - ↑j)) ≠ 0
        · interval_cases j <;> simpa [mul_sub, Complex.cos_sub_pi] using c
        --> ⊢ |al1 - al2| * ‖pp (1 / 2 + z - ↑j)‖ ≤ ↑nR
        · interval_cases j <;> simpa [pp_sub_one] using h
      --> n : z ∉ Nodes  ⊢ Ez z * (z ^ (2 * (2 * nH)) + ↑rad ^ (2 * (2 * nH))) ≠ 0
      · simp only [Nodes, mem_image, mem_range, not_exists, not_and] at n
        --> n : ∀ x < 4 * nH + nK, ¬NN x = z
        refine mul_ne_zero (Ez_ne g l z0 fun k hk e => n (4 * nH + k) (by omega) (by simp [NN, e])) fun h => ?_
        --> h : z ^ (2 * (2 * nH)) + ↑rad ^ (2 * (2 * nH)) = 0  ⊢ False
        have r := ofReal_ne_zero.2 R0.ne'
        --> r : ↑rad ≠ 0
        have w : ω ≠ 0 := Complex.exp_ne_zero _
        have : NeZero (2 * (2 * nH)) := ⟨by omega⟩
        obtain ⟨i, hi, e⟩ := ((primitive g).pow (by omega) (a := 2) (b := 2 * (2 * nH)) (by ring)).eq_pow_of_pow_eq_one (ξ := z / (rad * ω))
          (by rw [div_pow, mul_pow, half_turn g, eq_neg_of_add_eq_zero_left h]; /-> ⊢ -↑rad ^ (2 * (2 * nH)) / (↑rad ^ (2 * (2 * nH)) * -1) = 1 -/ field_simp)
        --> i : ℕ;  hi : i < 2 * (2 * nH);  e : (ω ^ 2) ^ i = z / (↑rad * ω)
        exact n i (by omega) (by rw [NN, if_pos (by omega), pow_succ, pow_mul, e]; /-> ⊢ ↑rad * (z / (↑rad * ω) * ω) = z -/ field_simp))
    (by unfold Vr Xp; fun_prop) (fun z h => (hS z h).1) (fun _ => rfl)
    (fun z h => by
      --> j : ℕ;  hj : j < 2;  z : ℂ;  h : ‖z‖ = rOut  ⊢ ‖Hz j z / Ez z - Vr j z‖ ≤ sizeOut
      obtain ⟨c5, s5⟩ := trig_five (s := 1 / 2 + z) (by simp; /-> ⊢ |z.im| ≤ 2⁻¹ -/ linarith [Complex.abs_im_le_norm z])
      --> c5 : ‖Complex.cos (↑π * (1 / 2 + z))‖ ≤ 5;  s5 : ‖Complex.sin (↑π * (1 / 2 + z))‖ ≤ 5
      have c := sin_lower' h.ge (by linarith)
      --> c : 2 * rOut ≤ ‖Complex.sin (↑π * z)‖
      rw [← norm_neg, ← cos_centre] at c
      --> c : 2 * rOut ≤ ‖Complex.cos (↑π * (1 / 2 + z))‖
      have c0 : 0 < ‖Complex.cos (π * (1 / 2 + z))‖ := by linarith
      have e0 := sub_pos.2 o1; have x0 := sub_pos.2 xr
      --> e0 : 0 < 1 / 2 - rOut;  x0 : 0 < rOut - rMax
      have s := sin_lower' (d := 1 / 2 + z) (m := 1 / 2 - rOut) (le_trans (by simp [h]) (norm_sub_le_norm_add _ _)) ((norm_add_le _ _).trans (by simp; /-> ⊢ 2⁻¹ + ‖z‖ ≤ 1 - (2⁻¹ - rOut) -/ linarith))
      --> s : 2 * (1 / 2 - rOut) ≤ ‖Complex.sin (↑π * (1 / 2 + z))‖
      have np := Complex.norm_of_nonneg Real.pi_pos.le
      --> np : ‖↑π‖ = π
      have := size_le g hj (lo := 2 * (1 / 2 - rOut) / (π * 5)) (hi := pOut) (d := fun i => max (|pole i| - pOut) (2 * (rOut - rMax) / (π * 5 * 5)))
        (by linarith) (by positivity) (by positivity) c (by rw [pp, norm_div, norm_mul, np]; /-> ⊢ 2 * (1 / 2 - rOut) / (π * 5) ≤ ‖Complex.sin (↑π * (1 / 2 + z))‖ / (π * ‖Complex.cos (↑π * (1 / 2 + z))‖) -/ gcongr)
        (?hi) ⟨g.cout.1, g.cout.2, by norm_num, by norm_num⟩ fun i hi => ⟨by positivity, max_le ?_ ?_⟩
      case hi => rw [pp, norm_div, norm_mul, np, pOut]; /-> ⊢ ‖Complex.sin (↑π * (1 / 2 + z))‖ / (π * ‖Complex.cos (↑π * (1 / 2 + z))‖) ≤ 5 / (π * (2 * rOut)) -/ gcongr
      --> this : ‖Hz j z / Ez z - Vr j z‖ ≤ bound (2 * rOut) (2 * (1 / 2 - rOut) / (π * 5)) pOut rhoOut (1 / 2) / ∏ i ∈ range nK, max (|pole i| - pOut) (2 * (rOut - rMax) / (π * 5 * 5)) / |pole i| + extent (‖z‖ / rad)
      · rw [h] at this; /-> this : ‖Hz j z / Ez z - Vr j z‖ ≤ … + extent (rOut / rad) -/ exact this
      --> i : ℕ;  hi : i < nK  ⊢ |pole i| - pOut ≤ ‖pp (1 / 2 + z) - ↑(pole i)‖
      · rw [norm_sub_rev]; refine le_trans ?_ (norm_sub_norm_le _ _)
        --> ⊢ |pole i| - pOut ≤ ‖↑(pole i)‖ - ‖pp (1 / 2 + z)‖
        rw [Complex.norm_real, Real.norm_eq_abs, pp, norm_div, norm_mul, np, pOut]; /-> ⊢ |pole i| - 5 / (π * (2 * rOut)) ≤ |pole i| - ‖Complex.sin (↑π * (1 / 2 + z))‖ / (π * ‖Complex.cos (↑π * (1 / 2 + z))‖) -/ gcongr
      --> i : ℕ;  hi : i < nK  ⊢ 2 * (rOut - rMax) / (π * 5 * 5) ≤ ‖pp (1 / 2 + z) - ↑(pole i)‖
      · have a := (g.pol i hi).2.2.2; have b := norm_pos_iff.2 (spot_trig g hi).2
        --> a : |spot i| ≤ rMax;  b : 0 < ‖Complex.cos (↑π * (1 / 2 + ↑(spot i)))‖
        rw [← spot_pp g hi, pp_sub (norm_pos_iff.1 c0) (spot_trig g hi).2, add_sub_add_left_eq_sub, norm_div, norm_mul, norm_mul, np]
        --> ⊢ 2 * (rOut - rMax) / (π * 5 * 5) ≤ ‖Complex.sin (↑π * (z - ↑(spot i)))‖ / (π * ‖Complex.cos (↑π * (1 / 2 + z))‖ * ‖Complex.cos (↑π * (1 / 2 + ↑(spot i)))‖)
        gcongr
        --> ⊢ 2 * (rOut - rMax) ≤ ‖Complex.sin (↑π * (z - ↑(spot i)))‖
        · exact sin_lower' (le_trans (by simp; linarith) (norm_sub_norm_le _ _)) ((norm_sub_le _ _).trans (by simp; /-> ⊢ ‖z‖ + |spot i| ≤ 1 - (rOut - rMax) -/ linarith))
        --> ⊢ ‖Complex.cos (↑π * (1 / 2 + ↑(spot i)))‖ ≤ 5
        · exact (trig_five (by simp)).1)
    (fun z h => by
      --> j : ℕ;  hj : j < 2;  z : ℂ;  h : ‖z‖ = rIn  ⊢ ‖Hz j z / Ez z - Vr j z‖ ≤ sizeIn
      have t0 := mul_pos Real.pi_pos g.in0
      --> t0 : 0 < π * rIn
      have t1 : π * rIn < 1 := by nlinarith [Real.pi_le_four, g.in0, g.in1]
      obtain ⟨k0, hk, lo, hi⟩ := small_circle (congrArg _ h) t0 t1
      --> k0 : 0 < π * rIn - (π * rIn) ^ 3;  hk : π * rIn - (π * rIn) ^ 3 ≤ ‖Complex.cos (↑π * (1 / 2 + z))‖
      --> lo : (1 - (π * rIn) ^ 2) / (π * (π * rIn + (π * rIn) ^ 3)) ≤ ‖pp (1 / 2 + z)‖
      --> hi : ‖pp (1 / 2 + z)‖ ≤ (1 + (π * rIn) ^ 2) / (π * (π * rIn - (π * rIn) ^ 3))
      have := size_le g hj (d := fun i => pLo - |pole i|) (by linarith [g.in1]) k0 (div_pos (by nlinarith) (by positivity)) hk lo hi g.cin
        fun i hi => ⟨sub_pos.2 (g.pol i hi).2.1, le_trans (sub_le_sub lo (Complex.norm_real _).le) (norm_sub_norm_le _ _)⟩
      --> this : ‖Hz j z / Ez z - Vr j z‖ ≤ bound (π * rIn - (π * rIn) ^ 3) ((1 - (π * rIn) ^ 2) / (π * (π * rIn + (π * rIn) ^ 3))) ((1 + (π * rIn) ^ 2) / (π * (π * rIn - (π * rIn) ^ 3))) rhoIn thetaIn / ∏ i ∈ range nK, (pLo - |pole i|) / |pole i| + extent (‖z‖ / rad)
      rw [h] at this; /-> this : ‖Hz j z / Ez z - Vr j z‖ ≤ … + extent (rIn / rad) -/ exact this)
    g.sizes.2 g.sizes.1 (add_le_add (by
      --> j : ℕ;  hj : j < 2  ⊢ ∑ z ∈ Nodes, ‖ez j z‖ * wgt rad (2 * nH) z ≤ ↑(4 * nH + nK) * most
      rw [sum_nodes g fun z h => by simp [sy j hj z h, wgt]]
      --> ⊢ (Orbit fun i s => ‖ez j (ZZ i s)‖ * wgt rad (2 * nH) (ZZ i s)) ≤ ↑(4 * nH + nK) * most
      exact (Orbit_mono (h := fun _ _ => 0 + most) fun i hi s hs => by simpa using (ok i hi s hs).1 j hj).trans (by rw [Orbit_add]; simp [Orbit])) le_rfl)
  have e0 := (Q 0 two_pos).1; have x0 := sub_pos.2 xr
  --> e0 : 0 < eps;  x0 : 0 < rOut - rMax
  refine core2 (S := Nodes) (e := ez) (V := Vr) (w := wgt rad (2 * nH)) g.sol (by rw [al1, e1]) (by rw [al2, e2]) g.lam0 k0 e0 (by positivity) (by linarith) R0.le o0
    g.co0 g.co1 g.cox g.coy sm (fun z h => ⟨(hS z h).1.2.1, (hS z h).2, one_le_wgt _ _ _⟩) (by simp [wgt])
    (fun j hj => by simpa only [HE j hj] using (Q j hj).2.2.1)
    (fun j hj v hv => by simpa only [HE j hj, wgt, norm_neg] using (Q j hj).2.2.2 (-v) (by simpa)) (fun j hj => (Q j hj).2.1) ?_ ?_
  --> ⊢ 2 + eps * (↑(2 * nH) / rad + 1 / (rOut - rMax)) ≤ ‖Vr 0 0‖
  · rw [Vr, Xp, sum_eq_single_of_mem 0 (by simp [g.V0]) fun j _ n => by simp [n]]; /-> ⊢ 2 + eps * (↑(2 * nH) / rad + 1 / (rOut - rMax)) ≤ ‖↑(regular 0 0) * (0 / ↑rad) ^ 0‖ -/ simpa using nd
  --> ⊢ |(∑ z ∈ Nodes, ∑ j ∈ range 2, ez j z * Test (al1 - al2) lam j fun x => Vr x (-z)).re| ≤ |total| + ↑(4 * nH + nK) * slack
  · rw [Complex.re_sum]; change |∑ z ∈ Nodes, Share z| ≤ _
    --> ⊢ |∑ z ∈ Nodes, Share z| ≤ |total| + ↑(4 * nH + nK) * slack
    rw [sum_nodes g fun z h => by
      --> z : ℂ;  h : Ring z = 0  ⊢ Share ((starRingEnd ℂ) z) = Share z
      rw [Share, Share, ← Complex.conj_re (∑ j ∈ _, ez j z * _), map_sum]; congr 1
      --> ⊢ (∑ j ∈ range 2, ez j ((starRingEnd ℂ) z) * Test (al1 - al2) lam j fun x => Vr x (-(starRingEnd ℂ) z)) = ∑ x ∈ range 2, (starRingEnd ℂ) (ez x z * Test (al1 - al2) lam x fun x => Vr x (-z))
      exact sum_congr rfl fun j hj => by simp [sy j (mem_range.1 hj) z h, Test, Vr, Xp]]
    --> ⊢ |Orbit fun i s => Share (ZZ i s)| ≤ |total| + ↑(4 * nH + nK) * slack
    have a := Orbit_mono (f := fun i s => Share (ZZ i s)) (h := fun i s => J i s + slack) fun i hi s hs => by linarith [(abs_le.1 (ok i hi s hs).2).2]
    --> a : (Orbit fun i s => Share (ZZ i s)) ≤ Orbit fun i s => J i s + slack
    have b := Orbit_mono (f := J) (h := fun i s => Share (ZZ i s) + slack) fun i hi s hs => by linarith [(abs_le.1 (ok i hi s hs).2).1]
    --> b : Orbit J ≤ Orbit fun i s => Share (ZZ i s) + slack
    rw [Orbit_add, ← tot] at a b
    --> a : (Orbit fun i s => Share (ZZ i s)) ≤ total + ↑(4 * nH + nK) * slack
    --> b : total ≤ (Orbit fun i s => Share (ZZ i s)) + ↑(4 * nH + nK) * slack
    rw [abs_le]; /-> ⊢ (-(|total| + ↑(4 * nH + nK) * slack) ≤ Orbit fun i s => Share (ZZ i s)) ∧ (Orbit fun i s => Share (ZZ i s)) ≤ |total| + ↑(4 * nH + nK) * slack -/ constructor <;> linarith [le_abs_self total, neg_abs_le total]

end TH
end

section
open Numerics

theorem TH.interval {c w : ℝ} (h : Temple lam (quotient + (eps * force / edge) ^ 2 / (room * least)) (room * least)) (hg : Gap mu)
    (e : least = min (quarkMass ^ 2) (antiquarkMass ^ 2)) (m0 : 0 < least) (r0 : 0 < room) (l0 : 0 < lam) (l1 : lam < mu) (he : 4 * error < room)
    (hw : |lam - c| + 4 * error * lam < w) : Claim (c - w) ∧ ¬Claim (c + w) := by
  have r : room = (1 - lam / mu) / 2 := rfl
  obtain ⟨e0, t⟩ := temple (e := error) (e ▸ m0) r0.le (by rw [← e]; convert h using 1; rw [error]; field_simp) hg l0 l1 (by linarith)
  --> e0 : 0 ≤ error
  --> t : ∀ (lo hi : ℝ), lo * (1 + 4 * error) ≤ lam → lam < hi * (1 - error) → Claim lo ∧ ¬Claim hi
  have := div_pos l0 (l0.trans l1)
  --> this : 0 < lam / mu
  apply t
  --> ⊢ (c - w) * (1 + 4 * error) ≤ lam
  · grw [show c - w ≤ lam - 4 * error * lam by linarith [neg_abs_le (lam - c)]]; /-> ⊢ (lam - 4 * error * lam) * (1 + 4 * error) ≤ lam -/ nlinarith [mul_nonneg l0.le (sq_nonneg error)]
  --> ⊢ lam < (c + w) * (1 - error)
  · refine lt_of_le_of_lt ?_ (mul_lt_mul_of_pos_right (show lam + 4 * error * lam < c + w by linarith [le_abs_self (lam - c)]) (by linarith))
    --> ⊢ lam ≤ (lam + 4 * error * lam) * (1 - error)
    nlinarith [mul_nonneg l0.le e0]

end

set_option exponentiation.threshold 20000 in
theorem main : Facts → Claim (2.7244511238486342447937347874703420325116340649595363147350175801317258328647122134577899429623744265263796779287968912320237444302178517296464806837751877260265887710550280378482432084901726893618331245045179074649888143403145983475914352315904329643888072019828252903142667969165827084827423871153956965331128623798181191654405323402153750998573532410610333527950370418296348222256285118689133577059582982670319229268224009502342999120556494951016816508275401295500098226921724055851992933998283393819103675067732927231971447291065213225079790155299583960527690664742309584439736825266366068641829047922650575953120854483950001908945227001243078982401133192123080924836552495225986040938846931337207135278227654868922400378634470398017248294711703746411766244678897669035963014691891630604902430941551139125565728987928795557324813486869732581808172148268208019694345870456196970222415902411741108824671949143553867240863934244634312322908658359624650423609975874636391459750044198960806940073170271495469425369658392657906801453502766906281299515161372686143469446119306431565478044734484691470614588687344317355069999891480280561221544272918720755481422719074524878365470993929411154588287302697878141799641636859387220009357685492339050521751840853614407433863304191886956585967741001590860011621929932222829259444675979283307360942463155593445671738103830289975533030399570126044625950850840366453280239847831828743715904647227804564302861450782482687473343444669854434841072519384072040853784741410531755232664575944606703525166611254356114186537329192672870640090230301747294534661962896360913553081002950985637356794734458617495799738063219933625869326445669878042015535425172454109856374351382793194406449903751613529710202375179350097087409324987394998994553643058843125153416065355855999765985133691533303816126294786323153323403968124330253976814635714587455999927423369355084247159909405867612122871686903221091162145209010651909698127554681417278582874667969435008331661264584489337304606432773488342767750937146524238176283274062389572589236660861803829318469002367843631419107123474223094247398391059893992233096970164883772400358383802528845764848174875778641061518884811889542591056449621936925191573871837653691613032527301147990646624114229030084456742220972436820040895098820220244510875623436276748362205667013859094241479940160742047593187131080622837906155127265408064559858893074177820146804853402496774522552567311716955297545302086159068474419586283395190787127338236906672114451693968571640171807816760376749469608225610975815167114945835113576880185730288377673986342456251404953224181246677915973414562294798007581326408743235682011957903516663612538216864741988314446778624114838313709417768503156746754891636447579540316526657223710686812482291844380462481688088071664784913249358076483660130071692711142570436487820093212836830913228807717555825094102829167905114693930310216141121160500364976344834442364929548740893044092788846581919655469152581094782001386244904281134580116910577303259162798345144428679415631147561493388480853890370382733920876872966819294843568124107686876155583644660681361979085849134364843298545541379444578883900159759910768806282008877771672301018151229179958050495858004121223395492735093868081199971259247344118630584716244670907447856799822310997645784381853952551385493792400345972267738867665600060276371745403800622315913257167697463590228863332960854519659295864106035340298462139057393573240459251342176647559404406418550391707844253007880975916706867994621575997516881599992506802839877119107679913228779604986369215351449929757482900326406661121655279788727837581949391851417923502392149210641293443312503775107681881316803337088402460384054203061093652589564286971699386897062662750574763388916608792346128570020052401833139744061017612486355436349267283275722644156530011483717990313378264351011407843064846346433951452470177229887057841611347733773554739961683306914163339206949154558537778993979265397687591484485525182840414487498448578336625036370243461684728932786377991977534623187940114999085387683087520961597135859140685726287789588265738649703481873675411113803261105792550260693037744075089302170693761300854568441079912636334520337108436755383047897841304372603813019331963507329523221081636444146809848254612365795803396229384359784915635536578705379258424751750764008179809717744412355481001736981940783902168638314736815515211808011644238366978382106464164913437673126999009482471366872691806124605873207539519260519665127475963303861116161569554586374610976733605319347400596101547125257066606372154613638946525727825626158192863005839452731096384292510440785476141000664423115376395205709996848331673168748492994511565936230976211787800131216605766207934930427531521958307187780649845925155520751739574419570780199685331417164069397717914728629248586098026177343287745368868259985568782220397152290049724894906567073734111495761171095388278099737225193677815645540634738242686996649303525804382313928785932415602514016191513141248496920529089237826733109704840360521342250236839037452762335005436543856601412939943419463633201167231888132685518840639898557735925032945155913653666669556866946712324894979784739559676201331515088411168568252320546275773536468155433412165772537398197961467621804216462834617708649969836103003223049553163730686868858616087877676996187687374027508705900120463281101796280377267611729602016913618913253515355060455456621276825522107942839626698919663715593488259798104182807819063991687769118419825713950735786767552513920762318669538195108524944823476614564393956579630377845740361594111987852735574166791604020542830692223027581170029700046742732683579073292933784215417722648983688245818976839877359324423133905091871965892222622251488820516888095999637606095011000410970443995167239052035054155823756085725379110489248046621261243382513784352497266514023656825350199241650718068083404512203957278438437575627958238508193501213076607265189864517715991563602725864352402002242702977480820316610346593042085312109547366013161204394378902207818875695943012050668097395457327021704697750702428801632121767729194075011945390494361570538894489997310227369582202930342949075477587254986047177850742875445741840784910677905180495194638278379246646270440258662954487766118161128030684872228405999492064481496865808424032901056658377192914452021403399576519999504470161240122674399774735329065973943587484267353318709693853659300950081604850755232188931906114075557277350794707120783551849820455985698312704625708786078789146765434297559236799126736209684059760764925044849170874424844021153756170969735623477346321869277625120714702356371247555865836806659561358585569711188384028123909180073211895166092105098427289561491983864312758940152885636416216614698111241471832957165234939155385864957263250273051407061878816907493921993974105968873354711225421920801076498543789168019726743346510034468573260440728392103536258193367960551470) ∧ ¬Claim (2.7244511238486342447937347874703420325116340649595363147350175801317258328647122134577899429623744265263796779287968912320237444302178517296464806837751877260265887710550280378482432084901726893618331245045179074649888143403145983475914352315904329643888072019828252903142667969165827084827423871153956965331128623798181191654405323402153750998573532410610333527950370418296348222256285118689133577059582982670319229268224009502342999120556494951016816508275401295500098226921724055851992933998283393819103675067732927231971447291065213225079790155299583960527690664742309584439736825266366068641829047922650575953120854483950001908945227001243078982401133192123080924836552495225986040938846931337207135278227654868922400378634470398017248294711703746411766244678897669035963014691891630604902430941551139125565728987928795557324813486869732581808172148268208019694345870456196970222415902411741108824671949143553867240863934244634312322908658359624650423609975874636391459750044198960806940073170271495469425369658392657906801453502766906281299515161372686143469446119306431565478044734484691470614588687344317355069999891480280561221544272918720755481422719074524878365470993929411154588287302697878141799641636859387220009357685492339050521751840853614407433863304191886956585967741001590860011621929932222829259444675979283307360942463155593445671738103830289975533030399570126044625950850840366453280239847831828743715904647227804564302861450782482687473343444669854434841072519384072040853784741410531755232664575944606703525166611254356114186537329192672870640090230301747294534661962896360913553081002950985637356794734458617495799738063219933625869326445669878042015535425172454109856374351382793194406449903751613529710202375179350097087409324987394998994553643058843125153416065355855999765985133691533303816126294786323153323403968124330253976814635714587455999927423369355084247159909405867612122871686903221091162145209010651909698127554681417278582874667969435008331661264584489337304606432773488342767750937146524238176283274062389572589236660861803829318469002367843631419107123474223094247398391059893992233096970164883772400358383802528845764848174875778641061518884811889542591056449621936925191573871837653691613032527301147990646624114229030084456742220972436820040895098820220244510875623436276748362205667013859094241479940160742047593187131080622837906155127265408064559858893074177820146804853402496774522552567311716955297545302086159068474419586283395190787127338236906672114451693968571640171807816760376749469608225610975815167114945835113576880185730288377673986342456251404953224181246677915973414562294798007581326408743235682011957903516663612538216864741988314446778624114838313709417768503156746754891636447579540316526657223710686812482291844380462481688088071664784913249358076483660130071692711142570436487820093212836830913228807717555825094102829167905114693930310216141121160500364976344834442364929548740893044092788846581919655469152581094782001386244904281134580116910577303259162798345144428679415631147561493388480853890370382733920876872966819294843568124107686876155583644660681361979085849134364843298545541379444578883900159759910768806282008877771672301018151229179958050495858004121223395492735093868081199971259247344118630584716244670907447856799822310997645784381853952551385493792400345972267738867665600060276371745403800622315913257167697463590228863332960854519659295864106035340298462139057393573240459251342176647559404406418550391707844253007880975916706867994621575997516881599992506802839877119107679913228779604986369215351449929757482900326406661121655279788727837581949391851417923502392149210641293443312503775107681881316803337088402460384054203061093652589564286971699386897062662750574763388916608792346128570020052401833139744061017612486355436349267283275722644156530011483717990313378264351011407843064846346433951452470177229887057841611347733773554739961683306914163339206949154558537778993979265397687591484485525182840414487498448578336625036370243461684728932786377991977534623187940114999085387683087520961597135859140685726287789588265738649703481873675411113803261105792550260693037744075089302170693761300854568441079912636334520337108436755383047897841304372603813019331963507329523221081636444146809848254612365795803396229384359784915635536578705379258424751750764008179809717744412355481001736981940783902168638314736815515211808011644238366978382106464164913437673126999009482471366872691806124605873207539519260519665127475963303861116161569554586374610976733605319347400596101547125257066606372154613638946525727825626158192863005839452731096384292510440785476141000664423115376395205709996848331673168748492994511565936230976211787800131216605766207934930427531521958307187780649845925155520751739574419570780199685331417164069397717914728629248586098026177343287745368868259985568782220397152290049724894906567073734111495761171095388278099737225193677815645540634738242686996649303525804382313928785932415602514016191513141248496920529089237826733109704840360521342250236839037452762335005436543856601412939943419463633201167231888132685518840639898557735925032945155913653666669556866946712324894979784739559676201331515088411168568252320546275773536468155433412165772537398197961467621804216462834617708649969836103003223049553163730686868858616087877676996187687374027508705900120463281101796280377267611729602016913618913253515355060455456621276825522107942839626698919663715593488259798104182807819063991687769118419825713950735786767552513920762318669538195108524944823476614564393956579630377845740361594111987852735574166791604020542830692223027581170029700046742732683579073292933784215417722648983688245818976839877359324423133905091871965892222622251488820516888095999637606095011000410970443995167239052035054155823756085725379110489248046621261243382513784352497266514023656825350199241650718068083404512203957278438437575627958238508193501213076607265189864517715991563602725864352402002242702977480820316610346593042085312109547366013161204394378902207818875695943012050668097395457327021704697750702428801632121767729194075011945390494361570538894489997310227369582202930342949075477587254986047177850742875445741840784910677905180495194638278379246646270440258662954487766118161128030684872228405999492064481496865808424032901056658377192914452021403399576519999504470161240122674399774735329065973943587484267353318709693853659300950081604850755232188931906114075557277350794707120783551849820455985698312704625708786078789146765434297559236799126736209684059760764925044849170874424844021153756170969735623477346321869277625120714702356371247555865836806659561358585569711188384028123909180073211895166092105098427289561491983864312758940152885636416216614698111241471832957165234939155385864957263250273051407061878816907493921993974105968873354711225421920801076498543789168019726743346510034468573260440728392103536258193367960551952) := by
  rintro ⟨⟨b1, b2, b3, b4, b5, b6⟩, cells, ⟨a1, a2, a3, a4, a5, a6, a7, a8, a9, a10⟩, ⟨c1, c2, c3, c4, c5, c6, c7, c8, c9⟩,
    d1, d2, d3, d4, d5, d6, d7, d8, d9, d10, d11, d12, ⟨t1, sm, nd, he⟩, hw, -⟩
  --> b1 : 0 < Numerics.m1;  b2 : 0 < Numerics.m2;  b3 : 0 < Numerics.lam;  b4 : Numerics.lam < Numerics.mu
  --> b5 : 0 < Numerics.width;  b6 : 0 < Numerics.nC
  --> cells : ∀ i < Numerics.nC, Numerics.mu ≤ Numerics.m1 ^ 2 / ((↑i + 1) / ↑Numerics.nC) + Numerics.m2 ^ 2 / (1 - ↑i / ↑Numerics.nC) + Numerics.flux * (Numerics.width / (Numerics.width ^ 2 + (|↑i / ↑Numerics.nC - Numerics.centre| + 1 / ↑Numerics.nC) ^ 2))
  --> a1 : 0 < Numerics.rIn;  a2 : Numerics.rIn < 1 / 4;  a3 : Numerics.rIn < Numerics.rad
  --> a4 : Numerics.rad ≤ Numerics.rMax;  a5 : Numerics.rOut < 1 / 2;  a6 : 0 < Numerics.rOut
  --> a7 : 0 < Numerics.corner;  a8 : Numerics.corner < Real.pi / 2
  --> a9 : Numerics.rMax < Numerics.rOut * Real.cos Numerics.corner
  --> a10 : Numerics.rad < Numerics.rOut * Real.sin Numerics.corner;  c1 : 0 < Numerics.nU
  --> c2 : 0 < Numerics.nV;  c3 : 0 < Numerics.nS;  c4 : 0 < Numerics.unit;  c5 : 20 ≤ Numerics.nW
  --> c6 : Numerics.nG ≤ 40;  c7 : Numerics.nK ≤ 2 ^ Numerics.nT;  c8 : Numerics.nR ≤ 2 ^ Numerics.nT
  --> c9 : |Numerics.al1 - Numerics.al2| * ((1 + 1 / (2 * Numerics.rIn)) / Real.pi) + 1 ≤ ↑Numerics.nR
  --> d1 : 2 + Numerics.pHi * |Numerics.al1 - Numerics.al2| + 1 ≤ min Numerics.rhoIn ↑Numerics.nR ∧ Numerics.pHi * Numerics.lam ≤ Numerics.rhoIn * Numerics.thetaIn ∧ 0 < Numerics.thetaIn ∧ Numerics.thetaIn < 1
  --> d2 : 2 + Numerics.pOut * |Numerics.al1 - Numerics.al2| + 1 ≤ min Numerics.rhoOut ↑Numerics.nR ∧ Numerics.pOut * Numerics.lam ≤ Numerics.rhoOut * (1 / 2)
  --> d3 : ∀ i < Numerics.nK, 0 < |Numerics.pole i| ∧ |Numerics.pole i| < Numerics.pLo ∧ Numerics.rIn < |Numerics.spot i| ∧ |Numerics.spot i| ≤ Numerics.rMax
  --> d4 : 1 ≤ Numerics.sizeIn ∧ 1 ≤ Numerics.sizeOut;  d5 : ∀ i < Numerics.nK, 0 < |Numerics.slope i|
  --> d6 : |Real.pi - Numerics.tot (Numerics.num 1 0 0) (Numerics.num 1 0 1) (Numerics.num 1 0 2) (Numerics.num 1 0 3)| ≤ 1
  --> d7 : ∀ i < Numerics.nK, |Numerics.spot i - Numerics.tot (Numerics.guess i 0 0) (Numerics.guess i 0 1) (Numerics.guess i 0 2) (Numerics.guess i 0 3)| ≤ 1 / 2 ∧ |Real.sin (Real.pi * Numerics.spot i) - Numerics.tot (Numerics.guessSine i 0 0) (Numerics.guessSine i 0 1) (Numerics.guessSine i 0 2) (Numerics.guessSine i 0 3)| ≤ 1
  --> d8 : Numerics.eta ≤ 1 / 10 ∧ 2 ≤ Numerics.far ∧ 0 < Numerics.disc ∧ Numerics.disc ≤ Numerics.mid / 2
  --> d10 : ∀ f < 6, Numerics.length f ≤ 18
  --> d11 : (∏ a ∈ Finset.range Numerics.nG, 1 / 2 ^ Numerics.drop a) * √(2 * Real.pi) * Real.exp ((Numerics.mid - 1 / 2) * Real.log Numerics.mid - Numerics.mid + ∑ j ∈ Finset.range (2 * Numerics.nS), Numerics.bern (j + 2) / ((↑j + 1) * (↑j + 2)) * (1 / Numerics.mid) ^ (j + 1)) ≤ Numerics.tune 14
  --> t1 : Numerics.total ≤ 1;  sm : 12 * Numerics.eps ≤ Numerics.edge
  --> nd : 2 + Numerics.eps * (↑(2 * Numerics.nH) / Numerics.rad + 1 / (Numerics.rOut - Numerics.rMax)) ≤ |Numerics.regular 0 0|
  --> he : 4 * Numerics.error < Numerics.room
  --> hw : |Numerics.tot (Numerics.offset 0 0) (Numerics.offset 0 1) (Numerics.offset 0 2) (Numerics.offset 0 3)| + 4 * Numerics.error * Numerics.lam < Numerics.leeway
  have e1 : Numerics.m1 = quarkMass := by norm_num [Numerics.m1, quarkMass]
  have e2 : Numerics.m2 = antiquarkMass := by norm_num [Numerics.m2, antiquarkMass]
  have m0 : 0 < Numerics.least := by unfold Numerics.least; /-> ⊢ 0 < min (Numerics.m1 ^ 2) (Numerics.m2 ^ 2) -/ positivity
  have r0 : 0 < Numerics.room := half_pos (sub_pos.2 ((div_lt_one (b3.trans b4)).2 b4))
  have h := TH.second_order ⟨a1, a2, a3, a4, a5, a6, a7, a8, a9, a10, c1, c2, c3, c4, c5, c6, c7, c8, c9, d1, d2, d3, d4, d5, d6, d7, d8, d9, d10, d11, d12, b3⟩
    e1 e2 t1 sm nd (mul_pos r0 m0)
  --> h : TH.Temple Numerics.lam (Numerics.quotient + (Numerics.eps * Numerics.force / Numerics.edge) ^ 2 / (Numerics.room * Numerics.least)) (Numerics.room * Numerics.least)
  change |(TH.cv Numerics.offset).re| + _ < _ at hw
  --> hw : |(TH.cv Numerics.offset).re| + 4 * Numerics.error * Numerics.lam < Numerics.leeway
  rw [TH.offset_def, TH.lam_eq, Complex.sub_re, Complex.ofReal_re] at hw
  --> hw : |Numerics.lam - (↑2 + TH.cv (Numerics.claimed 9)).re| + 4 * Numerics.error * Numerics.lam < Numerics.leeway
  have := TH.interval h (TH.gap_of b5 (TH.cells b6 b5 (e1 ▸ e2 ▸ cells))) (by rw [Numerics.least, e1, e2]) m0 r0 b3 b4 he hw
  --> this : Claim ((↑2 + TH.cv (Numerics.claimed 9)).re - Numerics.leeway) ∧ ¬Claim ((↑2 + TH.cv (Numerics.claimed 9)).re + Numerics.leeway)
  have c := fun j => congrArg Complex.re (TH.claimed_def j)
  simp only [TH.rp, ← Complex.ofReal_div, Complex.ofReal_re, Complex.add_re, apply_ite Complex.re] at c
  have s := fun j => c (j + 1)
  simp only [Nat.succ_ne_zero, if_false, Nat.add_sub_cancel] at s
  rw [Complex.add_re, Complex.ofReal_re, s 8, s 7, s 6, s 5, s 4, s 3, s 2, s 1, s 0, c 0, if_pos rfl] at this
  refine ⟨Eq.subst (motive := Claim) ?_ this.1, Eq.subst (motive := (¬Claim ·)) ?_ this.2⟩ <;> norm_num [Numerics.chunk, Numerics.leeway]
```
